# Beryllium metal: a lower bound proved in Lean

## Problem

I want a rigorous lower bound on the ground-state energy per atom of beryllium metal. Two beryllium atoms hardly bind, as each has a closed shell, yet the metal is stiffer than steel. It is hexagonal close-packed, with a = 4.32 bohr and c = 6.77 bohr. The Hamiltonian is the nonrelativistic Coulomb one for all the electrons, with fixed point nuclei, and the energy includes the nuclei's repulsion. The system is a neutral block of n × n × n cells in empty three-dimensional space, in the limit of large n. The known value, from my own r²SCAN calculation of the crystal, partly corrected by the free atom's known energy, is -14.795 hartree.

## Result

The exact value is at least -15.25992. That is below the reference value by 3.1% of that value's size.

## The claim in Lean 4

```lean
import Mathlib

open MeasureTheory

abbrev Space := EuclideanSpace ℝ (Fin 3)

/-- The charge of each nucleus, and the number of electrons for each. -/
abbrev Z : ℕ := 4

/-- The distance between neighbouring nuclei in a layer, in bohr. -/
noncomputable def side : ℝ := 4.32

/-- Twice the distance between layers, in bohr. -/
noncomputable def height : ℝ := 6.77

/-- `ψ` is a normalised state of `N` electrons, of which the first `up` have spin up. -/
def IsState (N up : ℕ) (ψ : (Fin N → Space) → ℝ) : Prop :=
  ContDiff ℝ (⊤ : ℕ∞) ψ ∧ HasCompactSupport ψ ∧
    (∀ i j : Fin N, i ≠ j → (i.val < up ↔ j.val < up) → ∀ x, ψ (x ∘ Equiv.swap i j) = -ψ x) ∧
    ∫ x, ψ x ^ 2 = 1

noncomputable def kinetic {N : ℕ} (ψ : (Fin N → Space) → ℝ) : ℝ :=
  1 / 2 * ∫ x, ∑ i, ∑ k, fderiv ℝ ψ x (Pi.single i (EuclideanSpace.single k 1)) ^ 2

/-- The mean energy of `ψ`, if particles at `x` have the potential energy `V x`. -/
noncomputable def energy {N : ℕ} (V ψ : (Fin N → Space) → ℝ) : ℝ :=
  kinetic ψ + ∫ x, V x * ψ x ^ 2

/-- The Coulomb energy of electrons at `x` and of nuclei, each given as (charge, position). -/
noncomputable def coulomb {N : ℕ} {ι : Type} [Fintype ι] [DecidableEq ι]
    (nucleus : ι → ℝ × Space) (x : Fin N → Space) : ℝ :=
  (∑ i, ∑ j ∈ Finset.Iio i, 1 / ‖x i - x j‖) -
    (∑ i, ∑ a, (nucleus a).1 / ‖x i - (nucleus a).2‖) +
    (∑ a, ∑ b ∈ {a}ᶜ, (nucleus a).1 * (nucleus b).1 / ‖(nucleus a).2 - (nucleus b).2‖) / 2

/-- The nuclei of a block that repeats `cell` `n` times along each `edge`. -/
noncomputable def block {d m : ℕ} (n : ℕ) (edge : Fin d → Space) (cell : Fin m → ℝ × Space)
    (a : (Fin d → Fin n) × Fin m) : ℝ × Space :=
  ((cell a.2).1, (cell a.2).2 + ∑ k, ((a.1 k).val : ℝ) • edge k)

noncomputable def crystal (n : ℕ) : (Fin 3 → Fin n) × Fin 2 → ℝ × Space :=
  block n
    (edge := ![!₂[side, 0, 0], !₂[side / 2, side * √3 / 2, 0], !₂[0, 0, height]])
    (cell := ![(Z, !₂[0, 0, 0]), (Z, !₂[0, side / √3, height / 2])])

/-- At every large enough size, every state's energy per atom is at least `bound`. -/
def Claim (bound : ℝ) : Prop :=
  ∀ᶠ n : ℕ in Filter.atTop, ∀ ψ, IsState (2 * Z * n ^ 3) (Z * n ^ 3) ψ →
    2 * n ^ 3 * bound ≤ energy (coulomb (crystal n)) ψ
```

## Numerical facts

These assertions were checked in ball arithmetic. The proof assumes them, as the proposition `Facts` about exact real numbers, with their definitions in the namespace `Numerics`. A body of `...` stands for an array in the certificate.

```python
# The finite facts behind the bound. solver/README.md gives the argument.
bits = 128
Zn = 4
sa = real(4.32)
sc = real(6.77)
sb = sa * sqrt(3) / 2

# ---- 1. Solid harmonics with l <= 4, numbered p = l*l + m ----
@table(25)
def lof(p: Nat) -> Nat:
    return 0 if p < 1 else 1 if p < 4 else 2 if p < 9 else 3 if p < 16 else 4
@table(25)
def yn(p: Nat) -> Nat:
    return 1 if p == 0 else 1 if p == 1 else 1 if p == 2 else 1 if p == 3 else 1 if p == 4 else 1 if p == 5 else 1 if p == 6 else 2 if p == 7 else 3 if p == 8 else 1 if p == 9 else 2 if p == 10 else 2 if p == 11 else 2 if p == 12 else 3 if p == 13 else 3 if p == 14 else 3 if p == 15 else 2 if p == 16 else 3 if p == 17 else 2 if p == 18 else 2 if p == 19 else 3 if p == 20 else 4 if p == 21 else 3 if p == 22 else 3 if p == 23 else 6 if p == 24 else 0
@table(25, 6)
def ya(p: Nat, t: Nat) -> Nat:
    return (51 if p == 0 else 51 if p == 1 else 51 if p == 2 else 51 if p == 3 else 51 if p == 4 else 51 if p == 5 else 51 if p == 6 else 4951 if p == 7 else 524949 if p == 8 else 51 if p == 9 else 4951 if p == 10 else 4751 if p == 11 else 4953 if p == 12 else 544949 if p == 13 else 544949 if p == 14 else 524747 if p == 15 else 4951 if p == 16 else 514451 if p == 17 else 4751 if p == 18 else 4953 if p == 19 else 564949 if p == 20 else 44515649 if p == 21 else 544747 if p == 22 else 544747 if p == 23 else 582653265653 if p == 24 else 0) // 100 ** t % 100
@table(25, 6, 3)
def ye(p: Nat, t: Nat, d: Nat) -> Nat:
    return (0 if p == 0 else 1 if p == 1 else 5 if p == 2 else 25 if p == 3 else 6 if p == 4 else 30 if p == 5 else 26 if p == 6 else 1252 if p == 7 else 782502 if p == 8 else 31 if p == 9 else 4402 if p == 10 else 1378 if p == 11 else 1882 if p == 12 else 798253 if p == 13 else 861257 if p == 14 else 1176277 if p == 15 else 2008 if p == 16 else 314004 if p == 17 else 4528 if p == 18 else 5032 if p == 19 else 877008 if p == 20 else 117506504 if p == 21 else 1192028 if p == 22 else 1255032 if p == 23 else 3066446126504 if p == 24 else 0) // 5 ** (3 * t + d) % 5
@table(24)
def mom1(n: Nat) -> Nat:
    return 1 if n == 0 else 0 if n == 1 else (n - 1) * mom1(n - 2)
def smom(i: Nat, j: Nat, k: Nat) -> Real:
    return 0 if mom1(i + j + k + 2) == 0 else 4 * pi * (mom1(i) * mom1(j) * mom1(k) / mom1(i + j + k + 2))
@table(25)
def ynorm(p: Nat) -> Real:
    return sum((real(ya(p, t)) - 50) * (real(ya(p, u)) - 50) * smom(ye(p, t, 0) + ye(p, u, 0), ye(p, t, 1) + ye(p, u, 1), ye(p, t, 2) + ye(p, u, 2)) for t in range(yn(p)) for u in range(yn(p)))
@table(25, 6)
def yc(p: Nat, t: Nat) -> Real:
    return (real(ya(p, t)) - 50) / sqrt(ynorm(p))
def yval(p: Nat, x: Real, y: Real, z: Real) -> Real:
    return sum(yc(p, t) * (x ** ye(p, t, 0) * y ** ye(p, t, 1) * z ** ye(p, t, 2)) for t in range(yn(p)))
@table(25, 25, 25)
def gaunt(p: Nat, q: Nat, r: Nat) -> Real:
    return sum(yc(p, t) * yc(q, u) * yc(r, v) * smom(ye(p, t, 0) + ye(q, u, 0) + ye(r, v, 0), ye(p, t, 1) + ye(q, u, 1) + ye(r, v, 1), ye(p, t, 2) + ye(q, u, 2) + ye(r, v, 2)) for t in range(yn(p)) for u in range(yn(q)) for v in range(yn(r)))
@table(5, 5, 5)
def gaunt2(L: Nat, l: Nat, k: Nat) -> Real:
    return sum(gaunt(L * L + M, l * l + m, k * k) ** 2 for M in range(2 * L + 1) for m in range(2 * l + 1))

# ---- 2. Sums of Gaussians ----
# 0: 1/w. 1, 2: reciprocal partitions. 3: resolvent. 4: the constant 1. 5: chi. 6: nu. 7: -chi*chi. 8: chi*nu. 9: -nu*nu.
# Each Gaussian of chi and nu belongs to a channel dl, and the convolutions are summed over the channels.
def dn(s: Nat) -> Nat: ...
def dc(s: Nat, j: Nat) -> Real: ...
def de(s: Nat, j: Nat) -> Real: ...
def dfirst(s: Nat) -> Nat: ...
def dl(s: Nat, j: Nat) -> Nat:
    return j + 1 - dfirst(s)
def g3(a: Real) -> Real:
    return sqrt(pi / a) ** 3
def fst(s: Nat) -> Nat:
    return 6 if s == 9 else 5
def snd(s: Nat) -> Nat:
    return 5 if s == 7 else 6
def gn(s: Nat) -> Nat:
    return dn(s) if s < 7 else dn(fst(s)) * dn(snd(s))
def gmax() -> Nat: ...
@table(10, gmax())
def gc(s: Nat, j: Nat) -> Real:
    return 0 if gn(s) <= j else dc(s, j) if s < 7 else (1 if s == 8 else -1) * (dc(fst(s), j // dn(snd(s))) * dc(snd(s), j % dn(snd(s))) * g3(de(fst(s), j // dn(snd(s))) + de(snd(s), j % dn(snd(s)))) if dl(fst(s), j // dn(snd(s))) == dl(snd(s), j % dn(snd(s))) else 0)
@table(10, gmax())
def ge(s: Nat, j: Nat) -> Real:
    return 0 if gn(s) <= j else de(s, j) if s < 7 else de(fst(s), j // dn(snd(s))) * de(snd(s), j % dn(snd(s))) / (de(fst(s), j // dn(snd(s))) + de(snd(s), j % dn(snd(s))))
def gs(s: Nat, x: Real) -> Real:
    return sum(gc(s, j) * exp(-ge(s, j) * x) for j in range(gn(s)))
# A lower bound on gs between x and y.
def glo(s: Nat, x: Real, y: Real) -> Real:
    @table(gn(s))
    def term(j: Nat) -> Real:
        return 0 if gc(s, j) == 0 else gc(s, j) * exp(-ge(s, j) * x)
    @table(gn(s))
    def move(j: Nat) -> Real:
        return 0 if gc(s, j) == 0 else -ge(s, j) * (y - x)
    return sum(term(j) - abs(term(j)) * (move(j) * (exp(move(j)) - 1)) for j in range(gn(s))) + min(0, sum(term(j) * move(j) for j in range(gn(s))))
# Beyond x, gs is at least gtail * exp(-g x).
def gtail(s: Nat, g: Real, x: Real) -> Real:
    return sum(gc(s, j) * exp((g - ge(s, j)) * x) if 0 <= gc(s, j) * (g - ge(s, j)) else 0 for j in range(gn(s)))
# The same, for a sum whose first term grows fastest.
def gtop(s: Nat, g: Real, x: Real) -> Real:
    return gtail(s, ge(s, 0), x) * exp((g - ge(s, 0)) * x)
assert all(0 < de(5, j) for j in range(dn(5))) and all(0 < de(6, j) for j in range(dn(6))) and dn(4) == 1 and dc(4, 0) == 1 and de(4, 0) == 0 #@gauss

# ---- 3. Sums over the lattice of four radial envelopes: three partitions and the smooth potential ----
def dr() -> Real: ...
def nf() -> Nat: ...
def nsub() -> Nat: ...
def nl() -> Nat: ...
def gam() -> Real: ...
def eps(t: Nat) -> Real: ...
def lina(t: Nat, j: Nat) -> Real: ...
def linb(t: Nat, j: Nat) -> Real: ...
def nv(d: Nat) -> Nat: ...
def mc(d: Nat) -> Nat: ...
def qunit() -> Real: ...
def funit() -> Real: ...
def diam() -> Real: ...
def qx(i: Nat, u: Nat) -> Nat: ...
def qy(j: Nat, J: Nat, s: Nat) -> Nat: ...
def qz(k: Nat, K: Nat, s: Nat) -> Nat: ...
def wlo(j: Nat) -> Nat: ...
def wlen(j: Nat) -> Nat: ...
def qtop(t: Nat) -> Nat: ...
def knot(t: Nat, j: Nat) -> Nat: ...
def ftop(t: Nat) -> Nat: ...
Rc = nf() * dr()
Rf = nl() * (nsub() * dr())
@table(4, qtop(3) + 1)
def ftab(t: Nat, q: Nat) -> Nat:
    return (knot(t, q // 256) * (256 - q % 256) + knot(t, q // 256 + 1) * (q % 256)) // 256
def fup(t: Nat, q: Nat) -> Nat:
    return ftab(t, min(q, qtop(t)))
def frow(t: Nat, i: Nat, J: Nat, q: Nat) -> Nat:
    return (2 * mc(0) + 1) * fup(t, q) if qtop(t) <= q else sum(fup(t, qx(i, 2 * I + J) + q) for I in range(2 * mc(0) + 1))
def line(t: Nat, j: Nat, x: Real) -> Real:
    return lina(t, j) + linb(t, j) * x if j < nl() else 0
def elo(t: Nat, i: Nat) -> Real:
    return min(line(t, i // nsub(), (i * dr()) ** 2), line(t, i // nsub(), ((i + 1) * dr()) ** 2)) + eps(t) * exp(-gam() * ((i + 1) * dr()) ** 2)
def geo(s: Real) -> Real:
    return 2 * exp(1 / 4) / (1 - exp(-(sqrt(gam()) * s)))
Cg = 2 * (geo(sa) * geo(sb) * geo(sc))
def total(t: Nat) -> Real:
    return ftop(t) * funit() + eps(t) * Cg
assert 0 < dr() and 0 < nsub() and 0 < nf() and 0 < gam() and 0 < qunit() and 0 < funit() and 0 <= diam() and all(0 < eps(t) for t in range(4)) and all(0 < nv(d) for d in range(3)) #@pos
assert (sa / nv(0)) ** 2 + (sb / nv(1)) ** 2 + (sc / nv(2)) ** 2 <= diam() ** 2 and Rf < (mc(0) - mc(1) / 2) * sa and Rf < mc(1) * sb and Rf < mc(2) * sc #@reach
assert all(abs((i * (sa / nv(0)) - (u / 2 - mc(0) - mc(1) / 2) * sa) ** 2 / qunit() - qx(i, u)) <= 2 / 3 for i in range(nv(0) + 1) for u in range(4 * mc(0) + 2 * mc(1) + 1)) #@qx
assert all(abs((j * (sb / nv(1)) - (real(J) - mc(1) + 2 / 3 * s) * sb) ** 2 / qunit() - qy(j, J, s)) <= 2 / 3 for j in range(nv(1) + 1) for J in range(2 * mc(1) + 1) for s in range(2)) #@qy
assert all(abs((k * (sc / nv(2)) - (real(K) - mc(2) + s / 2) * sc) ** 2 / qunit() - qz(k, K, s)) <= 2 / 3 for k in range(nv(2) + 1) for K in range(2 * mc(2) + 1) for s in range(2)) #@qz
assert all((wlo(j) == 0 or (diam() <= j * (nsub() * dr()) and wlo(j) + 2 <= (j * (nsub() * dr()) - diam()) ** 2 / qunit())) and ((j + 1) * (nsub() * dr()) + diam()) ** 2 / qunit() + 2 < wlo(j) + wlen(j) for j in range(nl())) #@window
assert all(lina(t, j) + linb(t, j) * ((wlo(j) + q) * qunit()) + abs(linb(t, j)) * (2 * qunit() + diam() ** 2 / 4) <= fup(t, wlo(j) + q) * funit() for j in range(nl()) for t in range(4) for q in range(wlen(j))) #@lines
assert all(sum(frow(t, i, J, qy(j, J, s) + qz(k, K, s)) for s in range(2) for K in range(2 * mc(2) + 1) for J in range(2 * mc(1) + 1)) <= ftop(t) for i in range(nv(0) + 1) for t in range(4) for j in range(nv(1) + 1) for k in range(nv(2) + 1)) #@vertices
assert all(total(t) <= 1 for t in range(3)) #@partition

# ---- 4. The split of the Coulomb interaction ----
def t0() -> Real: ...
def sig() -> Real: ...
def lam() -> Real: ...
def cerf(t: Real, r: Real) -> Real:
    return 1 - erf(r / (2 * sqrt(t)))
gw = lam() ** 2 / (4 * t0())
assert 0 < t0() and 0 <= sig() and 1 <= lam() and gam() <= 1 / (4 * (t0() + sig())) #@ewald
@table(nf(), 3)
def flo(i: Nat, s: Nat) -> Real:
    return glo(s, (i * dr()) ** 2, ((i + 1) * dr()) ** 2)
assert all(0 < flo(i, 0) and 1 <= (cerf(t0(), (i + 1) * dr()) / ((i + 1) * dr()) + glo(7, (i * dr()) ** 2, ((i + 1) * dr()) ** 2)) * flo(i, 0) for i in range(nf())) #@wgrid
assert (ge(0, 0) <= -gw and all(ge(0, 0) <= ge(0, j) for j in range(gn(0)))) and all(gw <= ge(7, j) or 0 <= gc(7, j) for j in range(gn(7))) and 0 < gtop(0, -gw, Rc ** 2) and 1 <= ((lam() - 1) / (sqrt(pi) * sqrt(t0())) + gtail(7, gw, Rc ** 2)) * gtop(0, -gw, Rc ** 2) #@wtail
assert all(0 < flo(i, t + 1) and 1 <= elo(t, i) * flo(i, t + 1) for i in range(nf()) for t in range(2)) #@ggrid
assert all((ge(t + 1, 0) <= -gam() and all(ge(t + 1, 0) <= ge(t + 1, j) for j in range(gn(t + 1)))) and 1 <= eps(t) * gtop(t + 1, -gam(), Rc ** 2) for t in range(2)) #@gtail
assert all(gam() <= ge(8, j) or 0 <= gc(8, j) for j in range(gn(8))) and Zn / Rc * exp((gam() - 1 / (4 * (t0() + sig()))) * Rc ** 2) <= eps(3) + gtail(8, gam(), Rc ** 2) #@vtail
def pairterm(u: Nat, s: Nat, K: Nat, J: Nat, I: Nat) -> Real:
    x = ((real(I) - mc(0) + (real(J) - mc(1)) / 2) * sa) ** 2 + ((real(J) - mc(1) + 2 / 3 * (real(s) - u)) * sb) ** 2 + ((real(K) - mc(2) + (real(s) - u) / 2) * sc) ** 2
    return gs(9, x) + (0 if s == u and K == mc(2) and J == mc(1) and I == mc(0) else real(Zn) ** 2 * (cerf(t0() + 2 * sig(), sqrt(x)) / sqrt(x)))
def pairsum(u: Nat) -> Real:
    return sum(pairterm(u, s, K, J, I) for s in range(2) for K in range(2 * mc(2) + 1) for J in range(2 * mc(1) + 1) for I in range(2 * mc(0) + 1))
assert all(gam() <= ge(9, j) for j in range(gn(9))) #@ptail
Epair = min(pairsum(0), pairsum(1)) - abs(gtail(9, gam(), Rf ** 2)) * Cg
Eself = Zn * (gs(7, 0) - 1 / (sqrt(pi) * sqrt(t0()))) - real(Zn) ** 2 / (sqrt(pi) * sqrt(t0() + 2 * sig()))

# ---- 5. Local orbitals ----
def ne() -> Nat: ...
def al(e: Nat) -> Real: ...
def ns() -> Nat: ...
def nw() -> Nat: ...
def e0() -> Nat: ...
def nwe() -> Nat: ...
def rl(a: Nat) -> Nat: ...
def rc(a: Nat, e: Nat) -> Real: ...
# The integrals of r^n exp(-a r^2) from 0 to x, and from 0 to infinity.
def jm(n: Nat, a: Real, x: Real) -> Real:
    return sqrt(pi) / (2 * sqrt(a)) * erf(sqrt(a) * x) if n == 0 else (1 - exp(-a * x ** 2)) / (2 * a) if n == 1 else ((n - 1) * jm(n - 2, a, x) - x ** (n - 1) * exp(-a * x ** 2)) / (2 * a)
def gm(n: Nat, a: Real) -> Real:
    return sqrt(pi / a) / 2 if n == 0 else 1 / (2 * a) if n == 1 else (n - 1) * gm(n - 2, a) / (2 * a)
@table(5, ne(), ne())
def sprim(l: Nat, e: Nat, f: Nat) -> Real:
    return jm(2 * l + 2, al(e) + al(f), Rc)
@table(ns(), ns())
def ov(a: Nat, b: Nat) -> Real:
    return sum(rc(a, e) * rc(b, f) * sprim(rl(a), e, f) for e in range(ne()) for f in range(ne()))
assert all(0 < al(e) and 3 <= al(e) * Rc ** 2 for e in range(ne())) and all(rl(a) < 5 and ov(a, a) <= 2 for a in range(ns())) #@orb
assert nw() <= ns() and e0() + nwe() <= ne() and all((e0() <= e and e < e0() + nwe()) or rc(a, e) == 0 for a in range(nw()) for e in range(ne())) #@worb

# ---- 6. Coupling of angular momenta ----
def cint(L: Nat, M: Nat, p: Nat, q: Nat) -> Real: ...
def cwt(p: Nat) -> Nat: ...
def cdot(l: Nat, k: Nat, L: Nat, M: Nat, K: Nat, N: Nat) -> Real:
    return sum(cint(L, M, l * l + m, k * k + n) * cint(K, N, l * l + m, k * k + n) * (cwt(l * l + m) * cwt(k * k + n)) for m in range(2 * l + 1) for n in range(2 * k + 1))
def tri(L: Nat, l: Nat, k: Nat) -> Nat:
    return 1 if L <= l + k and l <= L + k and k <= L + l else 0
@table(9, 17, 25, 25)
def cg(L: Nat, M: Nat, p: Nat, q: Nat) -> Real:
    return 0 if tri(L, lof(p), lof(q)) == 0 else cint(L, M, p, q) * sqrt(cwt(p) * cwt(q)) / sqrt(cdot(lof(p), lof(q), L, M, L, M))
assert all(tri(L, l, k) == 0 or (0 < cdot(l, k, L, M, L, M) and all((L == K and M == N) or cdot(l, k, L, M, K, N) == 0 for K in range(9) for N in range(2 * K + 1))) for l in range(5) for k in range(5) for L in range(9) for M in range(2 * L + 1)) #@cg
@table(9, 25, 25, 25, 25)
def uu(L: Nat, p: Nat, q: Nat, r: Nat, s: Nat) -> Real:
    return sum(cg(L, M, p, q) * cg(L, M, r, s) for M in range(2 * L + 1))
@table(9, 9, 9)
def om1(m: Nat, n: Nat, k: Nat) -> Real:
    return choose(n, k) * mom1(m + k) * mom1(n - k)
def om3(k: Nat, m0: Nat, m1: Nat, m2: Nat, n0: Nat, n1: Nat, n2: Nat) -> Real:
    return sum(om1(m0, n0, k0) * om1(m1, n1, k1) * om1(m2, n2, k2) if k0 + k1 + k2 == k else 0 for k0 in range(n0 + 1) for k1 in range(n1 + 1) for k2 in range(n2 + 1))
def omega4(k: Nat, p: Nat, q: Nat, r: Nat, s: Nat) -> Real:
    return sum(yc(p, t) * yc(r, u) * (yc(q, v) * yc(s, w)) * om3(k, ye(p, t, 0) + ye(r, u, 0), ye(p, t, 1) + ye(r, u, 1), ye(p, t, 2) + ye(r, u, 2), ye(q, v, 0) + ye(s, w, 0), ye(q, v, 1) + ye(s, w, 1), ye(q, v, 2) + ye(s, w, 2)) for t in range(yn(p)) for u in range(yn(r)) for v in range(yn(q)) for w in range(yn(s)))
# Six families of invariant angular tensors. Each is a combination of the uu.
def fam(z: Nat, k: Nat, p: Nat, q: Nat, r: Nat, s: Nat) -> Real:
    return omega4(k, p, q, r, s) if z == 0 else uu(k, r, p, q, s) if z == 1 else uu(k, s, p, q, r) if z == 2 else (sum(gaunt(k * k + M, r, p) * gaunt(k * k + M, q, s) for M in range(2 * k + 1)) if k < 5 else 0) if z == 3 else uu(k, r, q, p, s) if z == 5 else 1 if k == 0 and r == p and q == s else 0
@table(25, 25, 25, 25, 6, 9)
def famt(p: Nat, q: Nat, r: Nat, s: Nat, z: Nat, k: Nat) -> Real:
    return fam(z, k, p, q, r, s)
@table(6, 9, 9, 5, 5, 5, 5)
def recp(z: Nat, k: Nat, L: Nat, a: Nat, b: Nat, c: Nat, d: Nat) -> Real:
    return 0 if tri(L, a, b) * tri(L, c, d) == 0 else sum(famt(a * a + p, b * b + q, c * c + r, d * d + s, z, k) * uu(L, a * a + p, b * b + q, c * c + r, d * d + s) for p in range(2 * a + 1) for q in range(2 * b + 1) for r in range(2 * c + 1) for s in range(2 * d + 1)) / (2 * L + 1)
def tiny() -> Real: ...
def big() -> Real: ...
assert all(abs(famt(p, q, r, s, z, k) - sum(recp(z, k, L, lof(p), lof(q), lof(r), lof(s)) * uu(L, p, q, r, s) for L in range(9))) <= tiny() for p in range(25) for q in range(25) for r in range(25) for s in range(25) for z in range(6) for k in range(9)) #@recp
slop = 9 * (tiny() * big())
norb = sum(2 * rl(a) + 1 for a in range(ns()))

# ---- 7. The matrix of the reciprocal of the local repulsion ----
def quadA(e: Nat, f: Nat, i: Nat, j: Nat) -> Real:
    return al(e0() + e) + al(e0() + f) + (ge(0, i) + ge(1, j) / 4)
def quadB(i: Nat, j: Nat) -> Real:
    return ge(0, i) - ge(1, j) / 4
assert all(abs(quadB(i, j)) < quadA(e, f, i, j) for e in range(nwe()) for f in range(nwe()) for i in range(gn(0)) for j in range(gn(1))) #@quad
@table(nwe(), nwe(), nwe(), nwe(), gn(0), gn(1))
def widx(e: Nat, f: Nat, g: Nat, h: Nat, i: Nat, j: Nat) -> Real:
    return 1 / sqrt(2 * (quadA(e, f, i, j) - quadB(i, j) ** 2 / quadA(g, h, i, j)))
@table(nwe(), nwe(), 9, 9, gn(0), gn(1))
def widy(g: Nat, h: Nat, n: Nat, k: Nat, i: Nat, j: Nat) -> Real:
    return gc(0, i) * gc(1, j) * ((2 * pi) ** 3 * (quadB(i, j) / quadA(g, h, i, j)) ** k * (1 / sqrt(2 * quadA(g, h, i, j))) ** (n - k + 3))
@table(nwe(), nwe(), 9, 9, 9, nwe(), nwe())
def rad0(e: Nat, f: Nat, m: Nat, n: Nat, k: Nat, g: Nat, h: Nat) -> Real:
    return sum(widx(e, f, g, h, i, j) ** (m + k + 3) * widy(g, h, n, k, i, j) for i in range(gn(0)) for j in range(gn(1))) if e <= f and g <= h and k <= n and (m + k) % 2 == 0 and (n + k) % 2 == 0 else 0
@table(nw(), nw(), 9, 9, nwe(), nwe())
def rad1(b: Nat, d: Nat, m: Nat, k: Nat, e: Nat, f: Nat) -> Real:
    return sum(rc(b, e0() + g) * sum(rc(d, e0() + h) * rad0(e, f, m, rl(b) + rl(d), k, min(g, h), max(g, h)) for h in range(nwe())) for g in range(nwe())) if e <= f and k <= rl(b) + rl(d) and (m + k) % 2 == 0 and (rl(b) + rl(d) + k) % 2 == 0 else 0
@table(9, nw(), nw(), nw(), nw())
def rad(k: Nat, a: Nat, b: Nat, c: Nat, d: Nat) -> Real:
    return sum(rc(a, e0() + e) * sum(rc(c, e0() + f) * rad1(b, d, rl(a) + rl(c), k, min(e, f), max(e, f)) for f in range(nwe())) for e in range(nwe())) if k <= rl(b) + rl(d) and (rl(a) + rl(c) + k) % 2 == 0 and (rl(b) + rl(d) + k) % 2 == 0 else 0
assert 0 <= tiny() and 0 <= big() and all(abs(rad(k, a, b, c, d)) <= big() for k in range(9) for a in range(nw()) for b in range(nw()) for c in range(nw()) for d in range(nw())) #@radbig

# ---- 8. The sums of squares. z = 0: repulsion, 1: two holes, 2: density, 3: spin ----
# Pairs of shells in block L are numbered by ppos. The columns of a factor are split by parity.
def npair(L: Nat) -> Nat: ...
def ppos(L: Nat, a: Nat, b: Nat) -> Nat: ...
def rank(z: Nat, L: Nat, u: Nat) -> Nat: ...
def voff(z: Nat, L: Nat, a: Nat, b: Nat) -> Nat: ...
def vdat(i: Nat) -> Real: ...
def cls(L: Nat, a: Nat, b: Nat) -> Nat:
    return 2 if tri(L, rl(a), rl(b)) == 0 else (rl(a) + rl(b)) % 2
def vec(z: Nat, L: Nat, u: Nat, r: Nat, a: Nat, b: Nat) -> Real:
    return vdat(voff(z, L, a, b) + r) if cls(L, a, b) == u and (0 < z or (a < nw() and b < nw())) else 0
@table(9, nw(), nw(), nw(), nw())
def ared(L: Nat, a: Nat, b: Nat, c: Nat, d: Nat) -> Real:
    return sum(recp(0, k, L, rl(a), rl(b), rl(c), rl(d)) * rad(k, a, b, c, d) for k in range(9))
def maxrank() -> Nat: ...
@table(9, 2, maxrank(), nw(), nw())
def avec(L: Nat, u: Nat, r: Nat, a: Nat, b: Nat) -> Real:
    return slop * real(norb) ** 2 * vec(0, L, u, r, a, b) + sum(ared(L, a, b, c, d) * vec(0, L, u, r, c, d) for c in range(nw()) for d in range(nw())) if r < rank(0, L, u) and cls(L, a, b) < 2 else 0
def colu(L: Nat, r: Nat) -> Nat:
    return 0 if r < rank(0, L, 0) else 1
def colr(L: Nat, r: Nat) -> Nat:
    return r if r < rank(0, L, 0) else r - rank(0, L, 0)
assert all(psd(rank(0, L, 0) + rank(0, L, 1), lambda r, s: (1 if r == s else 0) - sum(vec(0, L, colu(L, r), colr(L, r), a, b) * avec(L, colu(L, s), colr(L, s), a, b) for a in range(nw()) for b in range(nw()))) for L in range(9)) #@bazley
@table(ns(), ns(), ns(), ns(), 4, 9)
def gram(a: Nat, b: Nat, c: Nat, d: Nat, z: Nat, L: Nat) -> Real:
    return sum(sum(vec(z, L, u, r, a, b) * vec(z, L, u, r, c, d) for r in range(rank(z, L, u))) if cls(L, a, b) == u and cls(L, c, d) == u else 0 for u in range(2))
# Squares of scalar one-body operators plus constants.
def nsc() -> Nat: ...
def scm(r: Nat, a: Nat, b: Nat) -> Real: ...
def scc(r: Nat) -> Real: ...
# The modes of the smooth field, and the antisymmetric operators that are conjugate to them.
def nxi() -> Nat: ...
def nmode() -> Nat: ...
def xe(j: Nat) -> Real: ...
def xc(L: Nat, n: Nat, j: Nat) -> Real: ...
def braw(L: Nat, n: Nat, a: Nat, b: Nat) -> Real: ...
def bb(L: Nat, n: Nat, a: Nat, b: Nat) -> Real:
    return braw(L, n, a, b) - braw(L, n, b, a)
assert dfirst(5) <= dn(5) and all(0 < xe(i) and all(0 < xe(i) + xe(j) + ge(2, k) for j in range(nxi()) for k in range(gn(2))) for i in range(nxi())) #@xipos
assert all(psd(nmode(), lambda m, n: (1 if m == n else 0) - sum(xc(L, m, i) * xc(L, n, j) * gc(2, k) * gm(2 * L + 2, xe(i) + xe(j) + ge(2, k)) for i in range(nxi()) for j in range(nxi()) for k in range(gn(2)))) for L in range(5)) #@xi
def cross(z: Nat, k: Nat, a: Nat, b: Nat, c: Nat, d: Nat) -> Real:
    return gram(c, a, b, d, 3, k) / 2 - gram(c, a, b, d, 2, k) if z == 0 else gram(d, a, b, c, 3, k) / 2 if z == 1 else gram(c, b, a, d, 3, k) / 2 if z == 4 else (-sum(bb(k, n, c, a) * bb(k, n, b, d) for n in range(nmode())) / 2 if k < 5 else 0) if z == 2 else -sum(scm(r, c, a) * scm(r, b, d) for r in range(nsc())) if k == 0 else 0
assert all(abs(cross(z, k, a, b, c, d)) <= big() for k in range(9) for z in range(5) for a in range(ns()) for b in range(ns()) for c in range(ns()) for d in range(ns())) #@crossbig
def rest(L: Nat, a: Nat, b: Nat, c: Nat, d: Nat) -> Real:
    return gram(a, b, c, d, 0, L) / 2 - gram(a, b, c, d, 1, L) + sum(recp(z + 1, k, L, rl(a), rl(b), rl(c), rl(d)) * cross(z, k, a, b, c, d) for z in range(5) for k in range(9))
def pa(L: Nat, i: Nat) -> Nat: ...
def pb(L: Nat, i: Nat) -> Nat: ...
assert all(tri(L, rl(a), rl(b)) == 0 or (ppos(L, a, b) < npair(L) and pa(L, ppos(L, a, b)) == a and pb(L, ppos(L, a, b)) == b) for L in range(9) for a in range(ns()) for b in range(ns())) #@pairs
assert all(psd(npair(L), lambda i, j: rest(L, pa(L, i), pb(L, i), pa(L, j), pb(L, j))) for L in range(9)) #@rest
# What the squares leave for one electron.
def ten(z: Nat, a: Nat, p: Nat, b: Nat, q: Nat, c: Nat, r: Nat, d: Nat, s: Nat) -> Real:
    return sum(uu(L, p, q, r, s) * gram(a, b, c, d, z, L) for L in range(9))
def tenq(a: Nat, p: Nat, b: Nat, q: Nat, c: Nat, r: Nat, d: Nat, s: Nat) -> Real:
    return 2 * ten(1, a, p, b, q, c, r, d, s) + 2 * ten(1, b, q, a, p, d, s, c, r) - ten(1, a, p, b, q, d, s, c, r) - ten(1, b, q, a, p, c, r, d, s)
def teng(a: Nat, p: Nat, b: Nat, q: Nat, c: Nat, r: Nat, d: Nat, s: Nat) -> Real:
    return -ten(2, a, p, b, q, c, r, d, s) - 3 / 2 * ten(3, a, p, b, q, c, r, d, s) + sum(famt(q, r, p, s, 3, k) * cross(2, k, b, c, a, d) for k in range(9)) - (sum(scm(t, a, b) * scm(t, c, d) for t in range(nsc())) if p == q and r == s else 0)
def ang(a: Nat, m: Nat) -> Nat:
    return rl(a) * rl(a) + m
@table(ns(), 9, ns(), 9, 2)
def trace(b: Nat, j: Nat, d: Nat, l: Nat, z: Nat) -> Real:
    return sum(ov(a, c) * (tenq(a, ang(a, i), b, ang(b, j), c, ang(c, k), d, ang(d, l)) if z == 0 else teng(a, ang(a, i), b, ang(b, j), c, ang(c, k), d, ang(d, l))) if ang(a, i) == ang(c, k) else 0 for a in range(ns()) for i in range(2 * rl(a) + 1) for c in range(ns()) for k in range(2 * rl(c) + 1)) if j < 2 * rl(b) + 1 and l < 2 * rl(d) + 1 else 0
def onebody(b: Nat, j: Nat, d: Nat, l: Nat) -> Real:
    return trace(b, j, d, l, 0) + trace(b, j, d, l, 1) - (2 * sum(scc(r) * scm(r, b, d) for r in range(nsc())) if ang(b, j) == ang(d, l) else 0)
@table(ns(), ns())
def umat(b: Nat, d: Nat) -> Real:
    return onebody(b, 0, d, 0)
assert all(abs(onebody(b, j, d, l) - (umat(b, d) if ang(b, j) == ang(d, l) else 0)) <= slop for b in range(ns()) for j in range(2 * rl(b) + 1) for d in range(ns()) for l in range(2 * rl(d) + 1)) #@onebody

# ---- 9. The commutators, expanded in the primitives ----
nphi = nxi() * dfirst(5)
@table(nphi + 1)
def phie(j: Nat) -> Real:
    return xe(j // dfirst(5)) * de(5, j % dfirst(5)) / (xe(j // dfirst(5)) + de(5, j % dfirst(5))) if j < nphi else 0
@table(5, nmode(), nphi)
def phic(L: Nat, n: Nat, j: Nat) -> Real:
    return xc(L, n, j // dfirst(5)) * dc(5, j % dfirst(5)) * (g3(xe(j // dfirst(5)) + de(5, j % dfirst(5))) * (de(5, j % dfirst(5)) / (xe(j // dfirst(5)) + de(5, j % dfirst(5)))) ** L)
def zfit(b: Nat, e: Nat) -> Real: ...
def zwt(b: Nat) -> Real: ...
@table(ns(), 9, nphi + 1, ne())
def zres(b: Nat, k: Nat, j: Nat, e: Nat) -> Real:
    return sum(gaunt2(L, rl(a), rl(b)) * bb(L, n, a, b) * phic(L, n, j) * rc(a, e) if L + rl(a) == k else 0 for L in range(5) for n in range(nmode()) for a in range(ns())) if j < nphi else -zfit(b, e) if rl(b) == k else 0
@table(17, nphi + 1, ne(), nphi + 1, ne())
def zmom(k: Nat, j: Nat, e: Nat, i: Nat, f: Nat) -> Real:
    return gm(k + 2, phie(j) + al(e) + (phie(i) + al(f)))
@table(ns())
def znorm(b: Nat) -> Real:
    return sum(zres(b, k, j, e) * sum(zres(b, h, i, f) * zmom(k + h, j, e, i, f) for h in range(9) for i in range(nphi + 1) for f in range(ne())) for k in range(9) for j in range(nphi + 1) for e in range(ne()))
assert all(0 < zwt(b) for b in range(ns())) #@zwt
# Local uses of the exclusion principle.
def npl() -> Nat: ...
def plc(l: Nat, r: Nat, e: Nat) -> Real: ...
Eholes = sum(ov(b, d) * trace(b, j, d, l, 0) if ang(b, j) == ang(d, l) else 0 for b in range(ns()) for j in range(2 * rl(b) + 1) for d in range(ns()) for l in range(2 * rl(d) + 1))
Efit = sum((2 * rl(b) + 1) * (zwt(b) * znorm(b) + ov(b, b) / zwt(b)) for b in range(ns()))
Epl = sum(2 * sum(plc(lof(p), r, e) * plc(lof(p), r, f) * sprim(lof(p), e, f) for e in range(ne()) for f in range(ne())) for p in range(25) for r in range(npl()))
Elocal = -Eholes - sum(scc(r) ** 2 for r in range(nsc())) - slop * (80 * real(norb) ** 4 + 4 * real(norb) ** 2) - show(Efit) - Epl
@table(5, ne(), ne())
def mloc(l: Nat, e: Nat, f: Nat) -> Real:
    return sum((zfit(d, e) + sum(umat(b, d) * rc(b, e) if rl(b) == l else 0 for b in range(ns()))) * rc(d, f) if rl(d) == l else 0 for d in range(ns())) + sum(plc(l, r, e) * plc(l, r, f) for r in range(npl()))

# ---- 10. The radial problem, which leaves a separable operator at each atom ----
def nx() -> Nat: ...
def nks() -> Nat: ...
def ksh(i: Nat) -> Nat: ...
def kang(i: Nat) -> Nat: ...
def kl(a: Nat) -> Nat: ...
def kn(a: Nat) -> Nat: ...
def kc(a: Nat, e: Nat) -> Real: ...
def npos() -> Nat: ...
def km(i: Nat) -> Real:
    return 1 if i < npos() else -1
assert npos() <= nx() and all(kang(i) < 25 and kl(ksh(i)) == lof(kang(i)) and kn(ksh(i)) <= ne() and all(e < kn(ksh(i)) or kc(ksh(i), e) == 0 for e in range(ne())) for i in range(nx())) #@kfun
def eta() -> Real: ...
def nc() -> Nat: ...
def node(c: Nat) -> Nat: ...
def th(c: Nat) -> Real: ...
def wa(c: Nat) -> Real: ...
def wz(c: Nat) -> Real: ...
def reg(z: Nat) -> Real: ...
def rn(c: Nat) -> Real:
    return node(c) * dr()
def vlo(c: Nat) -> Real:
    m = min(wa(c) * rn(c), wa(c) * rn(c + 1)) - wz(c)
    return min(m * rn(c), m * rn(c + 1))
def stiff(c: Nat) -> Real:
    return eta() / 2 * th(c)
@table(nc())
def gap(c: Nat) -> Real:
    return stiff(c) * (rn(c + 1) ** 2 / (4 * (rn(c + 1) - rn(c)) ** 2)) + vlo(c)
assert 0 <= eta() and eta() < 1 and 0 < reg(0) and 0 < reg(1) and node(0) == 0 and node(nc()) == nf() and all(node(c) < node(c + 1) and 0 <= th(c) and 0 < gap(c) and 0 <= 30 * stiff(c) + vlo(c) for c in range(nc())) #@cells
def vcheck(c: Nat, i: Nat) -> Real:
    m = glo(8, (i * dr()) ** 2, ((i + 1) * dr()) ** 2) + elo(3, i) - wa(c)
    return min(m * (i * dr()), m * ((i + 1) * dr())) + wz(c) - Zn * cerf(t0() + sig(), i * dr())
assert all(th(c) <= elo(2, node(c) + j) and 0 <= vcheck(c, node(c) + j) for c in range(nc()) for j in range(node(c + 1) - node(c))) #@vgrid
def gapl(l: Nat, c: Nat) -> Real:
    return gap(c) + stiff(c) * (l * (l + 1))
def pmom(c: Nat, n: Nat) -> Real:
    return (rn(c + 1) ** (n + 1) - rn(c) ** (n + 1)) / (real(n) + 1)
# The two linear functions on a cell, hat(c, k, 0) + hat(c, k, 1) r, and the cubics that the operator makes of them.
def hat(c: Nat, k: Nat, n: Nat) -> Real:
    return ((rn(c + 1) if n == 0 else -1) if k == 0 else (-rn(c) if n == 0 else 1)) / (rn(c + 1) - rn(c))
def vhat(l: Nat, c: Nat, k: Nat, n: Nat) -> Real:
    b = stiff(c) * (l * (l + 1))
    return b * hat(c, k, 0) if n == 0 else b * hat(c, k, 1) - wz(c) * hat(c, k, 0) if n == 1 else wa(c) * hat(c, k, 0) - wz(c) * hat(c, k, 1) if n == 2 else wa(c) * hat(c, k, 1)
def res(l: Nat, c: Nat, k: Nat, n: Nat) -> Real:
    return vhat(l, c, k, n) - (2 * stiff(c) * hat(c, k, 1) if n == 1 else 0)
def cellT(l: Nat, c: Nat, k: Nat, j: Nat) -> Real:
    return stiff(c) * hat(c, k, 1) * hat(c, j, 1) * pmom(c, 2) + sum(vhat(l, c, k, n) * hat(c, j, m) * pmom(c, n + m) for n in range(4) for m in range(2)) - sum(res(l, c, k, n) * res(l, c, j, m) * pmom(c, n + m) for n in range(4) for m in range(4)) / gapl(l, c)
def cmom(c: Nat, n: Nat, a: Real) -> Real:
    return jm(n, a, rn(c + 1)) - jm(n, a, rn(c))
def cellB(l: Nat, c: Nat, k: Nat, e: Nat) -> Real:
    return sum(hat(c, k, n) * cmom(c, n + (l + 2), al(e)) for n in range(2)) - sum(res(l, c, k, n) * cmom(c, n + (l + 2), al(e)) for n in range(4)) / gapl(l, c)
@table(5, ne(), ne())
def femG(l: Nat, e: Nat, f: Nat) -> Real:
    return sum(cmom(c, l + 2 + (l + 2), al(e) + al(f)) / gapl(l, c) for c in range(nc())) + (reg(0) if e == f else 0)
# The value at r = 0 is free, and the proof sets it equal to the next one.
def cellP(l: Nat, c: Nat, k: Nat, j: Nat) -> Real:
    return cellT(l, c, k, j) + ((1 if k == j else -1) if c == 0 else 0)
def femT(l: Nat, i: Nat, j: Nat) -> Real:
    return sum(cellP(l, i - k, k, h) if k <= i and i - k < nc() and j == i - k + h else 0 for k in range(2) for h in range(2))
def femB(l: Nat, e: Nat, i: Nat) -> Real:
    return sum(cellB(l, i - k, k, e) if k <= i and i - k < nc() else 0 for k in range(2))
def mtot(p: Nat, e: Nat, f: Nat) -> Real:
    return mloc(lof(p), e, f) - sum(km(i) * kc(ksh(i), e) * kc(ksh(i), f) if kang(i) == p else 0 for i in range(nx()))
@table(5, ne(), ne())
def mfem(l: Nat, e: Nat, f: Nat) -> Real:
    return mtot(l * l, e, f) - (reg(2) / sprim(l, e, e) if e == f else 0)
assert all(psd(ne(), lambda e, f: mtot(p, e, f) - mfem(lof(p), e, f)) for p in range(25)) #@mfem
@table(5, nc() + 1 + ne(), ne())
def femX(l: Nat, i: Nat, e: Nat) -> Real:
    return femB(l, e, i) if i < nc() + 1 else femG(l, e, i - (nc() + 1))
@table(5, nc() + 1 + ne(), ne())
def femY(l: Nat, j: Nat, e: Nat) -> Real:
    return sum(mfem(l, e, f) * femX(l, j, f) for f in range(ne()))
assert all(psd(nc() + 1 + ne(), lambda i, j: ((femT(l, i, j) if j < nc() + 1 else 0) if i < nc() + 1 else (0 if j < nc() + 1 else femG(l, i - (nc() + 1), j - (nc() + 1)))) + sum(femX(l, i, e) * femY(l, j, e) for e in range(ne()))) for l in range(5)) #@fem

# ---- 11. The bands, at the points of one octant of a grid ----
def nk(d: Nat) -> Nat: ...
def ng(d: Nat) -> Nat: ...
def mu() -> Real: ...
nkt = nk(0) * nk(1) * nk(2)
vol = sa * sb * sc
@table(3)
def edge(d: Nat) -> Real:
    return sa if d == 0 else sb if d == 1 else sc
@table(3)
def gstep(d: Nat) -> Real:
    return (1 if d == 1 else 2) * pi / edge(d)
def kof(k: Nat, d: Nat) -> Nat:
    return k // nk(2) // nk(1) if d == 0 else k // nk(2) % nk(1) if d == 1 else k % nk(2)
def mo(d: Nat, k: Nat, m: Nat) -> Real:
    return (k + 1 / 2) * (pi / (nk(d) * edge(d))) + (real(m) - ng(d)) * gstep(d)
def disp(x: Real) -> Real:
    return (1 - eta()) / 2 * x - mu()
def plow() -> Real: ...
def pratio() -> Real: ...
def npg() -> Nat: ...
def pgrid(i: Nat) -> Real:
    return plow() ** 2 * pratio() ** i
assert 0 < plow() and 1 <= pratio() and 0 < npg() and 0 < disp(plow() ** 2) and sum(((ng(d) + 1) * gstep(d)) ** 2 for d in range(3)) <= pgrid(npg()) and all(1 <= disp(pgrid(i)) * glo(3, pgrid(i), pgrid(i + 1)) for i in range(npg())) #@resolvent
nkm = max(nk(0), max(nk(1), nk(2)))
ngm = 2 * max(ng(0), max(ng(1), ng(2))) + 6
@table(3, nkm, ne(), ne(), ngm)
def damp(d: Nat, k: Nat, e: Nat, f: Nat, m: Nat) -> Real:
    return exp(-(1 / (4 * al(e)) + 1 / (4 * al(f))) * mo(d, k, m) ** 2)
@table(3, nkm, gn(3) + 1, 9, ngm)
def wpow(d: Nat, k: Nat, j: Nat, n: Nat, m: Nat) -> Real:
    return mo(d, k, m) ** n * exp(-(ge(3, j) if j < gn(3) else 0) * mo(d, k, m) ** 2) if m < 2 * ng(d) + 1 else 0
# The large tables hold only the entries that the data lists. A lookup checks its key.
def nj0() -> Nat: ...
def job0(j: Nat, i: Nat) -> Nat: ...
def find0(e: Nat, f: Nat, n: Nat) -> Nat: ...
def part6(d: Nat, k: Nat, e: Nat, f: Nat, n: Nat, j: Nat, r: Nat) -> Real:
    return sum(damp(d, k, e, f, u * 6 + r) * wpow(d, k, j, n, u * 6 + r) for u in range(ng(d) // 3 + 1))
@table(3, nkm, nj0(), gn(3) + 1, 6)
def part6t(d: Nat, k: Nat, i: Nat, j: Nat, r: Nat) -> Real:
    return part6(d, k, job0(i, 0), job0(i, 1), job0(i, 2), j, r)
def phase(d: Nat, z: Nat, c: Nat, m: Real) -> Real:
    return cos(pi * c * m) if d == 0 else cos(pi * c * m) * (1 if z == 0 else cos(2 * pi / 3 * m) if z == 1 else sin(2 * pi / 3 * m)) if d == 1 else (1 if z == 0 else cos(pi * m))
@table(3, 3, 2, 6)
def phaset(d: Nat, z: Nat, c: Nat, r: Nat) -> Real:
    return phase(d, z, c, real(r) - ng(d))
@table(3, nkm, nj0(), 3, gn(3) + 1, 2)
def sum1(d: Nat, k: Nat, i: Nat, z: Nat, j: Nat, c: Nat) -> Real:
    return sum(phaset(d, z, c, r) * part6t(d, k, i, j, r) for r in range(6))
def sum3(k: Nat, z: Nat, w: Nat, e: Nat, f: Nat, n0: Nat, n1: Nat, n2: Nat) -> Real:
    k0 = kof(k, 0)
    k1 = kof(k, 1)
    k2 = kof(k, 2)
    i0 = find0(e, f, n0)
    i1 = find0(e, f, n1)
    i2 = find0(e, f, n2)
    def one(j: Nat) -> Real:
        return sum1(0, k0, i0, z, j, 0) * sum1(1, k1, i1, z, j, 0) * sum1(2, k2, i2, z, j, 0) + sum1(0, k0, i0, z, j, 1) * sum1(1, k1, i1, z, j, 1) * sum1(2, k2, i2, z, j, 1)
    return sum(gc(3, j) * one(j) for j in range(gn(3))) if w == 0 else one(gn(3))
def nj1() -> Nat: ...
def job1(j: Nat, i: Nat) -> Nat: ...
def find1(w: Nat, e: Nat, f: Nat, n0: Nat, n1: Nat, n2: Nat) -> Nat: ...
@table(nkt, 3, nj1())
def sum3t(k: Nat, z: Nat, j: Nat) -> Real:
    return sum3(k, z, job1(j, 0), job1(j, 1), job1(j, 2), job1(j, 3), job1(j, 4), job1(j, 5))
assert all(job0(find0(job1(j, 1), job1(j, 2), job1(j, 3 + d)), 0) == job1(j, 1) and job0(find0(job1(j, 1), job1(j, 2), job1(j, 3 + d)), 1) == job1(j, 2) and job0(find0(job1(j, 1), job1(j, 2), job1(j, 3 + d)), 2) == job1(j, 3 + d) for j in range(nj1()) for d in range(3)) #@job0
@table(nks(), ne())
def kh(a: Nat, e: Nat) -> Real:
    return kc(a, e) * (g3(al(e)) / (2 * al(e)) ** kl(a))
def nj2() -> Nat: ...
def job2(j: Nat, i: Nat) -> Nat: ...
def find2(w: Nat, a: Nat, b: Nat, n0: Nat, n1: Nat) -> Nat: ...
@table(nj2(), ne(), ne())
def link1(j: Nat, e: Nat, f: Nat) -> Nat:
    return find1(job2(j, 0), e, f, job2(j, 3), job2(j, 4), job2(j, 5))
@table(nkt, 3, nj2())
def sum4t(k: Nat, z: Nat, j: Nat) -> Real:
    return sum(kh(job2(j, 1), e) * sum(kh(job2(j, 2), f) * sum3t(k, z, link1(j, e, f)) for f in range(kn(job2(j, 2)))) for e in range(kn(job2(j, 1))))
assert all(link1(j, e, f) < nj1() and job1(link1(j, e, f), 0) == job2(j, 0) and job1(link1(j, e, f), 1) == min(e, f) and job1(link1(j, e, f), 2) == max(e, f) and all(job1(link1(j, e, f), 3 + d) == job2(j, 3 + d) for d in range(3)) for j in range(nj2()) for e in range(kn(job2(j, 1))) for f in range(kn(job2(j, 2)))) #@job1
@table(2, nx(), nx(), 6, 6)
def link2(w: Nat, i: Nat, j: Nat, t: Nat, u: Nat) -> Nat:
    return find2(w, ksh(i), ksh(j), ye(kang(i), t, 0) + ye(kang(j), u, 0), ye(kang(i), t, 1) + ye(kang(j), u, 1))
assert all(link2(w, i, j, t, u) < nj2() and job2(link2(w, i, j, t, u), 0) == w and job2(link2(w, i, j, t, u), 1) == min(ksh(i), ksh(j)) and job2(link2(w, i, j, t, u), 2) == max(ksh(i), ksh(j)) and all(job2(link2(w, i, j, t, u), 3 + d) == ye(kang(i), t, d) + ye(kang(j), u, d) for d in range(3)) for w in range(2) for i in range(nx()) for j in range(nx()) for t in range(yn(kang(i))) for u in range(yn(kang(j)))) #@job2
def sum5(k: Nat, z: Nat, w: Nat, i: Nat, j: Nat) -> Real:
    return sum(yc(kang(i), t) * sum(yc(kang(j), u) * sum4t(k, z, link2(w, i, j, t, u)) for u in range(yn(kang(j)))) for t in range(yn(kang(i))))
# Index 2i has a cosine, and 2i + 1 a sine.
def gall(k: Nat, w: Nat, i: Nat, j: Nat) -> Real:
    return (sum5(k, 0, w, i // 2, j // 2) + (1 if i % 2 == 0 else -1) * sum5(k, 1, w, i // 2, j // 2) if i % 2 == j % 2 else sum5(k, 2, w, i // 2, j // 2)) / 4
def nlow() -> Nat: ...
def low(t: Nat, d: Nat) -> Nat: ...
def nb(d: Nat) -> Nat: ...
def psq(k: Nat, a: Nat, b: Nat, c: Nat) -> Real:
    return mo(0, kof(k, 0), a) ** 2 + mo(1, kof(k, 1), b) ** 2 + mo(2, kof(k, 2), c) ** 2
def count(a: Nat, b: Nat, c: Nat) -> Nat:
    return sum(1 if low(t, 0) == a and low(t, 1) == b and low(t, 2) == c else 0 for t in range(nlow()))
assert all(0 < nk(d) and nb(d) <= ng(d) and plow() <= nb(d) * gstep(d) for d in range(3)) and all(all(low(t, d) < 2 * ng(d) + 1 for d in range(3)) and (low(t, 0) + low(t, 1) + ng(0) + ng(1)) % 2 == 0 and count(low(t, 0), low(t, 1), low(t, 2)) == 1 for t in range(nlow())) #@low
assert all((a + b + nb(0) + nb(1)) % 2 == 1 or 0 < count(ng(0) - nb(0) + a, ng(1) - nb(1) + b, ng(2) - nb(2) + c) or plow() ** 2 <= psq(k, ng(0) - nb(0) + a, ng(1) - nb(1) + b, ng(2) - nb(2) + c) for k in range(nkt) for a in range(2 * nb(0) + 1) for b in range(2 * nb(1) + 1) for c in range(2 * nb(2) + 1)) #@high
@table(nkt, nlow())
def lowp(k: Nat, t: Nat) -> Real:
    return psq(k, low(t, 0), low(t, 1), low(t, 2))
@table(nkt, nlow())
def lowg(k: Nat, t: Nat) -> Real:
    return gs(3, lowp(k, t))
@table(nkt, nks(), nlow())
def lowr(k: Nat, a: Nat, t: Nat) -> Real:
    return sum(kh(a, e) * exp(-(1 / (4 * al(e))) * lowp(k, t)) for e in range(kn(a)))
@table(2, nlow())
def lowt(b: Nat, t: Nat) -> Real:
    x = pi / 3 * (real(low(t, 1)) - ng(1)) + pi / 2 * (real(low(t, 2)) - ng(2))
    return cos(x) if b == 0 else sin(x)
@table(nkt, nx() * 2, nlow())
def lowf(k: Nat, i: Nat, t: Nat) -> Real:
    return yval(kang(i // 2), mo(0, kof(k, 0), low(t, 0)), mo(1, kof(k, 1), low(t, 1)), mo(2, kof(k, 2), low(t, 2))) * lowr(k, ksh(i // 2), t) * lowt(i % 2, t)
def ghigh0(k: Nat, i: Nat, j: Nat) -> Real:
    return gall(k, 0, i, j) - sum(lowg(k, t) * lowf(k, i, t) * lowf(k, j, t) for t in range(nlow())) + (reg(1) if i == j else 0)
def ntri() -> Nat: ...
def tria(n: Nat) -> Nat: ...
def trib(n: Nat) -> Nat: ...
def trin(i: Nat, j: Nat) -> Nat: ...
assert all(tria(trin(i, j)) == min(i, j) and trib(trin(i, j)) == max(i, j) for i in range(nx() * 2) for j in range(nx() * 2)) #@tri
@table(nkt, ntri())
def ghigh(k: Nat, n: Nat) -> Real:
    return ghigh0(k, tria(n), trib(n))
def nocc(k: Nat) -> Nat: ...
def maxocc() -> Nat: ...
def ooff(k: Nat) -> Nat: ...
def odat(r: Nat, i: Nat) -> Real: ...
def oscale(r: Nat) -> Real: ...
def ocol(i: Nat) -> Real: ...
@table(ooff(nkt), nlow() + nx() * 2)
def otab(r: Nat, i: Nat) -> Real:
    return oscale(r) * ocol(i) * odat(r, i)
def occ(k: Nat, r: Nat, i: Nat) -> Real:
    return otab(ooff(k) + r, i)
def delta() -> Real: ...
kplus = 2 / vol * (1 - delta())
kminus = 2 / vol * (1 + delta())
nvar = nlow() + nx() * 2
def kX(k: Nat, i: Nat, e: Nat) -> Real:
    return lowf(k, e, i) if i < nlow() else ghigh(k, trin(i - nlow(), e))
@table(nkt, nlow() + nx() * 2, maxocc())
def kP(k: Nat, i: Nat, r: Nat) -> Real:
    return (occ(k, r, i) if i < nlow() else 0) + sum(occ(k, r, nlow() + e) * kX(k, i, e) for e in range(nx() * 2)) if r < nocc(k) else 0
def kentry(k: Nat, i: Nat, j: Nat) -> Real:
    return ((disp(lowp(k, i)) if i == j else 0) if i < nlow() else (0 if j < nlow() else ghigh(k, trin(i - nlow(), j - nlow())))) + kplus * sum(kX(k, i, e) * kX(k, j, e) for e in range(npos() * 2)) + sum(kP(k, i, r) * kP(k, j, r) for r in range(nocc(k)))
# The attractive functions enter as a border. Only one triangle is filled.
def kbig(k: Nat, i: Nat, j: Nat) -> Real:
    return (2 * kentry(k, i, j) if j < i else kentry(k, i, j) if i == j else 0) if i < nvar else -2 * kminus * kX(k, j, npos() * 2 + (i - nvar)) if j < nvar else kminus if i == j else 0
assert all(psd(nvar + (nx() - npos()) * 2, lambda i, j: kbig(k, i, j)) for k in range(nkt)) #@bands
def kcost(k: Nat) -> Real:
    return sum(gall(k, 1, i, j) * sum(occ(k, r, nlow() + i) * occ(k, r, nlow() + j) for r in range(nocc(k))) for i in range(nx() * 2) for j in range(nx() * 2)) + sum(occ(k, r, t) * (occ(k, r, t) + 2 * sum(occ(k, r, nlow() + i) * lowf(k, i, t) for i in range(nx() * 2))) for r in range(nocc(k)) for t in range(nlow()))
Ebands = sum(kcost(k) for k in range(nkt)) / nkt

# ---- 12. The errors of truncation and of localisation, and the total ----
def kappa() -> Real: ...
def ktail(i: Nat) -> Real:
    return sum(abs(yc(kang(i), t)) for t in range(yn(kang(i)))) * sum(abs(kc(ksh(i), e)) * (Rc ** lof(kang(i)) * exp(1 - al(e) * Rc ** 2)) for e in range(ne())) * g3(1 / Rc ** 2)
knorm = sum(kc(ksh(i), e) * kc(ksh(i), f) * gm(2 * lof(kang(i)) + 2, al(e) + al(f)) for i in range(nx()) for e in range(ne()) for f in range(ne()))
ktrace = sum(gall(k, 1, i, i) for k in range(nkt) for i in range(nx() * 2)) / nkt
defect = knorm - (1 - kappa()) * ktrace / vol + sum(ktail(i) ** 2 for i in range(nx())) * ((2 * real(ng(0)) + 1) * (2 * real(ng(1)) + 1) * (2 * real(ng(2)) + 1)) / (kappa() * vol)
Etrunc = (1 + 1 / delta()) * (16 * real(nkt)) * defect
def ramp(d: Nat) -> Real:
    return nk(d) * edge(d) - Rc
Eims = sum((1.6 / ramp(d)) ** 2 for d in range(3)) / 2
assert 0 < delta() and 0 < kappa() and kappa() <= 1 and all(0 < ramp(d) for d in range(3)) and mu() - show(Etrunc) - total(3) <= -eps(3) * Cg #@vacuum
assert -15.25992 < show(Zn * (mu() - Etrunc - total(3) - Eims) + show(Elocal) + show((Epair + Eself) / 2) - show(Ebands)) #@total
```

The certificate's arrays, by value or by size: dr = 6.103515625e-05; nf = 335480; nsub = 200; nl = 1593; gam = 0.010000069773949677; nv = [134, 116, 210]; mc = [8, 6, 3]; qunit = 0.0001999986045307432; funit = 5.820766091346741e-11; diam = 0.05584700548363306; wlo: 1593; wlen: 1593; qtop = [123563, 166315, 77483, 1902336]; qx: 135 × 45; qy: 117 × 13 × 2; qz: 211 × 7 × 2; eps = [3.002999999999999e-08, 3.002999999999999e-08, 3.002999999999999e-08, 1.946083659116793e-06]; lina: 4 × 1593; linb: 4 × 1593; knot: 4 × 7433; ftop = [17179493150, 17179493134, 17179441633, 15595819896]; ne = 17; al: 17; ns = 40; nw = 31; e0 = 1; nwe = 12; rl: 40; rc: 40 × 17; cint: 9 × 17 × 25 × 25; cwt = [315, 105, 105, 105, 21, 21, 21, 84, 252, 3, 12, 72, 72, 120, 120, 180, 4, 64, 8, 8, 28, 112, 56, 56, 2240]; tiny = 1e-27; big = 1000000000.0; npair = [330, 750, 952, 959, 795, 485, 265, 120, 36]; ppos: 9 × 40 × 40; pa: 9 × 959; pb: 9 × 959; rank: 4 × 9 × 2; voff: 4 × 9 × 40 × 40; vdat: 2046036; maxrank = 361; nsc = 92; scc: 92; scm: 92 × 40 × 40; nxi = 5; nmode = 2; xe = [0.3300023025403394, 0.4896868941211218, 0.7266411550103609, 1.0782550533692477, 1.6000111638319485]; xc: 5 × 2 × 5; braw: 5 × 2 × 40 × 40; zfit: 40 × 17; zwt: 40; npl = 1; plc: 5 × 1 × 17; nks = 37; kl = [0, 0, 1, 2, 3, 0, 0, 0, 0, 0, 0, 0, 0, 1, 1, 1, 1, 1, 1, 1, 2, 2, 2, 2, 2, 2, 3, 3, 3, 3, 3, 3, 4, 4, 4, 4, 4]; kc: 37 × 17; kn: 37; npos = 17; ksh: 163; kang: 163; eta = 0.14; nc = 1124; node: 1125; th: 1124; wa: 1124; wz: 1124; t0 = 5.668894686245555; sig = 0.9999930226537159; lam = 1.034; nx = 163; nk = [11, 13, 8]; ng = [495, 857, 776]; mu = 0.40094287340948126; plow = 1.6500057563408073; pratio = 1.00003; npg = 441953; nj0 = 1071; nj1 = 32238; nj2 = 19538; job0: 1071 × 3; ….

The calls to `show` printed:

```text
[0.0007973749214481697924515257 +/- 2.09e-27]
[5.736614836450070681613128e-7 +/- 1.30e-20]
[0.2919195037391137111694506 +/- 2.82e-26]
[-2.673898766775323957349830 +/- 3.32e-25]
[-10.24379746654635260997353 +/- 1.67e-24]
[-15.25989732966751960186292 +/- 5.20e-20]
```

## Proof

Comments that start with `-->` or `/->` are Lean's own output: what is new in the first goal and its hypotheses before the next tactic, apart from very long entries. In them, … is a subterm that hasn't changed since that goal or hypothesis was last shown.

```lean
-- A name for each assertion of numerics.py.
theorem Facts.f_gauss (h : Facts) : type_of% (h.1) := h.1
theorem Facts.f_pos (h : Facts) : type_of% (h.2.1) := h.2.1
theorem Facts.f_reach (h : Facts) : type_of% (h.2.2.1) := h.2.2.1
theorem Facts.f_qx (h : Facts) : type_of% (h.2.2.2.1) := h.2.2.2.1
theorem Facts.f_qy (h : Facts) : type_of% (h.2.2.2.2.1) := h.2.2.2.2.1
theorem Facts.f_qz (h : Facts) : type_of% (h.2.2.2.2.2.1) := h.2.2.2.2.2.1
theorem Facts.f_window (h : Facts) : type_of% (h.2.2.2.2.2.2.1) := h.2.2.2.2.2.2.1
theorem Facts.f_lines (h : Facts) : type_of% (h.2.2.2.2.2.2.2.1) := h.2.2.2.2.2.2.2.1

-- Left out here: 38 repetitive declarations (f_vertices, f_partition, f_ewald, …, f_total).
noncomputable section
namespace Be
open MeasureTheory Finset Real Numerics

lemma sum_range_mul {M} [AddCommMonoid M] (n m : ℕ) (F : ℕ → M) :
    ∑ j ∈ range (n * m), F j = ∑ a ∈ range n, ∑ b ∈ range m, F (a * m + b) := by
  induction n with
  | zero => simp
  | succ n ih => rw [Nat.succ_mul, sum_range_add, ih, sum_range_succ]

lemma sum_divmod {M} [AddCommMonoid M] (n m : ℕ) (F : ℕ → ℕ → M) :
    ∑ j ∈ range (n * m), F (j / m) (j % m) = ∑ a ∈ range n, ∑ b ∈ range m, F a b := by
  rw [sum_range_mul]
  refine sum_congr rfl fun a _ => sum_congr rfl fun b hb => ?_
  have hb := mem_range.1 hb
  rw [add_comm, Nat.add_mul_div_right _ _ (by omega), Nat.add_mul_mod_self_right, Nat.div_eq_of_lt hb,
    Nat.mod_eq_of_lt hb, zero_add]

/-- `sc! a b` goes under sums on both sides of an equation. -/
syntax "sc!" (ppSpace colGt ident)* : tactic
macro_rules
  | `(tactic| sc!) => `(tactic| skip)
  | `(tactic| sc! $a $as*) => `(tactic| (refine Finset.sum_congr rfl fun $a $(Lean.mkIdent (a.getId.appendBefore "h")) => ?_; sc! $as*))

lemma sum_in2 {M α β γ} [AddCommMonoid M] (s : Finset α) (t : Finset β) (u : Finset γ) (F : α → β → γ → M) :
    ∑ a ∈ s, ∑ b ∈ t, ∑ c ∈ u, F a b c = ∑ b ∈ t, ∑ c ∈ u, ∑ a ∈ s, F a b c := by
  rw [sum_comm]; sc! b; rw [sum_comm]
lemma sum_in3 {M α β γ δ} [AddCommMonoid M] (s : Finset α) (t : Finset β) (u : Finset γ) (v : Finset δ)
    (F : α → β → γ → δ → M) :
    ∑ a ∈ s, ∑ b ∈ t, ∑ c ∈ u, ∑ d ∈ v, F a b c d = ∑ b ∈ t, ∑ c ∈ u, ∑ d ∈ v, ∑ a ∈ s, F a b c d := by
  rw [sum_comm]; sc! b; rw [sum_in2]
lemma sum_in4 {M α β γ δ ε} [AddCommMonoid M] (s : Finset α) (t : Finset β) (u : Finset γ) (v : Finset δ) (w : Finset ε)
    (F : α → β → γ → δ → ε → M) :
    ∑ a ∈ s, ∑ b ∈ t, ∑ c ∈ u, ∑ d ∈ v, ∑ e ∈ w, F a b c d e = ∑ b ∈ t, ∑ c ∈ u, ∑ d ∈ v, ∑ e ∈ w, ∑ a ∈ s, F a b c d e := by
  rw [sum_comm]; sc! b; rw [sum_in3]

/-- A quadratic form after a linear substitution. -/
lemma quad_subst {α β} (s : Finset α) (t : Finset β) (x : α → ℝ) (X : α → β → ℝ) (M : β → β → ℝ) :
    ∑ i ∈ s, ∑ j ∈ s, x i * (∑ e ∈ t, X i e * ∑ f ∈ t, M e f * X j f) * x j
      = ∑ e ∈ t, ∑ f ∈ t, (∑ i ∈ s, X i e * x i) * M e f * ∑ j ∈ s, X j f * x j := by
  simp only [sum_mul, mul_sum]
  --> ⊢ ∑ x_1 ∈ s, ∑ x_2 ∈ s, ∑ x_3 ∈ t, ∑ i ∈ t, x x_1 * (X x_1 x_3 * (M x_3 i * X x_2 i)) * x x_2 = ∑ x_1 ∈ t, ∑ x_2 ∈ t, ∑ x_3 ∈ s, ∑ i ∈ s, X i x_1 * x i * M x_1 x_2 * (X x_3 x_2 * x x_3)
  rw [sum_comm, sum_in3, sum_in3]; sc! e f i j; /-> e : β;  he : e ∈ t;  f : β;  hf : f ∈ t;  i : α;  hi : i ∈ s;  j : α;  hj : j ∈ s  ⊢ x j * (X j e * (M e f * X i f)) * x i = X j e * x j * M e f * (X i f * x i) -/ ring

lemma quad_sq {α β} (s : Finset α) (t : Finset β) (x : α → ℝ) (X : α → β → ℝ) (w : β → ℝ) :
    ∑ i ∈ s, ∑ j ∈ s, x i * (∑ e ∈ t, w e * X i e * X j e) * x j = ∑ e ∈ t, w e * (∑ i ∈ s, X i e * x i) ^ 2 := by
  simp only [sq, sum_mul, mul_sum]
  --> ⊢ ∑ x_1 ∈ s, ∑ x_2 ∈ s, ∑ i ∈ t, x x_1 * (w i * X x_1 i * X x_2 i) * x x_2 = ∑ x_1 ∈ t, ∑ x_2 ∈ s, ∑ i ∈ s, w x_1 * (X i x_1 * x i * (X x_2 x_1 * x x_2))
  symm; rw [sum_in2]; sc! i j e; /-> i : α;  hi : i ∈ s;  j : α;  hj : j ∈ s;  e : β;  he : e ∈ t  ⊢ w e * (X j e * x j * (X i e * x i)) = x i * (w e * X i e * X j e) * x j -/ ring

lemma psd_pull {ι} {n : ℕ} {m : ℕ → ℕ → ℝ} (h : psd n m) (s : Finset ι) (ix : ι → ℕ) (x : ι → ℝ)
    (hx : ∀ i ∈ s, x i ≠ 0 → ix i < n) : 0 ≤ ∑ i ∈ s, ∑ j ∈ s, x i * m (ix i) (ix j) * x j := by
  refine (h fun e => ∑ i ∈ s, (if ix i = e then 1 else 0) * x i).trans_eq ?_
  --> ⊢ ∑ i ∈ range n, ∑ j ∈ range n, (∑ i_1 ∈ s, (if ix i_1 = i then 1 else 0) * x i_1) * m i j * ∑ i ∈ s, (if ix i = j then 1 else 0) * x i = …
  rw [← quad_subst]; sc! i j
  --> i : ι;  hi : i ∈ s;  j : ι;  hj : j ∈ s
  --> ⊢ (x i * ∑ e ∈ range n, (if ix i = e then 1 else 0) * ∑ f ∈ range n, m e f * if ix j = f then 1 else 0) * x j = x i * m (ix i) (ix j) * x j
  by_cases h1 : x i = 0; /-> h1 : x i = 0 -/ · simp [h1]
  --> h1 : ¬x i = 0
  by_cases h2 : x j = 0; /-> h2 : x j = 0 -/ · simp [h2]
  --> h2 : ¬x j = 0
  simp [hx i hi h1, hx j hj h2]

lemma exists_dual {n : ℕ} {G : ℕ → ℕ → ℝ} {d : ℕ → ℝ} {ε t : ℝ} (hε : 0 < ε)
    (h : ∀ y : ℕ → ℝ, 2 * ∑ e ∈ range n, y e * d e - ∑ e ∈ range n, ∑ f ∈ range n, y e * G e f * y f
      + ε * ∑ e ∈ range n, y e ^ 2 ≤ t) :
    ∃ y : ℕ → ℝ, (∀ e < n, ∑ f ∈ range n, G e f * y f = d e) ∧ ∑ e ∈ range n, ∑ f ∈ range n, y e * G e f * y f ≤ t := by
  let L := Matrix.mulVecLin (Matrix.of fun e f : Fin n => G e f)
  let ex (v : Fin n → ℝ) (e : ℕ) : ℝ := if h : e < n then v ⟨e, h⟩ else 0
  have hL (v) (e : Fin n) : ∑ f ∈ range n, G e f * ex v f = L v e := by
    simp [L, ex, sum_range, Matrix.mulVec, dotProduct]
  have hq (v) : ∑ e ∈ range n, ∑ f ∈ range n, ex v e * G e f * ex v f = ∑ e, v e * L v e := by
    rw [sum_range]; sc! e; rw [← hL, mul_sum]; sc! f; /-> e : Fin n;  he : e ∈ univ;  f : ℕ;  hf : f ∈ range n  ⊢ ex v ↑e * G (↑e) f * ex v f = v e * (G (↑e) f * ex v f) -/ simp [ex, mul_assoc]
  have inj : Function.Injective L := by
    rw [injective_iff_map_eq_zero]; intro v hv; ext e
    --> v : Fin n → ℝ;  hv : L v = 0;  e : Fin n  ⊢ v e = 0 e
    by_contra hne
    --> hne : ¬v e = 0 e  ⊢ False
    have hp : 0 < ε * v e ^ 2 := by simp at hne; /-> hne : ¬v e = 0 -/ positivity
    obtain ⟨c, hc⟩ : ∃ c : ℝ, t < ε * (c * v e) ^ 2 := ⟨√((|t| + 1) / (ε * v e ^ 2)), by
      --> ⊢ t < ε * (√((|t| + 1) / (ε * v e ^ 2)) * v e) ^ 2
      rw [mul_pow, sq_sqrt (by positivity), mul_left_comm, div_mul_cancel₀ _ hp.ne']; /-> ⊢ t < |t| + 1 -/ linarith [le_abs_self t]⟩
    have key (c : ℝ) := h (ex (c • v))
    --> key : ∀ (c : ℝ), 2 * ∑ e ∈ range n, ex (c • v) e * d e - ∑ e ∈ range n, ∑ f ∈ range n, ex (c • v) e * G e f * ex (c • v) f + ε * ∑ e ∈ range n, ex (c • v) e ^ 2 ≤ t
    simp only [hq, map_smul, hv] at key
    --> key : ∀ (c : ℝ), … - ∑ x, (c • v) x * (c • 0) x + ε * ∑ e ∈ range n, ex (c • v) e ^ 2 ≤ t
    simp [ex, sum_range, mul_assoc, ← mul_sum] at key
    --> key : ∀ (c : ℝ), 2 * (c * ∑ i, v i * d ↑i) + ε * ∑ x, (c * v x) ^ 2 ≤ t
    have h1 := key c; have h2 := key (-c)
    --> h1 : 2 * (c * ∑ i, v i * d ↑i) + ε * ∑ x, (c * v x) ^ 2 ≤ t
    --> h2 : 2 * (-c * ∑ i, v i * d ↑i) + ε * ∑ x, (-c * v x) ^ 2 ≤ t
    simp only [neg_mul, neg_sq] at h2
    --> h2 : 2 * -(c * ∑ i, v i * d ↑i) + ε * ∑ x, (c * v x) ^ 2 ≤ t
    have := single_le_sum (f := fun i => (c * v i) ^ 2) (fun _ _ => sq_nonneg _) (mem_univ e)
    --> this : (c * v e) ^ 2 ≤ ∑ x, (c * v x) ^ 2
    nlinarith
  obtain ⟨v, hv⟩ := LinearMap.injective_iff_surjective.1 inj fun e => d e
  --> v : Fin n → ℝ;  hv : L v = fun e => d ↑e
  refine ⟨ex v, fun e he => by simpa [hv] using hL v ⟨e, he⟩, ?_⟩
  --> ⊢ ∑ e ∈ range n, ∑ f ∈ range n, ex v e * G e f * ex v f ≤ t
  have h1 := h (ex v)
  --> h1 : 2 * ∑ e ∈ range n, ex v e * d e - ∑ e ∈ range n, ∑ f ∈ range n, ex v e * G e f * ex v f + ε * ∑ e ∈ range n, ex v e ^ 2 ≤ t
  have h2 : ∑ e ∈ range n, ex v e * d e = ∑ e, v e * L v e := by simp [hv, ex, sum_range]
  have : 0 ≤ ε * ∑ e ∈ range n, ex v e ^ 2 := by positivity
  linarith [hq v]

/-- `f` is integrable, with integral `v`. -/
def HI {α} [MeasureSpace α] (f : α → ℝ) (v : ℝ) : Prop := Integrable f ∧ ∫ x, f x = v
section
variable {α : Type*} [MeasureSpace α] {f g : α → ℝ} {v w : ℝ}
lemma HI.of (h : Integrable f) : HI f (∫ x, f x) := ⟨h, rfl⟩
lemma HI.add (a : HI f v) (b : HI g w) : HI (fun x => f x + g x) (v + w) :=
  ⟨a.1.add b.1, by rw [integral_add a.1 b.1, a.2, b.2]⟩
lemma HI.sub (a : HI f v) (b : HI g w) : HI (fun x => f x - g x) (v - w) :=
  ⟨a.1.sub b.1, by rw [integral_sub a.1 b.1, a.2, b.2]⟩
lemma HI.mul (a : HI f v) (c : ℝ) : HI (fun x => c * f x) (c * v) :=
  ⟨a.1.const_mul c, by rw [integral_const_mul, a.2]⟩
lemma HI.sum {ι} (s : Finset ι) {f : ι → α → ℝ} {v : ι → ℝ} (h : ∀ i ∈ s, HI (f i) (v i)) :
    HI (fun x => ∑ i ∈ s, f i x) (∑ i ∈ s, v i) := …  -- left out, as it's much like another proof
lemma HI.congr (a : HI f v) (h1 : ∀ x, g x = f x) (h2 : w = v) : HI g w := by
  rwa [funext h1, h2]
lemma HI.le (a : HI f v) (b : HI g w) (h : ∀ x, f x ≤ g x) : v ≤ w := by
  rw [← a.2, ← b.2]; exact integral_mono a.1 b.1 h
lemma HI.le_ae (a : HI f v) (b : HI g w) (h : ∀ᵐ x, f x ≤ g x) : v ≤ w := by
  rw [← a.2, ← b.2]; exact integral_mono_ae a.1 b.1 h
lemma HI.nonneg (a : HI f v) (h : ∀ x, 0 ≤ f x) : 0 ≤ v := a.2 ▸ integral_nonneg h
end
lemma HI.shift {f : Space → ℝ} {v} (a : HI f v) (R : Space) : HI (fun x => f (x - R)) v :=
  ⟨a.1.comp_sub_right R, by rw [integral_sub_right_eq_self, a.2]⟩

@[fun_prop] lemma gs_cont (s : ℕ) : Continuous (gs s) := by unfold gs; /-> ⊢ Continuous fun x => ∑ j ∈ range (gn s), gc s j * rexp (-ge s j * x) -/ fun_prop

lemma glo_le (s : ℕ) {x y z : ℝ} (h1 : x ≤ z) (h2 : z ≤ y) : glo s x y ≤ gs s z := by
  obtain ⟨t, t0, t1, rfl⟩ : ∃ t : ℝ, 0 ≤ t ∧ t ≤ 1 ∧ z = x + t * (y - x) := by
    rcases (h1.trans h2).eq_or_lt with h | h
    --> h : x = y
    · exact ⟨0, le_rfl, zero_le_one, by linarith⟩
    --> h : x < y
    · have := sub_pos.2 h
      --> this : 0 < y - x
      exact ⟨(z - x) / (y - x), div_nonneg (by linarith) this.le, (div_le_one this).2 (by linarith), by field_simp; /-> ⊢ z = x + (z - x) -/ ring⟩
  --> ⊢ glo s x y ≤ gs s (x + t * (y - x))
  have key (c X : ℝ) : c - |c| * (X * (exp X - 1)) + t * (c * X) ≤ c * exp (t * X) := by
    have a1 := add_one_le_exp (t * X)
    --> a1 : t * X + 1 ≤ rexp (t * X)
    have a2 : exp (t * X) - 1 - t * X ≤ t * X * (exp (t * X) - 1) := by
      have := mul_le_mul_of_nonneg_right (add_one_le_exp (-(t * X))) (exp_pos (t * X)).le
      --> this : (-(t * X) + 1) * rexp (t * X) ≤ rexp (-(t * X)) * rexp (t * X)
      rw [← exp_add] at this; simp at this; /-> this : (-(t * X) + 1) * rexp (t * X) ≤ 1 -/ linarith
    have a3 : t * X * (exp (t * X) - 1) ≤ X * (exp X - 1) := by
      rcases le_total 0 X with h | h
      --> h : 0 ≤ X
      · have b : t * X ≤ X := by nlinarith
        have := exp_le_exp.2 b; /-> this : rexp (t * X) ≤ rexp X -/ nlinarith [mul_nonneg t0 h]
      --> h : X ≤ 0
      · have b : X ≤ t * X := by nlinarith
        have c : t * X ≤ 0 := by nlinarith
        have := exp_le_exp.2 b; have := exp_le_one_iff.2 c; /-> this✝ : rexp X ≤ rexp (t * X);  this : rexp (t * X) ≤ 1 -/ nlinarith
    nlinarith [neg_abs_le c, abs_nonneg c]
  have mn (S : ℝ) : min 0 S ≤ t * S := by
    rcases le_total 0 S with h | h
    --> h : 0 ≤ S
    · exact (min_le_left _ _).trans (by positivity)
    --> h : S ≤ 0
    · exact (min_le_right _ _).trans (by nlinarith)
  simp only [glo, gs]
  refine (add_le_add le_rfl (mn _)).trans ?_
  rw [mul_sum, ← sum_add_distrib]
  refine sum_le_sum fun j _ => ?_
  --> j : ℕ;  x✝ : j ∈ range (gn s)
  --> ⊢ (if gc s j = 0 then 0 else gc s j * rexp (-ge s j * x)) - |if gc s j = 0 then 0 else gc s j * rexp (-ge s j * x)| * ((if gc s j = 0 then 0 else -ge s j * (y - x)) * (rexp (if gc s j = 0 then 0 else -ge s j * (y - x)) - 1)) + t * ((if gc s j = 0 then 0 else gc s j * rexp (-ge s j * x)) * if gc s j = 0 then 0 else -ge s j * (y - x)) ≤ gc s j * rexp (-ge s j * (x + t * (y - x)))
  split_ifs with h
  --> h : gc s j = 0
  --> ⊢ 0 - |0| * (0 * (rexp 0 - 1)) + t * (0 * 0) ≤ gc s j * rexp (-ge s j * (x + t * (y - x)))
  · simp [h]
  --> h : ¬gc s j = 0
  --> ⊢ gc s j * rexp (-ge s j * x) - |gc s j * rexp (-ge s j * x)| * (-ge s j * (y - x) * (rexp (-ge s j * (y - x)) - 1)) + t * (gc s j * rexp (-ge s j * x) * (-ge s j * (y - x))) ≤ …
  · refine (key _ _).trans_eq ?_
    --> ⊢ gc s j * rexp (-ge s j * x) * rexp (t * (-ge s j * (y - x))) = gc s j * rexp (-ge s j * (x + t * (y - x)))
    rw [mul_assoc, ← exp_add]; congr 2; /-> ⊢ -ge s j * x + t * (-ge s j * (y - x)) = -ge s j * (x + t * (y - x)) -/ ring

lemma gtail_le {s : ℕ} {g x z : ℝ} (h : ∀ j < gn s, g ≤ ge s j ∨ 0 ≤ gc s j) (hz : x ≤ z) :
    gtail s g x * exp (-g * z) ≤ gs s z := by
  simp only [gtail, gs, sum_mul]
  --> ⊢ ∑ i ∈ range (gn s), (if 0 ≤ gc s i * (g - ge s i) then gc s i * rexp ((g - ge s i) * x) else 0) * rexp (-g * z) ≤ ∑ j ∈ range (gn s), gc s j * rexp (-ge s j * z)
  refine sum_le_sum fun j hj => ?_
  --> j : ℕ;  hj : j ∈ range (gn s)
  --> ⊢ (if 0 ≤ gc s j * (g - ge s j) then gc s j * rexp ((g - ge s j) * x) else 0) * rexp (-g * z) ≤ gc s j * rexp (-ge s j * z)
  rw [show -ge s j * z = (g - ge s j) * z + -g * z by ring, exp_add, ← mul_assoc]
  --> ⊢ … ≤ gc s j * rexp ((g - ge s j) * z) * rexp (-g * z)
  gcongr
  --> ⊢ (if 0 ≤ gc s j * (g - ge s j) then gc s j * rexp ((g - ge s j) * x) else 0) ≤ gc s j * rexp ((g - ge s j) * z)
  split_ifs with h1
  --> h1 : 0 ≤ gc s j * (g - ge s j)  ⊢ gc s j * rexp ((g - ge s j) * x) ≤ gc s j * rexp ((g - ge s j) * z)
  · rcases mul_nonneg_iff.1 h1 with ⟨a, b⟩ | ⟨a, b⟩
    --> a : 0 ≤ gc s j;  b : 0 ≤ g - ge s j
    · gcongr
    --> a : gc s j ≤ 0;  b : g - ge s j ≤ 0
    · exact mul_le_mul_of_nonpos_left (exp_le_exp.2 (by nlinarith)) a
  --> h1 : ¬0 ≤ gc s j * (g - ge s j)  ⊢ 0 ≤ gc s j * rexp ((g - ge s j) * z)
  · have : 0 ≤ gc s j := by
      rcases h j (mem_range.1 hj) with a | a
      --> a : g ≤ ge s j
      · by_contra; apply h1; /-> this : ¬0 ≤ gc s j  ⊢ 0 ≤ gc s j * (g - ge s j) -/ nlinarith
      --> a : 0 ≤ gc s j
      · exact a
    positivity

lemma gtop_le {s : ℕ} {g x z : ℝ} (h : ge s 0 ≤ g ∧ ∀ j < gn s, ge s 0 ≤ ge s j) (p : 0 < gtop s g x) (hz : x ≤ z) : gtop s g x * exp (-g * z) ≤ gs s z := by
  refine le_trans ?_ (gtail_le (fun j hj => .inl (h.2 j hj)) hz)
  --> ⊢ gtop s g x * rexp (-g * z) ≤ gtail s (ge s 0) x * rexp (-ge s 0 * z)
  rw [gtop, mul_assoc, ← exp_add]; /-> ⊢ gtail s (ge s 0) x * rexp ((g - ge s 0) * x + -g * z) ≤ gtail s (ge s 0) x * rexp (-ge s 0 * z) -/ exact mul_le_mul_of_nonneg_left (exp_le_exp.2 (by nlinarith [h.1])) (pos_of_mul_pos_left p (exp_pos _).le).le

lemma erf_deriv (x : ℝ) : HasDerivAt erf (2 / √π * exp (-x ^ 2)) x :=
  ((by fun_prop : Continuous fun t : ℝ => exp (-t ^ 2)).integral_hasStrictDerivAt 0 x).hasDerivAt.const_mul _
@[fun_prop] lemma erf_cont : Continuous erf := continuous_iff_continuousAt.2 fun x => (erf_deriv x).continuousAt
@[simp] lemma erf_zero : erf 0 = 0 := by simp [erf]
lemma erf_mono : Monotone erf := monotone_of_hasDerivAt_nonneg erf_deriv fun x => by simp only [Pi.zero_apply]; positivity
lemma erf_top : Filter.Tendsto erf Filter.atTop (nhds 1) := by
  have := (intervalIntegral_tendsto_integral_Ioi 0 (integrable_exp_neg_mul_sq one_pos).integrableOn Filter.tendsto_id).const_mul (2 / √π)
  rw [integral_gaussian_Ioi] at this
  unfold erf
  convert this using 2 <;> simp
  field_simp
lemma erf_le (x : ℝ) : erf x ≤ 1 := erf_mono.ge_of_tendsto erf_top x
lemma erf_ge {x : ℝ} (hx : 0 ≤ x) : 1 - erf x ≤ exp (-x ^ 2) := …  -- left out, as it's proved elsewhere
lemma erf_lt {x y : ℝ} (hx : 0 ≤ x) (h : x ≤ y) : 2 / √π * exp (-y ^ 2) * (y - x) ≤ 1 - erf x := by
  rcases h.eq_or_lt with rfl | h
  --> h : x ≤ x  ⊢ 2 / √π * rexp (-x ^ 2) * (x - x) ≤ 1 - erf x
  · simp [erf_le]
  --> h : x < y
  obtain ⟨c, hc, e⟩ := exists_hasDerivAt_eq_slope erf _ h erf_cont.continuousOn fun c _ => erf_deriv c
  --> c : ℝ;  hc : c ∈ Set.Ioo x y;  e : 2 / √π * rexp (-c ^ 2) = (erf y - erf x) / (y - x)
  rw [eq_div_iff (sub_pos.2 h).ne'] at e
  --> e : 2 / √π * rexp (-c ^ 2) * (y - x) = erf y - erf x
  have : 2 / √π * exp (-y ^ 2) * (y - x) ≤ 2 / √π * exp (-c ^ 2) * (y - x) := by
    have := hc.1; have := hc.2; /-> this✝ : x < c;  this : c < y -/ gcongr <;> linarith
  linarith [erf_le y]
lemma cerf_nonneg (t r : ℝ) : 0 ≤ cerf t r := sub_nonneg.2 (erf_le _)
lemma cerf_anti (t : ℝ) {r s : ℝ} (h : r ≤ s) : cerf t s ≤ cerf t r :=
  sub_le_sub_left (erf_mono (by gcongr)) _
@[fun_prop] lemma cerf_cont (t : ℝ) : Continuous (cerf t) := by unfold cerf; /-> ⊢ Continuous fun r => 1 - erf (r / (2 * √t)) -/ fun_prop

lemma gauss_deriv (a x : ℝ) : HasDerivAt (fun x => exp (-a * x ^ 2)) (-2 * a * x * exp (-a * x ^ 2)) x :=
  ((hasDerivAt_pow 2 x).const_mul (-a)).exp.congr_deriv (by simp; /-> ⊢ rexp (-(a * x ^ 2)) * (a * (2 * x)) = 2 * a * x * rexp (-(a * x ^ 2)) -/ ring)

lemma jm_deriv {a : ℝ} (ha : 0 < a) (n : ℕ) : jm n a 0 = 0 ∧ ∀ x, HasDerivAt (fun x => jm n a x) (x ^ n * exp (-a * x ^ 2)) x := by
  induction n using Nat.twoStepInduction with
  | zero =>
    --> ⊢ jm 0 a 0 = 0 ∧ ∀ (x : ℝ), HasDerivAt (fun x => jm 0 a x) (x ^ 0 * rexp (-a * x ^ 2)) x
    unfold jm; refine ⟨by simp, fun x => ?_⟩; simp only [if_true]
    --> x : ℝ  ⊢ HasDerivAt (fun x => √π / (2 * √a) * erf (√a * x)) (x ^ 0 * rexp (-a * x ^ 2)) x
    refine (((erf_deriv _).comp x ((hasDerivAt_id' x).const_mul √a)).const_mul _).congr_deriv ?_
    --> ⊢ √π / (2 * √a) * (2 / √π * rexp (-(√a * x) ^ 2) * (√a * 1)) = x ^ 0 * rexp (-a * x ^ 2)
    rw [mul_pow, sq_sqrt ha.le]; /-> ⊢ √π / (2 * √a) * (2 / √π * rexp (-(a * x ^ 2)) * (√a * 1)) = x ^ 0 * rexp (-a * x ^ 2) -/ field_simp
  | one =>
    --> ⊢ jm 1 a 0 = 0 ∧ ∀ (x : ℝ), HasDerivAt (fun x => jm 1 a x) (x ^ 1 * rexp (-a * x ^ 2)) x
    unfold jm; refine ⟨by simp, fun x => ?_⟩; simp only [if_true, one_ne_zero, if_false]
    --> x : ℝ  ⊢ HasDerivAt (fun x => (1 - rexp (-a * x ^ 2)) / (2 * a)) (x ^ 1 * rexp (-a * x ^ 2)) x
    exact (((gauss_deriv a x).const_sub 1).div_const _).congr_deriv (by field_simp)
  | more n ih _ =>
    --> ih : jm n a 0 = 0 ∧ ∀ (x : ℝ), HasDerivAt (fun x => jm n a x) (x ^ n * rexp (-a * x ^ 2)) x
    --> a✝ : jm (n + 1) a 0 = 0 ∧ ∀ (x : ℝ), HasDerivAt (fun x => jm (n + 1) a x) (x ^ (n + 1) * rexp (-a * x ^ 2)) x
    --> ⊢ jm (n + 2) a 0 = 0 ∧ ∀ (x : ℝ), HasDerivAt (fun x => jm (n + 2) a x) (x ^ (n + 2) * rexp (-a * x ^ 2)) x
    have e (x) : jm (n + 2) a x = ((n + 1) * jm n a x - x ^ (n + 1) * exp (-a * x ^ 2)) / (2 * a) := by rw [jm]; /-> ⊢ (if n + 2 = 0 then √π / (2 * √a) * erf (√a * x) else if n + 2 = 1 then (1 - rexp (-a * x ^ 2)) / (2 * a) else (↑(n + 2 - 1) * jm (n + 2 - 2) a x - x ^ (n + 2 - 1) * rexp (-a * x ^ 2)) / (2 * a)) = … -/ simp
    simp only [e]; refine ⟨by simp [ih.1], fun x => ?_⟩
    --> x : ℝ
    --> ⊢ HasDerivAt (fun x => ((↑n + 1) * jm n a x - x ^ (n + 1) * rexp (-a * x ^ 2)) / (2 * a)) (x ^ (n + 2) * rexp (-a * x ^ 2)) x
    refine ((((ih.2 x).const_mul _).fun_sub ((hasDerivAt_pow _ x).fun_mul (gauss_deriv a x))).div_const _).congr_deriv ?_
    --> ⊢ ((↑n + 1) * (x ^ n * rexp (-a * x ^ 2)) - (↑(n + 1) * x ^ (n + 1 - 1) * rexp (-a * x ^ 2) + x ^ (n + 1) * (-2 * a * x * rexp (-a * x ^ 2)))) / (2 * a) = x ^ (n + 2) * rexp (-a * x ^ 2)
    simp; field_simp; /-> ⊢ (↑n + 1) * x ^ n - ((↑n + 1) * x ^ n + -(a * x * x ^ (n + 1) * 2)) = a * 2 * x ^ (n + 2) -/ ring

lemma jm_int {a : ℝ} (ha : 0 < a) (n : ℕ) (x y : ℝ) : ∫ r in x..y, r ^ n * exp (-a * r ^ 2) = jm n a y - jm n a x :=
  intervalIntegral.integral_eq_sub_of_hasDerivAt (fun r _ => (jm_deriv ha n).2 r) (Continuous.intervalIntegrable (by fun_prop) _ _)

lemma powgauss_int {a : ℝ} (ha : 0 < a) (n : ℕ) : Integrable fun x : ℝ => x ^ n * exp (-a * x ^ 2) := …  -- left out, as it's much like another proof

lemma gm_int {a : ℝ} (ha : 0 < a) (n : ℕ) : ∫ r in Set.Ioi 0, r ^ n * exp (-a * r ^ 2) = gm n a := by
  have key (n : ℕ) : n * (∫ r in Set.Ioi 0, r ^ (n - 1) * exp (-a * r ^ 2)) - 2 * a * ∫ r in Set.Ioi 0, r ^ (n + 1) * exp (-a * r ^ 2) = -0 ^ n := by
    have d (x : ℝ) : HasDerivAt (fun x => x ^ n * exp (-a * x ^ 2)) (n * (x ^ (n - 1) * exp (-a * x ^ 2)) - 2 * a * (x ^ (n + 1) * exp (-a * x ^ 2))) x :=
      ((hasDerivAt_pow _ x).fun_mul (gauss_deriv a x)).congr_deriv (by ring)
    have i1 := ((powgauss_int ha (n - 1)).const_mul n).integrableOn (s := Set.Ioi 0)
    --> i1 : IntegrableOn (fun x => ↑n * (x ^ (n - 1) * rexp (-a * x ^ 2))) (Set.Ioi 0) volume
    have i2 := ((powgauss_int ha (n + 1)).const_mul (2 * a)).integrableOn (s := Set.Ioi 0)
    --> i2 : IntegrableOn (fun x => 2 * a * (x ^ (n + 1) * rexp (-a * x ^ 2))) (Set.Ioi 0) volume
    rw [← integral_const_mul, ← integral_const_mul, ← integral_sub i1 i2, integral_Ioi_of_hasDerivAt_of_tendsto' (fun x _ => d x) (i1.sub i2)
      (tendsto_zero_of_hasDerivAt_of_integrableOn_Ioi (a := 0) (fun x _ => d x) (i1.sub i2) (powgauss_int ha n).integrableOn)]
    --> ⊢ 0 - 0 ^ n * rexp (-a * 0 ^ 2) = -0 ^ n
    simp
  induction n using Nat.twoStepInduction with
  --> ⊢ ∫ (r : ℝ) in Set.Ioi 0, r ^ 0 * rexp (-a * r ^ 2) = gm 0 a
  | zero => rw [gm]; /-> ⊢ … = if 0 = 0 then √(π / a) / 2 else if 0 = 1 then 1 / (2 * a) else ↑(0 - 1) * gm (0 - 2) a / (2 * a) -/ simpa using integral_gaussian_Ioi a
  --> ⊢ ∫ (r : ℝ) in Set.Ioi 0, r ^ 1 * rexp (-a * r ^ 2) = gm 1 a
  | one => have := key 0; rw [gm]; simp only [one_ne_zero, if_true, if_false]; rw [eq_div_iff (by positivity)]; simp at this ⊢; /-> this : 2 * a * ∫ (r : ℝ) in Set.Ioi 0, r * rexp (-(a * r ^ 2)) = 1  ⊢ (∫ (r : ℝ) in Set.Ioi 0, r * rexp (-(a * r ^ 2))) * (2 * a) = 1 -/ linarith
  | more n ih _ =>
    --> ih : ∫ (r : ℝ) in Set.Ioi 0, r ^ n * rexp (-a * r ^ 2) = gm n a
    --> a✝ : ∫ (r : ℝ) in Set.Ioi 0, r ^ (n + 1) * rexp (-a * r ^ 2) = gm (n + 1) a
    --> ⊢ ∫ (r : ℝ) in Set.Ioi 0, r ^ (n + 2) * rexp (-a * r ^ 2) = gm (n + 2) a
    have := key (n + 1); rw [gm, if_neg (by omega), if_neg (by omega), eq_div_iff (by positivity)]
    --> this : (↑(n + 1) * ∫ (r : ℝ) in Set.Ioi 0, r ^ (n + 1 - 1) * rexp (-a * r ^ 2)) - 2 * a * ∫ (r : ℝ) in Set.Ioi 0, r ^ (n + 1 + 1) * rexp (-a * r ^ 2) = -0 ^ (n + 1)
    --> ⊢ (∫ (r : ℝ) in Set.Ioi 0, r ^ (n + 2) * rexp (-a * r ^ 2)) * (2 * a) = ↑(n + 2 - 1) * gm (n + 2 - 2) a
    simp at this ih ⊢; rw [← ih]; /-> this : ((↑n + 1) * ∫ (r : ℝ) in Set.Ioi 0, r ^ n * rexp (-(a * r ^ 2))) - 2 * a * ∫ (r : ℝ) in Set.Ioi 0, r ^ (n + 1 + 1) * rexp (-(a * r ^ 2)) = 0;  ih : ∫ (r : ℝ) in Set.Ioi 0, r ^ n * rexp (-(a * r ^ 2)) = gm n a  ⊢ (∫ (r : ℝ) in Set.Ioi 0, r ^ (n + 2) * rexp (-(a * r ^ 2))) * (2 * a) = (↑n + 1) * ∫ (r : ℝ) in Set.Ioi 0, r ^ n * rexp (-(a * r ^ 2)) -/ linarith

lemma find_cell (f : ℕ → ℝ) (n : ℕ) {r : ℝ} (h0 : f 0 ≤ r) (h1 : r < f n) : ∃ c < n, f c ≤ r ∧ r < f (c + 1) := by
  induction n with
  | zero => linarith
  | succ n ih =>
    rcases lt_or_ge r (f n) with h | h
    · obtain ⟨c, a, b⟩ := ih h; exact ⟨c, by omega, b⟩
    · exact ⟨n, by omega, h, h1⟩

lemma sa_pos : 0 < sa := by norm_num [sa]
lemma sc_pos : 0 < sc := by norm_num [sc]
lemma sb_pos : 0 < sb := by have := sa_pos; unfold sb; /-> this : 0 < sa  ⊢ 0 < sa * √3 / 2 -/ positivity
lemma Rc_pos (h : Facts) : 0 < Rc := mul_pos (Nat.cast_pos.2 h.f_pos.2.2.1) h.f_pos.1
lemma nsq (x : Space) : ‖x‖ ^ 2 = x 0 ^ 2 + x 1 ^ 2 + x 2 ^ 2 := by
  simp [EuclideanSpace.norm_sq_eq, Fin.sum_univ_three]

/-- Bounded and measurable. -/
@[fun_prop] def BM {α} [MeasurableSpace α] (f : α → ℝ) : Prop := Measurable f ∧ ∃ C, ∀ x, |f x| ≤ C
section
variable {α β : Type*} [MeasurableSpace α] [MeasurableSpace β] {f g : α → ℝ}
lemma BM.const (c : ℝ) : BM fun _ : α => c := ⟨measurable_const, |c|, fun _ => le_rfl⟩
lemma BM.add (a : BM f) (b : BM g) : BM fun x => f x + g x := by
  obtain ⟨a, C, hC⟩ := a; obtain ⟨b, D, hD⟩ := b
  exact ⟨a.add b, C + D, fun x => (abs_add_le _ _).trans (add_le_add (hC x) (hD x))⟩
lemma BM.mul (a : BM f) (b : BM g) : BM fun x => f x * g x := by
  obtain ⟨a, C, hC⟩ := a; obtain ⟨b, D, hD⟩ := b
  exact ⟨a.mul b, C * D, fun x => by rw [abs_mul]; exact mul_le_mul (hC x) (hD x) (abs_nonneg _) ((abs_nonneg _).trans (hC x))⟩
lemma BM.sub (a : BM f) (b : BM g) : BM fun x => f x - g x := by
  simpa [sub_eq_add_neg] using a.add ((BM.const (-1)).mul b)
lemma BM.sq (a : BM f) : BM fun x => f x ^ 2 := by simpa [_root_.sq] using a.mul a
lemma BM.sum {ι} (s : Finset ι) {f : ι → α → ℝ} (h : ∀ i ∈ s, BM (f i)) : BM fun x => ∑ i ∈ s, f i x := …  -- left out, as it's much like another proof
lemma BM.comp (a : BM f) {p : β → α} (hp : Measurable p) : BM fun x => f (p x) :=
  ⟨a.1.comp hp, a.2.imp fun _ h _ => h _⟩
lemma BM.int (a : BM f) (μ : Measure α) [IsFiniteMeasure μ] : Integrable f μ := by
  obtain ⟨a, C, hC⟩ := a; exact .of_bound a.aestronglyMeasurable C (.of_forall hC)
lemma BM.mul_int (a : BM f) {μ : Measure α} (b : Integrable g μ) : Integrable (fun x => f x * g x) μ := by
  obtain ⟨a, C, hC⟩ := a; exact b.bdd_mul a.aestronglyMeasurable (.of_forall hC)
lemma BM.integral {f : α × β → ℝ} (a : BM f) (μ : Measure β) [IsFiniteMeasure μ] : BM fun x => ∫ y, f (x, y) ∂μ := by
  obtain ⟨a, C, hC⟩ := a
  --> a : Measurable f;  C : ℝ;  hC : ∀ (x : α × β), |f x| ≤ C
  exact ⟨a.stronglyMeasurable.integral_prod_right'.measurable, _, fun x => norm_integral_le_of_norm_le_const (f := fun y => f (x, y)) (.of_forall fun y => hC _)⟩
end
lemma BM.cut {E} [NormedAddCommGroup E] [ProperSpace E] [MeasurableSpace E] [OpensMeasurableSpace E] {f : E → ℝ} (c : Continuous f) (R : ℝ) :
    BM fun x => if ‖x‖ < R then f x else 0 := by
  obtain ⟨C, hC⟩ := (isCompact_closedBall (0 : E) R).exists_bound_of_continuousOn c.continuousOn
  --> C : ℝ;  hC : ∀ x ∈ Metric.closedBall 0 R, ‖f x‖ ≤ C
  refine ⟨Measurable.ite (measurableSet_lt measurable_norm measurable_const) c.measurable measurable_const, |C|, fun x => ?_⟩
  --> x : E  ⊢ |(fun x => if ‖x‖ < R then f x else 0) x| ≤ |C|
  dsimp only; split_ifs with h
  --> h : ‖x‖ < R  ⊢ |f x| ≤ |C|
  · exact (hC x (by simpa using h.le)).trans (le_abs_self _)
  --> h : ¬‖x‖ < R  ⊢ |0| ≤ |C|
  · simp

end Be
end

/-! Gaussian integrals in three and six dimensions. -/
noncomputable section
namespace Be
open MeasureTheory Finset Real Numerics

def mono (a b c : ℕ) (x : Space) : ℝ := x 0 ^ a * x 1 ^ b * x 2 ^ c
@[fun_prop] lemma mono_diff (a b c : ℕ) : ContDiff ℝ 1 (mono a b c) := by unfold mono; fun_prop
@[fun_prop] lemma mono_cont (a b c : ℕ) : Continuous (mono a b c) := (mono_diff a b c).continuous
lemma mono_smul (a b c : ℕ) (r : ℝ) (x : Space) : mono a b c (r • x) = r ^ (a + b + c) * mono a b c x := by
  simp [mono]; ring
lemma mono_add (a b c i j k : ℕ) (x : Space) : mono (a + i) (b + j) (c + k) x = mono a b c x * mono i j k x := by
  simp [mono]; ring
def Y (p : ℕ) (x : Space) : ℝ := ∑ t ∈ range (yn p), yc p t * mono (ye p t 0) (ye p t 1) (ye p t 2) x
@[fun_prop] lemma Y_diff (p : ℕ) : ContDiff ℝ 1 (Y p) := by unfold Y; /-> ⊢ ContDiff ℝ 1 fun x => ∑ t ∈ range (yn p), yc p t * mono (ye p t 0) (ye p t 1) (ye p t 2) x -/ fun_prop
@[fun_prop] lemma Y_cont (p : ℕ) : Continuous (Y p) := (Y_diff p).continuous
lemma ye_deg : ∀ p < 25, ∀ t < yn p, ye p t 0 + ye p t 1 + ye p t 2 = lof p := by decide +kernel
lemma lof_lt (p : ℕ) : lof p < 5 := by unfold lof; /-> ⊢ (if p < 1 then 0 else if p < 4 then 1 else if p < 9 then 2 else if p < 16 then 3 else 4) < 5 -/ split_ifs <;> omega
lemma lof_ang : ∀ l < 5, ∀ m < 2 * l + 1, l * l + m < 25 ∧ lof (l * l + m) = l := by decide +kernel
lemma Y_smul {p : ℕ} (hp : p < 25) (r : ℝ) (x : Space) : Y p (r • x) = r ^ lof p * Y p x := by
  simp only [Y, mul_sum]; sc! t; rw [mono_smul, ye_deg p hp t (mem_range.1 ht)]; /-> t : ℕ;  ht : t ∈ range (yn p)  ⊢ yc p t * (r ^ lof p * mono (ye p t 0) (ye p t 1) (ye p t 2) x) = r ^ lof p * (yc p t * mono (ye p t 0) (ye p t 1) (ye p t 2) x) -/ ring

lemma int3 {K} [RCLike K] (f g h : ℝ → K) : ∫ x : Space, f (x 0) * g (x 1) * h (x 2) = (∫ x, f x) * (∫ x, g x) * ∫ x, h x := by
  rw [← (PiLp.volume_preserving_toLp (Fin 3)).integral_comp (MeasurableEquiv.toLp 2 _).measurableEmbedding]
  simpa [Fin.prod_univ_three] using integral_fintype_prod_volume_eq_prod ![f, g, h]
lemma HI.three {f g h : ℝ → ℝ} {u v w} (a : HI f u) (b : HI g v) (c : HI h w) :
    HI (fun x : Space => f (x 0) * g (x 1) * h (x 2)) (u * v * w) := by
  refine ⟨?_, by rw [int3, a.2, b.2, c.2]⟩
  rw [← (PiLp.volume_preserving_toLp (Fin 3)).integrable_comp_emb (MeasurableEquiv.toLp 2 _).measurableEmbedding]
  have := Integrable.fintype_prod (μ := fun _ => volume) (f := ![f, g, h]) (by intro i; fin_cases i; exacts [a.1, b.1, c.1])
  simp [Fin.prod_univ_three] at this; exact this

def herm (c s : ℂ) : ℕ → ℂ
  | 0 => 1
  | 1 => c
  | n + 2 => c * herm c s (n + 1) + (n + 1) * s * herm c s n

lemma cgauss {a : ℝ} (ha : 0 < a) (b : ℂ) (n : ℕ) :
    ∫ x : ℝ, (x : ℂ) ^ n * Complex.exp (-a * x ^ 2 + b * x) = (√(π / a) : ℝ) * Complex.exp (b ^ 2 / (4 * a)) * herm (b / (2 * a)) (1 / (2 * a)) n := by
  have a0 : (a : ℂ) ≠ 0 := by exact_mod_cast ha.ne'
  have I (n : ℕ) : Integrable fun x : ℝ => (x : ℂ) ^ n * Complex.exp (-a * x ^ 2 + b * x) := by
    refine ((powgauss_int (half_pos ha) n).norm.mul_const (exp (b.re ^ 2 / (2 * a)))).mono' (by fun_prop) (.of_forall fun x => ?_)
    --> x : ℝ
    --> ⊢ ‖↑x ^ n * Complex.exp (-↑a * ↑x ^ 2 + b * ↑x)‖ ≤ ‖x ^ n * rexp (-(a / 2) * x ^ 2)‖ * rexp (b.re ^ 2 / (2 * a))
    simp only [norm_mul, norm_pow, Complex.norm_real, Complex.norm_exp, norm_eq_abs, abs_exp, mul_assoc, ← exp_add]
    --> ⊢ |x| ^ n * rexp (-↑a * ↑x ^ 2 + b * ↑x).re ≤ |x| ^ n * rexp (-(a / 2) * x ^ 2 + b.re ^ 2 / (2 * a))
    gcongr
    --> ⊢ (-↑a * ↑x ^ 2 + b * ↑x).re ≤ -(a / 2) * x ^ 2 + b.re ^ 2 / (2 * a)
    simp [sq]
    --> ⊢ a / 2 * (x * x) + (-(a * (x * x)) + b.re * x) ≤ b.re * b.re / (2 * a)
    have : b.re * x - a / 2 * (x * x) ≤ b.re * b.re / (2 * a) := by rw [le_div_iff₀ (by positivity)]; /-> ⊢ (b.re * x - a / 2 * (x * x)) * (2 * a) ≤ b.re * b.re -/ nlinarith [sq_nonneg (b.re - a * x)]
    linarith
  set J := fun n : ℕ => ∫ x : ℝ, (x : ℂ) ^ n * Complex.exp (-a * x ^ 2 + b * x) with hJ
  have key (n : ℕ) : J (n + 1) = (n * J (n - 1) + b * J n) / (2 * a) := by
    have i1 := ((I (n - 1)).const_mul n).fun_add ((I n).const_mul b)
    --> i1 : Integrable (fun i => ↑n * (↑i ^ (n - 1) * Complex.exp (-↑a * ↑i ^ 2 + b * ↑i)) + b * (↑i ^ n * Complex.exp (-↑a * ↑i ^ 2 + b * ↑i))) volume
    have i2 := (I (n + 1)).const_mul (2 * a)
    --> i2 : Integrable (fun x => 2 * ↑a * (↑x ^ (n + 1) * Complex.exp (-↑a * ↑x ^ 2 + b * ↑x))) volume
    have := integral_eq_zero_of_hasDerivAt_of_integrable (fun x : ℝ =>
      ((hasDerivAt_pow n (x : ℂ)).fun_mul (((hasDerivAt_pow 2 (x : ℂ)).const_mul (-a : ℂ)).fun_add ((hasDerivAt_id' (x : ℂ)).const_mul b)).cexp).comp_ofReal.congr_deriv
        (by simp; ring)) (i1.sub' i2) (I n)
    --> this : ∫ (x : ℝ), ↑n * (↑x ^ (n - 1) * Complex.exp (-↑a * ↑x ^ 2 + b * ↑x)) + b * (↑x ^ n * Complex.exp (-↑a * ↑x ^ 2 + b * ↑x)) - 2 * ↑a * (↑x ^ (n + 1) * Complex.exp (-↑a * ↑x ^ 2 + b * ↑x)) = 0
    rw [integral_sub i1 i2, integral_add ((I _).const_mul _) ((I _).const_mul _)] at this
    --> this : ((∫ (a_1 : ℝ), ↑n * (↑a_1 ^ (n - 1) * Complex.exp (-↑a * ↑a_1 ^ 2 + b * ↑a_1))) + ∫ (a_1 : ℝ), b * (↑a_1 ^ n * Complex.exp (-↑a * ↑a_1 ^ 2 + b * ↑a_1))) - ∫ (a_1 : ℝ), 2 * ↑a * (↑a_1 ^ (n + 1) * Complex.exp (-↑a * ↑a_1 ^ 2 + b * ↑a_1)) = 0
    simp only [integral_const_mul] at this
    --> this : ((↑n * ∫ (a_1 : ℝ), ↑a_1 ^ (n - 1) * …) + b * ∫ (a_1 : ℝ), ↑a_1 ^ n * …) - 2 * ↑a * ∫ (a_1 : ℝ), ↑a_1 ^ (n + 1) * … = 0
    rw [eq_div_iff (by simpa using a0)]; simp only [hJ]; /-> ⊢ (∫ (x : ℝ), ↑x ^ (n + 1) * Complex.exp (-↑a * ↑x ^ 2 + b * ↑x)) * (2 * ↑a) = (↑n * ∫ (x : ℝ), ↑x ^ (n - 1) * Complex.exp (-↑a * ↑x ^ 2 + b * ↑x)) + b * ∫ (x : ℝ), ↑x ^ n * Complex.exp (-↑a * ↑x ^ 2 + b * ↑x) -/ linear_combination -this
  have z : J 0 = (√(π / a) : ℝ) * Complex.exp (b ^ 2 / (4 * a)) := by
    have := integral_cexp_quadratic (b := -a) (by simpa) b 0
    --> this : ∫ (x : ℝ), Complex.exp (-↑a * ↑x ^ 2 + b * ↑x + 0) = (↑π / - -↑a) ^ (1 / 2) * Complex.exp (0 - b ^ 2 / (4 * -↑a))
    simp only [hJ, pow_zero, one_mul, add_zero] at this ⊢
    --> this : ∫ (x : ℝ), Complex.exp (-↑a * ↑x ^ 2 + b * ↑x) = (↑π / - -↑a) ^ (1 / 2) * Complex.exp (0 - b ^ 2 / (4 * -↑a))
    --> ⊢ ∫ (x : ℝ), Complex.exp (-↑a * ↑x ^ 2 + b * ↑x) = ↑√(π / a) * Complex.exp (b ^ 2 / (4 * ↑a))
    rw [this, sqrt_eq_rpow, Complex.ofReal_cpow (by positivity)]; simp; left; /-> ⊢ Complex.exp (-(b ^ 2 / -(4 * ↑a))) = Complex.exp (b ^ 2 / (4 * ↑a)) -/ ring_nf
  change J n = _
  --> ⊢ J n = ↑√(π / a) * Complex.exp (b ^ 2 / (4 * ↑a)) * herm (b / (2 * ↑a)) (1 / (2 * ↑a)) n
  induction n using Nat.twoStepInduction with
  --> ⊢ J 0 = ↑√(π / a) * Complex.exp (b ^ 2 / (4 * ↑a)) * herm (b / (2 * ↑a)) (1 / (2 * ↑a)) 0
  | zero => simp [z, herm]
  --> ⊢ J 1 = ↑√(π / a) * Complex.exp (b ^ 2 / (4 * ↑a)) * herm (b / (2 * ↑a)) (1 / (2 * ↑a)) 1
  | one => rw [key, z]; simp [herm]; /-> ⊢ b * (↑√(π / a) * Complex.exp (b ^ 2 / (4 * ↑a))) / (2 * ↑a) = … * (b / (2 * ↑a)) -/ ring
  --> i1 : J n = ↑√(π / a) * Complex.exp (b ^ 2 / (4 * ↑a)) * herm (b / (2 * ↑a)) (1 / (2 * ↑a)) n
  --> i2 : J (n + 1) = ↑√(π / a) * Complex.exp (b ^ 2 / (4 * ↑a)) * herm (b / (2 * ↑a)) (1 / (2 * ↑a)) (n + 1)
  --> ⊢ J (n + 2) = ↑√(π / a) * Complex.exp (b ^ 2 / (4 * ↑a)) * herm (b / (2 * ↑a)) (1 / (2 * ↑a)) (n + 2)
  | more n i1 i2 => rw [key, Nat.add_sub_cancel, i1, i2, herm]; push_cast; /-> ⊢ ((↑n + 1) * (… * herm (b / (2 * ↑a)) (1 / (2 * ↑a)) n) + b * (↑√(π / a) * Complex.exp (b ^ 2 / (4 * ↑a)) * herm (b / (2 * ↑a)) (1 / (2 * ↑a)) (n + 1))) / (2 * ↑a) = ↑√(π / a) * Complex.exp (b ^ 2 / (4 * ↑a)) * (b / (2 * ↑a) * herm (b / (2 * ↑a)) (1 / (2 * ↑a)) (n + 1) + (↑n + 1) * (1 / (2 * ↑a)) * herm (b / (2 * ↑a)) (1 / (2 * ↑a)) n) -/ ring

lemma mom1_rec (n : ℕ) : mom1 (n + 2) = (n + 1) * mom1 n := by rw [mom1]; /-> ⊢ (if n + 2 = 0 then 1 else if n + 2 = 1 then 0 else (n + 2 - 1) * mom1 (n + 2 - 2)) = (n + 1) * mom1 n -/ simp
@[simp] lemma mom1_zero : mom1 0 = 1 := by rw [mom1]; /-> ⊢ (if 0 = 0 then 1 else if 0 = 1 then 0 else (0 - 1) * mom1 (0 - 2)) = 1 -/ simp
@[simp] lemma mom1_one : mom1 1 = 0 := by rw [mom1]; /-> ⊢ (if 1 = 0 then 1 else if 1 = 1 then 0 else (1 - 1) * mom1 (1 - 2)) = 0 -/ simp
def wid (a : ℝ) : ℝ := 1 / √(2 * a)
lemma wid_sq {a : ℝ} (ha : 0 < a) : wid a ^ 2 = 1 / (2 * a) := by rw [wid, div_pow, sq_sqrt (by positivity), one_pow]
lemma wid_eq {a : ℝ} (ha : 0 < a) : √(π / a) = √(2 * π) * wid a := by
  rw [wid, mul_one_div, ← sqrt_div (by positivity)]; congr 1; /-> ⊢ π / a = 2 * π / (2 * a) -/ field_simp

lemma gauss1 {a : ℝ} (ha : 0 < a) (n : ℕ) : HI (fun x : ℝ => x ^ n * exp (-a * x ^ 2)) (√(2 * π) * mom1 n * wid a ^ (n + 1)) := by
  refine ⟨powgauss_int ha n, Complex.ofReal_injective ?_⟩
  --> ⊢ ↑(∫ (x : ℝ), (fun x => x ^ n * rexp (-a * x ^ 2)) x) = ↑(√(2 * π) * ↑(mom1 n) * wid a ^ (n + 1))
  have e : herm 0 ((wid a : ℂ) ^ 2) n = mom1 n * (wid a : ℂ) ^ n := by
    induction n using Nat.twoStepInduction with
    --> ⊢ herm 0 (↑(wid a) ^ 2) 0 = ↑(mom1 0) * ↑(wid a) ^ 0
    | zero => simp [herm]
    --> ⊢ herm 0 (↑(wid a) ^ 2) 1 = ↑(mom1 1) * ↑(wid a) ^ 1
    | one => simp [herm]
    --> i1 : herm 0 (↑(wid a) ^ 2) n = ↑(mom1 n) * ↑(wid a) ^ n
    --> a✝ : herm 0 (↑(wid a) ^ 2) (n + 1) = ↑(mom1 (n + 1)) * ↑(wid a) ^ (n + 1)
    --> ⊢ herm 0 (↑(wid a) ^ 2) (n + 2) = ↑(mom1 (n + 2)) * ↑(wid a) ^ (n + 2)
    | more n i1 _ => rw [herm, i1, mom1_rec]; push_cast; /-> ⊢ 0 * herm 0 (↑(wid a) ^ 2) (n + 1) + (↑n + 1) * ↑(wid a) ^ 2 * (↑(mom1 n) * ↑(wid a) ^ n) = (↑n + 1) * ↑(mom1 n) * ↑(wid a) ^ (n + 2) -/ ring
  have w : (1 / (2 * a) : ℂ) = (wid a : ℂ) ^ 2 := by exact_mod_cast (wid_sq ha).symm
  have := cgauss ha 0 n
  --> this : ∫ (x : ℝ), ↑x ^ n * Complex.exp (-↑a * ↑x ^ 2 + 0 * ↑x) = ↑√(π / a) * Complex.exp (0 ^ 2 / (4 * ↑a)) * herm (0 / (2 * ↑a)) (1 / (2 * ↑a)) n
  rw [zero_div, w, e, wid_eq ha] at this
  --> this : … = ↑(√(2 * π) * wid a) * Complex.exp (0 ^ 2 / (4 * ↑a)) * (↑(mom1 n) * ↑(wid a) ^ n)
  rw [← integral_complex_ofReal]; push_cast; simp only [zero_mul, add_zero] at this; rw [this]; simp; /-> this : ∫ (x : ℝ), ↑x ^ n * Complex.exp (-↑a * ↑x ^ 2) = …  ⊢ ↑√2 * ↑√π * ↑(wid a) * (↑(mom1 n) * ↑(wid a) ^ n) = ↑√2 * ↑√π * ↑(mom1 n) * ↑(wid a) ^ (n + 1) -/ ring

lemma gauss3 {a : ℝ} (ha : 0 < a) (i j k : ℕ) : HI (fun x => mono i j k x * exp (-a * ‖x‖ ^ 2))
    (√(2 * π) ^ 3 * (mom1 i * mom1 j * mom1 k) * wid a ^ (i + j + k + 3)) :=
  ((gauss1 ha i).three (gauss1 ha j) (gauss1 ha k)).congr (fun x => by simp only [nsq, mono, mul_add, exp_add]; ring) (by ring)

lemma gauss0 {a : ℝ} (ha : 0 < a) : HI (fun x : Space => exp (-a * ‖x‖ ^ 2)) (g3 a) :=
  (gauss3 ha 0 0 0).congr (by simp [mono]) (by rw [g3, wid_eq ha]; simp only [mom1_zero]; push_cast; /-> ⊢ (√(2 * π) * wid a) ^ 3 = √(2 * π) ^ 3 * (1 * 1 * 1) * wid a ^ 3 -/ ring)

lemma Ygauss_int {a : ℝ} (ha : 0 < a) (p : ℕ) : Integrable fun x => Y p x * exp (-a * ‖x‖ ^ 2) := by
  simp only [Y, sum_mul, mul_assoc]; /-> ⊢ Integrable (fun x => ∑ x_1 ∈ range (yn p), yc p x_1 * (mono (ye p x_1 0) (ye p x_1 1) (ye p x_1 2) x * rexp (-a * ‖x‖ ^ 2))) volume -/ exact integrable_finsetSum _ fun t _ => (gauss3 ha _ _ _).1.const_mul _
lemma YY_eq (p q : ℕ) (x : Space) : Y p x * Y q x = ∑ t ∈ range (yn p), ∑ u ∈ range (yn q),
    yc p t * yc q u * mono (ye p t 0 + ye q u 0) (ye p t 1 + ye q u 1) (ye p t 2 + ye q u 2) x := by
  rw [Y, Y, sum_mul_sum]; sc! t u; rw [mono_add]; /-> t : ℕ;  ht : t ∈ range (yn p);  u : ℕ;  hu : u ∈ range (yn q)  ⊢ yc p t * mono (ye p t 0) (ye p t 1) (ye p t 2) x * (yc q u * mono (ye q u 0) (ye q u 1) (ye q u 2) x) = yc p t * yc q u * (mono (ye p t 0) (ye p t 1) (ye p t 2) x * mono (ye q u 0) (ye q u 1) (ye q u 2) x) -/ ring
lemma YYgauss_int {a : ℝ} (ha : 0 < a) (p q : ℕ) : Integrable fun x => Y p x * Y q x * exp (-a * ‖x‖ ^ 2) := by
  simp only [YY_eq]; simp only [sum_mul, mul_assoc]
  --> ⊢ Integrable (fun x => ∑ x_1 ∈ range (yn p), ∑ x_2 ∈ range (yn q), yc p x_1 * (yc q x_2 * (mono (ye p x_1 0 + ye q x_2 0) (ye p x_1 1 + ye q x_2 1) (ye p x_1 2 + ye q x_2 2) x * rexp (-a * ‖x‖ ^ 2)))) volume
  exact integrable_finsetSum _ fun t _ => integrable_finsetSum _ fun u _ => ((gauss3 ha _ _ _).1.const_mul _).const_mul _

/-- The mean value property of the harmonics. -/
lemma hecke {a : ℝ} (ha : 0 < a) {p : ℕ} (hp : p < 25) (z : ℂ) (y : Space) :
    ∫ x : Space, (Y p x : ℂ) * Complex.exp (-a * (‖x‖ ^ 2 : ℝ) + z * (inner ℝ y x : ℝ))
      = g3 a * Complex.exp (z ^ 2 * (‖y‖ ^ 2 : ℝ) / (4 * a)) * (z / (2 * a)) ^ lof p * Y p y := by
  have H (u v w s : ℂ) : ∑ t ∈ range (yn p), ((ya p t : ℂ) - 50) * (herm u s (ye p t 0) * herm v s (ye p t 1) * herm w s (ye p t 2))
      = ∑ t ∈ range (yn p), ((ya p t : ℂ) - 50) * (u ^ ye p t 0 * v ^ ye p t 1 * w ^ ye p t 2) := by
    interval_cases p <;> simp [yn, ya, ye, sum_range_succ, herm, -mul_eq_mul_left_iff] <;> ring
  have M (i j k : ℕ) : ∫ x : Space, (mono i j k x : ℂ) * Complex.exp (-a * (‖x‖ ^ 2 : ℝ) + z * (inner ℝ y x : ℝ))
      = g3 a * Complex.exp (z ^ 2 * (‖y‖ ^ 2 : ℝ) / (4 * a)) * (herm (z * y 0 / (2 * a)) (1 / (2 * a)) i * herm (z * y 1 / (2 * a)) (1 / (2 * a)) j * herm (z * y 2 / (2 * a)) (1 / (2 * a)) k) := by
    have := int3 (fun x : ℝ => (x : ℂ) ^ i * Complex.exp (-a * x ^ 2 + z * y 0 * x)) (fun x : ℝ => (x : ℂ) ^ j * Complex.exp (-a * x ^ 2 + z * y 1 * x)) (fun x : ℝ => (x : ℂ) ^ k * Complex.exp (-a * x ^ 2 + z * y 2 * x))
    simp only [cgauss ha] at this
    convert this using 1
    --> ⊢ … = ∫ (x : Space), ↑(x.ofLp 0) ^ i * Complex.exp (-↑a * ↑(x.ofLp 0) ^ 2 + z * ↑(y.ofLp 0) * ↑(x.ofLp 0)) * (↑(x.ofLp 1) ^ j * Complex.exp (-↑a * ↑(x.ofLp 1) ^ 2 + z * ↑(y.ofLp 1) * ↑(x.ofLp 1))) * (↑(x.ofLp 2) ^ k * Complex.exp (-↑a * ↑(x.ofLp 2) ^ 2 + z * ↑(y.ofLp 2) * ↑(x.ofLp 2)))
    · congr 1; ext x; simp [nsq, mono, PiLp.inner_apply, Fin.sum_univ_three, mul_add, Complex.exp_add]; /-> x : Space  ⊢ (long) -/ ring_nf
    --> ⊢ … = ↑√(π / a) * Complex.exp ((z * ↑(y.ofLp 0)) ^ 2 / (4 * ↑a)) * herm (z * ↑(y.ofLp 0) / (2 * ↑a)) (1 / (2 * ↑a)) i * (↑√(π / a) * Complex.exp ((z * ↑(y.ofLp 1)) ^ 2 / (4 * ↑a)) * herm (z * ↑(y.ofLp 1) / (2 * ↑a)) (1 / (2 * ↑a)) j) * (↑√(π / a) * Complex.exp ((z * ↑(y.ofLp 2)) ^ 2 / (4 * ↑a)) * herm (z * ↑(y.ofLp 2) / (2 * ↑a)) (1 / (2 * ↑a)) k)
    · simp only [nsq, g3]; push_cast; simp only [mul_add, add_div, Complex.exp_add, mul_pow]; /-> ⊢ ↑√(π / a) ^ 3 * (Complex.exp (z ^ 2 * ↑(y.ofLp 0) ^ 2 / (4 * ↑a)) * Complex.exp (z ^ 2 * ↑(y.ofLp 1) ^ 2 / (4 * ↑a)) * Complex.exp (z ^ 2 * ↑(y.ofLp 2) ^ 2 / (4 * ↑a))) * … = ↑√(π / a) * Complex.exp (z ^ 2 * ↑(y.ofLp 0) ^ 2 / (4 * ↑a)) * … * (↑√(π / a) * Complex.exp (z ^ 2 * ↑(y.ofLp 1) ^ 2 / (4 * ↑a)) * …) * (↑√(π / a) * Complex.exp (z ^ 2 * ↑(y.ofLp 2) ^ 2 / (4 * ↑a)) * …) -/ ring
  have I (i j k : ℕ) : Integrable fun x : Space => (mono i j k x : ℂ) * Complex.exp (-a * (‖x‖ ^ 2 : ℝ) + z * (inner ℝ y x : ℝ)) := by
    refine ((gauss3 (half_pos ha) i j k).1.norm.mul_const (exp (‖z.re • y‖ ^ 2 / (2 * a)))).mono' (by fun_prop) (.of_forall fun x => ?_)
    --> x : Space  ⊢ ‖…‖ ≤ ‖mono i j k x * rexp (-(a / 2) * ‖x‖ ^ 2)‖ * rexp (‖z.re • y‖ ^ 2 / (2 * a))
    simp only [norm_mul, Complex.norm_real, Complex.norm_exp, norm_eq_abs, abs_exp, mul_assoc, ← exp_add]
    --> ⊢ |mono i j k x| * rexp ….re ≤ |mono i j k x| * rexp (-(a / 2) * ‖x‖ ^ 2 + ‖z.re • y‖ ^ 2 / (2 * a))
    gcongr
    --> ⊢ (-↑a * ↑(‖x‖ ^ 2) + z * ↑(inner ℝ y x)).re ≤ -(a / 2) * ‖x‖ ^ 2 + ‖z.re • y‖ ^ 2 / (2 * a)
    have h1 := real_inner_le_norm (z.re • y) x
    --> h1 : inner ℝ (z.re • y) x ≤ ‖z.re • y‖ * ‖x‖
    rw [real_inner_smul_left] at h1
    --> h1 : z.re * inner ℝ y x ≤ ‖z.re • y‖ * ‖x‖
    have : ‖z.re • y‖ * ‖x‖ - a / 2 * (‖x‖ * ‖x‖) ≤ ‖z.re • y‖ * ‖z.re • y‖ / (2 * a) := by rw [le_div_iff₀ (by positivity)]; /-> ⊢ (‖z.re • y‖ * ‖x‖ - a / 2 * (‖x‖ * ‖x‖)) * (2 * a) ≤ ‖z.re • y‖ * ‖z.re • y‖ -/ nlinarith [sq_nonneg (‖z.re • y‖ - a * ‖x‖)]
    simp [sq]; /-> ⊢ a / 2 * (‖x‖ * ‖x‖) + (-(a * (‖x‖ * ‖x‖)) + z.re * inner ℝ y x) ≤ ‖z.re • y‖ * ‖z.re • y‖ / (2 * a) -/ linarith
  simp only [Y, Complex.ofReal_sum, sum_mul, Complex.ofReal_mul, mul_assoc]
  --> ⊢ ∫ (x : Space), ∑ x_1 ∈ range (yn p), ↑(yc p x_1) * (↑(mono (ye p x_1 0) (ye p x_1 1) (ye p x_1 2) x) * …) = ↑(g3 a) * (… * ((z / (2 * ↑a)) ^ lof p * ∑ x ∈ range (yn p), ↑(yc p x) * ↑(mono (ye p x 0) (ye p x 1) (ye p x 2) y)))
  rw [integral_finsetSum _ fun t _ => (I _ _ _).const_mul _]
  --> ⊢ ∑ i ∈ range (yn p), ∫ (a_1 : Space), ↑(yc p i) * (↑(mono (ye p i 0) (ye p i 1) (ye p i 2) a_1) * Complex.exp (-↑a * ↑(‖a_1‖ ^ 2) + z * ↑(inner ℝ y a_1))) = …
  simp only [integral_const_mul, M]
  --> ⊢ ∑ x ∈ range (yn p), ↑(yc p x) * (↑(g3 a) * … * (herm (z * ↑(y.ofLp 0) / (2 * ↑a)) (1 / (2 * ↑a)) (ye p x 0) * herm (z * ↑(y.ofLp 1) / (2 * ↑a)) (1 / (2 * ↑a)) (ye p x 1) * herm (z * ↑(y.ofLp 2) / (2 * ↑a)) (1 / (2 * ↑a)) (ye p x 2))) = ↑(g3 a) * (Complex.exp (z ^ 2 * ↑(‖y‖ ^ 2) / (4 * ↑a)) * …)
  have := congrArg (g3 a * Complex.exp (z ^ 2 * (‖y‖ ^ 2 : ℝ) / (4 * a)) / (√(ynorm p) : ℝ) * ·) (H (z * y 0 / (2 * a)) (z * y 1 / (2 * a)) (z * y 2 / (2 * a)) (1 / (2 * a)))
  simp only [mul_sum] at this ⊢
  --> ⊢ … = ∑ i ∈ range (yn p), ↑(g3 a) * (… * ((z / (2 * ↑a)) ^ lof p * (↑(yc p i) * ↑(mono (ye p i 0) (ye p i 1) (ye p i 2) y))))
  refine Eq.trans ?_ (this.trans ?_) <;> sc! t
  --> t : ℕ;  ht : t ∈ range (yn p)  ⊢ (long)
  · simp only [yc]; push_cast; ring
  --> t : ℕ;  ht : t ∈ range (yn p)
  --> ⊢ … / ↑√(ynorm p) * ((↑(ya p t) - 50) * ((z * ↑(y.ofLp 0) / (2 * ↑a)) ^ ye p t 0 * (z * ↑(y.ofLp 1) / (2 * ↑a)) ^ ye p t 1 * (z * ↑(y.ofLp 2) / (2 * ↑a)) ^ ye p t 2)) = ↑(g3 a) * (… * ((z / (2 * ↑a)) ^ lof p * (↑(yc p t) * ↑(mono (ye p t 0) (ye p t 1) (ye p t 2) y))))
  · rw [← ye_deg p hp t (mem_range.1 ht)]; simp only [yc, mono]; push_cast; /-> ⊢ ↑(g3 a) * Complex.exp (z ^ 2 * ↑‖y‖ ^ 2 / (4 * ↑a)) / ↑√(ynorm p) * … = ↑(g3 a) * (Complex.exp (z ^ 2 * ↑‖y‖ ^ 2 / (4 * ↑a)) * ((z / (2 * ↑a)) ^ (ye p t 0 + ye p t 1 + ye p t 2) * ((↑(ya p t) - 50) / ↑√(ynorm p) * (↑(y.ofLp 0) ^ ye p t 0 * ↑(y.ofLp 1) ^ ye p t 1 * ↑(y.ofLp 2) ^ ye p t 2)))) -/ ring

lemma conv_Y {a b : ℝ} (ha : 0 < a) (hb : 0 < b) {p : ℕ} (hp : p < 25) (y : Space) :
    HI (fun x => Y p x * exp (-a * ‖x‖ ^ 2) * exp (-b * ‖x - y‖ ^ 2))
      (g3 (a + b) * (b / (a + b)) ^ lof p * (Y p y * exp (-(a * b / (a + b)) * ‖y‖ ^ 2))) := by
  refine ⟨(Ygauss_int ha p).mul_bdd (c := 1) (by fun_prop) (.of_forall fun x => by simp; positivity), Complex.ofReal_injective ?_⟩
  --> ⊢ ↑(∫ (x : Space), … x) = ↑…
  have := congrArg (Complex.exp (-b * (‖y‖ ^ 2 : ℝ)) * ·) (hecke (add_pos ha hb) hp (2 * b) y)
  --> this : Complex.exp (-↑b * ↑(‖y‖ ^ 2)) * ∫ (x : Space), ↑(Y p x) * Complex.exp (-↑(a + b) * ↑(‖x‖ ^ 2) + 2 * ↑b * ↑(inner ℝ y x)) = Complex.exp (-↑b * ↑(‖y‖ ^ 2)) * (↑(g3 (a + b)) * Complex.exp ((2 * ↑b) ^ 2 * ↑(‖y‖ ^ 2) / (4 * ↑(a + b))) * (2 * ↑b / (2 * ↑(a + b))) ^ lof p * ↑(Y p y))
  have n0 : (a + b : ℂ) ≠ 0 := by exact_mod_cast (add_pos ha hb).ne'
  simp only [← integral_const_mul] at this
  --> this : ∫ (a_1 : Space), Complex.exp (-↑b * ↑(‖y‖ ^ 2)) * (↑(Y p a_1) * Complex.exp (-↑(a + b) * ↑(‖a_1‖ ^ 2) + 2 * ↑b * ↑(inner ℝ y a_1))) = …
  rw [← integral_complex_ofReal]
  --> ⊢ ∫ (x : Space), ↑(Y p x * rexp (-a * ‖x‖ ^ 2) * rexp (-b * ‖x - y‖ ^ 2)) = …
  convert this using 1
  --> ⊢ … = ∫ (a_1 : Space), Complex.exp (-↑b * ↑(‖y‖ ^ 2)) * (↑(Y p a_1) * Complex.exp (-↑(a + b) * ↑(‖a_1‖ ^ 2) + 2 * ↑b * ↑(inner ℝ y a_1)))
  · congr 1; ext x; rw [norm_sub_sq_real, real_inner_comm]; push_cast
    --> x : Space
    --> ⊢ ↑(Y p x) * Complex.exp (-↑a * ↑‖x‖ ^ 2) * Complex.exp (-↑b * (↑‖x‖ ^ 2 - 2 * ↑(inner ℝ y x) + ↑‖y‖ ^ 2)) = Complex.exp (-↑b * ↑‖y‖ ^ 2) * (↑(Y p x) * Complex.exp (-(↑a + ↑b) * ↑‖x‖ ^ 2 + 2 * ↑b * ↑(inner ℝ y x)))
    rw [mul_assoc, mul_left_comm (Complex.exp _), ← Complex.exp_add, ← Complex.exp_add]; congr 2; /-> ⊢ -↑a * ↑‖x‖ ^ 2 + -↑b * … = -↑b * ↑‖y‖ ^ 2 + … -/ ring
  --> ⊢ … = Complex.exp (-↑b * ↑(‖y‖ ^ 2)) * (↑(g3 (a + b)) * Complex.exp ((2 * ↑b) ^ 2 * ↑(‖y‖ ^ 2) / (4 * ↑(a + b))) * (2 * ↑b / (2 * ↑(a + b))) ^ lof p * ↑(Y p y))
  · push_cast
    --> ⊢ ↑(g3 (a + b)) * (↑b / (↑a + ↑b)) ^ lof p * (↑(Y p y) * Complex.exp (-(↑a * ↑b / (↑a + ↑b)) * ↑‖y‖ ^ 2)) = Complex.exp (-↑b * ↑‖y‖ ^ 2) * (↑(g3 (a + b)) * Complex.exp ((2 * ↑b) ^ 2 * ↑‖y‖ ^ 2 / (4 * (↑a + ↑b))) * (2 * ↑b / (2 * (↑a + ↑b))) ^ lof p * ↑(Y p y))
    rw [show -((a : ℂ) * b / (a + b)) * (‖y‖ : ℂ) ^ 2 = -b * (‖y‖ : ℂ) ^ 2 + (2 * b) ^ 2 * (‖y‖ : ℂ) ^ 2 / (4 * (a + b)) by field_simp; /-> ⊢ -(↑a * ↑b * ↑‖y‖ ^ 2 * 4) = ↑b * ↑‖y‖ ^ 2 * (-((↑a + ↑b) * 4) + ↑b * 2 ^ 2) -/ ring,
      Complex.exp_add, mul_div_mul_left _ _ two_ne_zero]; /-> ⊢ … * (↑(Y p y) * (Complex.exp (-↑b * ↑‖y‖ ^ 2) * …)) = Complex.exp (-↑b * ↑‖y‖ ^ 2) * (↑(g3 (a + b)) * Complex.exp ((2 * ↑b) ^ 2 * ↑‖y‖ ^ 2 / (4 * (↑a + ↑b))) * (↑b / (↑a + ↑b)) ^ lof p * ↑(Y p y)) -/ ring

lemma conv_gauss {a b : ℝ} (ha : 0 < a) (hb : 0 < b) (x y : Space) :
    HI (fun z => exp (-a * ‖z - x‖ ^ 2) * exp (-b * ‖z - y‖ ^ 2)) (g3 (a + b) * exp (-(a * b / (a + b)) * ‖x - y‖ ^ 2)) := by
  refine (((gauss0 (add_pos ha hb)).shift ((a + b)⁻¹ • (a • x + b • y))).mul (exp (-(a * b / (a + b)) * ‖x - y‖ ^ 2))).congr (fun z => ?_) (mul_comm _ _)
  --> z : Space  ⊢ … = … * rexp (-(a + b) * ‖z - (a + b)⁻¹ • (a • x + b • y)‖ ^ 2)
  rw [← exp_add, ← exp_add]; congr 1; simp [nsq]; field_simp; ring

lemma gauss2 {A B b : ℝ} (hB : 0 < B) (hA : 0 < A - b ^ 2 / B) (m n : ℕ) :
    ∫ x : ℝ, ∫ y : ℝ, x ^ m * y ^ n * exp (-A * x ^ 2 - B * y ^ 2 + 2 * b * (x * y))
      = ∑ k ∈ range (n + 1), om1 m n k * (2 * π * (b / B) ^ k * wid (A - b ^ 2 / B) ^ (m + k + 1) * wid B ^ (n - k + 1)) := by
  have inner (x : ℝ) : ∫ y : ℝ, x ^ m * y ^ n * exp (-A * x ^ 2 - B * y ^ 2 + 2 * b * (x * y))
      = ∑ k ∈ range (n + 1), (n.choose k * (b / B) ^ k * (√(2 * π) * mom1 (n - k) * wid B ^ (n - k + 1))) * (x ^ (m + k) * exp (-(A - b ^ 2 / B) * x ^ 2)) := by
    rw [← integral_add_left_eq_self _ (b / B * x)]
    --> ⊢ ∫ (x_1 : ℝ), x ^ m * (b / B * x + x_1) ^ n * rexp (-A * x ^ 2 - B * (b / B * x + x_1) ^ 2 + 2 * b * (x * (b / B * x + x_1))) ∂volume = …
    refine ((HI.sum (range (n + 1)) fun k _ => (gauss1 hB (n - k)).mul (n.choose k * (b / B) ^ k * (x ^ (m + k) * exp (-(A - b ^ 2 / B) * x ^ 2)))).congr (fun y => ?_) ?_).2
    --> y : ℝ
    --> ⊢ x ^ m * (b / B * x + y) ^ n * rexp (-A * x ^ 2 - B * (b / B * x + y) ^ 2 + 2 * b * (x * (b / B * x + y))) = ∑ i ∈ range (n + 1), ↑(n.choose i) * (b / B) ^ i * (x ^ (m + i) * rexp (-(A - b ^ 2 / B) * x ^ 2)) * (y ^ (n - i) * rexp (-B * y ^ 2))
    · rw [show -A * x ^ 2 - B * (b / B * x + y) ^ 2 + 2 * b * (x * (b / B * x + y)) = -(A - b ^ 2 / B) * x ^ 2 + -B * y ^ 2 by field_simp; /-> ⊢ -(A * x ^ 2 * B) - (x * b + B * y) ^ 2 + x * b * (x * b + B * y) * 2 = -(x ^ 2 * (A * B - b ^ 2)) + -(B ^ 2 * y ^ 2) -/ ring,
        exp_add, add_pow, mul_sum, sum_mul]
      --> ⊢ ∑ i ∈ range (n + 1), x ^ m * ((b / B * x) ^ i * y ^ (n - i) * ↑(n.choose i)) * (rexp (-(A - b ^ 2 / B) * x ^ 2) * rexp (-B * y ^ 2)) = …
      sc! k; /-> k : ℕ;  hk : k ∈ range (n + 1)  ⊢ x ^ m * ((b / B * x) ^ k * y ^ (n - k) * ↑(n.choose k)) * … = ↑(n.choose k) * (b / B) ^ k * (x ^ (m + k) * rexp (-(A - b ^ 2 / B) * x ^ 2)) * (y ^ (n - k) * rexp (-B * y ^ 2)) -/ ring
    --> ⊢ … = ∑ i ∈ range (n + 1), ↑(n.choose i) * (b / B) ^ i * (x ^ (m + i) * rexp (-(A - b ^ 2 / B) * x ^ 2)) * (√(2 * π) * ↑(mom1 (n - i)) * wid B ^ (n - i + 1))
    · sc! k; /-> k : ℕ;  hk : k ∈ range (n + 1)  ⊢ … = ↑(n.choose k) * (b / B) ^ k * (x ^ (m + k) * rexp (-(A - b ^ 2 / B) * x ^ 2)) * (√(2 * π) * ↑(mom1 (n - k)) * wid B ^ (n - k + 1)) -/ ring
  simp only [inner]
  --> ⊢ ∫ (x : ℝ), ∑ k ∈ range (n + 1), ↑(n.choose k) * (b / B) ^ k * (√(2 * π) * ↑(mom1 (n - k)) * wid B ^ (n - k + 1)) * (x ^ (m + k) * rexp (-(A - b ^ 2 / B) * x ^ 2)) = …
  refine ((HI.sum _ fun k _ => (gauss1 hA (m + k)).mul _).congr (fun _ => rfl) ?_).2
  --> ⊢ … = ∑ i ∈ range (n + 1), ↑(n.choose i) * (b / B) ^ i * (√(2 * π) * ↑(mom1 (n - i)) * wid B ^ (n - i + 1)) * (√(2 * π) * ↑(mom1 (m + i)) * wid (A - b ^ 2 / B) ^ (m + i + 1))
  sc! k
  --> k : ℕ;  hk : k ∈ range (n + 1)
  --> ⊢ … = ↑(n.choose k) * (b / B) ^ k * (√(2 * π) * ↑(mom1 (n - k)) * wid B ^ (n - k + 1)) * (√(2 * π) * ↑(mom1 (m + k)) * wid (A - b ^ 2 / B) ^ (m + k + 1))
  have := mul_self_sqrt (by positivity : 0 ≤ 2 * π)
  --> this : √(2 * π) * √(2 * π) = 2 * π
  generalize √(2 * π) = s at this
  --> s : ℝ;  this : s * s = 2 * π
  --> ⊢ … = ↑(n.choose k) * (b / B) ^ k * (s * ↑(mom1 (n - k)) * wid B ^ (n - k + 1)) * (s * ↑(mom1 (m + k)) * wid (A - b ^ 2 / B) ^ (m + k + 1))
  rw [← this, om1]; /-> ⊢ ↑(n.choose k) * ↑(mom1 (m + k)) * ↑(mom1 (n - k)) * (s * s * (b / B) ^ k * wid (A - b ^ 2 / B) ^ (m + k + 1) * wid B ^ (n - k + 1)) = … -/ ring

lemma gauss6 {A B b : ℝ} (hA : |b| < A) (hB : |b| < B) (m0 m1 m2 n0 n1 n2 : ℕ) (hn : n0 + n1 + n2 < 9) :
    HI (fun z : Space × Space => mono m0 m1 m2 z.1 * mono n0 n1 n2 z.2 * exp (-A * ‖z.1‖ ^ 2 - B * ‖z.2‖ ^ 2 + 2 * b * inner ℝ z.1 z.2))
      (∑ k ∈ range 9, om3 k m0 m1 m2 n0 n1 n2 * (wid (A - b ^ 2 / B) ^ (m0 + m1 + m2 + k + 3) * ((2 * π) ^ 3 * (b / B) ^ k * wid B ^ (n0 + n1 + n2 - k + 3)))) := by
  have I : Integrable fun z : Space × Space => mono m0 m1 m2 z.1 * mono n0 n1 n2 z.2 * exp (-A * ‖z.1‖ ^ 2 - B * ‖z.2‖ ^ 2 + 2 * b * inner ℝ z.1 z.2) := by
    refine ((gauss3 (sub_pos.2 hA) m0 m1 m2).1.mul_prod (gauss3 (sub_pos.2 hB) n0 n1 n2).1).mono (by fun_prop) (.of_forall fun z => ?_)
    --> z : Space × Space
    --> ⊢ ‖…‖ ≤ ‖mono m0 m1 m2 z.1 * rexp (-(A - |b|) * ‖z.1‖ ^ 2) * (mono n0 n1 n2 z.2 * rexp (-(B - |b|) * ‖z.2‖ ^ 2))‖
    rw [mul_mul_mul_comm, ← exp_add]; simp only [norm_mul, norm_eq_abs, abs_exp]
    --> ⊢ |mono m0 m1 m2 z.1| * |mono n0 n1 n2 z.2| * … ≤ |mono m0 m1 m2 z.1| * |mono n0 n1 n2 z.2| * rexp (-(A - |b|) * ‖z.1‖ ^ 2 + -(B - |b|) * ‖z.2‖ ^ 2)
    refine mul_le_mul_of_nonneg_left (exp_le_exp.2 ?_) (by positivity)
    --> ⊢ -A * ‖z.1‖ ^ 2 - B * ‖z.2‖ ^ 2 + 2 * b * inner ℝ z.1 z.2 ≤ -(A - |b|) * ‖z.1‖ ^ 2 + -(B - |b|) * ‖z.2‖ ^ 2
    have h1 := le_abs_self (b * inner ℝ z.1 z.2); rw [abs_mul] at h1
    --> h1 : b * inner ℝ z.1 z.2 ≤ |b| * |inner ℝ z.1 z.2|
    nlinarith [mul_le_mul_of_nonneg_left (abs_real_inner_le_norm z.1 z.2) (abs_nonneg b), mul_nonneg (abs_nonneg b) (sq_nonneg (‖z.1‖ - ‖z.2‖))]
  have B0 := (abs_nonneg b).trans_lt hB
  --> B0 : 0 < B
  have A0 : 0 < A - b ^ 2 / B := by rw [sub_pos, div_lt_iff₀ B0, ← sq_abs]; /-> ⊢ |b| ^ 2 < A * B -/ nlinarith [abs_nonneg b]
  refine ⟨I, (integral_prod _ I).trans ?_⟩
  --> ⊢ ∫ (x : Space) (y : Space), mono m0 m1 m2 (x, y).1 * mono n0 n1 n2 (x, y).2 * rexp (-A * ‖(x, y).1‖ ^ 2 - B * ‖(x, y).2‖ ^ 2 + 2 * b * inner ℝ (x, y).1 (x, y).2) = ∑ k ∈ range 9, …
  let F (m n : ℕ) (x y : ℝ) := x ^ m * y ^ n * exp (-A * x ^ 2 - B * y ^ 2 + 2 * b * (x * y))
  have e (x y : Space) : mono m0 m1 m2 x * mono n0 n1 n2 y * exp (-A * ‖x‖ ^ 2 - B * ‖y‖ ^ 2 + 2 * b * inner ℝ x y)
      = F m0 n0 (x 0) (y 0) * F m1 n1 (x 1) (y 1) * F m2 n2 (x 2) (y 2) := by
    rw [real_inner_comm]; simp only [F, nsq, mono, PiLp.inner_apply, Fin.sum_univ_three, mul_add, exp_add, exp_sub, RCLike.inner_apply, conj_trivial]; field_simp
  simp only [e, int3]
  --> ⊢ ∫ (x : Space), ((∫ (x_1 : ℝ), F m0 n0 (x.ofLp 0) x_1) * ∫ (x_1 : ℝ), F m1 n1 (x.ofLp 1) x_1) * ∫ (x_1 : ℝ), F m2 n2 (x.ofLp 2) x_1 = …
  rw [int3 (fun x => ∫ y, F m0 n0 x y) (fun x => ∫ y, F m1 n1 x y) (fun x => ∫ y, F m2 n2 x y)]
  --> ⊢ ((∫ (x : ℝ) (y : ℝ), F m0 n0 x y) * ∫ (x : ℝ) (y : ℝ), F m1 n1 x y) * ∫ (x : ℝ) (y : ℝ), F m2 n2 x y = …
  simp only [F, gauss2 B0 A0, om3]
  rw [sum_mul_sum]; simp only [sum_mul]; simp only [mul_sum]
  symm; rw [sum_in3]; sc! i j k
  --> i : ℕ;  hi : i ∈ range (n0 + 1);  j : ℕ;  hj : j ∈ range (n1 + 1);  k : ℕ;  hk : k ∈ range (n2 + 1)
  --> ⊢ (long)
  simp only [mem_range] at hi hj hk
  --> hi : i < n0 + 1;  hj : j < n1 + 1;  hk : k < n2 + 1  ⊢ (long)
  simp only [ite_mul, zero_mul, sum_ite_eq, mem_range]
  rw [if_pos (by omega), show n0 + n1 + n2 - (i + j + k) = (n0 - i) + (n1 - j) + (n2 - k) by omega]; ring

end Be
end

/-! Polar coordinates and the spectrum of the Laplacian on the sphere. -/
noncomputable section
namespace Be
open MeasureTheory Finset Real Numerics

abbrev Sph := Metric.sphere (0 : Space) 1
def sint (f : Space → ℝ) : ℝ := ∫ w : Sph, f w ∂(volume : Measure Space).toSphere
lemma sph_int {f : Space → ℝ} (c : Continuous f) : Integrable (fun w : Sph => f w) (volume : Measure Space).toSphere :=
  (c.comp continuous_subtype_val).integrable_of_hasCompactSupport (.of_compactSpace _)
lemma sint_add {f g : Space → ℝ} (a : Continuous f) (b : Continuous g) : sint (fun x => f x + g x) = sint f + sint g :=
  integral_add (sph_int a) (sph_int b)
lemma sint_mul (c : ℝ) (f : Space → ℝ) : sint (fun x => c * f x) = c * sint f := integral_const_mul _ _
lemma sint_sum {ι} (s : Finset ι) {f : ι → Space → ℝ} (a : ∀ i, Continuous (f i)) : sint (fun x => ∑ i ∈ s, f i x) = ∑ i ∈ s, sint (f i) :=
  integral_finsetSum _ fun i _ => sph_int (a i)
lemma sint_congr {f g : Space → ℝ} (h : ∀ x, ‖x‖ = 1 → f x = g x) : sint f = sint g := by
  unfold sint; congr 1; ext w; exact h _ (by simp)
lemma sint_nonneg {f : Space → ℝ} (h : ∀ x, 0 ≤ f x) : 0 ≤ sint f := integral_nonneg fun _ => h _
lemma sint_cont {F : ℝ → Space → ℝ} (c : Continuous fun z : ℝ × Space => F z.1 z.2) : Continuous fun r => sint (F r) := by
  simpa [sint] using continuous_parametric_integral_of_continuous (μ := (volume : Measure Space).toSphere) (f := fun r (w : Sph) => F r w)
    (c.comp (continuous_id.prodMap continuous_subtype_val)) isCompact_univ
lemma sint_deriv {F G : ℝ → Space → ℝ} (c : ∀ r, Continuous (F r)) (c' : Continuous fun z : ℝ × Space => G z.1 z.2)
    (d : ∀ r x, HasDerivAt (F · x) (G r x) r) (r : ℝ) : HasDerivAt (fun r => sint (F r)) (sint (G r)) r := by
  obtain ⟨C, hC⟩ := ((isCompact_closedBall r 1).prod (isCompact_sphere (0 : Space) 1)).exists_bound_of_continuousOn c'.continuousOn
  --> C : ℝ;  hC : ∀ x ∈ Metric.closedBall r 1 ×ˢ Metric.sphere 0 1, ‖G x.1 x.2‖ ≤ C
  exact (hasDerivAt_integral_of_dominated_loc_of_deriv_le (F := fun r (w : Sph) => F r w) (F' := fun r (w : Sph) => G r w) (bound := fun _ => C) (Metric.closedBall_mem_nhds r one_pos)
    (.of_forall fun s => (sph_int (c s)).1) (sph_int (c r)) (sph_int (c'.comp (Continuous.prodMk_right r))).1
    (.of_forall fun w s hs => hC (s, w) ⟨hs, w.2⟩) (integrable_const C) (.of_forall fun w s _ => d s w)).2

lemma polar0 (f : Space → ℝ) : (∫ x, f x = ∫ z : Sph × Set.Ioi (0 : ℝ), f (z.2.1 • z.1.1) ∂((volume : Measure Space).toSphere.prod (.volumeIoiPow 2))) ∧
    (Integrable f → Integrable (fun z : Sph × Set.Ioi (0 : ℝ) => f (z.2.1 • z.1.1)) ((volume : Measure Space).toSphere.prod (.volumeIoiPow 2))) := by
  have m := (volume : Measure Space).measurePreserving_homeomorphUnitSphereProd
  --> m : MeasurePreserving (⇑(homeomorphUnitSphereProd Space)) (Measure.comap Subtype.val volume) (volume.toSphere.prod (Measure.volumeIoiPow (Module.finrank ℝ Space - 1)))
  rw [show Module.finrank ℝ Space - 1 = 2 by simp] at m
  --> m : MeasurePreserving (⇑(homeomorphUnitSphereProd Space)) (Measure.comap Subtype.val volume) (volume.toSphere.prod (Measure.volumeIoiPow 2))
  have e (x : ({0}ᶜ : Set Space)) : (homeomorphUnitSphereProd Space x).2.1 • (homeomorphUnitSphereProd Space x).1.1 = x.1 := by
    have : ‖x.1‖ ≠ 0 := norm_ne_zero_iff.2 x.2
    simp [smul_smul, this]
  constructor
  --> ⊢ ∫ (x : Space), f x = ∫ (z : ↑Sph × ↑(Set.Ioi 0)), f (↑z.2 • ↑z.1) ∂volume.toSphere.prod (Measure.volumeIoiPow 2)
  · rw [← m.integral_comp (Homeomorph.measurableEmbedding _)]; simp only [e]
    --> ⊢ ∫ (x : Space), f x = ∫ (x : ↑{0}ᶜ), f ↑x ∂Measure.comap Subtype.val volume
    rw [integral_subtype_comap (measurableSet_singleton _).compl, restrict_compl_singleton]
  --> ⊢ Integrable f volume → Integrable (fun z => f (↑z.2 • ↑z.1)) (volume.toSphere.prod (Measure.volumeIoiPow 2))
  · intro h
    --> h : Integrable f volume
    rw [← m.integrable_comp_emb (Homeomorph.measurableEmbedding _)]; simp only [Function.comp_def, e]
    --> ⊢ Integrable (fun x => f ↑x) (Measure.comap Subtype.val volume)
    exact (integrableOn_iff_comap_subtypeVal (measurableSet_singleton _).compl).1 h.integrableOn
lemma int_ioiPow (f : ℝ → ℝ) : ∫ r : Set.Ioi (0 : ℝ), f r ∂(.volumeIoiPow 2) = ∫ r in Set.Ioi 0, r ^ 2 * f r := by
  simp only [Measure.volumeIoiPow, ENNReal.ofReal]
  rw [integral_withDensity_eq_integral_smul (measurable_subtype_coe.pow_const _).real_toNNReal,
    integral_subtype_comap measurableSet_Ioi fun a => Real.toNNReal (a ^ 2) • f a]
  simp [NNReal.smul_def, sq_nonneg]
lemma polar {f : Space → ℝ} (h : Integrable f) : ∫ x, f x = ∫ r in Set.Ioi (0 : ℝ), r ^ 2 * sint fun w => f (r • w) := by
  rw [(polar0 f).1, integral_prod_symm _ ((polar0 f).2 h), ← int_ioiPow]; rfl
lemma polar_prod {f P : Space → ℝ} {g : ℝ → ℝ} (h : ∀ r > 0, ∀ w, ‖w‖ = 1 → f (r • w) = P w * g r) :
    ∫ x, f x = sint P * ∫ r in Set.Ioi (0 : ℝ), r ^ 2 * g r := by
  rw [(polar0 f).1, ← int_ioiPow, sint, ← integral_prod_mul]; congr 1; ext z; /-> z : ↑Sph × ↑(Set.Ioi 0)  ⊢ f (↑z.2 • ↑z.1) = P ↑z.1 * g ↑z.2 -/ exact h _ z.2.2 _ (by simp)
lemma norm_ray {r : ℝ} (hr : 0 < r) {w : Space} (hw : ‖w‖ = 1) : ‖r • w‖ = r := by simp [norm_smul, hw, hr.le]

lemma mom1_eq_zero (n : ℕ) : mom1 n = 0 ↔ n % 2 = 1 := by
  induction n using Nat.twoStepInduction with
  --> ⊢ mom1 0 = 0 ↔ 0 % 2 = 1
  | zero => simp
  --> ⊢ mom1 1 = 0 ↔ 1 % 2 = 1
  | one => simp
  --> i : mom1 n = 0 ↔ n % 2 = 1;  a✝ : mom1 (n + 1) = 0 ↔ (n + 1) % 2 = 1
  --> ⊢ mom1 (n + 2) = 0 ↔ (n + 2) % 2 = 1
  | more n i _ => simp [mom1_rec, i]

lemma smom_def (i j k : ℕ) : smom i j k = 4 * π * ((mom1 i * mom1 j * mom1 k : ℕ) / mom1 (i + j + k + 2)) := by
  unfold smom; /-> ⊢ (if mom1 (i + j + k + 2) = 0 then 0 else …) = 4 * π * (↑(mom1 i * mom1 j * mom1 k) / ↑(mom1 (i + j + k + 2))) -/ split_ifs with h <;> simp [h]
lemma sint_mono (i j k : ℕ) : sint (mono i j k) = smom i j k := by
  have := (gauss3 one_pos i j k).2
  --> this : ∫ (x : Space), (fun x => mono i j k x * rexp (-1 * ‖x‖ ^ 2)) x = √(2 * π) ^ 3 * (↑(mom1 i) * ↑(mom1 j) * ↑(mom1 k)) * wid 1 ^ (i + j + k + 3)
  rw [polar_prod (P := mono i j k) (g := fun r => r ^ (i + j + k) * exp (-1 * r ^ 2)) fun r hr w hw => by rw [mono_smul, norm_ray hr hw]; ring] at this
  --> this : sint (mono i j k) * ∫ (r : ℝ) in Set.Ioi 0, r ^ 2 * (r ^ (i + j + k) * rexp (-1 * r ^ 2)) = …
  simp only [← mul_assoc, ← pow_add, add_comm 2, gm_int one_pos] at this
  --> this : sint (mono i j k) * gm (i + j + k + 2) 1 = √(2 * π) ^ 3 * ↑(mom1 i) * ↑(mom1 j) * ↑(mom1 k) * wid 1 ^ (i + j + k + 3)
  have g (n : ℕ) : 0 < gm n 1 ∧ (n % 2 = 0 → gm n 1 = √(2 * π) * mom1 n * wid 1 ^ (n + 1) / 2) := by
    induction n using Nat.twoStepInduction with
    --> ⊢ 0 < gm 0 1 ∧ (0 % 2 = 0 → gm 0 1 = √(2 * π) * ↑(mom1 0) * wid 1 ^ (0 + 1) / 2)
    | zero => rw [gm, if_pos rfl]; /-> ⊢ 0 < √(π / 1) / 2 ∧ (0 % 2 = 0 → √(π / 1) / 2 = √(2 * π) * ↑(mom1 0) * wid 1 ^ (0 + 1) / 2) -/ exact ⟨by positivity, fun _ => by rw [wid_eq one_pos]; /-> x✝ : 0 % 2 = 0  ⊢ √(2 * π) * wid 1 / 2 = √(2 * π) * ↑(mom1 0) * wid 1 ^ (0 + 1) / 2 -/ simp⟩
    --> ⊢ 0 < gm 1 1 ∧ (1 % 2 = 0 → gm 1 1 = √(2 * π) * ↑(mom1 1) * wid 1 ^ (1 + 1) / 2)
    | one => rw [gm]; /-> ⊢ (0 < if 1 = 0 then √(π / 1) / 2 else if 1 = 1 then 1 / (2 * 1) else ↑(1 - 1) * gm (1 - 2) 1 / (2 * 1)) ∧ (1 % 2 = 0 → (if 1 = 0 then √(π / 1) / 2 else if 1 = 1 then 1 / (2 * 1) else ↑(1 - 1) * gm (1 - 2) 1 / (2 * 1)) = …) -/ simp
    | more n i _ =>
      --> this : sint (mono i✝ j k) * gm (i✝ + j + k + 2) 1 = √(2 * π) ^ 3 * ↑(mom1 i✝) * ↑(mom1 j) * ↑(mom1 k) * wid 1 ^ (i✝ + j + k + 3)
      --> i : 0 < gm n 1 ∧ (n % 2 = 0 → gm n 1 = √(2 * π) * ↑(mom1 n) * wid 1 ^ (n + 1) / 2)
      --> a✝ : 0 < gm (n + 1) 1 ∧ ((n + 1) % 2 = 0 → gm (n + 1) 1 = √(2 * π) * ↑(mom1 (n + 1)) * wid 1 ^ (n + 1 + 1) / 2)
      --> ⊢ 0 < gm (n + 2) 1 ∧ ((n + 2) % 2 = 0 → gm (n + 2) 1 = √(2 * π) * ↑(mom1 (n + 2)) * wid 1 ^ (n + 2 + 1) / 2)
      have e : gm (n + 2) 1 = (n + 1) * gm n 1 / 2 := by rw [gm]; /-> ⊢ (if n + 2 = 0 then √(π / 1) / 2 else if n + 2 = 1 then 1 / (2 * 1) else ↑(n + 2 - 1) * gm (n + 2 - 2) 1 / (2 * 1)) = (↑n + 1) * gm n 1 / 2 -/ simp
      rw [e]; refine ⟨by have := i.1; positivity, fun h => ?_⟩
      --> h : (n + 2) % 2 = 0  ⊢ (↑n + 1) * gm n 1 / 2 = √(2 * π) * ↑(mom1 (n + 2)) * wid 1 ^ (n + 2 + 1) / 2
      rw [i.2 (by omega), mom1_rec, show n + 2 + 1 = n + 1 + 2 by ring, pow_add _ _ 2, wid_sq one_pos]; push_cast; /-> ⊢ (↑n + 1) * (√(2 * π) * ↑(mom1 n) * wid 1 ^ (n + 1) / 2) / 2 = √(2 * π) * ((↑n + 1) * ↑(mom1 n)) * (wid 1 ^ (n + 1) * (1 / (2 * 1))) / 2 -/ ring
  refine mul_right_cancel₀ (g _).1.ne' (this.trans ?_)
  --> ⊢ √(2 * π) ^ 3 * ↑(mom1 i) * ↑(mom1 j) * ↑(mom1 k) * wid 1 ^ (i + j + k + 3) = smom i j k * gm (i + j + k + 2) 1
  by_cases h : (i + j + k + 2) % 2 = 0
  --> h : (i + j + k + 2) % 2 = 0
  · have n0 : (mom1 (i + j + k + 2) : ℝ) ≠ 0 := by rw [Nat.cast_ne_zero, Ne, mom1_eq_zero]; /-> ⊢ ¬(i + j + k + 2) % 2 = 1 -/ omega
    rw [(g _).2 h, smom_def, pow_succ _ 2, sq_sqrt (by positivity)]; push_cast; field_simp; /-> ⊢ 2 ^ 2 * ↑(mom1 i) * ↑(mom1 j) * ↑(mom1 k) * wid 1 ^ (i + j + k + 3) = ↑(mom1 i) * ↑(mom1 j) * ↑(mom1 k) * wid 1 ^ (i + j + k + 3) * 4 -/ ring
  --> h : ¬(i + j + k + 2) % 2 = 0
  · have : mom1 i = 0 ∨ mom1 j = 0 ∨ mom1 k = 0 := by simp only [mom1_eq_zero]; /-> ⊢ i % 2 = 1 ∨ j % 2 = 1 ∨ k % 2 = 1 -/ omega
    rcases this with h | h | h <;> simp [smom_def, h]

def gen (d : Fin 3) (x : Space) : Space := x (d + 1) • EuclideanSpace.single (d + 2) 1 - x (d + 2) • EuclideanSpace.single (d + 1) 1
@[fun_prop] lemma gen_cont (d) : Continuous (gen d) := by unfold gen; /-> ⊢ Continuous fun x => x.ofLp (d + 1) • EuclideanSpace.single (d + 2) 1 - x.ofLp (d + 2) • EuclideanSpace.single (d + 1) 1 -/ fun_prop
def Lop (d : Fin 3) (f : Space → ℝ) (x : Space) : ℝ := fderiv ℝ f x (gen d x)
lemma Lop_cont (d) {f : Space → ℝ} (h : ContDiff ℝ 1 f) : Continuous (Lop d f) :=
  (h.continuous_fderiv one_ne_zero).clm_apply (gen_cont d)

lemma sint_Lop (d) {f : Space → ℝ} (h : ContDiff ℝ 1 f) : sint (Lop d f) = 0 := by
  let R (t : ℝ) (x : Space) := x + sin t • gen d x + (1 - cos t) • gen d (gen d x)
  have inv (t : ℝ) : sint (fun x => f (R t x)) = sint f := by
    have nR (x) : ‖R t x‖ = ‖x‖ := by
      rw [← sq_eq_sq₀ (norm_nonneg _) (norm_nonneg _), nsq, nsq]
      --> ⊢ (R t x).ofLp 0 ^ 2 + (R t x).ofLp 1 ^ 2 + (R t x).ofLp 2 ^ 2 = x.ofLp 0 ^ 2 + x.ofLp 1 ^ 2 + x.ofLp 2 ^ 2
      have := sin_sq_add_cos_sq t
      --> this : sin t ^ 2 + cos t ^ 2 = 1
      fin_cases d <;> simp [R, gen] <;> grind
    let E := LinearIsometry.toLinearIsometryEquiv (R₁ := ℝ) (E₁ := Space) (F := Space)
      ⟨⟨⟨R t, fun x y => by simp only [R, gen, PiLp.add_apply, PiLp.sub_apply, PiLp.smul_apply, smul_eq_mul]; /-> x y : Space  ⊢ (long) -/ module⟩,
        fun c x => by simp only [R, gen, PiLp.sub_apply, PiLp.smul_apply, smul_eq_mul, RingHom.id_apply]; module⟩, nR⟩ rfl
    have := E.measurePreserving.integral_comp E.toHomeomorph.measurableEmbedding fun x => f (‖x‖⁻¹ • x) * exp (-1 * ‖x‖ ^ 2)
    --> this : ∫ (x : Space), f (‖E x‖⁻¹ • E x) * rexp (-1 * ‖E x‖ ^ 2) ∂volume = ∫ (y : Space), f (‖y‖⁻¹ • y) * rexp (-1 * ‖y‖ ^ 2) ∂volume
    rw [polar_prod (P := fun x => f (E x)) (g := fun r => exp (-1 * r ^ 2)) fun r hr w hw => by rw [E.norm_map, norm_ray hr hw, map_smul, inv_smul_smul₀ hr.ne'],
      polar_prod (P := f) (g := fun r => exp (-1 * r ^ 2)) fun r hr w hw => by rw [norm_ray hr hw, inv_smul_smul₀ hr.ne'], gm_int one_pos] at this
    --> this : (sint fun x => f (E x)) * gm 2 1 = sint f * gm 2 1
    exact mul_right_cancel₀ (by rw [gm, gm]; simp; positivity) this
  have c := h.continuous; have c' := h.continuous_fderiv one_ne_zero
  --> c : Continuous f;  c' : Continuous (fderiv ℝ f)
  have := sint_deriv (F := fun t x => f (R t x)) (G := fun t x => fderiv ℝ f (R t x) (cos t • gen d x + sin t • gen d (gen d x)))
    (fun t => by fun_prop) (by fun_prop) (fun t x => (h.differentiable one_ne_zero _).hasFDerivAt.comp_hasDerivAt t
      (by simpa using (((hasDerivAt_sin t).smul_const (gen d x)).const_add x).fun_add (((hasDerivAt_cos t).const_sub 1).smul_const (gen d (gen d x))))) 0
  --> this : HasDerivAt (fun r => sint fun x => f (R r x)) (sint fun x => (fderiv ℝ f (R 0 x)) (cos 0 • gen d x + sin 0 • gen d (gen d x))) 0
  simp only [inv] at this
  --> this : HasDerivAt (fun r => sint f) … 0
  have := this.unique (hasDerivAt_const _ _)
  --> this : (sint fun x => (fderiv ℝ f (R 0 x)) (cos 0 • gen d x + sin 0 • gen d (gen d x))) = 0
  simp only [R, cos_zero, sin_zero, sub_self, zero_smul, one_smul, add_zero] at this; /-> this : (sint fun x => (fderiv ℝ f x) (gen d x)) = 0 -/ exact this

def C1 : Submodule ℝ (Space → ℝ) where
  carrier := {f | ContDiff ℝ 1 f}
  add_mem' {f g} a b := (show ContDiff ℝ 1 f from a).add (show ContDiff ℝ 1 g from b)
  zero_mem' := (contDiff_const : ContDiff ℝ 1 fun _ : Space => (0 : ℝ))
  smul_mem' c f a := (show ContDiff ℝ 1 f from a).const_smul c
lemma C1d (u : C1) : ContDiff ℝ 1 u.1 := u.2
@[fun_prop] lemma C1c (u : C1) : Continuous u.1 := (C1d u).continuous
def ipC : C(Space, ℝ) →ₗ[ℝ] C(Space, ℝ) →ₗ[ℝ] ℝ := LinearMap.mk₂ ℝ (fun f g => sint fun x => f x * g x)
  (fun f g k => by rw [← sint_add (by fun_prop) (by fun_prop)]; simp [add_mul]) (fun c f g => by simp [mul_assoc, sint_mul])
  (fun f g k => by rw [← sint_add (by fun_prop) (by fun_prop)]; simp [mul_add]) (fun c f g => by simp [← sint_mul, mul_left_comm])
lemma ipC_def (f g : C(Space, ℝ)) : ipC f g = sint fun x => f x * g x := rfl
def toC : C1 →ₗ[ℝ] C(Space, ℝ) := ⟨⟨fun u => ⟨u.1, C1c u⟩, fun _ _ => rfl⟩, fun _ _ => rfl⟩
def LC (d : Fin 3) : C1 →ₗ[ℝ] C(Space, ℝ) := ⟨⟨fun u => ⟨Lop d u.1, Lop_cont d u.2⟩, fun u v => by
  --> ⊢ { toFun := Lop d ↑(u + v), continuous_toFun := ⋯ } = { toFun := Lop d ↑u, continuous_toFun := ⋯ } + { toFun := Lop d ↑v, continuous_toFun := ⋯ }
  ext x; simp [Lop, fderiv_add ((C1d u).differentiable one_ne_zero x) ((C1d v).differentiable one_ne_zero x)]⟩, fun c u => by
  --> ⊢ { toFun := fun u => { toFun := Lop d ↑u, continuous_toFun := ⋯ }, map_add' := ⋯ }.toFun (c • u) = (RingHom.id ℝ) c • { toFun := fun u => { toFun := Lop d ↑u, continuous_toFun := ⋯ }, map_add' := ⋯ }.toFun u
  ext x; /-> x : Space  ⊢ (… (c • u)) x = ((RingHom.id ℝ) c • …) x -/ simp [Lop, fderiv_const_smul ((C1d u).differentiable one_ne_zero x)]⟩
def ipS : C1 →ₗ[ℝ] C1 →ₗ[ℝ] ℝ := ipC.compl₁₂ toC toC
def aS : C1 →ₗ[ℝ] C1 →ₗ[ℝ] ℝ := ∑ d, ipC.compl₁₂ (LC d) (LC d)
lemma ipS_def (u v : C1) : ipS u v = sint fun x => u.1 x * v.1 x := rfl
lemma aS_def (u v : C1) : aS u v = ∑ d, sint fun x => Lop d u.1 x * Lop d v.1 x := by simp only [aS, LinearMap.sum_apply]; /-> ⊢ ∑ d, ((ipC.compl₁₂ (LC d) (LC d)) u) v = ∑ d, sint fun x => Lop d (↑u) x * Lop d (↑v) x -/ rfl
lemma ipS_comm (u v : C1) : ipS u v = ipS v u := by simp only [ipS_def, mul_comm]
lemma aS_comm (u v : C1) : aS u v = aS v u := by simp only [aS_def, mul_comm]
lemma ipS_nonneg (u : C1) : 0 ≤ ipS u u := sint_nonneg fun _ => mul_self_nonneg _
lemma aS_nonneg (u : C1) : 0 ≤ aS u u := by rw [aS_def]; /-> ⊢ 0 ≤ ∑ d, sint fun x => Lop d (↑u) x * Lop d (↑u) x -/ exact sum_nonneg fun _ _ => sint_nonneg fun _ => mul_self_nonneg _
lemma LC_parts (d) (u v : C1) : ipC (toC u) (LC d v) = -ipC (LC d u) (toC v) := by
  rw [eq_neg_iff_add_eq_zero, ← sint_Lop d ((C1d u).mul (C1d v))]
  --> ⊢ (ipC (toC u)) ((LC d) v) + (ipC ((LC d) u)) (toC v) = sint (Lop d fun x => ↑u x * ↑v x)
  rw [ipC_def, ipC_def, ← sint_add (by fun_prop) (by fun_prop)]
  --> ⊢ (sint fun x => (toC u) x * ((LC d) v) x + ((LC d) u) x * (toC v) x) = sint (Lop d fun x => ↑u x * ↑v x)
  refine sint_congr fun x _ => ?_
  --> x : Space;  x✝ : ‖x‖ = 1
  --> ⊢ (toC u) x * ((LC d) v) x + ((LC d) u) x * (toC v) x = Lop d (fun x => ↑u x * ↑v x) x
  simp [toC, LC, Lop, fderiv_fun_mul ((C1d u).differentiable one_ne_zero x) ((C1d v).differentiable one_ne_zero x), mul_comm]

def monoC (a b c : ℕ) : C1 := ⟨mono a b c, mono_diff a b c⟩
def lapC (a b c : ℕ) : C1 := ((a * (a - 1) : ℕ) : ℝ) • monoC (a - 2) b c + ((b * (b - 1) : ℕ) : ℝ) • monoC a (b - 2) c + ((c * (c - 1) : ℕ) : ℝ) • monoC a b (c - 2)
def ev (l : ℕ) : ℝ := l * (l + 1)
lemma ev_mono : StrictMono ev := fun a b h => by unfold ev; gcongr

lemma aS_mono (a b c : ℕ) (u : C1) : aS (monoC a b c) u = ev (a + b + c) * ipS (monoC a b c) u - ipS (lapC a b c) u := by
  have D (a b c : ℕ) (x v : Space) : fderiv ℝ (mono a b c) x v = a * mono (a - 1) b c x * v 0 + b * mono a (b - 1) c x * v 1 + c * mono a b (c - 1) x * v 2 := by
    have p (i : Fin 3) := (EuclideanSpace.proj i : Space →L[ℝ] ℝ).hasFDerivAt (x := x)
    --> p : ∀ (i : Fin 3), HasFDerivAt (⇑(EuclideanSpace.proj i)) (EuclideanSpace.proj i) x
    have : HasFDerivAt (mono a b c) _ x := (((p 0).pow a).fun_mul ((p 1).pow b)).fun_mul ((p 2).pow c)
    --> this : HasFDerivAt (mono a b c) (((EuclideanSpace.proj 0) x ^ a * (EuclideanSpace.proj 1) x ^ b) • (c • (EuclideanSpace.proj 2) x ^ (c - 1)) • EuclideanSpace.proj 2 + x.ofLp 2 ^ c • ((EuclideanSpace.proj 0) x ^ a • (b • (EuclideanSpace.proj 1) x ^ (b - 1)) • EuclideanSpace.proj 1 + (EuclideanSpace.proj 1) x ^ b • (a • (EuclideanSpace.proj 0) x ^ (a - 1)) • EuclideanSpace.proj 0)) x
    rw [this.fderiv]; simp [mono]; /-> ⊢ x.ofLp 0 ^ a * x.ofLp 1 ^ b * (↑c * x.ofLp 2 ^ (c - 1) * v.ofLp 2) + (x.ofLp 2 ^ c * (x.ofLp 0 ^ a * (↑b * x.ofLp 1 ^ (b - 1) * v.ofLp 1)) + x.ofLp 2 ^ c * (x.ofLp 1 ^ b * (↑a * x.ofLp 0 ^ (a - 1) * v.ofLp 0))) = ↑a * (x.ofLp 0 ^ (a - 1) * x.ofLp 1 ^ b * x.ofLp 2 ^ c) * v.ofLp 0 + ↑b * (x.ofLp 0 ^ a * x.ofLp 1 ^ (b - 1) * x.ofLp 2 ^ c) * v.ofLp 1 + ↑c * (x.ofLp 0 ^ a * x.ofLp 1 ^ b * x.ofLp 2 ^ (c - 1)) * v.ofLp 2 -/ ring
  have L0 (a b c : ℕ) : LC 0 (monoC a b c) = toC ((c : ℝ) • monoC a (b + 1) (c - 1) - (b : ℝ) • monoC a (b - 1) (c + 1)) := by
    ext x; change fderiv ℝ (mono a b c) x _ = _; rw [D]; simp [toC, monoC, gen, mono]; /-> x : Space  ⊢ -(↑b * (x.ofLp 0 ^ a * x.ofLp 1 ^ (b - 1) * x.ofLp 2 ^ c) * x.ofLp 2) + ↑c * (x.ofLp 0 ^ a * x.ofLp 1 ^ b * x.ofLp 2 ^ (c - 1)) * x.ofLp 1 = ↑c * (x.ofLp 0 ^ a * x.ofLp 1 ^ (b + 1) * x.ofLp 2 ^ (c - 1)) - ↑b * (x.ofLp 0 ^ a * x.ofLp 1 ^ (b - 1) * x.ofLp 2 ^ (c + 1)) -/ ring
  have L1 (a b c : ℕ) : LC 1 (monoC a b c) = toC ((a : ℝ) • monoC (a - 1) b (c + 1) - (c : ℝ) • monoC (a + 1) b (c - 1)) := by
    ext x; change fderiv ℝ (mono a b c) x _ = _; rw [D]; simp [toC, monoC, gen, mono]; /-> x : Space  ⊢ ↑a * (x.ofLp 0 ^ (a - 1) * x.ofLp 1 ^ b * x.ofLp 2 ^ c) * x.ofLp 2 + -(↑c * (x.ofLp 0 ^ a * x.ofLp 1 ^ b * x.ofLp 2 ^ (c - 1)) * x.ofLp 0) = ↑a * (x.ofLp 0 ^ (a - 1) * x.ofLp 1 ^ b * x.ofLp 2 ^ (c + 1)) - ↑c * (x.ofLp 0 ^ (a + 1) * x.ofLp 1 ^ b * x.ofLp 2 ^ (c - 1)) -/ ring
  have L2 (a b c : ℕ) : LC 2 (monoC a b c) = toC ((b : ℝ) • monoC (a + 1) (b - 1) c - (a : ℝ) • monoC (a - 1) (b + 1) c) := by
    ext x; change fderiv ℝ (mono a b c) x _ = _; rw [D]; simp [toC, monoC, gen, mono]; /-> x : Space  ⊢ -(↑a * (x.ofLp 0 ^ (a - 1) * x.ofLp 1 ^ b * x.ofLp 2 ^ c) * x.ofLp 1) + ↑b * (x.ofLp 0 ^ a * x.ofLp 1 ^ (b - 1) * x.ofLp 2 ^ c) * x.ofLp 0 = ↑b * (x.ofLp 0 ^ (a + 1) * x.ofLp 1 ^ (b - 1) * x.ofLp 2 ^ c) - ↑a * (x.ofLp 0 ^ (a - 1) * x.ofLp 1 ^ (b + 1) * x.ofLp 2 ^ c) -/ ring
  simp only [aS, Fin.sum_univ_three, LinearMap.add_apply, LinearMap.compl₁₂_apply, ipS]
  --> ⊢ (ipC ((LC 0) (monoC a b c))) ((LC 0) u) + (ipC ((LC 1) (monoC a b c))) ((LC 1) u) + (ipC ((LC 2) (monoC a b c))) ((LC 2) u) = ev (a + b + c) * (ipC (toC (monoC a b c))) (toC u) - (ipC (toC (lapC a b c))) (toC u)
  rw [L0, L1, L2]; simp only [LC_parts]
  --> ⊢ -(ipC ((LC 0) (↑c • monoC a (b + 1) (c - 1) - ↑b • monoC a (b - 1) (c + 1)))) (toC u) + -(ipC ((LC 1) (↑a • monoC (a - 1) b (c + 1) - ↑c • monoC (a + 1) b (c - 1)))) (toC u) + -(ipC ((LC 2) (↑b • monoC (a + 1) (b - 1) c - ↑a • monoC (a - 1) (b + 1) c))) (toC u) = …
  rw [← smul_eq_mul]
  --> ⊢ … = ev (a + b + c) • (ipC (toC (monoC a b c))) (toC u) - (ipC (toC (lapC a b c))) (toC u)
  simp only [← LinearMap.neg_apply, ← LinearMap.add_apply, ← LinearMap.smul_apply, ← LinearMap.sub_apply, ← ipC.map_neg, ← ipC.map_add, ← ipC.map_smul, ← ipC.map_sub]
  --> ⊢ (ipC ((-LC 0) … + (-LC 1) … + (-LC 2) …)) (toC u) = (ipC ((ev (a + b + c) • toC) (monoC a b c) - toC (lapC a b c))) (toC u)
  rw [ipC_def, ipC_def]
  --> ⊢ (sint fun x => … x * (toC u) x) = sint fun x => … x * (toC u) x
  refine sint_congr fun x hx => ?_
  --> x : Space;  hx : ‖x‖ = 1
  --> ⊢ ((-LC 0) (↑c • monoC a (b + 1) (c - 1) - ↑b • monoC a (b - 1) (c + 1)) + (-LC 1) (↑a • monoC (a - 1) b (c + 1) - ↑c • monoC (a + 1) b (c - 1)) + (-LC 2) (↑b • monoC (a + 1) (b - 1) c - ↑a • monoC (a - 1) (b + 1) c)) x * (toC u) x = ((ev (a + b + c) • toC) (monoC a b c) - toC (lapC a b c)) x * (toC u) x
  congr 1
  --> ⊢ ((-LC 0) (↑c • monoC a (b + 1) (c - 1) - ↑b • monoC a (b - 1) (c + 1)) + (-LC 1) (↑a • monoC (a - 1) b (c + 1) - ↑c • monoC (a + 1) b (c - 1)) + (-LC 2) (↑b • monoC (a + 1) (b - 1) c - ↑a • monoC (a - 1) (b + 1) c)) x = ((ev (a + b + c) • toC) (monoC a b c) - toC (lapC a b c)) x
  simp only [LinearMap.neg_apply, LinearMap.smul_apply, map_sub, map_smul, L0, L1, L2]
  have hx : x 0 ^ 2 + x 1 ^ 2 + x 2 ^ 2 = 1 := by rw [← nsq, hx, one_pow]
  simp only [ContinuousMap.sub_apply]
  rw [← one_mul (toC (lapC a b c) x), ← hx]
  simp only [ContinuousMap.add_apply, ContinuousMap.sub_apply, ContinuousMap.neg_apply, ContinuousMap.smul_apply, lapC, map_add, map_smul,
    show ∀ a b c, toC (monoC a b c) x = x 0 ^ a * x 1 ^ b * x 2 ^ c from fun _ _ _ => rfl, smul_eq_mul, ev]
  rcases a with _ | _ | a <;> rcases b with _ | _ | b <;> rcases c with _ | _ | c <;> simp <;> ring

def Vd (n : ℕ) : Submodule ℝ C1 := .span ℝ {u | ∃ a b c, a + b + c ≤ n ∧ u = monoC a b c}
def Eig (l : ℕ) : Submodule ℝ C1 := Vd l ⊓ LinearMap.ker (aS - ev l • ipS)
lemma mem_Eig {l P} : P ∈ Eig l ↔ P ∈ Vd l ∧ ∀ u, aS P u = ev l * ipS P u := by
  simp [Eig, LinearMap.ext_iff, sub_eq_zero]
def Dec (n : ℕ) : Submodule ℝ C1 := ⨆ l ∈ range n, Eig l
lemma mem_Dec {n P} : P ∈ Dec n ↔ ∃ Q : ∀ l, Eig l, ∑ l ∈ range n, (Q l).1 = P := Submodule.mem_iSup_finset_iff_exists_sum _ _
lemma Dec_mono : Monotone Dec := fun a b h => biSup_mono fun l hl => range_mono h hl
lemma Eig_le {l n} (h : l < n) : Eig l ≤ Dec n := le_biSup Eig (mem_range.2 h)

lemma mono_Dec (n : ℕ) : ∀ a b c, a + b + c < n → monoC a b c ∈ Dec n := by
  induction n with
  --> ⊢ ∀ (a b c : ℕ), a + b + c < 0 → monoC a b c ∈ Dec 0
  | zero => simp
  | succ n ih =>
    --> ih : ∀ (a b c : ℕ), a + b + c < n → monoC a b c ∈ Dec n
    --> ⊢ ∀ (a b c : ℕ), a + b + c < n + 1 → monoC a b c ∈ Dec (n + 1)
    intro a b c h
    --> a b c : ℕ;  h : a + b + c < n + 1
    rcases (Nat.lt_succ_iff.1 h).lt_or_eq with h | h
    --> h : a + b + c < n
    · exact Dec_mono n.le_succ (ih _ _ _ h)
    --> h : a + b + c = n
    have t (k a b c : ℕ) (h : 2 ≤ k → a + b + c < n) : ((k * (k - 1) : ℕ) : ℝ) • monoC a b c ∈ Dec n := by
      rcases k with _ | _ | k
      --> h : 2 ≤ 0 → a + b + c < n  ⊢ ↑(0 * (0 - 1)) • monoC a b c ∈ Dec n
      · simp
      --> h : 2 ≤ 0 + 1 → a + b + c < n  ⊢ ↑((0 + 1) * (0 + 1 - 1)) • monoC a b c ∈ Dec n
      · simp
      --> h : 2 ≤ k + 1 + 1 → a + b + c < n  ⊢ ↑((k + 1 + 1) * (k + 1 + 1 - 1)) • monoC a b c ∈ Dec n
      · exact Submodule.smul_mem _ _ (ih _ _ _ (h (by omega)))
    obtain ⟨Q, hQ⟩ := mem_Dec.1 (show lapC a b c ∈ Dec n from add_mem (add_mem (t _ _ _ _ (by omega)) (t _ _ _ _ (by omega))) (t _ _ _ _ (by omega)))
    --> Q : (l : ℕ) → ↥(Eig l);  hQ : ∑ l ∈ range n, ↑(Q l) = lapC a b c
    let S := ∑ l ∈ range n, (ev n - ev l)⁻¹ • (Q l).1
    rw [← sub_add_cancel (monoC a b c) S]
    --> ⊢ monoC a b c - S + S ∈ Dec (n + 1)
    refine add_mem (Eig_le n.lt_succ_self (mem_Eig.2 ⟨sub_mem (Submodule.subset_span ⟨a, b, c, h.le, rfl⟩) (sum_mem fun l hl => Submodule.smul_mem _ _ ?_), fun u => ?_⟩))
      (sum_mem fun l hl => Submodule.smul_mem _ _ (Eig_le (by simp at hl; omega) (Q l).2))
    --> l : ℕ;  hl : l ∈ range n  ⊢ ↑(Q l) ∈ Vd n
    · exact Submodule.span_mono (by rintro _ ⟨a, b, c, h, e⟩; exact ⟨a, b, c, by simp at hl; omega, e⟩) (mem_Eig.1 (Q l).2).1
    --> u : ↥C1  ⊢ (aS (monoC a b c - S)) u = ev n * (ipS (monoC a b c - S)) u
    · have : ipS (lapC a b c) u = ev n * ipS S u - aS S u := by
        simp only [← hQ, S, map_sum, LinearMap.sum_apply, map_smul, LinearMap.smul_apply, (mem_Eig.1 (Q _).2).2, mul_sum, ← sum_sub_distrib, smul_eq_mul]
        --> ⊢ ∑ d ∈ range n, (ipS ↑(Q d)) u = ∑ x ∈ range n, (ev n * ((ev n - ev x)⁻¹ * (ipS ↑(Q x)) u) - (ev n - ev x)⁻¹ * (ev x * (ipS ↑(Q x)) u))
        sc! l; have := sub_pos.2 (ev_mono (mem_range.1 hl)); /-> l : ℕ;  hl : l ∈ range n;  this : 0 < ev n - ev l  ⊢ (ipS ↑(Q l)) u = ev n * ((ev n - ev l)⁻¹ * (ipS ↑(Q l)) u) - (ev n - ev l)⁻¹ * (ev l * (ipS ↑(Q l)) u) -/ field_simp
      simp only [map_sub, LinearMap.sub_apply, aS_mono, h, this]; /-> ⊢ ev n * (ipS (monoC a b c)) u - (ev n * (ipS S) u - (aS S) u) - (aS S) u = ev n * ((ipS (monoC a b c)) u - (ipS S) u) -/ ring

lemma poincare (u : C1) (h : ∀ a b c, a + b + c ≤ 4 → ipS u (monoC a b c) = 0) : 30 * ipS u u ≤ aS u u := by
  have key (n P) (hP : P ∈ Dec n) : 30 * ipS u u ≤ aS u u + 30 * ipS (P - u) (P - u) := by
    obtain ⟨Q, rfl⟩ := mem_Dec.1 hP
    --> Q : (l : ℕ) → ↥(Eig l);  hP : ∑ l ∈ range n, ↑(Q l) ∈ Dec n
    --> ⊢ 30 * (ipS u) u ≤ (aS u) u + 30 * (ipS (∑ l ∈ range n, ↑(Q l) - u)) (∑ l ∈ range n, ↑(Q l) - u)
    have E (l) := (mem_Eig.1 (Q l).2).2
    --> E : ∀ (l : ℕ) (u : ↥C1), (aS ↑(Q l)) u = ev l * (ipS ↑(Q l)) u
    have O (l k) : ipS (Q l).1 (Q k).1 = if l = k then ipS (Q l).1 (Q l).1 else 0 := by
      split_ifs with e; /-> e : l = k  ⊢ (ipS ↑(Q l)) ↑(Q k) = (ipS ↑(Q l)) ↑(Q l) -/ · rw [e]
      --> e : ¬l = k  ⊢ (ipS ↑(Q l)) ↑(Q k) = 0
      have := E l (Q k).1; rw [aS_comm, E, ipS_comm] at this
      --> this : ev k * (ipS ↑(Q l)) ↑(Q k) = ev l * (ipS ↑(Q l)) ↑(Q k)
      by_contra hn; /-> hn : ¬(ipS ↑(Q l)) ↑(Q k) = 0  ⊢ False -/ exact e (ev_mono.injective (mul_right_cancel₀ hn this)).symm
    let t (l : ℕ) : ℝ := if l ≤ 4 then 0 else 30 / ev l
    obtain ⟨N, hN⟩ : ∃ N : ℕ → ℝ, ∀ l, ipS (Q l).1 (Q l).1 = N l := ⟨_, fun _ => rfl⟩
    simp only [hN] at O
    --> O : ∀ (l k : ℕ), (ipS ↑(Q l)) ↑(Q k) = if l = k then N l else 0
    have pos := aS_nonneg (∑ l ∈ range n, t l • (Q l).1 - u)
    --> pos : 0 ≤ (aS (∑ l ∈ range n, t l • ↑(Q l) - u)) (∑ l ∈ range n, t l • ↑(Q l) - u)
    simp +contextual only [map_sub, LinearMap.sub_apply, map_sum, LinearMap.sum_apply, map_smul, LinearMap.smul_apply, aS_comm u (Q _).1, ipS_comm u (Q _).1, E, O,
      smul_eq_mul, mul_ite, mul_zero, sum_ite_eq', if_true] at pos ⊢
    --> pos : 0 ≤ ∑ x ∈ range n, t x * (t x * (ev x * N x) - ev x * (ipS ↑(Q x)) u) - (∑ x ∈ range n, t x * (ev x * (ipS ↑(Q x)) u) - (aS u) u)
    --> ⊢ 30 * (ipS u) u ≤ (aS u) u + 30 * (∑ x ∈ range n, (N x - (ipS ↑(Q x)) u) - (∑ d ∈ range n, (ipS ↑(Q d)) u - (ipS u) u))
    have : ∑ l ∈ range n, (t l * (t l * (ev l * N l) - ev l * ipS (Q l).1 u) - t l * (ev l * ipS (Q l).1 u)) ≤ ∑ l ∈ range n, 30 * ((N l - ipS (Q l).1 u) - ipS (Q l).1 u) := by
      refine sum_le_sum fun l _ => ?_
      --> l : ℕ;  x✝ : l ∈ range n  ⊢ … - t l * (ev l * (ipS ↑(Q l)) u) ≤ …
      have N0 := hN l ▸ ipS_nonneg (Q l).1
      --> N0 : 0 ≤ N l
      simp only [t]; split_ifs with hl
      --> hl : l ≤ 4  ⊢ 0 * (0 * (ev l * N l) - ev l * (ipS ↑(Q l)) u) - 0 * (ev l * (ipS ↑(Q l)) u) ≤ …
      · have : ipS u (Q l).1 = 0 := (Submodule.span_le (p := LinearMap.ker (ipS u))).2 (by rintro _ ⟨a, b, c, e, rfl⟩; exact h _ _ _ (by omega)) (mem_Eig.1 (Q l).2).1
        rw [ipS_comm, this]; /-> ⊢ 0 * (0 * (ev l * N l) - ev l * 0) - 0 * (ev l * 0) ≤ 30 * (N l - 0 - 0) -/ linarith
      --> hl : ¬l ≤ 4
      --> ⊢ 30 / ev l * (30 / ev l * (ev l * N l) - ev l * (ipS ↑(Q l)) u) - 30 / ev l * (ev l * (ipS ↑(Q l)) u) ≤ …
      · have e : 30 ≤ ev l := (by norm_num [ev] : 30 ≤ ev 5).trans (ev_mono.monotone (by omega))
        have e1 : 30 / ev l ≤ 1 := by rwa [div_le_one (by linarith)]
        have e2 : 30 / ev l * ev l = 30 := by field_simp
        generalize 30 / ev l = s at e1 e2
        --> s : ℝ;  e1 : s ≤ 1;  e2 : s * ev l = 30
        --> ⊢ s * (s * (ev l * N l) - ev l * (ipS ↑(Q l)) u) - s * (ev l * (ipS ↑(Q l)) u) ≤ …
        simp only [mul_sub, ← mul_assoc s (ev l), e2]; /-> ⊢ s * (30 * N l) - 30 * (ipS ↑(Q l)) u - 30 * (ipS ↑(Q l)) u ≤ 30 * N l - 30 * (ipS ↑(Q l)) u - 30 * (ipS ↑(Q l)) u -/ nlinarith
    rw [← mul_sum, sum_sub_distrib, sum_sub_distrib] at this
    --> this : ∑ x ∈ range n, t x * (t x * (ev x * N x) - ev x * (ipS ↑(Q x)) u) - ∑ x ∈ range n, t x * (ev x * (ipS ↑(Q x)) u) ≤ 30 * (∑ x ∈ range n, (N x - (ipS ↑(Q x)) u) - ∑ x ∈ range n, (ipS ↑(Q x)) u)
    linarith
  refine le_of_forall_pos_le_add fun ε hε => ?_
  --> ε : ℝ;  hε : 0 < ε  ⊢ 30 * (ipS u) u ≤ (aS u) u + ε
  let A := (MvPolynomial.aeval (R := ℝ) fun i : Fin 3 => (⟨fun w => w.1 i, by fun_prop⟩ : C(Sph, ℝ)))
  have sep : A.range.SeparatesPoints := fun x y hxy => by
    --> x y : ↑Sph;  hxy : x ≠ y  ⊢ ∃ f ∈ (fun f => ⇑f) '' ↑A.range, f x ≠ f y
    obtain ⟨i, hi⟩ : ∃ i, x.1 i ≠ y.1 i := by by_contra! H; /-> H : ∀ (i : Fin 3), (↑x).ofLp i = (↑y).ofLp i  ⊢ False -/ exact hxy (by ext i; /-> i : Fin 3  ⊢ (↑x).ofLp i = (↑y).ofLp i -/ exact H i)
    exact ⟨_, ⟨A (.X i), ⟨_, rfl⟩, rfl⟩, by simpa [A] using hi⟩
  obtain ⟨⟨_, p, rfl⟩, hp⟩ := ContinuousMap.exists_mem_subalgebra_near_continuous_of_separatesPoints _ sep (fun w => u.1 w) (by fun_prop) √(ε / (120 * π)) (by positivity)
  --> p : MvPolynomial (Fin 3) ℝ;  hp : ∀ (x : ↑Sph), ‖↑⟨A.toRingHom p, ⋯⟩ x - ↑u ↑x‖ < √(ε / (120 * π))
  obtain ⟨n, P, hP, e⟩ : ∃ n, ∃ P ∈ Dec n, ∀ w : Sph, A p w = P.1 w := by
    clear hp
    induction p using MvPolynomial.induction_on' with
    --> m : Fin 3 →₀ ℕ;  c : ℝ  ⊢ ∃ n, ∃ P ∈ Dec n, ∀ (w : ↑Sph), (A ((MvPolynomial.monomial m) c)) w = ↑P ↑w
    | monomial m c => exact ⟨_, c • monoC (m 0) (m 1) (m 2), Submodule.smul_mem _ _ (mono_Dec _ _ _ _ (Nat.lt_succ_self _)), fun w => by
        --> w : ↑Sph  ⊢ (A ((MvPolynomial.monomial m) c)) w = ↑(c • monoC (m 0) (m 1) (m 2)) ↑w
        simp [A, MvPolynomial.aeval_monomial, Fin.prod_univ_three, monoC, mono]⟩
    | add p q a b =>
      --> q : MvPolynomial (Fin 3) ℝ;  a : ∃ n, ∃ P ∈ Dec n, ∀ (w : ↑Sph), (A p) w = ↑P ↑w
      --> b : ∃ n, ∃ P ∈ Dec n, ∀ (w : ↑Sph), (A q) w = ↑P ↑w
      --> ⊢ ∃ n, ∃ P ∈ Dec n, ∀ (w : ↑Sph), (A (p + q)) w = ↑P ↑w
      obtain ⟨n, P, a, a'⟩ := a; obtain ⟨m, Q, b, b'⟩ := b
      --> n : ℕ;  P : ↥C1;  a : P ∈ Dec n;  a' : ∀ (w : ↑Sph), (A p) w = ↑P ↑w;  m : ℕ;  Q : ↥C1;  b : Q ∈ Dec m
      --> b' : ∀ (w : ↑Sph), (A q) w = ↑Q ↑w
      exact ⟨max n m, P + Q, add_mem (Dec_mono (le_max_left _ _) a) (Dec_mono (le_max_right _ _) b), fun w => by simp [a', b']⟩
  have : ipS (P - u) (P - u) ≤ sint fun x => ε / (120 * π) * mono 0 0 0 x := by
    rw [ipS_def]
    --> ⊢ (sint fun x => ↑(P - u) x * ↑(P - u) x) ≤ sint fun x => ε / (120 * π) * mono 0 0 0 x
    refine integral_mono (sph_int (f := fun x => (P - u).1 x * (P - u).1 x) ((C1c _).mul (C1c _))) (sph_int (f := fun x => _ * mono 0 0 0 x) (by fun_prop)) fun w => ?_
    --> w : ↑(Metric.sphere 0 1)
    --> ⊢ (fun x => ↑(P - u) x * ↑(P - u) x) ↑w ≤ (fun x => ε / (120 * π) * mono 0 0 0 x) ↑w
    have : |A p w - u.1 w| < _ := hp w
    --> this : |(A p) w - ↑u ↑w| < √(ε / (120 * π))
    rw [e, lt_sqrt (abs_nonneg _), sq_abs] at this
    --> this : (↑P ↑w - ↑u ↑w) ^ 2 < ε / (120 * π)
    simpa [mono, sq] using this.le
  rw [sint_mul, sint_mono, show ε / (120 * π) * smom 0 0 0 = ε / 30 by simp [smom_def, mom1_rec]; field_simp; norm_num] at this
  --> this : (ipS (P - u)) (P - u) ≤ ε / 30
  linarith [key n P hP]

end Be
end

/-! The 25 explicit harmonics: they are orthonormal eigenfunctions, and span the polynomials of degree 4 on the sphere. -/
noncomputable section
namespace Be
open MeasureTheory Finset Real Numerics

abbrev Poly := List (ℚ × ℕ × ℕ × ℕ)
def pev (P : Poly) (x : Space) : ℝ := (P.map fun t => t.1 * mono t.2.1 t.2.2.1 t.2.2.2 x).sum
@[simp] lemma pev_nil (x) : pev [] x = 0 := rfl
@[simp] lemma pev_cons (t P x) : pev (t :: P) x = t.1 * mono t.2.1 t.2.2.1 t.2.2.2 x + pev P x := rfl
@[simp] lemma pev_append (P Q x) : pev (P ++ Q) x = pev P x + pev Q x := by simp [pev]
@[fun_prop] lemma pev_cont (P) : Continuous fun x => pev P x := by induction P <;> simp <;> fun_prop
def pmul (P Q : Poly) : Poly := P.flatMap fun s => Q.map fun t => (s.1 * t.1, s.2.1 + t.2.1, s.2.2.1 + t.2.2.1, s.2.2.2 + t.2.2.2)
@[simp] lemma pev_mul (P Q x) : pev (pmul P Q) x = pev P x * pev Q x := by
  induction P with
  --> ⊢ pev (pmul [] Q) x = pev [] x * pev Q x
  | nil => simp [pmul]
  | cons s P ih =>
    --> s : ℚ × ℕ × ℕ × ℕ;  P : List (ℚ × ℕ × ℕ × ℕ);  ih : pev (pmul P Q) x = pev P x * pev Q x
    --> ⊢ pev (pmul (s :: P) Q) x = pev (s :: P) x * pev Q x
    rw [pmul, List.flatMap_cons, pev_append, ← pmul, ih, pev_cons, add_mul]; congr 1; clear ih
    --> ⊢ pev (List.map (fun t => (s.1 * t.1, s.2.1 + t.2.1, s.2.2.1 + t.2.2.1, s.2.2.2 + t.2.2.2)) Q) x = ↑s.1 * mono s.2.1 s.2.2.1 s.2.2.2 x * pev Q x
    induction Q with
    --> ⊢ pev (List.map … []) x = ↑s.1 * mono s.2.1 s.2.2.1 s.2.2.2 x * pev [] x
    | nil => simp
    --> t : ℚ × ℕ × ℕ × ℕ;  Q : List (ℚ × ℕ × ℕ × ℕ)
    --> ih : pev (List.map (fun t => (s.1 * t.1, s.2.1 + t.2.1, s.2.2.1 + t.2.2.1, s.2.2.2 + t.2.2.2)) Q) x = ↑s.1 * mono s.2.1 s.2.2.1 s.2.2.2 x * pev Q x
    --> ⊢ pev (List.map … (t :: Q)) x = ↑s.1 * mono s.2.1 s.2.2.1 s.2.2.2 x * pev (t :: Q) x
    | cons t Q ih => simp [ih, mono_add]; /-> ⊢ ↑s.1 * ↑t.1 * (mono s.2.1 s.2.2.1 s.2.2.2 x * mono t.2.1 t.2.2.1 t.2.2.2 x) + ↑s.1 * mono s.2.1 s.2.2.1 s.2.2.2 x * pev Q x = ↑s.1 * mono s.2.1 s.2.2.1 s.2.2.2 x * (↑t.1 * mono t.2.1 t.2.2.1 t.2.2.2 x + pev Q x) -/ ring
def psmul (c : ℚ) (P : Poly) : Poly := if c = 0 then [] else pmul [(c, 0, 0, 0)] P
@[simp] lemma pev_smul (c P x) : pev (psmul c P) x = c * pev P x := by unfold psmul; /-> ⊢ pev (if c = 0 then [] else pmul [(c, 0, 0, 0)] P) x = ↑c * pev P x -/ split_ifs with h <;> simp [h, mono]
def psum (n : ℕ) (f : ℕ → Poly) : Poly := (List.range n).flatMap f
@[simp] lemma pev_sum (n f x) : pev (psum n f) x = ∑ i ∈ range n, pev (f i) x := by
  induction n with
  --> ⊢ pev (psum 0 f) x = ∑ i ∈ range 0, pev (f i) x
  | zero => simp [psum]
  --> ih : pev (psum n f) x = ∑ i ∈ range n, pev (f i) x
  --> ⊢ pev (psum (n + 1) f) x = ∑ i ∈ range (n + 1), pev (f i) x
  | succ n ih => rw [sum_range_succ, ← ih]; /-> ⊢ pev (psum (n + 1) f) x = pev (psum n f) x + pev (f n) x -/ simp [psum, List.range_succ]
def pins (s : ℚ × ℕ × ℕ × ℕ) : Poly → Poly
  | [] => [s]
  | t :: P => bif s.2.1 == t.2.1 && s.2.2.1 == t.2.2.1 && s.2.2.2 == t.2.2.2 then (s.1 + t.1, t.2) :: P else t :: pins s P
def pnorm (P : Poly) : Poly := P.foldr pins []
lemma pev_norm (P x) : pev (pnorm P) x = pev P x := by
  have ins (s P) : pev (pins s P) x = pev (s :: P) x := by
    induction P with
    --> ⊢ pev (pins s []) x = pev [s] x
    | nil => rfl
    | cons t P ih =>
      --> t : ℚ × ℕ × ℕ × ℕ;  P : List (ℚ × ℕ × ℕ × ℕ);  ih : pev (pins s P) x = pev (s :: P) x
      --> ⊢ pev (pins s (t :: P)) x = pev (s :: t :: P) x
      rw [pins, cond_eq_ite]; split_ifs with h
      --> h : (s.2.1 == t.2.1 && s.2.2.1 == t.2.2.1 && s.2.2.2 == t.2.2.2) = true
      --> ⊢ pev ((s.1 + t.1, t.2) :: P) x = pev (s :: t :: P) x
      · simp at h; simp [h]; /-> h : (s.2.1 = t.2.1 ∧ s.2.2.1 = t.2.2.1) ∧ s.2.2.2 = t.2.2.2  ⊢ (↑s.1 + ↑t.1) * mono t.2.1 t.2.2.1 t.2.2.2 x + pev P x = ↑s.1 * mono t.2.1 t.2.2.1 t.2.2.2 x + (↑t.1 * mono t.2.1 t.2.2.1 t.2.2.2 x + pev P x) -/ ring
      --> h : ¬(s.2.1 == t.2.1 && s.2.2.1 == t.2.2.1 && s.2.2.2 == t.2.2.2) = true
      --> ⊢ pev (t :: pins s P) x = pev (s :: t :: P) x
      · simp [ih]; /-> ⊢ ↑t.1 * mono t.2.1 t.2.2.1 t.2.2.2 x + (↑s.1 * mono s.2.1 s.2.2.1 s.2.2.2 x + pev P x) = ↑s.1 * mono s.2.1 s.2.2.1 s.2.2.2 x + (↑t.1 * mono t.2.1 t.2.2.1 t.2.2.2 x + pev P x) -/ ring
  induction P with
  --> ⊢ pev (pnorm []) x = pev [] x
  | nil => rfl
  --> s : ℚ × ℕ × ℕ × ℕ;  P : List (ℚ × ℕ × ℕ × ℕ);  ih : pev (pnorm P) x = pev P x
  --> ⊢ pev (pnorm (s :: P)) x = pev (s :: P) x
  | cons s P ih => rw [pnorm, List.foldr_cons, ins, pev_cons, ← pnorm, ih, pev_cons]
def pup (P : Poly) : ℕ → Poly
  | 0 => P
  | n + 1 => pnorm (pmul [(1, 2, 0, 0), (1, 0, 2, 0), (1, 0, 0, 2)] (pup P n))
def peq (n : ℕ) (P Q : Poly) : Bool := (pnorm (P ++ pup (psmul (-1) Q) n)).all fun t => t.1.num == 0
lemma pev_up (P n) {x : Space} (hx : ‖x‖ = 1) : pev (pup P n) x = pev P x := by
  have hx : x 0 ^ 2 + x 1 ^ 2 + x 2 ^ 2 = 1 := by rw [← nsq, hx, one_pow]
  induction n <;> simp [pup, pev_norm, mono, ← add_assoc, *]
lemma peq_sound {n P Q} (h : peq n P Q = true) {x : Space} (hx : ‖x‖ = 1) : pev P x = pev Q x := by
  have z (P : Poly) (h : (P.all fun t => t.1.num == 0) = true) : pev P x = 0 := by
    induction P with
    --> h : ([].all fun t => t.1.num == 0) = true  ⊢ pev [] x = 0
    | nil => rfl
    --> t : ℚ × ℕ × ℕ × ℕ;  P : List (ℚ × ℕ × ℕ × ℕ);  ih : (P.all fun t => t.1.num == 0) = true → pev P x = 0
    --> h : ((t :: P).all fun t => t.1.num == 0) = true  ⊢ pev (t :: P) x = 0
    | cons t P ih => rw [List.all_cons, Bool.and_eq_true] at h; simp [ih h.2]; left; /-> h : (t.1.num == 0) = true ∧ (P.all fun t => t.1.num == 0) = true  ⊢ t.1 = 0 -/ simpa using h.1
  have := z _ h
  --> this : pev (pnorm (P ++ pup (psmul (-1) Q) n)) x = 0
  rw [pev_norm, pev_append, pev_up _ _ hx] at this; simp at this; /-> this : pev P x + -pev Q x = 0 -/ linarith
def m1 : ℕ → ℕ
  | 0 => 1
  | 1 => 0
  | n + 2 => (n + 1) * m1 n
def pmean (P : Poly) : ℚ := P.foldr (fun t s => bif t.2.1 % 2 == 1 || t.2.2.1 % 2 == 1 || t.2.2.2 % 2 == 1 then s else
  t.1 * mkRat (m1 t.2.1 * m1 t.2.2.1 * m1 t.2.2.2 : ℕ) (m1 (t.2.1 + t.2.2.1 + t.2.2.2 + 2)) + s) 0
lemma sint_pev (P) : sint (fun x => pev P x) = 4 * π * pmean P := by
  have e (n) : m1 n = mom1 n := by induction n using Nat.twoStepInduction <;> simp [m1, mom1_rec, *]
  induction P with
  --> ⊢ (sint fun x => pev [] x) = 4 * π * ↑(pmean [])
  | nil => simp [sint, pmean]
  | cons t P ih =>
    --> t : ℚ × ℕ × ℕ × ℕ;  P : List (ℚ × ℕ × ℕ × ℕ);  ih : (sint fun x => pev P x) = 4 * π * ↑(pmean P)
    --> ⊢ (sint fun x => pev (t :: P) x) = 4 * π * ↑(pmean (t :: P))
    simp only [pev_cons]
    --> ⊢ (sint fun x => ↑t.1 * mono t.2.1 t.2.2.1 t.2.2.2 x + pev P x) = 4 * π * ↑(pmean (t :: P))
    rw [sint_add (by fun_prop) (by fun_prop), ih, sint_mul, sint_mono]
    --> ⊢ ↑t.1 * smom t.2.1 t.2.2.1 t.2.2.2 + 4 * π * ↑(pmean P) = 4 * π * ↑(pmean (t :: P))
    conv_rhs => rw [pmean, List.foldr_cons, ← pmean, cond_eq_ite]
    --> ⊢ … = 4 * π * ↑(if (t.2.1 % 2 == 1 || t.2.2.1 % 2 == 1 || t.2.2.2 % 2 == 1) = true then pmean P else t.1 * mkRat (↑(m1 t.2.1 * m1 t.2.2.1 * m1 t.2.2.2)) (m1 (t.2.1 + t.2.2.1 + t.2.2.2 + 2)) + pmean P)
    split_ifs with h
    --> h : (t.2.1 % 2 == 1 || t.2.2.1 % 2 == 1 || t.2.2.2 % 2 == 1) = true
    --> ⊢ ↑t.1 * smom t.2.1 t.2.2.1 t.2.2.2 + 4 * π * ↑(pmean P) = 4 * π * ↑(pmean P)
    · simp [← mom1_eq_zero] at h; /-> h : (mom1 t.2.1 = 0 ∨ mom1 t.2.2.1 = 0) ∨ mom1 t.2.2.2 = 0 -/ rcases h with (h | h) | h <;> simp [smom_def, h]
    --> h : ¬(t.2.1 % 2 == 1 || t.2.2.1 % 2 == 1 || t.2.2.2 % 2 == 1) = true  ⊢ … = 4 * π * ↑(… + pmean P)
    · simp only [Rat.mkRat_eq_div, e, smom_def]; push_cast; /-> ⊢ ↑t.1 * (4 * π * (↑(mom1 t.2.1) * ↑(mom1 t.2.2.1) * ↑(mom1 t.2.2.2) / ↑(mom1 (t.2.1 + t.2.2.1 + t.2.2.2 + 2)))) + 4 * π * ↑(pmean P) = 4 * π * (↑t.1 * (↑(mom1 t.2.1) * ↑(mom1 t.2.2.1) * ↑(mom1 t.2.2.2) / ↑(mom1 (t.2.1 + t.2.2.1 + t.2.2.2 + 2))) + ↑(pmean P)) -/ ring

def PY (p : ℕ) : Poly := ([[(1, 0, 0, 0)],
  [(1, 1, 0, 0)],
  [(1, 0, 1, 0)],
  [(1, 0, 0, 1)],
  … (207 more numbers) …, 4)]] : List Poly).getD p []
lemma PY_eq : ∀ p < 25, PY p = psum (yn p) fun t => [((ya p t : ℚ) - 50, ye p t 0, ye p t 1, ye p t 2)] := by decide +kernel
def qn (p : ℕ) : ℚ := [mkRat 1 1, mkRat 1 3, mkRat 1 3, mkRat 1 3, mkRat 1 15, mkRat 1 15, mkRat 1 15, mkRat 4 15, mkRat 4 5, mkRat 1 105, mkRat 4 105, mkRat 8 35, mkRat 8 35, mkRat 8 21, mkRat 8 21, mkRat 4 7, mkRat 4 315, mkRat 64 315, mkRat 8 315, mkRat 8 315, mkRat 4 45, mkRat 16 45, mkRat 8 45, mkRat 8 45, mkRat 64 9].getD p 0
def par (p d : ℕ) : ℕ := 3915124265920780253320 >>> (3 * p + d) % 2
def odd3 (p q r d : ℕ) : Bool := Nat.beq (Nat.mod (Nat.add (Nat.add (par p d) (par q d)) (par r d)) 2) 1
def q3 (p q r : ℕ) : ℚ := bif odd3 p q r 0 || odd3 p q r 1 || odd3 p q r 2 then 0 else pmean (pmul (pmul (PY p) (PY q)) (PY r))
lemma q3_eq {p q r} (hp : p < 25) (hq : q < 25) (hr : r < 25) : q3 p q r = pmean (pmul (pmul (PY p) (PY q)) (PY r)) := by
  have H : ∀ p < 25, ∀ t ∈ PY p, t.2.1 % 2 = par p 0 ∧ t.2.2.1 % 2 = par p 1 ∧ t.2.2.2 % 2 = par p 2 := by decide +kernel
  have Z (P : Poly) (h : ∀ t ∈ P, (t.2.1 % 2 == 1 || t.2.2.1 % 2 == 1 || t.2.2.2 % 2 == 1) = true) : 0 = pmean P := by
    induction P with
    --> h : ∀ t ∈ [], (t.2.1 % 2 == 1 || t.2.2.1 % 2 == 1 || t.2.2.2 % 2 == 1) = true  ⊢ 0 = pmean []
    | nil => rfl
    --> t : ℚ × ℕ × ℕ × ℕ;  P : List (ℚ × ℕ × ℕ × ℕ)
    --> ih : (∀ t ∈ P, (t.2.1 % 2 == 1 || t.2.2.1 % 2 == 1 || t.2.2.2 % 2 == 1) = true) → 0 = pmean P
    --> h : ∀ t_1 ∈ t :: P, (t_1.2.1 % 2 == 1 || t_1.2.2.1 % 2 == 1 || t_1.2.2.2 % 2 == 1) = true
    --> ⊢ 0 = pmean (t :: P)
    | cons t P ih => rw [pmean, List.foldr_cons, h t List.mem_cons_self]; exact ih fun t ht => h t (List.mem_cons_of_mem _ ht)
  rw [q3, cond_eq_ite, ite_eq_right_iff]; refine fun h => Z _ fun t ht => ?_
  --> h : (odd3 p q r 0 || odd3 p q r 1 || odd3 p q r 2) = true;  t : ℚ × ℕ × ℕ × ℕ
  --> ht : t ∈ pmul (pmul (PY p) (PY q)) (PY r)
  --> ⊢ (t.2.1 % 2 == 1 || t.2.2.1 % 2 == 1 || t.2.2.2 % 2 == 1) = true
  simp only [pmul, List.mem_flatMap, List.mem_map] at ht
  --> ht : ∃ a, (∃ a_1 ∈ PY p, ∃ a_2 ∈ PY q, (a_1.1 * a_2.1, a_1.2.1 + a_2.2.1, a_1.2.2.1 + a_2.2.2.1, a_1.2.2.2 + a_2.2.2.2) = a) ∧ ∃ a_1 ∈ PY r, (a.1 * a_1.1, a.2.1 + a_1.2.1, a.2.2.1 + a_1.2.2.1, a.2.2.2 + a_1.2.2.2) = t
  obtain ⟨_, ⟨a, ha, b, hb, rfl⟩, c, hc, rfl⟩ := ht
  --> a : ℚ × ℕ × ℕ × ℕ;  ha : a ∈ PY p;  b : ℚ × ℕ × ℕ × ℕ;  hb : b ∈ PY q;  c : ℚ × ℕ × ℕ × ℕ
  --> hc : c ∈ PY r  ⊢ (long)
  have := H p hp a ha; have := H q hq b hb; have := H r hr c hc
  --> this✝¹ : a.2.1 % 2 = par p 0 ∧ a.2.2.1 % 2 = par p 1 ∧ a.2.2.2 % 2 = par p 2
  --> this✝ : b.2.1 % 2 = par q 0 ∧ b.2.2.1 % 2 = par q 1 ∧ b.2.2.2 % 2 = par q 2
  --> this : c.2.1 % 2 = par r 0 ∧ c.2.2.1 % 2 = par r 1 ∧ c.2.2.2 % 2 = par r 2  ⊢ (long)
  simp only [odd3, Bool.or_eq_true, Nat.beq_eq, beq_iff_eq, Nat.add_eq, show ∀ a b, Nat.mod a b = a % b from fun _ _ => rfl] at h ⊢; /-> h : ((par p 0 + par q 0 + par r 0) % 2 = 1 ∨ (par p 1 + par q 1 + par r 1) % 2 = 1) ∨ (par p 2 + par q 2 + par r 2) % 2 = 1  ⊢ ((a.2.1 + b.2.1 + c.2.1) % 2 = 1 ∨ (a.2.2.1 + b.2.2.1 + c.2.2.1) % 2 = 1) ∨ (a.2.2.2 + b.2.2.2 + c.2.2.2) % 2 = 1 -/ omega
lemma PY_ortho : ∀ p < 25, (0 < qn p ∧ qn p = pmean (pmul (PY p) (PY p))) ∧ ∀ q < 25, p ≠ q → pmean (pmul (PY p) (PY q)) = 0 := by decide +kernel
lemma PY_span : ∀ a < 5, ∀ b < 5 - a, ∀ c < 5 - a - b,
    peq 0 [(1, a, b, c)] (psum 25 fun p => pup (psmul (pmean (pmul [(1, a, b, c)] (PY p)) / qn p) (PY p)) ((a + b + c - lof p) / 2)) = true := by decide +kernel
def GauntOk (L : ℕ) : Prop := ∀ l < 5, ∀ s < 25,
  peq ((L + l - lof s) / 2) (psum (2 * L + 1) fun M => psum (2 * l + 1) fun m => psmul (q3 (L * L + M) (l * l + m) s) (psmul (qn (L * L + M) * qn (l * l + m))⁻¹ (pmul (PY (L * L + M)) (PY (l * l + m)))))
    (psmul (if (L + l + lof s) % 2 = 0 ∧ L ≤ l + lof s ∧ l ≤ L + lof s ∧ lof s ≤ L + l then
      let A (n : ℕ) : ℚ := n.choose (n / 2); (2 * L + 1) * (2 * l + 1) * A (L + l - lof s) * A (L + lof s - l) * A (l + lof s - L) / A (L + l + lof s) / (L + l + lof s + 1) else 0) (PY s)) = true
lemma gauntOk0 : GauntOk 0 := by unfold GauntOk; decide +kernel
lemma gauntOk1 : GauntOk 1 := by unfold GauntOk; decide +kernel
lemma gauntOk2 : GauntOk 2 := by unfold GauntOk; decide +kernel
lemma gauntOk3 : GauntOk 3 := by unfold GauntOk; decide +kernel
lemma gauntOk4 : GauntOk 4 := by unfold GauntOk; decide +kernel

lemma Y_pev {p} (hp : p < 25) (x) : Y p x = (√(ynorm p))⁻¹ * pev (PY p) x := by
  simp only [Y, PY_eq p hp, pev_sum, mul_sum]; sc! t; simp [yc]; /-> t : ℕ;  ht : t ∈ range (yn p)  ⊢ (↑(ya p t) - 50) / √(ynorm p) * mono (ye p t 0) (ye p t 1) (ye p t 2) x = (√(ynorm p))⁻¹ * ((↑(ya p t) - 50) * mono (ye p t 0) (ye p t 1) (ye p t 2) x) -/ ring
lemma ynorm_eq {p} (hp : p < 25) : ynorm p = 4 * π * qn p := by
  rw [(PY_ortho p hp).1.2, ← sint_pev]; simp only [pev_mul, PY_eq p hp, pev_sum, sum_mul_sum, ynorm]
  --> ⊢ ∑ t ∈ range (yn p), ∑ u ∈ range (yn p), (↑(ya p t) - 50) * (↑(ya p u) - 50) * smom (ye p t 0 + ye p u 0) (ye p t 1 + ye p u 1) (ye p t 2 + ye p u 2) = sint fun x => ∑ i ∈ range (yn p), ∑ j ∈ range (yn p), pev [(↑(ya p i) - 50, ye p i 0, ye p i 1, ye p i 2)] x * pev [(↑(ya p j) - 50, ye p j 0, ye p j 1, ye p j 2)] x
  rw [sint_sum _ fun _ => by fun_prop]; sc! t; rw [sint_sum _ fun _ => by fun_prop]; sc! u
  --> t : ℕ;  ht : t ∈ range (yn p);  u : ℕ;  hu : u ∈ range (yn p)
  --> ⊢ … = sint fun x => pev [(↑(ya p t) - 50, ye p t 0, ye p t 1, ye p t 2)] x * pev [(↑(ya p u) - 50, ye p u 0, ye p u 1, ye p u 2)] x
  rw [← sint_mono, ← sint_mul]; congr 1; ext x; simp [mono_add]; /-> x : Space  ⊢ (↑(ya p t) - 50) * (↑(ya p u) - 50) * (mono (ye p t 0) (ye p t 1) (ye p t 2) x * mono (ye p u 0) (ye p u 1) (ye p u 2) x) = (↑(ya p t) - 50) * mono (ye p t 0) (ye p t 1) (ye p t 2) x * ((↑(ya p u) - 50) * mono (ye p u 0) (ye p u 1) (ye p u 2) x) -/ ring
lemma ynorm_pos {p} (hp : p < 25) : 0 < ynorm p := by have := (PY_ortho p hp).1.1; rw [ynorm_eq hp]; /-> this : 0 < qn p  ⊢ 0 < 4 * π * ↑(qn p) -/ positivity
lemma Y_ortho {p q} (hp : p < 25) (hq : q < 25) : sint (fun x => Y p x * Y q x) = if p = q then 1 else 0 := by
  simp only [Y_pev hp, Y_pev hq, mul_mul_mul_comm _ (pev _ _), ← pev_mul]; rw [sint_mul, sint_pev]
  --> ⊢ (√(ynorm p))⁻¹ * (√(ynorm q))⁻¹ * (4 * π * ↑(pmean (pmul (PY p) (PY q)))) = if p = q then 1 else 0
  split_ifs with h
  --> h : p = q  ⊢ (√(ynorm p))⁻¹ * (√(ynorm q))⁻¹ * (4 * π * ↑(pmean (pmul (PY p) (PY q)))) = 1
  · subst h; /-> hq : p < 25  ⊢ (√(ynorm p))⁻¹ * (√(ynorm p))⁻¹ * (4 * π * ↑(pmean (pmul (PY p) (PY p)))) = 1 -/ rw [← (PY_ortho p hp).1.2, ← ynorm_eq hp, ← mul_inv, mul_self_sqrt (ynorm_pos hp).le, inv_mul_cancel₀ (ynorm_pos hp).ne']
  --> h : ¬p = q  ⊢ (√(ynorm p))⁻¹ * (√(ynorm q))⁻¹ * (4 * π * ↑(pmean (pmul (PY p) (PY q)))) = 0
  · simp [(PY_ortho p hp).2 q hq h]
lemma gaunt_eq (p q r) : gaunt p q r = sint fun x => Y p x * Y q x * Y r x := by
  simp only [YY_eq]; simp only [sum_mul]; simp only [Y, mul_sum, gaunt]
  rw [sint_sum _ fun _ => by fun_prop]; sc! t; rw [sint_sum _ fun _ => by fun_prop]; sc! u; rw [sint_sum _ fun _ => by fun_prop]; sc! v
  --> t : ℕ;  ht : t ∈ range (yn p);  u : ℕ;  hu : u ∈ range (yn q);  v : ℕ;  hv : v ∈ range (yn r)
  --> ⊢ yc p t * yc q u * yc r v * smom (ye p t 0 + ye q u 0 + ye r v 0) (ye p t 1 + ye q u 1 + ye r v 1) (ye p t 2 + ye q u 2 + ye r v 2) = sint fun x => yc p t * yc q u * mono (ye p t 0 + ye q u 0) (ye p t 1 + ye q u 1) (ye p t 2 + ye q u 2) x * (yc r v * mono (ye r v 0) (ye r v 1) (ye r v 2) x)
  rw [← sint_mono, ← sint_mul]; congr 1; ext x; simp only [mono_add]; /-> x : Space  ⊢ yc p t * yc q u * yc r v * (mono (ye p t 0) (ye p t 1) (ye p t 2) x * mono (ye q u 0) (ye q u 1) (ye q u 2) x * …) = yc p t * yc q u * (mono (ye p t 0) (ye p t 1) (ye p t 2) x * mono (ye q u 0) (ye q u 1) (ye q u 2) x) * (yc r v * mono (ye r v 0) (ye r v 1) (ye r v 2) x) -/ ring
lemma gaunt_symm (p q r) : gaunt p q r = gaunt p r q := by simp only [gaunt_eq, mul_right_comm]

lemma gaunt_sum {L l s : ℕ} (hL : L < 5) (hl : l < 5) (hs : s < 25) {x : Space} (hx : ‖x‖ = 1) :
    ∑ M ∈ range (2 * L + 1), ∑ m ∈ range (2 * l + 1), gaunt (L * L + M) (l * l + m) s * (Y (L * L + M) x * Y (l * l + m) x) = gaunt2 L l (lof s) * Y s x := by
  obtain ⟨c, hc⟩ : ∃ c : ℕ → ℝ, ∀ s < 25, ∀ x : Space, ‖x‖ = 1 → ∑ M ∈ range (2 * L + 1), ∑ m ∈ range (2 * l + 1), gaunt (L * L + M) (l * l + m) s * (Y (L * L + M) x * Y (l * l + m) x) = c (lof s) * Y s x := by
    have ok : GauntOk L := by interval_cases L; /-> hL : 0 < 5  ⊢ GauntOk 0 -/ exacts [gauntOk0, gauntOk1, gauntOk2, gauntOk3, gauntOk4]
    refine ⟨fun k => ((if (L + l + k) % 2 = 0 ∧ L ≤ l + k ∧ l ≤ L + k ∧ k ≤ L + l then
      let A (n : ℕ) : ℚ := n.choose (n / 2); (2 * L + 1) * (2 * l + 1) * A (L + l - k) * A (L + k - l) * A (l + k - L) / A (L + l + k) / (L + l + k + 1) else 0 : ℚ) : ℝ) / (4 * π), fun s hs x hx => ?_⟩
    --> hs✝ : s✝ < 25;  hx✝ : ‖x✝‖ = 1
    --> ⊢ … = (fun k => ↑(if (L + l + k) % 2 = 0 ∧ L ≤ l + k ∧ l ≤ L + k ∧ k ≤ L + l then let A := fun n => ↑(n.choose (n / 2)); (2 * ↑L + 1) * (2 * ↑l + 1) * A (L + l - k) * A (L + k - l) * A (l + k - L) / A (L + l + k) / (↑L + ↑l + ↑k + 1) else 0) / (4 * π)) (lof s) * Y s x
    have := congrArg ((√(ynorm s))⁻¹ / (4 * π) * ·) (peq_sound (ok l hl s hs) hx)
    simp only [pev_sum, pev_smul, pev_mul, mul_sum] at this
    refine Eq.trans ?_ (this.trans (by rw [Y_pev hs]; ring))
    --> ⊢ … = ∑ x_1 ∈ range (2 * L + 1), ∑ i ∈ range (2 * l + 1), (√(ynorm s))⁻¹ / (4 * π) * (↑(q3 (L * L + x_1) (l * l + i) s) * (↑(qn (L * L + x_1) * qn (l * l + i))⁻¹ * (pev (PY (L * L + x_1)) x * pev (PY (l * l + i)) x)))
    sc! M m
    --> M : ℕ;  hM : M ∈ range (2 * L + 1);  m : ℕ;  hm : m ∈ range (2 * l + 1)
    --> ⊢ … = (√(ynorm s))⁻¹ / (4 * π) * (↑(q3 (L * L + M) (l * l + m) s) * (↑(qn (L * L + M) * qn (l * l + m))⁻¹ * (pev (PY (L * L + M)) x * pev (PY (l * l + m)) x)))
    have a := (lof_ang L hL M (mem_range.1 hM)).1; have b := (lof_ang l hl m (mem_range.1 hm)).1
    --> a : L * L + M < 25;  b : l * l + m < 25
    generalize L * L + M = p at a ⊢; generalize l * l + m = q at b ⊢
    --> p : ℕ;  a : p < 25;  q : ℕ;  b : q < 25
    --> ⊢ gaunt p q s * (Y p x * Y q x) = (√(ynorm s))⁻¹ / (4 * π) * (↑(q3 p q s) * (↑(qn p * qn q)⁻¹ * (pev (PY p) x * pev (PY q) x)))
    have g : gaunt p q s = (√(ynorm p))⁻¹ * (√(ynorm q))⁻¹ * (√(ynorm s))⁻¹ * (4 * π * q3 p q s) := by
      rw [gaunt_eq, q3_eq a b hs, ← sint_pev, ← sint_mul]; congr 1; ext x; simp only [Y_pev a, Y_pev b, Y_pev hs, pev_mul]; /-> hx✝ : ‖x✝¹‖ = 1;  hx : ‖x✝‖ = 1  ⊢ (√(ynorm p))⁻¹ * pev (PY p) x * ((√(ynorm q))⁻¹ * pev (PY q) x) * ((√(ynorm s))⁻¹ * pev (PY s) x) = … * (pev (PY p) x * pev (PY q) x * pev (PY s) x) -/ ring
    have n {p} (h : p < 25) : (qn p : ℝ) = √(ynorm p) ^ 2 / (4 * π) := by rw [sq_sqrt (ynorm_pos h).le, ynorm_eq h]; /-> ⊢ ↑(qn p) = 4 * π * ↑(qn p) / (4 * π) -/ field_simp
    rw [g, Y_pev a, Y_pev b]; push_cast; rw [n a, n b]; /-> ⊢ (√(ynorm p))⁻¹ * (√(ynorm q))⁻¹ * (√(ynorm s))⁻¹ * (4 * π * ↑(q3 p q s)) * ((√(ynorm p))⁻¹ * pev (PY p) x * ((√(ynorm q))⁻¹ * pev (PY q) x)) = (√(ynorm s))⁻¹ / (4 * π) * (↑(q3 p q s) * ((√(ynorm p) ^ 2 / (4 * π) * (√(ynorm q) ^ 2 / (4 * π)))⁻¹ * (pev (PY p) x * pev (PY q) x))) -/ field_simp
  rw [hc s hs x hx]; congr 1
  --> ⊢ c (lof s) = gaunt2 L l (lof s)
  obtain ⟨a, b⟩ := lof_ang _ (lof_lt s) 0 (by omega); rw [add_zero] at a b
  --> a : lof s * lof s < 25;  b : lof (lof s * lof s) = lof s
  have := sint_congr fun x hx => congrArg (· * Y (lof s * lof s) x) (hc _ a x hx)
  --> this : (sint fun x => (∑ M ∈ range (2 * L + 1), ∑ m ∈ range (2 * l + 1), gaunt (L * L + M) (l * l + m) (lof s * lof s) * (Y (L * L + M) x * Y (l * l + m) x)) * Y (lof s * lof s) x) = sint fun x => c (lof (lof s * lof s)) * Y (lof s * lof s) x * Y (lof s * lof s) x
  simp only [sum_mul, mul_assoc (c _), sint_mul, Y_ortho a a, b, if_true, mul_one] at this
  --> this : (sint fun x => ∑ x_1 ∈ range (2 * L + 1), ∑ i ∈ range (2 * l + 1), gaunt (L * L + x_1) (l * l + i) (lof s * lof s) * (Y (L * L + x_1) x * Y (l * l + i) x) * Y (lof s * lof s) x) = c (lof s)
  rw [← this, gaunt2, sint_sum _ fun _ => by fun_prop]; sc! M; rw [sint_sum _ fun _ => by fun_prop]; sc! m
  --> M : ℕ;  hM : M ∈ range (2 * L + 1);  m : ℕ;  hm : m ∈ range (2 * l + 1)
  --> ⊢ (sint fun x => gaunt (L * L + M) (l * l + m) (lof s * lof s) * (Y (L * L + M) x * Y (l * l + m) x) * Y (lof s * lof s) x) = gaunt (L * L + M) (l * l + m) (lof s * lof s) ^ 2
  simp only [mul_assoc (gaunt _ _ _), sint_mul, ← gaunt_eq, sq]

def YC (p : ℕ) : C1 := ∑ t ∈ range (yn p), yc p t • monoC (ye p t 0) (ye p t 1) (ye p t 2)
lemma YC_val (p) : (YC p).1 = Y p := by ext x; /-> x : Space  ⊢ ↑(YC p) x = Y p x -/ simp [YC, Y, monoC]
lemma YC_eig {p} (hp : p < 25) (u : C1) : aS (YC p) u = ev (lof p) * ipS (YC p) u := by
  have H : ∑ t ∈ range (yn p), yc p t • lapC (ye p t 0) (ye p t 1) (ye p t 2) = 0 := by
    simp only [yc, div_eq_mul_inv]; generalize (√(ynorm p))⁻¹ = k
    --> k : ℝ  ⊢ ∑ x ∈ range (yn p), ((↑(ya p x) - 50) * k) • lapC (ye p x 0) (ye p x 1) (ye p x 2) = 0
    interval_cases p <;> simp [yn, ya, ye, sum_range_succ, lapC] <;> module
  have := congrArg (ipS · u) H
  --> this : (ipS (∑ t ∈ range (yn p), yc p t • lapC (ye p t 0) (ye p t 1) (ye p t 2))) u = (ipS 0) u
  simp only [YC, map_sum, LinearMap.sum_apply, map_smul, LinearMap.smul_apply, smul_eq_mul, map_zero, LinearMap.zero_apply] at this ⊢
  --> this : ∑ x ∈ range (yn p), yc p x * (ipS (lapC (ye p x 0) (ye p x 1) (ye p x 2))) u = 0
  --> ⊢ ∑ x ∈ range (yn p), yc p x * (aS (monoC (ye p x 0) (ye p x 1) (ye p x 2))) u = ev (lof p) * ∑ x ∈ range (yn p), yc p x * (ipS (monoC (ye p x 0) (ye p x 1) (ye p x 2))) u
  rw [← sub_zero (ev _ * _), ← this, mul_sum, ← sum_sub_distrib]; sc! t
  --> t : ℕ;  ht : t ∈ range (yn p)
  --> ⊢ yc p t * (aS (monoC (ye p t 0) (ye p t 1) (ye p t 2))) u = ev (lof p) * (yc p t * (ipS (monoC (ye p t 0) (ye p t 1) (ye p t 2))) u) - yc p t * (ipS (lapC (ye p t 0) (ye p t 1) (ye p t 2))) u
  rw [aS_mono, ye_deg p hp t (mem_range.1 ht)]; /-> ⊢ yc p t * (ev (lof p) * … - …) = ev (lof p) * (yc p t * (ipS (monoC (ye p t 0) (ye p t 1) (ye p t 2))) u) - yc p t * (ipS (lapC (ye p t 0) (ye p t 1) (ye p t 2))) u -/ ring

/-- Bessel's inequality on the sphere, and its form with the angular kinetic energy. -/
lemma sph_bessel {f : Space → ℝ} (c : Continuous f) : ∑ p ∈ range 25, (sint fun x => Y p x * f x) ^ 2 ≤ sint fun x => f x * f x := by
  let y (p : ℕ) : C(Space, ℝ) := ⟨Y p, Y_cont p⟩
  let F : C(Space, ℝ) := ⟨f, c⟩
  change ∑ p ∈ range 25, ipC (y p) F ^ 2 ≤ ipC F F
  have O : ∀ p ∈ range 25, ∀ q ∈ range 25, ipC (y p) (y q) = if p = q then 1 else 0 := fun p hp q hq => Y_ortho (mem_range.1 hp) (mem_range.1 hq)
  have S (p) : ipC F (y p) = ipC (y p) F := by simp only [ipC_def, mul_comm]
  have pos : 0 ≤ ipC (F - ∑ p ∈ range 25, ipC (y p) F • y p) (F - ∑ p ∈ range 25, ipC (y p) F • y p) := sint_nonneg fun _ => mul_self_nonneg _
  simp +contextual only [map_sub, LinearMap.sub_apply, map_sum, LinearMap.sum_apply, map_smul, LinearMap.smul_apply, S, O, smul_eq_mul, mul_ite, mul_zero, mul_one,
    sum_ite_eq', if_true, sub_self, sum_const_zero, sq] at pos ⊢
  --> pos : 0 ≤ (ipC F) F - ∑ x ∈ range 25, (ipC (y x)) F * (ipC (y x)) F - 0
  --> ⊢ ∑ x ∈ range 25, (ipC (y x)) F * (ipC (y x)) F ≤ (ipC F) F
  linarith
lemma sph_kinetic (u : C1) : ∑ p ∈ range 25, (ev (lof p) - 30) * (sint fun x => Y p x * u.1 x) ^ 2 + 30 * ipS u u ≤ aS u u := by
  simp only [← YC_val, ← ipS_def]
  --> ⊢ ∑ x ∈ range 25, (ev (lof x) - 30) * (ipS (YC x)) u ^ 2 + 30 * (ipS u) u ≤ (aS u) u
  have O : ∀ p ∈ range 25, ∀ q ∈ range 25, ipS (YC p) (YC q) = if p = q then 1 else 0 := fun p hp q hq => by
    --> p : ℕ;  hp : p ∈ range 25;  q : ℕ;  hq : q ∈ range 25  ⊢ (ipS (YC p)) (YC q) = if p = q then 1 else 0
    rw [ipS_def, YC_val, YC_val, Y_ortho (mem_range.1 hp) (mem_range.1 hq)]
  have E : ∀ p ∈ range 25, ∀ u, aS (YC p) u = ev (lof p) * ipS (YC p) u := fun p hp => YC_eig (mem_range.1 hp)
  obtain ⟨v, hv⟩ : ∃ v, v = u - ∑ p ∈ range 25, ipS (YC p) u • YC p := ⟨_, rfl⟩
  have o : ∀ p ∈ range 25, ipS (YC p) v = 0 := fun p hp => by
    --> p : ℕ;  hp : p ∈ range 25  ⊢ (ipS (YC p)) v = 0
    simp +contextual only [hv, map_sub, map_sum, map_smul, O p hp, smul_eq_mul, mul_ite, mul_zero, mul_one, sum_ite_eq, hp, if_true, sub_self]
  have pos := poincare v fun a b c h => by
    --> a b c : ℕ;  h : a + b + c ≤ 4  ⊢ (ipS v) (monoC a b c) = 0
    have := sint_congr fun x hx => congrArg (v.1 x * ·) ((peq_sound (PY_span a (by omega) b (by omega) c (by omega)) hx).trans ((pev_sum _ _ _).trans (sum_congr rfl fun p _ => pev_up _ _ hx)))
    --> this : (sint fun x => ↑v x * pev [(1, a, b, c)] x) = sint fun x => ↑v x * ∑ p ∈ range 25, pev (psmul (pmean (pmul [(1, a, b, c)] (PY p)) / qn p) (PY p)) x
    simp only [pev_cons, pev_nil, Rat.cast_one, one_mul, add_zero, pev_sum, pev_smul, mul_sum] at this
    --> this : (sint fun x => ↑v x * mono a b c x) = sint fun x => ∑ i ∈ range 25, ↑v x * (↑(pmean (pmul [(1, a, b, c)] (PY i)) / qn i) * pev (PY i) x)
    rw [ipS_def]; refine this.trans ?_
    --> ⊢ (sint fun x => ∑ i ∈ range 25, ↑v x * (↑(pmean (pmul [(1, a, b, c)] (PY i)) / qn i) * pev (PY i) x)) = 0
    rw [sint_sum _ fun _ => by fun_prop]
    --> ⊢ (∑ i ∈ range 25, sint fun x => ↑v x * (↑(pmean (pmul [(1, a, b, c)] (PY i)) / qn i) * pev (PY i) x)) = 0
    refine sum_eq_zero fun p hp => ?_
    --> p : ℕ;  hp : p ∈ range 25
    --> ⊢ (sint fun x => ↑v x * (↑(pmean (pmul [(1, a, b, c)] (PY p)) / qn p) * pev (PY p) x)) = 0
    generalize ((pmean _ / qn p : ℚ) : ℝ) = k
    --> k : ℝ  ⊢ (sint fun x => ↑v x * (k * pev (PY p) x)) = 0
    have := ynorm_pos (mem_range.1 hp)
    --> this : 0 < ynorm p
    rw [← mul_zero (k * √(ynorm p)), ← o p hp, ipS_def, ← sint_mul]; congr 1; ext x; rw [YC_val, Y_pev (mem_range.1 hp)]; /-> x : Space  ⊢ ↑v x * (k * pev (PY p) x) = k * √(ynorm p) * ((√(ynorm p))⁻¹ * pev (PY p) x * ↑v x) -/ field_simp
  --> pos : 30 * (ipS v) v ≤ (aS v) v
  have a1 : ipS v v = ipS u v := by nth_rw 1 [hv]; /-> ⊢ (ipS (u - ∑ p ∈ range 25, (ipS (YC p)) u • YC p)) v = (ipS u) v -/ simp +contextual only [map_sub, LinearMap.sub_apply, map_sum, LinearMap.sum_apply, map_smul, LinearMap.smul_apply, o, smul_zero, sum_const_zero, sub_zero]
  have a2 : aS v v = aS u v := by nth_rw 1 [hv]; /-> ⊢ (aS (u - ∑ p ∈ range 25, (ipS (YC p)) u • YC p)) v = (aS u) v -/ simp +contextual only [map_sub, LinearMap.sub_apply, map_sum, LinearMap.sum_apply, map_smul, LinearMap.smul_apply, E, o, mul_zero, smul_zero, sum_const_zero, sub_zero]
  rw [a1, a2, hv] at pos
  --> pos : 30 * (ipS u) (u - ∑ p ∈ range 25, (ipS (YC p)) u • YC p) ≤ (aS u) (u - ∑ p ∈ range 25, (ipS (YC p)) u • YC p)
  simp +contextual only [map_sub, map_sum, map_smul, aS_comm u (YC _), ipS_comm u (YC _), E, smul_eq_mul, mul_left_comm _ (ev _)] at pos
  --> pos : 30 * ((ipS u) u - ∑ x ∈ range 25, (ipS (YC x)) u * (ipS (YC x)) u) ≤ (aS u) u - ∑ x ∈ range 25, ev (lof x) * ((ipS (YC x)) u * (ipS (YC x)) u)
  simp only [sub_mul, sum_sub_distrib, ← mul_sum, sq]; /-> ⊢ ∑ x ∈ range 25, ev (lof x) * ((ipS (YC x)) u * (ipS (YC x)) u) - 30 * ∑ i ∈ range 25, (ipS (YC i)) u * (ipS (YC i)) u + 30 * (ipS u) u ≤ (aS u) u -/ linarith

end Be
end

/-! One atom's share of the kinetic energy, with its well, is bounded below by a separable operator. -/
noncomputable section
namespace Be
open MeasureTheory Finset Real Numerics

/-- `f` is continuous, with integral `v` over the cell `c`. -/
def CI (c : ℕ) (f : ℝ → ℝ) (v : ℝ) : Prop := Continuous f ∧ ∫ r in rn c..rn (c + 1), f r = v
section
variable {c : ℕ} {f g : ℝ → ℝ} {v w : ℝ}
lemma CI.of (c) (h : Continuous f) : CI c f (∫ r in rn c..rn (c + 1), f r) := ⟨h, rfl⟩
lemma CI.add (a : CI c f v) (b : CI c g w) : CI c (fun x => f x + g x) (v + w) :=
  ⟨a.1.add b.1, by rw [intervalIntegral.integral_add (a.1.intervalIntegrable _ _) (b.1.intervalIntegrable _ _), a.2, b.2]⟩
lemma CI.sub (a : CI c f v) (b : CI c g w) : CI c (fun x => f x - g x) (v - w) :=
  ⟨a.1.sub b.1, by rw [intervalIntegral.integral_sub (a.1.intervalIntegrable _ _) (b.1.intervalIntegrable _ _), a.2, b.2]⟩
lemma CI.mul (a : CI c f v) (k : ℝ) : CI c (fun x => k * f x) (k * v) := ⟨continuous_const.mul a.1, by rw [intervalIntegral.integral_const_mul, a.2]⟩
lemma CI.sum (n : ℕ) {f : ℕ → ℝ → ℝ} {v : ℕ → ℝ} (h : ∀ i < n, CI c (f i) (v i)) : CI c (fun x => ∑ i ∈ range n, f i x) (∑ i ∈ range n, v i) := by
  induction n with
  --> h : ∀ i < 0, CI c (f i) (v i)  ⊢ CI c (fun x => ∑ i ∈ range 0, f i x) (∑ i ∈ range 0, v i)
  | zero => simp [CI, continuous_const]
  --> ih : (∀ i < n, CI c (f i) (v i)) → CI c (fun x => ∑ i ∈ range n, f i x) (∑ i ∈ range n, v i)
  --> h : ∀ i < n + 1, CI c (f i) (v i)
  --> ⊢ CI c (fun x => ∑ i ∈ range (n + 1), f i x) (∑ i ∈ range (n + 1), v i)
  | succ n ih => simpa only [sum_range_succ] using (ih fun i hi => h i (by omega)).add (h n (by omega))
lemma CI.congr (a : CI c f v) (h1 : ∀ x, g x = f x) (h2 : w = v) : CI c g w := by rwa [funext h1, h2]
lemma CI.le (a : CI c f v) (b : CI c g w) (hc : rn c ≤ rn (c + 1)) (h : ∀ x, rn c ≤ x → x ≤ rn (c + 1) → f x ≤ g x) : v ≤ w := by
  rw [← a.2, ← b.2]; /-> ⊢ ∫ (r : ℝ) in rn c..rn (c + 1), f r ≤ ∫ (r : ℝ) in rn c..rn (c + 1), g r -/ exact intervalIntegral.integral_mono_on hc (a.1.intervalIntegrable _ _) (b.1.intervalIntegrable _ _) fun x hx => h x hx.1 hx.2
end
lemma CI_pow (c n : ℕ) : CI c (fun r => r ^ n) (pmom c n) := ⟨by fun_prop, by simp [pmom]⟩
lemma CI_gauss (c n : ℕ) {a : ℝ} (ha : 0 < a) : CI c (fun r => r ^ n * exp (-a * r ^ 2)) (cmom c n a) := ⟨by fun_prop, jm_int ha _ _ _⟩

lemma al_pos (h : Facts) {e} (he : e < ne) : 0 < al e := (h.f_orb.1 e he).1
lemma rn_nonneg (h : Facts) (c) : 0 ≤ rn c := mul_nonneg (Nat.cast_nonneg _) h.f_pos.1.le
lemma cell_facts (h : Facts) {c} (hc : c < nc) : rn c < rn (c + 1) ∧ 0 ≤ stiff c ∧ 0 < gap c ∧ 0 ≤ 30 * stiff c + vlo c := by
  obtain ⟨e, -, -, -, -, -, H⟩ := h.f_cells; obtain ⟨a, b, H⟩ := H c hc
  --> e : 0 ≤ eta;  H✝ : ∀ c < nc, node c < node (c + 1) ∧ 0 ≤ th c ∧ 0 < gap c ∧ 0 ≤ 30 * stiff c + vlo c
  --> a : node c < node (c + 1);  b : 0 ≤ th c;  H : 0 < gap c ∧ 0 ≤ 30 * stiff c + vlo c
  exact ⟨mul_lt_mul_of_pos_right (Nat.cast_lt.2 a) h.f_pos.1, by unfold stiff; positivity, H⟩
lemma rn_ends (h : Facts) : rn 0 = 0 ∧ rn nc = Rc := by
  obtain ⟨-, -, -, -, a, b, -⟩ := h.f_cells; /-> a : node 0 = 0;  b : node nc = nf -/ simp [rn, a, b, Rc]
lemma min_mul_le (m : ℝ) {a r b : ℝ} (h1 : a ≤ r) (h2 : r ≤ b) : min (m * a) (m * b) ≤ m * r := by
  rcases le_total 0 m with h | h
  · exact (min_le_left _ _).trans (by nlinarith)
  · exact (min_le_right _ _).trans (by nlinarith)
lemma vlo_le (h : Facts) {c r} (h1 : rn c ≤ r) (h2 : r ≤ rn (c + 1)) : vlo c ≤ wa c * r ^ 2 - wz c * r :=
  (min_mul_le _ h1 h2).trans (by nlinarith [min_mul_le (wa c) h1 h2, rn_nonneg h c])

def rden (l c : ℕ) (f f' : ℝ → ℝ) (r : ℝ) : ℝ := stiff c * r ^ 2 * f' r ^ 2 + (stiff c * ev l + (wa c * r ^ 2 - wz c * r)) * f r ^ 2
def rg (l e : ℕ) (r : ℝ) : ℝ := r ^ (l + 2) * exp (-al e * r ^ 2)

lemma fem_cell (h : Facts) (l : ℕ) {c} (hc : c < nc) {f f' : ℝ → ℝ} (d : ∀ r, HasDerivAt f (f' r) r) (cf' : Continuous f') (y F : ℕ → ℝ)
    (F0 : F c = f (rn c) ∨ rn c = 0) (F1 : F (c + 1) = f (rn (c + 1))) :
    ∑ k ∈ range 2, ∑ j ∈ range 2, F (c + k) * F (c + j) * cellT l c k j - 2 * ∑ e ∈ range ne, ∑ k ∈ range 2, y e * F (c + k) * cellB l c k e
      - ∑ e ∈ range ne, ∑ i ∈ range ne, y e * y i / gapl l c * cmom c (l + 2 + (l + 2)) (al e + al i)
      ≤ (∫ r in rn c..rn (c + 1), rden l c f f' r) - 2 * ∑ e ∈ range ne, y e * ∫ r in rn c..rn (c + 1), rg l e r * f r := by
  obtain ⟨lt, a0, g0, -⟩ := cell_facts h hc
  --> lt : rn c < rn (c + 1);  a0 : 0 ≤ stiff c;  g0 : 0 < gap c
  have g0 : 0 < gapl l c := by unfold gapl; /-> ⊢ 0 < gap c + stiff c * ↑(l * (l + 1)) -/ positivity
  have cf : Continuous f := continuous_iff_continuousAt.2 fun r => (d r).continuousAt
  have w0 := sub_pos.2 lt
  --> w0 : 0 < rn (c + 1) - rn c
  let v (r : ℝ) := stiff c * ev l + (wa c * r ^ 2 - wz c * r)
  let H (k : ℕ) (r : ℝ) := hat c k 0 + hat c k 1 * r
  let R (k : ℕ) (r : ℝ) := v r * H k r - 2 * stiff c * hat c k 1 * r
  have T (k j) : CI c (fun r => stiff c * hat c k 1 * hat c j 1 * r ^ 2 + v r * H k r * H j r - R k r * R j r / gapl l c) (cellT l c k j) :=
    ((((CI_pow c 2).mul (stiff c * hat c k 1 * hat c j 1)).add (CI.sum 4 fun n _ => CI.sum 2 fun m _ => (CI_pow c (n + m)).mul (vhat l c k n * hat c j m))).sub
      ((CI.sum 4 fun n _ => CI.sum 4 fun m _ => (CI_pow c (n + m)).mul (res l c k n * res l c j m)).mul (gapl l c)⁻¹)).congr
      (fun r => by simp [sum_range_succ, res, vhat, R, H, v, ev]; ring) (by rw [cellT]; /-> k j : ℕ  ⊢ (long) -/ ring)
  have B (k e) (he : e < ne) : CI c (fun r => (H k r - R k r / gapl l c) * rg l e r) (cellB l c k e) :=
    ((CI.sum 2 fun n _ => (CI_gauss c (n + (l + 2)) (al_pos h he)).mul (hat c k n)).sub ((CI.sum 4 fun n _ => (CI_gauss c (n + (l + 2)) (al_pos h he)).mul (res l c k n)).mul (gapl l c)⁻¹)).congr
      (fun r => by simp [sum_range_succ, res, vhat, R, H, v, ev, rg]; ring) (by rw [cellB]; /-> k e : ℕ;  he : e < ne  ⊢ ∑ n ∈ range 2, hat c k n * cmom c (n + (l + 2)) (al e) - (∑ n ∈ range 4, res l c k n * cmom c (n + (l + 2)) (al e)) / gapl l c = ∑ i ∈ range 2, hat c k i * cmom c (i + (l + 2)) (al e) - (gapl l c)⁻¹ * ∑ i ∈ range 4, res l c k i * cmom c (i + (l + 2)) (al e) -/ ring)
  let G (r : ℝ) := ∑ e ∈ range ne, y e * rg l e r
  let s := F c * hat c 0 1 + F (c + 1) * hat c 1 1
  let p := F c * hat c 0 0 + F (c + 1) * hat c 1 0
  let q (r : ℝ) := v r * (p + s * r) - 2 * stiff c * s * r
  have I1 := (CI.sum 2 fun k _ => CI.sum 2 fun j _ => (T k j).mul (F (c + k) * F (c + j))).congr
    (g := fun r => stiff c * s ^ 2 * r ^ 2 + v r * (p + s * r) ^ 2 - q r ^ 2 / gapl l c) (fun r => by simp [sum_range_succ, R, H, q, p, s]; ring) rfl
  --> I1 : CI c (fun r => stiff c * s ^ 2 * r ^ 2 + v r * (p + s * r) ^ 2 - q r ^ 2 / gapl l c) (∑ i ∈ range 2, ∑ i_1 ∈ range 2, F (c + i) * F (c + i_1) * cellT l c i i_1)
  have I2 := (CI.sum ne fun e he => CI.sum 2 fun k _ => (B k e he).mul (y e * F (c + k))).congr
    (g := fun r => (p + s * r - q r / gapl l c) * G r) (fun r => by simp only [G]; rw [mul_sum]; sc! e; simp [sum_range_succ, R, H, q, p, s]; ring) rfl
  --> I2 : CI c (fun r => (p + s * r - q r / gapl l c) * G r) (∑ i ∈ range ne, ∑ i_1 ∈ range 2, y i * F (c + i_1) * cellB l c i_1 i)
  have I3 := (CI.sum ne fun e he => CI.sum ne fun i hi => (CI_gauss c (l + 2 + (l + 2)) (add_pos (al_pos h he) (al_pos h hi))).mul (y e * y i / gapl l c)).congr
    (g := fun r => G r * G r / gapl l c) (fun r => by simp only [G, sum_mul_sum, sum_div]; sc! e i; simp only [rg, neg_add, add_mul, exp_add]; ring) rfl
  --> I3 : CI c (fun r => G r * G r / gapl l c) (∑ i ∈ range ne, ∑ i_1 ∈ range ne, y i * y i_1 / gapl l c * cmom c (l + 2 + (l + 2)) (al i + al i_1))
  have I4 := (CI.sum ne fun e _ => (CI.of c (f := fun r => rg l e r * f r) (by unfold rg; fun_prop)).mul (y e)).congr
    (g := fun r => G r * f r) (fun r => by simp only [G, sum_mul, mul_assoc]) rfl
  --> I4 : CI c (fun r => G r * f r) (∑ i ∈ range ne, y i * ∫ (r : ℝ) in rn c..rn (c + 1), rg l i r * f r)
  let K := rn (c + 1) ^ 2 / (4 * (rn (c + 1) - rn c) ^ 2)
  let E (r : ℝ) := f r - (p + s * r)
  have dE (r) : HasDerivAt E (f' r - s) r := ((d r).fun_sub (((hasDerivAt_id' r).const_mul s).const_add p)).congr_deriv (by ring)
  have I5 : CI c (fun r => 2 * K * (E r ^ 2 + 2 * (r - rn c) * E r * (f' r - s)) - 2 * s * (2 * r * E r + r ^ 2 * (f' r - s))) 0 := by
    refine ⟨by fun_prop, ?_⟩
    --> ⊢ ∫ (r : ℝ) in rn c..rn (c + 1), … r = 0
    rw [intervalIntegral.integral_eq_sub_of_hasDerivAt (fun r _ => (((((hasDerivAt_id' r).sub_const (rn c)).fun_mul ((dE r).fun_pow 2)).const_mul (2 * K)).fun_sub
      (((hasDerivAt_pow 2 r).fun_mul (dE r)).const_mul (2 * s))).congr_deriv (by norm_num; try (left; ring))) (Continuous.intervalIntegrable (by fun_prop) _ _)]
    --> ⊢ 2 * K * ((rn (c + 1) - rn c) * E (rn (c + 1)) ^ 2) - 2 * s * (rn (c + 1) ^ 2 * E (rn (c + 1))) - (2 * K * ((rn c - rn c) * E (rn c) ^ 2) - 2 * s * (rn c ^ 2 * E (rn c))) = 0
    have e0 : E (rn c) = 0 ∨ rn c = 0 := F0.imp_left fun F0 => by simp [E, p, s, hat, F0]; field_simp; /-> F0 : F c = f (rn c)  ⊢ f (rn c) * (rn (c + 1) - rn c) - (f (rn c) * rn (c + 1) + -(rn c * F (c + 1)) + rn c * (-f (rn c) + F (c + 1))) = (rn (c + 1) - rn c) * 0 -/ ring
    have e1 : E (rn (c + 1)) = 0 := by simp [E, p, s, hat, F1]; field_simp; /-> ⊢ f (rn (c + 1)) * (rn (c + 1) - rn c) - (F c * rn (c + 1) + -(f (rn (c + 1)) * rn c) + rn (c + 1) * (-F c + f (rn (c + 1)))) = (rn (c + 1) - rn c) * 0 -/ ring
    rcases e0 with e0 | e0 <;> simp [e0, e1]
  refine (((I1.sub (I2.mul 2)).sub I3).le (((CI.of c (f := rden l c f f') (by unfold rden; fun_prop)).sub (I4.mul 2)).add (I5.mul (stiff c))) lt.le fun r r0 r1 => ?_).trans_eq (by simp)
  --> r : ℝ;  r0 : rn c ≤ r;  r1 : r ≤ rn (c + 1)
  --> ⊢ stiff c * s ^ 2 * r ^ 2 + v r * (p + s * r) ^ 2 - q r ^ 2 / gapl l c - 2 * ((p + s * r - q r / gapl l c) * G r) - G r * G r / gapl l c ≤ rden l c f f' r - 2 * (G r * f r) + stiff c * (2 * K * (E r ^ 2 + 2 * (r - rn c) * E r * (f' r - s)) - 2 * s * (2 * r * E r + r ^ 2 * (f' r - s)))
  have n0 := rn_nonneg h c
  --> n0 : 0 ≤ rn c
  have P1 : 0 ≤ r ^ 2 * (f' r - s) ^ 2 + 4 * K * (r - rn c) * E r * (f' r - s) + K * E r ^ 2 := by
    have K0 : 0 ≤ K := by positivity
    have : 4 * K * (r - rn c) ^ 2 ≤ r ^ 2 := by
      rw [show 4 * K * (r - rn c) ^ 2 = (rn (c + 1) * (r - rn c) / (rn (c + 1) - rn c)) ^ 2 by simp only [K]; /-> ⊢ 4 * (rn (c + 1) ^ 2 / (4 * (rn (c + 1) - rn c) ^ 2)) * (r - rn c) ^ 2 = … -/ field_simp]
      --> ⊢ (rn (c + 1) * (r - rn c) / (rn (c + 1) - rn c)) ^ 2 ≤ r ^ 2
      exact pow_le_pow_left₀ (div_nonneg (mul_nonneg (by linarith) (by linarith)) w0.le) ((div_le_iff₀ w0).2 (by nlinarith)) 2
    linarith [mul_nonneg K0 (sq_nonneg (E r + 2 * (r - rn c) * (f' r - s))), mul_nonneg (sub_nonneg.2 this) (sq_nonneg (f' r - s))]
  have P2 : 0 ≤ v r + stiff c * K - gapl l c := by
    simp only [v, gapl, gap, K, ev]; push_cast; /-> ⊢ 0 ≤ stiff c * (↑l * (↑l + 1)) + (wa c * r ^ 2 - wz c * r) + stiff c * (rn (c + 1) ^ 2 / (4 * (rn (c + 1) - rn c) ^ 2)) - (stiff c * (rn (c + 1) ^ 2 / (4 * (rn (c + 1) - rn c) ^ 2)) + vlo c + stiff c * (↑l * (↑l + 1))) -/ linarith [vlo_le h r0 r1]
  have P3 : 0 ≤ gapl l c * E r ^ 2 + 2 * (q r - G r) * E r + (q r - G r) ^ 2 / gapl l c := by
    convert (by positivity : 0 ≤ (gapl l c * E r + (q r - G r)) ^ 2 / gapl l c) using 1; field_simp; /-> ⊢ gapl l c * E r * (gapl l c * E r + 2 * (q r - G r)) + (q r - G r) ^ 2 = (gapl l c * E r + (q r - G r)) ^ 2 -/ ring
  have := add_nonneg (add_nonneg (mul_nonneg a0 P1) (mul_nonneg P2 (sq_nonneg (E r)))) P3
  --> this : 0 ≤ stiff c * (r ^ 2 * (f' r - s) ^ 2 + 4 * K * (r - rn c) * E r * (f' r - s) + K * E r ^ 2) + (v r + stiff c * K - gapl l c) * E r ^ 2 + (gapl l c * E r ^ 2 + 2 * (q r - G r) * E r + (q r - G r) ^ 2 / gapl l c)
  rw [← sub_nonneg]; refine this.trans_eq ?_
  --> ⊢ stiff c * (r ^ 2 * (f' r - s) ^ 2 + 4 * K * (r - rn c) * E r * (f' r - s) + K * E r ^ 2) + (v r + stiff c * K - gapl l c) * E r ^ 2 + (gapl l c * E r ^ 2 + 2 * (q r - G r) * E r + (q r - G r) ^ 2 / gapl l c) = … - (stiff c * s ^ 2 * r ^ 2 + v r * (p + s * r) ^ 2 - q r ^ 2 / gapl l c - 2 * ((p + s * r - q r / gapl l c) * G r) - G r * G r / gapl l c)
  simp only [rden, E, q, v]; ring

lemma fem (h : Facts) {l : ℕ} (hl : l < 5) {f f' : ℝ → ℝ} (d : ∀ r, HasDerivAt f (f' r) r) (cf' : Continuous f') (x : ℕ → ℝ)
    (hx : ∀ e, x e = ∑ c ∈ range nc, ∫ r in rn c..rn (c + 1), rg l e r * f r) :
    0 ≤ (∑ c ∈ range nc, ∫ r in rn c..rn (c + 1), rden l c f f' r) + ∑ e ∈ range ne, ∑ i ∈ range ne, x e * mfem l e i * x i := by
  obtain ⟨F, F0, F1⟩ : ∃ F : ℕ → ℝ, F 0 = F 1 ∧ ∀ c, F (c + 1) = f (rn (c + 1)) := ⟨fun c => f (rn (c - 1 + 1)), rfl, fun _ => rfl⟩
  have asm (F : ℕ → ℕ → ℝ) : ∑ i ∈ range (nc + 1), ∑ k ∈ range 2, (if k ≤ i ∧ i - k < nc then F (i - k) k else 0) = ∑ c ∈ range nc, ∑ k ∈ range 2, F c k := by
    simp only [sum_range_succ _ 1, sum_range_one, sum_add_distrib]
    --> ⊢ ((∑ x ∈ range (nc + 1), if 0 ≤ x ∧ x - 0 < nc then F (x - 0) 0 else 0) + ∑ x ∈ range (nc + 1), if 1 ≤ x ∧ x - 1 < nc then F (x - 1) 1 else 0) = ∑ x ∈ range nc, F x 0 + ∑ x ∈ range nc, F x 1
    rw [sum_range_succ, sum_range_succ']; /-> ⊢ ((∑ x ∈ range nc, …) + if 0 ≤ nc ∧ nc - 0 < nc then F (nc - 0) 0 else 0) + ((∑ k ∈ range nc, if 1 ≤ k + 1 ∧ k + 1 - 1 < nc then F (k + 1 - 1) 1 else 0) + if 1 ≤ 0 ∧ 0 - 1 < nc then F (0 - 1) 1 else 0) = … -/ simp +contextual [sum_ite_of_true]
  have hB (e) : ∑ i ∈ range (nc + 1), femB l e i * F i = ∑ c ∈ range nc, ∑ k ∈ range 2, F (c + k) * cellB l c k e := by
    rw [← asm]; sc! i; rw [femB, sum_mul]; sc! k; split_ifs with a
    --> i : ℕ;  hi : i ∈ range (nc + 1);  k : ℕ;  hk : k ∈ range 2;  a : k ≤ i ∧ i - k < nc
    --> ⊢ cellB l (i - k) k e * F i = F (i - k + k) * cellB l (i - k) k e
    · rw [Nat.sub_add_cancel a.1, mul_comm]
    --> i : ℕ;  hi : i ∈ range (nc + 1);  k : ℕ;  hk : k ∈ range 2;  a : ¬(k ≤ i ∧ i - k < nc)  ⊢ 0 * F i = 0
    · simp
  have hT : ∑ i ∈ range (nc + 1), ∑ j ∈ range (nc + 1), F i * femT l i j * F j = ∑ c ∈ range nc, ∑ k ∈ range 2, ∑ j ∈ range 2, F (c + k) * F (c + j) * cellT l c k j := by
    trans ∑ c ∈ range nc, ∑ k ∈ range 2, ∑ j ∈ range 2, F (c + k) * F (c + j) * cellP l c k j; swap
    --> ⊢ ∑ c ∈ range nc, ∑ k ∈ range 2, ∑ j ∈ range 2, F (c + k) * F (c + j) * cellP l c k j = …
    · sc! c; by_cases z : c = 0 <;> simp [sum_range_succ, cellP, z, F0]; /-> c : ℕ;  hc : c ∈ range nc;  z : c = 0  ⊢ F 1 * F 1 * (cellT l 0 0 0 + 1) + F 1 * F 1 * (cellT l 0 0 1 + -1) + (F 1 * F 1 * (cellT l 0 1 0 + -1) + F 1 * F 1 * (cellT l 0 1 1 + 1)) = F 1 * F 1 * cellT l 0 0 0 + F 1 * F 1 * cellT l 0 0 1 + (F 1 * F 1 * cellT l 0 1 0 + F 1 * F 1 * cellT l 0 1 1) -/ ring
    --> ⊢ … = ∑ c ∈ range nc, ∑ k ∈ range 2, ∑ j ∈ range 2, F (c + k) * F (c + j) * cellP l c k j
    rw [← asm]; sc! i; simp only [femT, mul_sum, sum_mul, ← and_assoc]; rw [sum_in2]; sc! k; split_ifs with a
    --> i : ℕ;  hi : i ∈ range (nc + 1);  k : ℕ;  hk : k ∈ range 2;  a : k ≤ i ∧ i - k < nc
    --> ⊢ ∑ c ∈ range 2, ∑ a ∈ range (nc + 1), (F i * if (k ≤ i ∧ i - k < nc) ∧ a = i - k + c then cellP l (i - k) k c else 0) * F a = ∑ j ∈ range 2, F (i - k + k) * F (i - k + j) * cellP l (i - k) k j
    · sc! j; simp only [a, true_and, mul_ite, ite_mul, mul_zero, zero_mul, sum_ite_eq', Nat.sub_add_cancel a.1]
      --> j : ℕ;  hj : j ∈ range 2
      --> ⊢ (if i - k + j ∈ range (nc + 1) then F i * cellP l (i - k) k j * F (i - k + j) else 0) = F i * F (i - k + j) * cellP l (i - k) k j
      rw [if_pos (by simp at hj ⊢; omega)]; /-> ⊢ F i * cellP l (i - k) k j * F (i - k + j) = F i * F (i - k + j) * cellP l (i - k) k j -/ ring
    --> i : ℕ;  hi : i ∈ range (nc + 1);  k : ℕ;  hk : k ∈ range 2;  a : ¬(k ≤ i ∧ i - k < nc)
    --> ⊢ ∑ c ∈ range 2, ∑ a ∈ range (nc + 1), (F i * if (k ≤ i ∧ i - k < nc) ∧ a = i - k + c then cellP l (i - k) k c else 0) * F a = 0
    · simp only [a]; /-> ⊢ ∑ x ∈ range 2, ∑ x_1 ∈ range (nc + 1), (F i * if False ∧ x_1 = i - k + x then cellP l (i - k) k x else 0) * F x_1 = 0 -/ simp
  obtain ⟨y, hy, le⟩ := exists_dual (n := ne) (G := femG l) (d := fun e => x e - ∑ i ∈ range (nc + 1), femB l e i * F i)
    (t := (∑ c ∈ range nc, ∫ r in rn c..rn (c + 1), rden l c f f' r) - ∑ i ∈ range (nc + 1), ∑ j ∈ range (nc + 1), F i * femT l i j * F j) h.f_cells.2.2.1 fun y => by
    --> y : ℕ → ℝ
    --> ⊢ 2 * ∑ e ∈ range ne, y e * (x e - ∑ i ∈ range (nc + 1), femB l e i * F i) - ∑ e ∈ range ne, ∑ f ∈ range ne, y e * femG l e f * y f + reg 0 * ∑ e ∈ range ne, y e ^ 2 ≤ … - ∑ i ∈ range (nc + 1), ∑ j ∈ range (nc + 1), F i * femT l i j * F j
    have := sum_le_sum fun c hc => fem_cell h l (mem_range.1 hc) d cf' y F (by cases c; exacts [.inr (rn_ends h).1, .inl (F1 _)]) (F1 c)
    --> this : ∑ i ∈ range nc, (∑ k ∈ range 2, ∑ j ∈ range 2, F (i + k) * F (i + j) * cellT l i k j - 2 * ∑ e ∈ range ne, ∑ k ∈ range 2, y e * F (i + k) * cellB l i k e - ∑ e ∈ range ne, ∑ i_1 ∈ range ne, y e * y i_1 / gapl l i * cmom i (l + 2 + (l + 2)) (al e + al i_1)) ≤ ∑ i ∈ range nc, ((∫ (r : ℝ) in rn i..rn (i + 1), rden l i f f' r) - 2 * ∑ e ∈ range ne, y e * ∫ (r : ℝ) in rn i..rn (i + 1), rg l e r * f r)
    simp only [sum_sub_distrib, ← mul_sum _ _ (2 : ℝ)] at this
    --> this : ∑ x ∈ range nc, ∑ k ∈ range 2, ∑ j ∈ range 2, F (x + k) * F (x + j) * cellT l x k j - 2 * ∑ i ∈ range nc, … - ∑ x ∈ range nc, ∑ e ∈ range ne, ∑ i ∈ range ne, y e * y i / gapl l x * cmom x (l + 2 + (l + 2)) (al e + al i) ≤ (∑ x ∈ range nc, ∫ (r : ℝ) in rn x..rn (x + 1), rden l x f f' r) - 2 * ∑ i ∈ range nc, …
    have e1 : ∑ e ∈ range ne, y e * x e = ∑ c ∈ range nc, ∑ e ∈ range ne, y e * ∫ r in rn c..rn (c + 1), rg l e r * f r := by simp only [hx, mul_sum]; /-> ⊢ ∑ x ∈ range ne, ∑ i ∈ range nc, y x * ∫ (r : ℝ) in rn i..rn (i + 1), rg l x r * f r = … -/ rw [sum_comm]
    have e2 : ∑ e ∈ range ne, y e * ∑ i ∈ range (nc + 1), femB l e i * F i = ∑ c ∈ range nc, ∑ e ∈ range ne, ∑ k ∈ range 2, y e * F (c + k) * cellB l c k e := by
      simp only [hB]; simp only [mul_sum, mul_assoc]; /-> ⊢ ∑ x ∈ range ne, ∑ x_1 ∈ range nc, ∑ i ∈ range 2, y x * (F (x_1 + i) * cellB l x_1 i x) = ∑ x ∈ range nc, ∑ x_1 ∈ range ne, ∑ x_2 ∈ range 2, y x_1 * (F (x + x_2) * cellB l x x_2 x_1) -/ rw [sum_comm]
    have e3 : ∑ e ∈ range ne, ∑ i ∈ range ne, y e * femG l e i * y i = ∑ c ∈ range nc, ∑ e ∈ range ne, ∑ i ∈ range ne, y e * y i / gapl l c * cmom c (l + 2 + (l + 2)) (al e + al i) + reg 0 * ∑ e ∈ range ne, y e ^ 2 := by
      rw [sum_in2 (range nc)]; simp only [femG, mul_add, add_mul, sum_add_distrib, mul_sum, sum_mul]; congr 1
      --> ⊢ ∑ x ∈ range ne, ∑ x_1 ∈ range ne, ∑ i ∈ range nc, y x * (cmom i (l + 2 + (l + 2)) (al x + al x_1) / gapl l i) * y x_1 = ∑ b ∈ range ne, ∑ c ∈ range ne, ∑ a ∈ range nc, y b * y c / gapl l a * cmom a (l + 2 + (l + 2)) (al b + al c)
      · sc! e i c; /-> e : ℕ;  he : e ∈ range ne;  i : ℕ;  hi : i ∈ range ne;  c : ℕ;  hc : c ∈ range nc  ⊢ y e * (cmom c (l + 2 + (l + 2)) (al e + al i) / gapl l c) * y i = y e * y i / gapl l c * cmom c (l + 2 + (l + 2)) (al e + al i) -/ ring
      --> ⊢ ∑ x ∈ range ne, ∑ x_1 ∈ range ne, (y x * if x = x_1 then reg 0 else 0) * y x_1 = ∑ i ∈ range ne, reg 0 * y i ^ 2
      · sc! e; simp [mem_range.1 he]; /-> e : ℕ;  he : e ∈ range ne  ⊢ y e * reg 0 * y e = reg 0 * y e ^ 2 -/ ring
    simp only [mul_sub, sum_sub_distrib]; /-> ⊢ 2 * ∑ x_1 ∈ range ne, y x_1 * x x_1 - 2 * ∑ x ∈ range ne, y x * ∑ i ∈ range (nc + 1), femB l x i * F i - … + reg 0 * ∑ e ∈ range ne, y e ^ 2 ≤ … -/ linarith
  --> y : ℕ → ℝ
  --> hy : ∀ e < ne, ∑ f ∈ range ne, femG l e f * y f = x e - ∑ i ∈ range (nc + 1), femB l e i * F i
  --> le : ∑ e ∈ range ne, ∑ f ∈ range ne, y e * femG l e f * y f ≤ (∑ c ∈ range nc, ∫ (r : ℝ) in rn c..rn (c + 1), rden l c f f' r) - ∑ i ∈ range (nc + 1), ∑ j ∈ range (nc + 1), F i * femT l i j * F j
  have := h.f_fem l hl fun i => if i < nc + 1 then F i else y (i - (nc + 1))
  --> this : 0 ≤ ∑ i ∈ range (nc + 1 + ne), ∑ j ∈ range (nc + 1 + ne), (if i < nc + 1 then F i else y (i - (nc + 1))) * (fun i j => (if i < nc + 1 then if j < nc + 1 then femT l i j else 0 else if j < nc + 1 then 0 else femG l (i - (nc + 1)) (j - (nc + 1))) + ∑ e ∈ range ne, femX l i e * femY l j e) i j * if j < nc + 1 then F j else y (j - (nc + 1))
  simp only [mul_add, add_mul, sum_add_distrib, femY, quad_subst] at this
  have X : ∀ e ∈ range ne, ∑ i ∈ range (nc + 1 + ne), femX l i e * (if i < nc + 1 then F i else y (i - (nc + 1))) = x e := fun e he => by
    --> e : ℕ;  he : e ∈ range ne
    --> ⊢ (∑ i ∈ range (nc + 1 + ne), femX l i e * if i < nc + 1 then F i else y (i - (nc + 1))) = x e
    rw [sum_range_add, ← sub_add_cancel (x e) (∑ i ∈ range (nc + 1), femB l e i * F i), ← hy e (mem_range.1 he), add_comm]
    --> ⊢ ((∑ x ∈ range ne, femX l (nc + 1 + x) e * if nc + 1 + x < nc + 1 then F (nc + 1 + x) else y (nc + 1 + x - (nc + 1))) + ∑ x ∈ range (nc + 1), femX l x e * if x < nc + 1 then F x else y (x - (nc + 1))) = ∑ f ∈ range ne, femG l e f * y f + ∑ i ∈ range (nc + 1), femB l e i * F i
    congr 1 <;> sc! i
    --> i : ℕ;  hi : i ∈ range ne
    --> ⊢ (femX l (nc + 1 + i) e * if nc + 1 + i < nc + 1 then F (nc + 1 + i) else y (nc + 1 + i - (nc + 1))) = femG l e i * y i
    · simp only [femX, add_lt_iff_neg_left, not_lt_zero, if_false, Nat.add_sub_cancel_left]
    --> i : ℕ;  hi : i ∈ range (nc + 1)
    --> ⊢ (femX l i e * if i < nc + 1 then F i else y (i - (nc + 1))) = femB l e i * F i
    · simp only [femX, mem_range.1 hi, if_true]
  simp +contextual only [X] at this
  --> this : 0 ≤ (∑ x ∈ range (nc + 1 + ne), ∑ x_1 ∈ range (nc + 1 + ne), ((if x < nc + 1 then F x else y (x - (nc + 1))) * if x < nc + 1 then if x_1 < nc + 1 then femT l x x_1 else 0 else if x_1 < nc + 1 then 0 else femG l (x - (nc + 1)) (x_1 - (nc + 1))) * if x_1 < nc + 1 then F x_1 else y (x_1 - (nc + 1))) + ∑ x_1 ∈ range ne, ∑ x_2 ∈ range ne, x x_1 * mfem l x_1 x_2 * x x_2
  generalize nc + 1 = N at *
  --> N : ℕ;  asm : ∀ (F : ℕ → ℕ → ℝ), (∑ i ∈ range N, …) = …
  --> hB : ∀ (e : ℕ), ∑ i ∈ range N, femB l e i * F i = ∑ c ∈ range nc, ∑ k ∈ range 2, F (c + k) * cellB l c k e
  --> hT : ∑ i ∈ range N, ∑ j ∈ range N, F i * femT l i j * F j = …
  --> hy : ∀ e < ne, ∑ f ∈ range ne, femG l e f * y f = x e - ∑ i ∈ range N, femB l e i * F i
  --> le : … ≤ … - ∑ i ∈ range N, ∑ j ∈ range N, F i * femT l i j * F j
  --> X : ∀ e ∈ range ne, (∑ i ∈ range (N + ne), femX l i e * if i < N then F i else y (i - N)) = x e
  --> this : 0 ≤ (∑ x ∈ range (N + ne), ∑ x_1 ∈ range (N + ne), ((if x < N then F x else y (x - N)) * if x < N then if x_1 < N then femT l x x_1 else 0 else if x_1 < N then 0 else femG l (x - N) (x_1 - N)) * if x_1 < N then F x_1 else y (x_1 - N)) + …
  simp +contextual only [sum_range_add, add_lt_iff_neg_left, not_lt_zero, if_false, Nat.add_sub_cancel_left] at this
  --> this : 0 ≤ ∑ x ∈ range N, ((∑ x_1 ∈ range N, …) + ∑ x_1 ∈ range ne, ((if x < N then F x else y (x - N)) * if x < N then 0 else femG l (x - N) x_1) * y x_1) + ∑ x ∈ range ne, ((∑ x_1 ∈ range N, (y x * if x_1 < N then 0 else femG l x (x_1 - N)) * if x_1 < N then F x_1 else y (x_1 - N)) + ∑ x_1 ∈ range ne, y x * femG l x x_1 * y x_1) + …
  simp +contextual only [← mem_range, if_true, mul_zero, zero_mul, sum_const_zero, add_zero, zero_add] at this
  linarith

def grad2 (u : Space → ℝ) (x : Space) : ℝ := ∑ k, fderiv ℝ u x (EuclideanSpace.single k 1) ^ 2
lemma grad2_cont {u : Space → ℝ} (hu : ContDiff ℝ 1 u) : Continuous (grad2 u) := by
  have := hu.continuous_fderiv one_ne_zero; unfold grad2; fun_prop
lemma grad2_nonneg (u x) : 0 ≤ grad2 u x := by unfold grad2; positivity
def stepf (A : ℕ → ℝ) (r : ℝ) : ℝ := ∑ c ∈ range nc, if rn c ≤ r ∧ r < rn (c + 1) then A c else 0
lemma stepf_cases (h : Facts) {r : ℝ} (hr : 0 ≤ r) : (Rc ≤ r ∧ ∀ A, stepf A r = 0) ∨ r < Rc ∧ ∃ c < nc, rn c ≤ r ∧ r < rn (c + 1) ∧ ∀ A, stepf A r = A c := by
  have mo {a b : ℕ} (hab : a ≤ b) (hb : b ≤ nc) : rn a ≤ rn b := by
    induction b, hab using Nat.le_induction with
    --> hb : a ≤ nc  ⊢ rn a ≤ rn a
    | base => rfl
    --> ih : b ≤ nc → rn a ≤ rn b;  hb : b + 1 ≤ nc  ⊢ rn a ≤ rn (b + 1)
    | succ b _ ih => exact (ih (by omega)).trans (cell_facts h hb).1.le
  obtain ⟨e0, e1⟩ := rn_ends h
  --> e0 : rn 0 = 0;  e1 : rn nc = Rc
  rcases le_or_gt Rc r with a | a
  --> a : Rc ≤ r
  · exact .inl ⟨a, fun A => sum_eq_zero fun c hc => if_neg fun b => by linarith [mo (mem_range.1 hc) le_rfl]⟩
  --> a : r < Rc
  obtain ⟨c, hc, b0, b1⟩ := find_cell rn nc (e0 ▸ hr) (e1 ▸ a)
  --> c : ℕ;  hc : c < nc;  b0 : rn c ≤ r;  b1 : r < rn (c + 1)
  refine .inr ⟨a, c, hc, b0, b1, fun A => (sum_eq_single_of_mem c (mem_range.2 hc) fun k hk n => if_neg fun b => ?_).trans (if_pos ⟨b0, b1⟩)⟩
  --> A : ℕ → ℝ;  k : ℕ;  hk : k ∈ range nc;  n : k ≠ c;  b : rn k ≤ r ∧ r < rn (k + 1)  ⊢ False
  rcases n.lt_or_gt with n | n
  --> n : k < c
  · linarith [mo n hc.le]
  --> n : c < k
  · linarith [mo n (mem_range.1 hk).le]

lemma inv_norm_int (R : ℝ) : Integrable fun x : Space => if ‖x‖ < R then 1 / ‖x‖ else 0 := by
  rw [integrable_fun_norm_addHaar volume (f := fun r => if r < R then 1 / r else 0)]
  --> ⊢ IntegrableOn (fun y => y ^ (Module.finrank ℝ Space - 1) • if y < R then 1 / y else 0) (Set.Ioi 0) volume
  refine (((continuous_id.integrableOn_Icc (a := (0 : ℝ)) (b := R)).mono_set Set.Ioo_subset_Icc_self).integrable_indicator measurableSet_Ioo).integrableOn.congr_fun (fun r (hr : 0 < r) => ?_) measurableSet_Ioi
  --> r : ℝ;  hr : 0 < r
  --> ⊢ (Set.Ioo 0 R).indicator id r = r ^ (Module.finrank ℝ Space - 1) • if r < R then 1 / r else 0
  simp [Set.indicator, hr, sq, hr.ne']
lemma cut_int {f : Space → ℝ} (c : Continuous f) (R : ℝ) : Integrable fun x => if ‖x‖ < R then f x else 0 := by
  refine (((c.continuousOn.integrableOn_compact (isCompact_closedBall 0 R)).mono_set Metric.ball_subset_closedBall).integrable_indicator measurableSet_ball).congr (.of_forall fun x => ?_)
  --> x : Space  ⊢ (Metric.ball 0 R).indicator f x = (fun x => if ‖x‖ < R then f x else 0) x
  simp [Set.indicator]

lemma shell (h : Facts) {c} (hc : c < nc) {A B : Space → ℝ} (cA : Continuous A) (cB : Continuous B) :
    HI (fun x => if rn c ≤ ‖x‖ ∧ ‖x‖ < rn (c + 1) then A x + B x / ‖x‖ else 0)
      (∫ r in rn c..rn (c + 1), r ^ 2 * (sint fun w => A (r • w)) + r * sint fun w => B (r • w)) := by
  have I : Integrable fun x => if rn c ≤ ‖x‖ ∧ ‖x‖ < rn (c + 1) then A x + B x / ‖x‖ else 0 := by
    refine (((cut_int cA (rn (c + 1))).add ((BM.cut cB (rn (c + 1))).mul_int (inv_norm_int (rn (c + 1))))).indicator (s := {x | rn c ≤ ‖x‖})
      (measurableSet_le measurable_const measurable_norm)).congr (.of_forall fun x => ?_)
    --> x : Space
    --> ⊢ {x | rn c ≤ ‖x‖}.indicator ((fun x => if ‖x‖ < rn (c + 1) then A x else 0) + fun x => (if ‖x‖ < rn (c + 1) then B x else 0) * if ‖x‖ < rn (c + 1) then 1 / ‖x‖ else 0) x = … x
    by_cases a : rn c ≤ ‖x‖ <;> by_cases b : ‖x‖ < rn (c + 1) <;> simp [Set.indicator, a, b, div_eq_mul_inv]
  refine ⟨I, ?_⟩
  --> ⊢ ∫ (x : Space), … x = ∫ (r : ℝ) in rn c..rn (c + 1), …
  rw [polar I, intervalIntegral.integral_of_le (cell_facts h hc).1.le, ← integral_indicator measurableSet_Ioi, ← integral_indicator measurableSet_Ioc]
  --> ⊢ ∫ (x : ℝ), (Set.Ioi 0).indicator (fun r => r ^ 2 * sint fun w => if rn c ≤ ‖r • w‖ ∧ ‖r • w‖ < rn (c + 1) then A (r • w) + B (r • w) / ‖r • w‖ else 0) x = ∫ (x : ℝ), (Set.Ioc (rn c) (rn (c + 1))).indicator (fun x => (x ^ 2 * sint fun w => A (x • w)) + x * sint fun w => B (x • w)) x ∂volume
  refine integral_congr_ae ?_
  --> ⊢ ((Set.Ioi 0).indicator fun r => …) =ᵐ[volume] … fun x => …
  filter_upwards [(volume : Measure ℝ).ae_ne (rn c), (volume : Measure ℝ).ae_ne (rn (c + 1))] with r a b
  --> r : ℝ;  a : r ≠ rn c;  b : r ≠ rn (c + 1)  ⊢ (Set.Ioi 0).indicator (fun r => …) r = … (fun x => …) r
  simp only [Set.indicator, Set.mem_Ioi, Set.mem_Ioc]
  --> ⊢ (if 0 < r then … else 0) = if rn c < r ∧ r ≤ rn (c + 1) then (r ^ 2 * sint fun w => A (r • w)) + r * sint fun w => B (r • w) else 0
  by_cases r0 : 0 < r
  --> r0 : 0 < r
  · rw [if_pos r0, sint_congr (g := fun w => if rn c < r ∧ r ≤ rn (c + 1) then A (r • w) + r⁻¹ * B (r • w) else 0) fun w hw => by
      --> w : Space;  hw : ‖w‖ = 1
      --> ⊢ (if … then A (r • w) + B (r • w) / ‖r • w‖ else 0) = if rn c < r ∧ r ≤ rn (c + 1) then A (r • w) + r⁻¹ * B (r • w) else 0
      simp only [norm_ray r0 hw, a.symm.le_iff_lt, b.le_iff_lt, inv_mul_eq_div]]
    --> ⊢ (r ^ 2 * sint fun w => if rn c < r ∧ r ≤ rn (c + 1) then A (r • w) + r⁻¹ * B (r • w) else 0) = …
    split_ifs
    --> h✝ : rn c < r ∧ r ≤ rn (c + 1)  ⊢ (r ^ 2 * sint fun w => A (r • w) + r⁻¹ * B (r • w)) = …
    · rw [sint_add (by fun_prop) (by fun_prop), sint_mul]; /-> ⊢ r ^ 2 * ((sint fun w => A (r • w)) + r⁻¹ * sint fun w => B (r • w)) = … -/ field_simp
    --> h✝ : ¬(rn c < r ∧ r ≤ rn (c + 1))  ⊢ (r ^ 2 * sint fun w => 0) = 0
    · simp [sint]
  --> r0 : ¬0 < r
  · rw [if_neg r0, if_neg fun k => r0 ((rn_nonneg h c).trans_lt k.1)]

/-- An orbital: a harmonic times a combination of the primitives, cut off at `Rc`. -/
def radf (c : ℕ → ℝ) (r : ℝ) : ℝ := ∑ e ∈ range ne, c e * exp (-al e * r ^ 2)
@[fun_prop] lemma radf_cont (c) : Continuous (radf c) := by unfold radf; /-> ⊢ Continuous fun r => ∑ e ∈ range ne, c e * rexp (-al e * r ^ 2) -/ fun_prop
def orb (p : ℕ) (c : ℕ → ℝ) (x : Space) : ℝ := if ‖x‖ < Rc then Y p x * radf c ‖x‖ else 0
lemma orb_BM (p c) : BM (orb p c) := BM.cut (by fun_prop) _
def pmo (u : Space → ℝ) (p e : ℕ) : ℝ := ∫ x, if ‖x‖ < Rc then Y p x * exp (-al e * ‖x‖ ^ 2) * u x else 0
lemma orb_pmo {u : Space → ℝ} (cu : Continuous u) (p c) : ∫ x, orb p c x * u x = ∑ e ∈ range ne, c e * pmo u p e :=
  ((HI.sum _ fun e _ => (HI.of (cut_int (f := fun x => Y p x * exp (-al e * ‖x‖ ^ 2) * u x) (by fun_prop) Rc)).mul (c e)).congr (fun x => by
    --> ⊢ orb p c x * u x = ∑ i ∈ range ne, c i * if ‖x‖ < Rc then Y p x * rexp (-al i * ‖x‖ ^ 2) * u x else 0
    unfold orb; split_ifs
    --> h✝ : ‖x‖ < Rc
    --> ⊢ Y p x * radf c ‖x‖ * u x = ∑ x_1 ∈ range ne, c x_1 * (Y p x * rexp (-al x_1 * ‖x‖ ^ 2) * u x)
    · simp only [radf, mul_sum, sum_mul]; sc! e; /-> e : ℕ;  he : e ∈ range ne  ⊢ Y p x * (c e * rexp (-al e * ‖x‖ ^ 2)) * u x = c e * (Y p x * rexp (-al e * ‖x‖ ^ 2) * u x) -/ ring
    --> h✝ : ¬‖x‖ < Rc  ⊢ 0 * u x = ∑ x ∈ range ne, c x * 0
    · simp) rfl).2
def well (r : ℝ) : ℝ := stepf wa r - stepf wz r / r

lemma radial (h : Facts) {u : Space → ℝ} (hu : ContDiff ℝ 1 u) : ∃ E, HI (fun x => stepf stiff ‖x‖ * grad2 u x + well ‖x‖ * u x ^ 2) E ∧
    ∑ i ∈ range nx, km i * (∫ x, orb (kang i) (kc (ksh i)) x * u x) ^ 2 ≤ E + ∑ p ∈ range 25, ∑ e ∈ range ne, ∑ i ∈ range ne, pmo u p e * mloc (lof p) e i * pmo u p i := by
  have cu := hu.continuous; have cd := hu.continuous_fderiv one_ne_zero; have cg := grad2_cont hu; have du := hu.differentiable one_ne_zero
  --> cu : Continuous u;  cd : Continuous (fderiv ℝ u);  cg : Continuous (grad2 u);  du : Differentiable ℝ u
  refine ⟨_, (HI.sum (range nc) fun c hc => shell h (mem_range.1 hc) (A := fun x => stiff c * grad2 u x + wa c * (u x * u x)) (B := fun x => -wz c * (u x * u x)) (by fun_prop) (by fun_prop)).congr
    (fun x => by simp only [well, stepf, sum_div, ← sum_sub_distrib, sum_mul, ← sum_add_distrib]; sc! c; split_ifs <;> ring) rfl, ?_⟩
  --> ⊢ … ≤ (∑ i ∈ range nc, ∫ (r : ℝ) in rn i..rn (i + 1), (r ^ 2 * sint fun w => stiff i * grad2 u (r • w) + wa i * (u (r • w) * u (r • w))) + r * sint fun w => -wz i * (u (r • w) * u (r • w))) + …
  let f (p : ℕ) (r : ℝ) := sint fun w => Y p w * u (r • w)
  let f' (p : ℕ) (r : ℝ) := sint fun w => Y p w * fderiv ℝ u (r • w) w
  have d (p r) : HasDerivAt (f p) (f' p r) r := sint_deriv (F := fun r w => Y p w * u (r • w)) (G := fun r w => Y p w * fderiv ℝ u (r • w) w) (fun r => by fun_prop) (by fun_prop)
    (fun r w => ((du _).hasFDerivAt.comp_hasDerivAt r (by simpa using (hasDerivAt_id' r).smul_const w)).const_mul _) r
  have cf (p) : Continuous (f p) := sint_cont (by fun_prop)
  have cf' (p) : Continuous (f' p) := sint_cont (by fun_prop)
  have A : ∑ c ∈ range nc, ∑ p ∈ range 25, ∫ r in rn c..rn (c + 1), rden (lof p) c (f p) (f' p) r ≤ ∑ c ∈ range nc, ∫ r in rn c..rn (c + 1),
      r ^ 2 * (sint fun w => stiff c * grad2 u (r • w) + wa c * (u (r • w) * u (r • w))) + r * sint fun w => -wz c * (u (r • w) * u (r • w)) := by
    refine sum_le_sum fun c hc => ?_
    --> c : ℕ;  hc : c ∈ range nc
    --> ⊢ ∑ p ∈ range 25, ∫ (r : ℝ) in rn c..rn (c + 1), rden (lof p) c (f p) (f' p) r ≤ ∫ (r : ℝ) in rn c..rn (c + 1), (r ^ 2 * sint fun w => stiff c * grad2 u (r • w) + wa c * (u (r • w) * u (r • w))) + r * sint fun w => -wz c * (u (r • w) * u (r • w))
    obtain ⟨lt, a0, -, hi⟩ := cell_facts h (mem_range.1 hc)
    --> lt : rn c < rn (c + 1);  a0 : 0 ≤ stiff c;  hi : 0 ≤ 30 * stiff c + vlo c
    refine (CI.sum 25 fun p _ => CI.of c (f := rden (lof p) c (f p) (f' p)) (by have := cf p; have := cf' p; unfold rden; fun_prop)).le
      (CI.of c (((continuous_pow 2).mul (sint_cont (by fun_prop))).add (continuous_id.mul (sint_cont (by fun_prop))))) lt.le fun r r0 r1 => ?_
    --> r : ℝ;  r0 : rn c ≤ r;  r1 : r ≤ rn (c + 1)  ⊢ ∑ i ∈ range 25, rden (lof i) c (f i) (f' i) r ≤ …
    have ur : ContDiff ℝ 1 fun w : Space => u (r • w) := by fun_prop
    have b1 := sph_bessel (f := fun w => u (r • w)) (by fun_prop)
    --> b1 : ∑ p ∈ range 25, (sint fun x => Y p x * u (r • x)) ^ 2 ≤ sint fun x => u (r • x) * u (r • x)
    have b2 := sph_bessel (f := fun w => fderiv ℝ u (r • w) w) (by fun_prop)
    --> b2 : ∑ p ∈ range 25, (sint fun x => Y p x * (fderiv ℝ u (r • x)) x) ^ 2 ≤ sint fun x => (fderiv ℝ u (r • x)) x * (fderiv ℝ u (r • x)) x
    have b3 := sph_kinetic ⟨_, ur⟩
    --> b3 : ∑ p ∈ range 25, (ev (lof p) - 30) * (sint fun x => Y p x * ↑⟨fun w => u (r • w), ur⟩ x) ^ 2 + 30 * (ipS ⟨fun w => u (r • w), ur⟩) ⟨fun w => u (r • w), ur⟩ ≤ (aS ⟨fun w => u (r • w), ur⟩) ⟨fun w => u (r • w), ur⟩
    have e : r ^ 2 * sint (fun w => grad2 u (r • w)) = r ^ 2 * (sint fun w => fderiv ℝ u (r • w) w * fderiv ℝ u (r • w) w) + aS ⟨_, ur⟩ ⟨_, ur⟩ := by
      have L (k w) : Lop k (fun w => u (r • w)) w = r * fderiv ℝ u (r • w) (gen k w) := by simp [Lop, fderiv_comp_smul]
      simp only [aS_def, L]
      --> ⊢ … = … + ∑ x, sint fun x_1 => r * (fderiv ℝ u (r • x_1)) (gen x x_1) * (r * (fderiv ℝ u (r • x_1)) (gen x x_1))
      rw [← sint_sum _ fun _ => by fun_prop, ← sint_mul, ← sint_mul, ← sint_add (by fun_prop) (by fun_prop)]
      --> ⊢ (sint fun x => r ^ 2 * grad2 u (r • x)) = sint fun x => r ^ 2 * ((fderiv ℝ u (r • x)) x * (fderiv ℝ u (r • x)) x) + ∑ i, r * (fderiv ℝ u (r • x)) (gen i x) * (r * (fderiv ℝ u (r • x)) (gen i x))
      refine sint_congr fun w hw => ?_
      --> w : Space;  hw : ‖w‖ = 1
      --> ⊢ r ^ 2 * grad2 u (r • w) = r ^ 2 * ((fderiv ℝ u (r • w)) w * (fderiv ℝ u (r • w)) w) + ∑ i, r * (fderiv ℝ u (r • w)) (gen i w) * (r * (fderiv ℝ u (r • w)) (gen i w))
      have hw : w 0 ^ 2 + w 1 ^ 2 + w 2 ^ 2 = 1 := by rw [← nsq, hw, one_pow]
      unfold grad2; generalize fderiv ℝ u (r • w) = D
      --> D : Space →L[ℝ] ℝ
      --> ⊢ r ^ 2 * ∑ k, D (EuclideanSpace.single k 1) ^ 2 = r ^ 2 * (D w * D w) + ∑ i, r * D (gen i w) * (r * D (gen i w))
      have : D w = ∑ k, w k * D (EuclideanSpace.single k 1) := by
        simp only [← smul_eq_mul, ← map_smul, ← map_sum]; congr 1; ext i; /-> i : Fin 3  ⊢ w.ofLp i = (∑ x, w.ofLp x • EuclideanSpace.single x 1).ofLp i -/ fin_cases i <;> simp [Fin.sum_univ_three]
      rw [this, ← mul_one (r ^ 2 * ∑ k, _ ^ 2)]; nth_rw 2 [← hw]; simp [Fin.sum_univ_three, gen]; ring
    --> e : (r ^ 2 * sint fun w => grad2 u (r • w)) = (r ^ 2 * sint fun w => (fderiv ℝ u (r • w)) w * (fderiv ℝ u (r • w)) w) + (aS ⟨fun w => u (r • w), ur⟩) ⟨fun w => u (r • w), ur⟩
    have v := vlo_le h r0 r1
    --> v : vlo c ≤ wa c * r ^ 2 - wz c * r
    have S : ∑ p ∈ range 25, rden (lof p) c (f p) (f' p) r = stiff c * r ^ 2 * ∑ p ∈ range 25, f' p r ^ 2 + stiff c * ∑ p ∈ range 25, (ev (lof p) - 30) * f p r ^ 2
        + (30 * stiff c + (wa c * r ^ 2 - wz c * r)) * ∑ p ∈ range 25, f p r ^ 2 := by simp only [mul_sum, ← sum_add_distrib, rden]; sc! p; /-> p : ℕ;  hp : p ∈ range 25  ⊢ stiff c * r ^ 2 * f' p r ^ 2 + (stiff c * ev (lof p) + (wa c * r ^ 2 - wz c * r)) * f p r ^ 2 = stiff c * r ^ 2 * f' p r ^ 2 + stiff c * ((ev (lof p) - 30) * f p r ^ 2) + … * f p r ^ 2 -/ ring
    rw [S, sint_add (by fun_prop) (by fun_prop), sint_mul, sint_mul, sint_mul]
    --> ⊢ stiff c * r ^ 2 * ∑ p ∈ range 25, f' p r ^ 2 + stiff c * ∑ p ∈ range 25, (ev (lof p) - 30) * f p r ^ 2 + (30 * stiff c + (wa c * r ^ 2 - wz c * r)) * ∑ p ∈ range 25, f p r ^ 2 ≤ r ^ 2 * ((stiff c * sint fun w => grad2 u (r • w)) + wa c * sint fun w => u (r • w) * u (r • w)) + r * (-wz c * sint fun w => u (r • w) * u (r • w))
    simp only [ipS_def] at b3
    --> b3 : (∑ x ∈ range 25, (ev (lof x) - 30) * (sint fun x_1 => Y x x_1 * u (r • x_1)) ^ 2 + 30 * sint fun x => u (r • x) * u (r • x)) ≤ …
    linear_combination mul_le_mul_of_nonneg_left b1 (by linarith : 0 ≤ 30 * stiff c + (wa c * r ^ 2 - wz c * r))
      + mul_le_mul_of_nonneg_left b2 (by positivity : 0 ≤ stiff c * r ^ 2) + mul_le_mul_of_nonneg_left b3 a0 - stiff c * e
  have B (p) (hp : p ∈ range 25) := add_nonneg (h.f_mfem p (mem_range.1 hp) (pmo u p)) (fem h (lof_lt p) (d p) (cf' p) (pmo u p) fun e => by
    --> p : ℕ;  hp : p ∈ range 25;  e : ℕ
    --> ⊢ pmo u p e = ∑ c ∈ range nc, ∫ (r : ℝ) in rn c..rn (c + 1), rg (lof p) e r * f p r
    refine ((HI.sum (range nc) fun c hc => shell h (mem_range.1 hc) (A := fun x => Y p x * exp (-al e * ‖x‖ ^ 2) * u x) (B := fun x => 0) (by fun_prop) (by fun_prop)).congr (fun x => ?_) ?_).2
    --> x : Space
    --> ⊢ (if ‖x‖ < Rc then Y p x * rexp (-al e * ‖x‖ ^ 2) * u x else 0) = ∑ i ∈ range nc, if rn i ≤ ‖x‖ ∧ ‖x‖ < rn (i + 1) then Y p x * rexp (-al e * ‖x‖ ^ 2) * u x + 0 / ‖x‖ else 0
    · change _ = stepf _ _
      --> ⊢ … = stepf (fun c => …) ‖x‖
      rcases stepf_cases h (norm_nonneg x) with ⟨a, b⟩ | ⟨a, c, -, -, -, b⟩
      --> a : Rc ≤ ‖x‖;  b : ∀ (A : ℕ → ℝ), stepf A ‖x‖ = 0
      · rw [b, if_neg a.not_gt]
      --> a : ‖x‖ < Rc;  c : ℕ;  b : ∀ (A : ℕ → ℝ), stepf A ‖x‖ = A c
      · rw [b, if_pos a]; /-> ⊢ Y p x * rexp (-al e * ‖x‖ ^ 2) * u x = Y p x * rexp (-al e * ‖x‖ ^ 2) * u x + 0 / ‖x‖ -/ simp
    --> ⊢ … = ∑ i ∈ range nc, ∫ (r : ℝ) in rn i..rn (i + 1), (r ^ 2 * sint fun w => Y p (r • w) * rexp (-al e * ‖r • w‖ ^ 2) * u (r • w)) + r * sint fun w => 0
    · sc! c
      --> c : ℕ;  hc : c ∈ range nc  ⊢ … = ∫ (r : ℝ) in rn c..rn (c + 1), …
      refine intervalIntegral.integral_congr_ae (.of_forall fun r hr => ?_)
      --> r : ℝ;  hr : r ∈ Set.uIoc (rn c) (rn (c + 1))  ⊢ rg (lof p) e r * f p r = …
      rw [Set.uIoc_of_le (cell_facts h (mem_range.1 hc)).1.le] at hr
      --> hr : r ∈ Set.Ioc (rn c) (rn (c + 1))
      rw [show sint (fun _ => 0) = 0 by simp [sint], mul_zero, add_zero, ← sint_mul, ← sint_mul]
      --> ⊢ (sint fun x => rg (lof p) e r * (Y p x * u (r • x))) = sint fun x => r ^ 2 * (Y p (r • x) * rexp (-al e * ‖r • x‖ ^ 2) * u (r • x))
      refine sint_congr fun w hw => ?_
      --> w : Space;  hw : ‖w‖ = 1
      --> ⊢ rg (lof p) e r * (Y p w * u (r • w)) = r ^ 2 * (Y p (r • w) * rexp (-al e * ‖r • w‖ ^ 2) * u (r • w))
      rw [norm_ray ((rn_nonneg h c).trans_lt hr.1) hw, Y_smul (mem_range.1 hp), rg]; /-> ⊢ r ^ (lof p + 2) * rexp (-al e * r ^ 2) * (Y p w * u (r • w)) = r ^ 2 * (r ^ lof p * Y p w * rexp (-al e * r ^ 2) * u (r • w)) -/ ring)
  have B := sum_nonneg B
  --> B : 0 ≤ ∑ i ∈ range 25, (∑ i_1 ∈ range ne, ∑ j ∈ range ne, pmo u i i_1 * (fun e f => mtot i e f - mfem (lof i) e f) i_1 j * pmo u i j + ((∑ c ∈ range nc, ∫ (r : ℝ) in rn c..rn (c + 1), rden (lof i) c (f i) (f' i) r) + ∑ e ∈ range ne, ∑ i_1 ∈ range ne, pmo u i e * mfem (lof i) e i_1 * pmo u i i_1))
  simp only [mtot, mul_sub, sub_mul, sum_sub_distrib, sum_add_distrib] at B
  have C : ∑ p ∈ range 25, ∑ e ∈ range ne, ∑ j ∈ range ne, pmo u p e * (∑ i ∈ range nx, if kang i = p then km i * kc (ksh i) e * kc (ksh i) j else 0) * pmo u p j
      = ∑ i ∈ range nx, km i * (∫ x, orb (kang i) (kc (ksh i)) x * u x) ^ 2 := by
    simp only [orb_pmo cu, sq, mul_sum, sum_mul]; rw [sum_in3]; symm; rw [sum_in2]; sc! e j i
    --> e : ℕ;  he : e ∈ range ne;  j : ℕ;  hj : j ∈ range ne;  i : ℕ;  hi : i ∈ range nx
    --> ⊢ km i * (kc (ksh i) j * pmo u (kang i) j * (kc (ksh i) e * pmo u (kang i) e)) = ∑ a ∈ range 25, (pmo u a e * if kang i = a then km i * kc (ksh i) e * kc (ksh i) j else 0) * pmo u a j
    simp [(h.f_kfun.2 i (mem_range.1 hi)).1]; /-> ⊢ … = pmo u (kang i) e * (km i * kc (ksh i) e * kc (ksh i) j) * pmo u (kang i) j -/ ring
  rw [sum_comm] at A; /-> A : ∑ y ∈ range 25, ∑ x ∈ range nc, ∫ (r : ℝ) in rn x..rn (x + 1), rden (lof y) x (f y) (f' y) r ≤ … -/ linarith

end Be
end

/-! Sums of radial functions over the atoms of the crystal. -/
noncomputable section
namespace Be
open MeasureTheory Finset Real Numerics

abbrev Cell := ℤ × ℤ × ℤ
abbrev Site := Cell × Fin 2
def site (a : Site) : Space := !₂[(a.1.1 + a.1.2.1 / 2) * sa, (a.1.2.1 + 2 / 3 * (a.2 : ℕ)) * sb, (a.1.2.2 + (a.2 : ℕ) / 2) * sc]
def Brick (x : Space) : Prop := (0 ≤ x 0 ∧ x 0 < sa) ∧ (0 ≤ x 1 ∧ x 1 < sb) ∧ (0 ≤ x 2 ∧ x 2 < sc)
def shiftS (v : Cell) : Site ≃ Site := (Equiv.subRight v).prodCongr (.refl _)
lemma site_shift (v : Cell) (a : Site) : site (shiftS v a) = site a - site (v, 0) := by
  ext i; /-> i : Fin 3  ⊢ (site ((shiftS v) a)).ofLp i = (site a - site (v, 0)).ofLp i -/ fin_cases i <;> simp [site, shiftS] <;> ring
lemma exists_floor {s : ℝ} (hs : 0 < s) (t : ℝ) : ∃ m : ℤ, 0 ≤ t - m * s ∧ t - m * s < s :=
  ⟨⌊t / s⌋, Int.sub_floor_div_mul_nonneg t hs, Int.sub_floor_div_mul_lt t hs⟩
lemma exists_brick (x : Space) : ∃ v : Cell, Brick (x - site (v, 0)) := by
  obtain ⟨j, hj⟩ := exists_floor sb_pos (x 1); obtain ⟨k, hk⟩ := exists_floor sc_pos (x 2); obtain ⟨i, hi⟩ := exists_floor sa_pos (x 0 - j / 2 * sa)
  --> j : ℤ;  hj : 0 ≤ x.ofLp 1 - ↑j * sb ∧ x.ofLp 1 - ↑j * sb < sb;  k : ℤ
  --> hk : 0 ≤ x.ofLp 2 - ↑k * sc ∧ x.ofLp 2 - ↑k * sc < sc;  i : ℤ
  --> hi : 0 ≤ x.ofLp 0 - ↑j / 2 * sa - ↑i * sa ∧ x.ofLp 0 - ↑j / 2 * sa - ↑i * sa < sa
  refine ⟨(i, j, k), ?_, by simpa [site] using hj, by simpa [site] using hk⟩
  --> ⊢ 0 ≤ (x - site ((i, j, k), 0)).ofLp 0 ∧ (x - site ((i, j, k), 0)).ofLp 0 < sa
  simp [site]; /-> ⊢ (↑i + ↑j / 2) * sa ≤ x.ofLp 0 ∧ x.ofLp 0 - (↑i + ↑j / 2) * sa < sa -/ constructor <;> linarith
lemma coord_le (x : Space) (i) : |x i| ≤ ‖x‖ := PiLp.norm_apply_le x i
lemma gam_pos (h : Facts) : 0 < gam := h.f_pos.2.2.2.1
lemma eps_pos (h : Facts) {t} (ht : t < 4) : 0 < eps t := h.f_pos.2.2.2.2.2.2.2.1 t ht

lemma gauss_sum1 (h : Facts) {s : ℝ} (hs : 0 < s) (t : ℝ) (T : Finset ℤ) : ∑ n ∈ T, exp (-gam * (t - n * s) ^ 2) ≤ geo s := by
  obtain ⟨m, m0, m1⟩ := exists_floor hs t
  --> m : ℤ;  m0 : 0 ≤ t - ↑m * s;  m1 : t - ↑m * s < s
  have g := gam_pos h
  --> g : 0 < gam
  have G := (hasSum_geometric_of_lt_one (exp_pos (-(√gam * s))).le (exp_lt_one_iff.2 (neg_neg_of_pos (by positivity)))).mul_left (exp (1 / 4))
  --> G : HasSum (fun i => rexp (1 / 4) * rexp (-(√gam * s)) ^ i) (rexp (1 / 4) * (1 - rexp (-(√gam * s)))⁻¹)
  have key (k : ℕ) (z : ℝ) (hz : k * s ≤ z) : exp (-gam * z ^ 2) ≤ exp (1 / 4) * exp (-(√gam * s)) ^ k := by
    rw [← exp_nat_mul, ← exp_add, exp_le_exp]; nth_rw 1 [← sq_sqrt g.le]
    --> ⊢ -√gam ^ 2 * z ^ 2 ≤ 1 / 4 + ↑k * -(√gam * s)
    nlinarith [sq_nonneg (√gam * z - 1 / 2), mul_le_mul_of_nonneg_left hz (sqrt_nonneg gam)]
  have := sum_le_hasSum (T.map (Equiv.subRight (m + 1)).toEmbedding) (fun n _ => by cases n <;> exact (by positivity : (0 : ℝ) ≤ exp (1 / 4) * exp (-(√gam * s)) ^ _)) (G.int_rec G)
  --> this : ∑ i ∈ map (Equiv.subRight (m + 1)).toEmbedding T, Int.rec (fun i => rexp (1 / 4) * rexp (-(√gam * s)) ^ i) (fun i => rexp (1 / 4) * rexp (-(√gam * s)) ^ i) i ≤ rexp (1 / 4) * (1 - rexp (-(√gam * s)))⁻¹ + rexp (1 / 4) * (1 - rexp (-(√gam * s)))⁻¹
  rw [sum_map] at this
  --> this : ∑ x ∈ T, Int.rec … … ((Equiv.subRight (m + 1)).toEmbedding x) ≤ …
  refine (sum_le_sum fun n _ => ?_).trans (this.trans_eq (by rw [geo]; /-> ⊢ rexp (1 / 4) * (1 - rexp (-(√gam * s)))⁻¹ + rexp (1 / 4) * (1 - rexp (-(√gam * s)))⁻¹ = 2 * rexp (1 / 4) / (1 - rexp (-(√gam * s))) -/ ring))
  --> n : ℤ;  x✝ : n ∈ T
  --> ⊢ rexp (-gam * (t - ↑n * s) ^ 2) ≤ Int.rec (fun i => rexp (1 / 4) * rexp (-(√gam * s)) ^ i) (fun i => rexp (1 / 4) * rexp (-(√gam * s)) ^ i) ((Equiv.subRight (m + 1)).toEmbedding n)
  simp only [Equiv.toEmbedding_apply, Equiv.subRight_apply]
  --> ⊢ rexp (-gam * (t - ↑n * s) ^ 2) ≤ Int.rec … … (n - (m + 1))
  rcases e : n - (m + 1) with k | k <;> have e := congrArg (Int.cast : ℤ → ℝ) e <;> simp at e
  --> k : ℕ;  e✝ : n - (m + 1) = Int.ofNat k;  e : ↑n - (↑m + 1) = ↑k
  --> ⊢ rexp (-gam * (t - ↑n * s) ^ 2) ≤ Int.rec … … (Int.ofNat k)
  · rw [← neg_sq]; /-> ⊢ rexp (-gam * (-(t - ↑n * s)) ^ 2) ≤ … -/ exact key k _ (by rw [← e]; /-> ⊢ (↑n - (↑m + 1)) * s ≤ -(t - ↑n * s) -/ linarith)
  --> k : ℕ;  e✝ : n - (m + 1) = Int.negSucc k;  e : ↑n - (↑m + 1) = -1 + -↑k
  --> ⊢ rexp (-gam * (t - ↑n * s) ^ 2) ≤ Int.rec … … (Int.negSucc k)
  · exact key k _ (by nlinarith)

lemma gauss_sum (h : Facts) (x : Space) (S : Finset Site) : ∑ a ∈ S, exp (-gam * ‖x - site a‖ ^ 2) ≤ Cg := by
  have g0 {s} (hs : 0 < s) : 0 ≤ geo s := gauss_sum1 h hs 0 ∅
  refine (sum_le_sum_of_subset_of_nonneg (t := (S.image (·.1.1) ×ˢ S.image (·.1.2.1) ×ˢ S.image (·.1.2.2)) ×ˢ univ)
    (fun a ha => by simp only [mem_product, mem_univ, and_true]; exact ⟨mem_image_of_mem _ ha, mem_image_of_mem _ ha, mem_image_of_mem _ ha⟩) fun _ _ _ => (exp_pos _).le).trans ?_
  --> ⊢ ∑ i ∈ (image (fun x => x.1.1) S ×ˢ image (fun x => x.1.2.1) S ×ˢ image (fun x => x.1.2.2) S) ×ˢ univ, rexp (-gam * ‖x - site i‖ ^ 2) ≤ Cg
  rw [sum_product_right]
  --> ⊢ ∑ y, ∑ x_1 ∈ image (fun x => x.1.1) S ×ˢ …, rexp (-gam * ‖x - site (x_1, y)‖ ^ 2) ≤ Cg
  refine (sum_le_sum (g := fun _ => geo sa * geo sb * geo sc) fun s _ => ?_).trans (by simp [Cg])
  --> s : Fin 2;  x✝ : s ∈ univ
  --> ⊢ ∑ x_1 ∈ …, rexp (-gam * ‖x - site (x_1, s)‖ ^ 2) ≤ geo sa * geo sb * geo sc
  rw [sum_product_right, sum_product_right]
  --> ⊢ ∑ y ∈ image (fun x => x.1.2.2) S, ∑ x_1 ∈ image (fun x => x.1.2.1) S, ∑ x_2 ∈ image (fun x => x.1.1) S, rexp (-gam * ‖x - site ((x_2, x_1, y), s)‖ ^ 2) ≤ geo sa * geo sb * geo sc
  refine le_trans ?_ (mul_le_mul_of_nonneg_left (gauss_sum1 h sc_pos (x 2 - (s : ℕ) / 2 * sc) (S.image (·.1.2.2))) (mul_nonneg (g0 sa_pos) (g0 sb_pos)))
  --> ⊢ … ≤ geo sa * geo sb * ∑ n ∈ image (fun x => x.1.2.2) S, rexp (-gam * (x.ofLp 2 - ↑↑s / 2 * sc - ↑n * sc) ^ 2)
  rw [mul_sum]; refine sum_le_sum fun k _ => ?_
  --> k : ℤ;  x✝ : k ∈ image (fun x => x.1.2.2) S
  --> ⊢ ∑ x_1 ∈ image (fun x => x.1.2.1) S, ∑ x_2 ∈ image (fun x => x.1.1) S, rexp (-gam * ‖x - site ((x_2, x_1, k), s)‖ ^ 2) ≤ geo sa * geo sb * rexp (-gam * (x.ofLp 2 - ↑↑s / 2 * sc - ↑k * sc) ^ 2)
  rw [mul_right_comm]
  --> ⊢ … ≤ geo sa * … * geo sb
  refine le_trans ?_ (mul_le_mul_of_nonneg_left (gauss_sum1 h sb_pos (x 1 - 2 / 3 * (s : ℕ) * sb) (S.image (·.1.2.1))) (mul_nonneg (g0 sa_pos) (exp_pos _).le))
  --> ⊢ … ≤ … * ∑ n ∈ image (fun x => x.1.2.1) S, rexp (-gam * (x.ofLp 1 - 2 / 3 * ↑↑s * sb - ↑n * sb) ^ 2)
  rw [mul_sum]; refine sum_le_sum fun j _ => ?_
  --> j : ℤ;  x✝ : j ∈ image (fun x => x.1.2.1) S
  --> ⊢ ∑ x_1 ∈ image (fun x => x.1.1) S, rexp (-gam * ‖x - site ((x_1, j, k), s)‖ ^ 2) ≤ … * rexp (-gam * (x.ofLp 1 - 2 / 3 * ↑↑s * sb - ↑j * sb) ^ 2)
  rw [mul_assoc]
  --> ⊢ … ≤ geo sa * (… * …)
  refine le_trans (le_of_eq ?_) (mul_le_mul_of_nonneg_right (gauss_sum1 h sa_pos (x 0 - j / 2 * sa) (S.image (·.1.1))) (by positivity))
  --> ⊢ … = (∑ n ∈ image (fun x => x.1.1) S, rexp (-gam * (x.ofLp 0 - ↑j / 2 * sa - ↑n * sa) ^ 2)) * …
  rw [sum_mul]; sc! i; simp only [← exp_add]; congr 1; simp [nsq, site]; /-> i : ℤ;  hi : i ∈ image (fun x => x.1.1) S  ⊢ -(gam * ((x.ofLp 0 - (↑i + ↑j / 2) * sa) ^ 2 + (x.ofLp 1 - (↑j + 2 / 3 * ↑↑s) * sb) ^ 2 + (x.ofLp 2 - (↑k + ↑↑s / 2) * sc) ^ 2)) = -(gam * (x.ofLp 0 - ↑j / 2 * sa - ↑i * sa) ^ 2) + (-(gam * …) + -(gam * …)) -/ ring

def cand : Finset Site := (Icc (-mc 0 : ℤ) (mc 0) ×ˢ Icc (-mc 1 : ℤ) (mc 1) ×ˢ Icc (-mc 2 : ℤ) (mc 2)) ×ˢ univ
lemma sum_cand (F : Site → ℝ) : ∑ a ∈ cand, F a = ∑ s : Fin 2, ∑ K ∈ range (2 * mc 2 + 1), ∑ J ∈ range (2 * mc 1 + 1), ∑ I ∈ range (2 * mc 0 + 1), F ((I - mc 0, J - mc 1, K - mc 2), s) := by
  have (m : ℕ) (f : ℤ → ℝ) : ∑ i ∈ Icc (-m : ℤ) m, f i = ∑ i ∈ range (2 * m + 1), f (i - m) := by
    refine sum_nbij' (fun i => (i + m).toNat) (fun i => i - m) ?_ ?_ ?_ ?_ fun a ha => congrArg f ?_ <;> simp at * <;> omega
  simp only [cand, sum_product_right, this]
lemma far (h : Facts) {x : Space} (hx : Brick x) {a : Site} (ha : a ∉ cand) : Rf < ‖x - site a‖ := by
  by_contra! H
  --> H : ‖x - site a‖ ≤ Rf  ⊢ False
  obtain ⟨⟨I, J, K⟩, s⟩ := a; obtain ⟨-, r0, r1, r2⟩ := h.f_reach; obtain ⟨x0, x1, x2⟩ := hx
  --> s : Fin 2;  I J K : ℤ;  ha : ((I, J, K), s) ∉ cand;  H : ‖x - site ((I, J, K), s)‖ ≤ Rf
  --> r0 : Rf < (↑(mc 0) - ↑(mc 1) / 2) * sa;  r1 : Rf < ↑(mc 1) * sb;  r2 : Rf < ↑(mc 2) * sc
  --> x0 : 0 ≤ x.ofLp 0 ∧ x.ofLp 0 < sa;  x1 : 0 ≤ x.ofLp 1 ∧ x.ofLp 1 < sb
  --> x2 : 0 ≤ x.ofLp 2 ∧ x.ofLp 2 < sc
  have c (i) := abs_le.1 ((coord_le _ i).trans H)
  --> c : ∀ (i : Fin 3), -Rf ≤ (x - site ((I, J, K), s)).ofLp i ∧ (x - site ((I, J, K), s)).ofLp i ≤ Rf
  have c0 := c 0; have c1 := c 1; have c2 := c 2; clear c H
  --> c0 : -Rf ≤ (x - site ((I, J, K), s)).ofLp 0 ∧ (x - site ((I, J, K), s)).ofLp 0 ≤ Rf
  --> c1 : -Rf ≤ (x - site ((I, J, K), s)).ofLp 1 ∧ (x - site ((I, J, K), s)).ofLp 1 ≤ Rf
  --> c2 : -Rf ≤ (x - site ((I, J, K), s)).ofLp 2 ∧ (x - site ((I, J, K), s)).ofLp 2 ≤ Rf
  simp [site] at c0 c1 c2
  --> c0 : (↑I + ↑J / 2) * sa ≤ x.ofLp 0 + Rf ∧ x.ofLp 0 ≤ Rf + (↑I + ↑J / 2) * sa
  --> c1 : (↑J + 2 / 3 * ↑↑s) * sb ≤ x.ofLp 1 + Rf ∧ x.ofLp 1 ≤ Rf + (↑J + 2 / 3 * ↑↑s) * sb
  --> c2 : (↑K + ↑↑s / 2) * sc ≤ x.ofLp 2 + Rf ∧ x.ofLp 2 ≤ Rf + (↑K + ↑↑s / 2) * sc
  have s0 : (0 : ℝ) ≤ (s : ℕ) := by positivity
  have s1 : ((s : ℕ) : ℝ) ≤ 1 := by exact_mod_cast s.is_le
  have key {e : ℝ} (he : 0 < e) {n : ℤ} {m : ℕ} (a : (-m - 1) * e < n * e) (b : n * e < (m + 1) * e) : -(m : ℤ) ≤ n ∧ n ≤ m := by
    have a : -(m : ℤ) - 1 < n := by exact_mod_cast lt_of_mul_lt_mul_right a he.le
    have b : n < m + 1 := by exact_mod_cast lt_of_mul_lt_mul_right b he.le
    omega
  have := sa_pos; have := sb_pos; have := sc_pos
  --> this✝¹ : 0 < sa;  this✝ : 0 < sb;  this : 0 < sc
  have hK := key sc_pos (n := K) (m := mc 2) (by nlinarith) (by nlinarith)
  --> hK : -↑(mc 2) ≤ K ∧ K ≤ ↑(mc 2)
  have hJ := key sb_pos (n := J) (m := mc 1) (by nlinarith) (by nlinarith)
  --> hJ : -↑(mc 1) ≤ J ∧ J ≤ ↑(mc 1)
  have hJ' : -(mc 1 : ℝ) ≤ J ∧ (J : ℝ) ≤ mc 1 := by exact_mod_cast hJ
  have hI := key sa_pos (n := I) (m := mc 0) (by nlinarith) (by nlinarith)
  --> hI : -↑(mc 0) ≤ I ∧ I ≤ ↑(mc 0)
  exact ha (by simp [cand, hI, hJ, hK])

def jix (r : ℝ) : ℕ := if r < Rc then ⌊r / (nsub * dr)⌋₊ else nl
def env (t : ℕ) (r : ℝ) : ℝ := line t (jix r) (r ^ 2) + eps t * exp (-gam * r ^ 2)
lemma env_far {r} (hr : Rc ≤ r) (t) : env t r = eps t * exp (-gam * r ^ 2) := by simp [env, jix, hr.not_gt, line]
lemma fine_cell (h : Facts) {r : ℝ} (h0 : 0 ≤ r) (h1 : r < Rc) : ∃ i < nf, i * dr ≤ r ∧ r < (i + 1 : ℕ) * dr :=
  find_cell (fun i => i * dr) nf (by simpa) h1
lemma fine_sq (h : Facts) {i : ℕ} {r : ℝ} (a : i * dr ≤ r) (b : r < (i + 1 : ℕ) * dr) : (i * dr) ^ 2 ≤ r ^ 2 ∧ r ^ 2 ≤ ((i + 1 : ℕ) * dr) ^ 2 :=
  have : 0 ≤ i * dr := mul_nonneg i.cast_nonneg h.f_pos.1.le
  ⟨pow_le_pow_left₀ this a 2, pow_le_pow_left₀ (this.trans a) b.le 2⟩
lemma elo_le (h : Facts) {t} (ht : t < 4) {i : ℕ} {r : ℝ} (hr : r < Rc) (a : i * dr ≤ r) (b : r < (i + 1 : ℕ) * dr) : elo t i ≤ env t r := by
  obtain ⟨s0, s1⟩ := fine_sq h a b
  --> s0 : (↑i * dr) ^ 2 ≤ r ^ 2;  s1 : r ^ 2 ≤ (↑(i + 1) * dr) ^ 2
  have d := h.f_pos.1; have g := gam_pos h; have e := eps_pos h ht
  --> d : 0 < dr;  g : 0 < gam;  e : 0 < eps t
  have : jix r = i / nsub := by
    rw [jix, if_pos hr, mul_comm, ← div_div, Nat.floor_div_natCast, Nat.floor_eq_on_Ico i _ ⟨(le_div_iff₀ d).2 a, (div_lt_iff₀ d).2 (by simpa using b)⟩]
  refine add_le_add ?_ (mul_le_mul_of_nonneg_left (exp_le_exp.2 (by nlinarith)) e.le)
  --> ⊢ min (line t (i / nsub) ((↑i * dr) ^ 2)) (line t (i / nsub) ((↑(i + 1) * dr) ^ 2)) ≤ line t (jix r) (r ^ 2)
  simp only [this, line]; split_ifs
  --> h✝ : i / nsub < nl
  --> ⊢ min (lina t (i / nsub) + linb t (i / nsub) * (↑i * dr) ^ 2) (lina t (i / nsub) + linb t (i / nsub) * (↑(i + 1) * dr) ^ 2) ≤ lina t (i / nsub) + linb t (i / nsub) * r ^ 2
  · rcases le_total 0 (linb t (i / nsub)) with k | k
    --> k : 0 ≤ linb t (i / nsub)
    · exact (min_le_left _ _).trans (by nlinarith)
    --> k : linb t (i / nsub) ≤ 0
    · exact (min_le_right _ _).trans (by nlinarith)
  --> h✝ : ¬i / nsub < nl  ⊢ min 0 0 ≤ 0
  · simp

lemma vertex1 {ι} (S : Finset ι) (B p : ι → ℝ) {e x : ℝ} {n : ℕ} (hn : 0 < n) (hx : 0 ≤ x ∧ x < e) : ∃ i < n + 1, (x - i * (e / n)) ^ 2 ≤ (e / n) ^ 2 ∧
    ∑ a ∈ S, B a * (x - p a) ^ 2 ≤ ∑ a ∈ S, (B a * (i * (e / n) - p a) ^ 2 + |B a| * ((e / n) ^ 2 / 4)) := by
  obtain ⟨i, hi, a, b⟩ := find_cell (fun i => i * (e / n)) n (r := x) (by simpa using hx.1) (by rw [mul_div_cancel₀ _ (by positivity)]; /-> ⊢ x < e -/ exact hx.2)
  --> i : ℕ;  hi : i < n;  a : ↑i * (e / ↑n) ≤ x;  b : x < ↑(i + 1) * (e / ↑n)
  generalize e / n = w at a b ⊢; push_cast at b
  --> w : ℝ;  a : ↑i * w ≤ x;  b : x < (↑i + 1) * w
  --> ⊢ ∃ i < n + 1, (x - ↑i * w) ^ 2 ≤ w ^ 2 ∧ ∑ a ∈ S, B a * (x - p a) ^ 2 ≤ ∑ a ∈ S, (B a * (↑i * w - p a) ^ 2 + |B a| * (w ^ 2 / 4))
  by_contra! H
  --> H : ∀ i < n + 1, (x - ↑i * w) ^ 2 ≤ w ^ 2 → ∑ a ∈ S, (B a * (↑i * w - p a) ^ 2 + |B a| * (w ^ 2 / 4)) < ∑ a ∈ S, B a * (x - p a) ^ 2
  --> ⊢ False
  have h0 := H i (by omega) (by nlinarith); have h1 := H (i + 1) (by omega) (by push_cast; /-> h0 : ∑ a ∈ S, (B a * (↑i * w - p a) ^ 2 + |B a| * (w ^ 2 / 4)) < ∑ a ∈ S, B a * (x - p a) ^ 2  ⊢ (x - (↑i + 1) * w) ^ 2 ≤ w ^ 2 -/ nlinarith)
  --> h0 : ∑ a ∈ S, (B a * (↑i * w - p a) ^ 2 + |B a| * (w ^ 2 / 4)) < ∑ a ∈ S, B a * (x - p a) ^ 2
  --> h1 : ∑ a ∈ S, (B a * (↑(i + 1) * w - p a) ^ 2 + |B a| * (w ^ 2 / 4)) < ∑ a ∈ S, B a * (x - p a) ^ 2
  have : w * ∑ a ∈ S, B a * (x - p a) ^ 2 ≤ ((i + 1) * w - x) * ∑ a ∈ S, (B a * (i * w - p a) ^ 2 + |B a| * (w ^ 2 / 4)) + (x - i * w) * ∑ a ∈ S, (B a * ((i + 1 : ℕ) * w - p a) ^ 2 + |B a| * (w ^ 2 / 4)) := by
    simp only [mul_sum, ← sum_add_distrib]; refine sum_le_sum fun k _ => ?_
    --> k : ι;  x✝ : k ∈ S
    --> ⊢ w * (B k * (x - p k) ^ 2) ≤ ((↑i + 1) * w - x) * (B k * (↑i * w - p k) ^ 2 + |B k| * (w ^ 2 / 4)) + (x - ↑i * w) * (B k * (↑(i + 1) * w - p k) ^ 2 + |B k| * (w ^ 2 / 4))
    have w0 : 0 ≤ w := by linarith
    push_cast
    --> ⊢ w * (B k * (x - p k) ^ 2) ≤ … + (x - ↑i * w) * (B k * ((↑i + 1) * w - p k) ^ 2 + |B k| * (w ^ 2 / 4))
    linarith [mul_nonneg w0 (mul_nonneg (abs_nonneg (B k)) (sq_nonneg (x - i * w - w / 2))), mul_nonneg w0 (mul_nonneg (neg_le_iff_add_nonneg.1 (neg_abs_le (B k))) (mul_nonneg (sub_nonneg.2 a) (sub_nonneg.2 b.le)))]
  linarith [mul_lt_mul_of_pos_left h0 (sub_pos.2 b), mul_le_mul_of_nonneg_left h1.le (sub_nonneg.2 a)]

lemma env_sum (h : Facts) {t} (ht : t < 4) (x : Space) (S : Finset Site) : ∑ a ∈ S, env t ‖x - site a‖ ≤ total t := by
  simp only [env, sum_add_distrib, ← mul_sum]
  --> ⊢ ∑ x_1 ∈ S, line t (jix ‖x - site x_1‖) (‖x - site x_1‖ ^ 2) + eps t * ∑ i ∈ S, rexp (-gam * ‖x - site i‖ ^ 2) ≤ total t
  refine add_le_add ?_ (mul_le_mul_of_nonneg_left (gauss_sum h x S) (eps_pos h ht).le)
  --> ⊢ ∑ x_1 ∈ S, line t (jix ‖x - site x_1‖) (‖x - site x_1‖ ^ 2) ≤ ↑(ftop t) * funit
  wlog hx : Brick x
  --> this : Facts → ∀ {t : ℕ}, t < 4 → ∀ (x : Space) (S : Finset Site), Brick x → ∑ x_1 ∈ S, line t (jix ‖x - site x_1‖) (‖x - site x_1‖ ^ 2) ≤ ↑(ftop t) * funit
  --> hx : ¬Brick x
  · obtain ⟨v, hv⟩ := exists_brick x
    --> v : Cell;  hv : Brick (x - site (v, 0))
    simpa [site_shift] using this h ht _ (S.map (shiftS v).toEmbedding) hv
  --> hx : Brick x
  obtain ⟨d0, n0, -, -, q0, f0, di0, -, nv0⟩ := h.f_pos
  --> d0 : 0 < dr;  n0 : 0 < nsub;  q0 : 0 < qunit;  f0 : 0 < funit;  di0 : 0 ≤ diam
  --> nv0 : ∀ d < 3, 0 < nv d
  have H0 : 0 < nsub * dr := by positivity
  let j (a : Site) := jix ‖x - site a‖
  let T := S.filter fun a => j a < nl
  have hj (a) (ha : a ∈ T) : j a < nl ∧ j a * (nsub * dr) ≤ ‖x - site a‖ ∧ ‖x - site a‖ < (j a + 1 : ℕ) * (nsub * dr) := by
    have l := (mem_filter.1 ha).2
    --> l : j a < nl
    have : j a = ⌊‖x - site a‖ / (nsub * dr)⌋₊ := by simp only [j, jix] at l ⊢; /-> l : (if ‖x - site a‖ < Rc then ⌊‖x - site a‖ / (↑nsub * dr)⌋₊ else nl) < nl  ⊢ (if ‖x - site a‖ < Rc then ⌊‖x - site a‖ / (↑nsub * dr)⌋₊ else nl) = ⌊‖x - site a‖ / (↑nsub * dr)⌋₊ -/ split_ifs at l ⊢ <;> omega
    refine ⟨l, ?_⟩; rw [← le_div_iff₀ H0, ← div_lt_iff₀ H0, this]; push_cast
    --> ⊢ ↑⌊‖x - site a‖ / (↑nsub * dr)⌋₊ ≤ ‖x - site a‖ / (↑nsub * dr) ∧ ‖x - site a‖ / (↑nsub * dr) < ↑⌊‖x - site a‖ / (↑nsub * dr)⌋₊ + 1
    exact ⟨Nat.floor_le (by positivity), Nat.lt_floor_add_one _⟩
  have sub : T ⊆ cand := fun a ha => by
    --> a : Site;  ha : a ∈ T  ⊢ a ∈ cand
    by_contra n; obtain ⟨l, -, b⟩ := hj a ha
    --> n : a ∉ cand;  l : j a < nl;  b : ‖x - site a‖ < ↑(j a + 1) * (↑nsub * dr)  ⊢ False
    exact (far h hx n).not_ge (b.le.trans (mul_le_mul_of_nonneg_right (Nat.cast_le.2 l) H0.le))
  obtain ⟨i0, l0, a0, b0⟩ := vertex1 T (fun a => linb t (j a)) (fun a => site a 0) (nv0 0 (by omega)) hx.1
  --> i0 : ℕ;  l0 : i0 < nv 0 + 1;  a0 : (x.ofLp 0 - ↑i0 * (sa / ↑(nv 0))) ^ 2 ≤ (sa / ↑(nv 0)) ^ 2
  --> b0 : ∑ a ∈ T, linb t (j a) * (x.ofLp 0 - (site a).ofLp 0) ^ 2 ≤ ∑ a ∈ T, (linb t (j a) * (↑i0 * (sa / ↑(nv 0)) - (site a).ofLp 0) ^ 2 + |linb t (j a)| * ((sa / ↑(nv 0)) ^ 2 / 4))
  obtain ⟨i1, l1, a1, b1⟩ := vertex1 T (fun a => linb t (j a)) (fun a => site a 1) (nv0 1 (by omega)) hx.2.1
  --> i1 : ℕ;  l1 : i1 < nv 1 + 1;  a1 : (x.ofLp 1 - ↑i1 * (sb / ↑(nv 1))) ^ 2 ≤ (sb / ↑(nv 1)) ^ 2
  --> b1 : ∑ a ∈ T, linb t (j a) * (x.ofLp 1 - (site a).ofLp 1) ^ 2 ≤ ∑ a ∈ T, (linb t (j a) * (↑i1 * (sb / ↑(nv 1)) - (site a).ofLp 1) ^ 2 + |linb t (j a)| * ((sb / ↑(nv 1)) ^ 2 / 4))
  obtain ⟨i2, l2, a2, b2⟩ := vertex1 T (fun a => linb t (j a)) (fun a => site a 2) (nv0 2 (by omega)) hx.2.2
  --> i2 : ℕ;  l2 : i2 < nv 2 + 1;  a2 : (x.ofLp 2 - ↑i2 * (sc / ↑(nv 2))) ^ 2 ≤ (sc / ↑(nv 2)) ^ 2
  --> b2 : ∑ a ∈ T, linb t (j a) * (x.ofLp 2 - (site a).ofLp 2) ^ 2 ≤ ∑ a ∈ T, (linb t (j a) * (↑i2 * (sc / ↑(nv 2)) - (site a).ofLp 2) ^ 2 + |linb t (j a)| * ((sc / ↑(nv 2)) ^ 2 / 4))
  let v : Space := !₂[i0 * (sa / nv 0), i1 * (sb / nv 1), i2 * (sc / nv 2)]
  have dd := h.f_reach.1
  --> dd : (sa / ↑(nv 0)) ^ 2 + (sb / ↑(nv 1)) ^ 2 + (sc / ↑(nv 2)) ^ 2 ≤ diam ^ 2
  have xv : ‖x - v‖ ≤ diam := le_of_sq_le_sq (by rw [nsq]; simp [v]; linarith) di0
  have s1 : ∑ a ∈ S, line t (j a) (‖x - site a‖ ^ 2) ≤ ∑ a ∈ cand, if a ∈ T then lina t (j a) + linb t (j a) * ‖v - site a‖ ^ 2 + |linb t (j a)| * (diam ^ 2 / 4) else 0 := by
    rw [sum_ite_mem, inter_eq_right.2 sub]; simp only [line]; rw [← sum_filter]
    --> ⊢ ∑ a ∈ S with j a < nl, (lina t (j a) + linb t (j a) * ‖x - site a‖ ^ 2) ≤ ∑ i ∈ T, (lina t (j i) + linb t (j i) * ‖v - site i‖ ^ 2 + |linb t (j i)| * (diam ^ 2 / 4))
    have := mul_le_mul_of_nonneg_left dd (sum_nonneg fun a (_ : a ∈ T) => abs_nonneg (linb t (j a)))
    --> this : (∑ i ∈ T, |linb t (j i)|) * ((sa / ↑(nv 0)) ^ 2 + (sb / ↑(nv 1)) ^ 2 + (sc / ↑(nv 2)) ^ 2) ≤ (∑ i ∈ T, |linb t (j i)|) * diam ^ 2
    simp only [sum_add_distrib, ← sum_mul] at b0 b1 b2
    --> b0 : ∑ x_1 ∈ T, linb t (j x_1) * (x.ofLp 0 - (site x_1).ofLp 0) ^ 2 ≤ ∑ x ∈ T, linb t (j x) * (↑i0 * (sa / ↑(nv 0)) - (site x).ofLp 0) ^ 2 + (∑ i ∈ T, |linb t (j i)|) * ((sa / ↑(nv 0)) ^ 2 / 4)
    --> b1 : ∑ x_1 ∈ T, linb t (j x_1) * (x.ofLp 1 - (site x_1).ofLp 1) ^ 2 ≤ ∑ x ∈ T, linb t (j x) * (↑i1 * (sb / ↑(nv 1)) - (site x).ofLp 1) ^ 2 + (∑ i ∈ T, |linb t (j i)|) * ((sb / ↑(nv 1)) ^ 2 / 4)
    --> b2 : ∑ x_1 ∈ T, linb t (j x_1) * (x.ofLp 2 - (site x_1).ofLp 2) ^ 2 ≤ ∑ x ∈ T, linb t (j x) * (↑i2 * (sc / ↑(nv 2)) - (site x).ofLp 2) ^ 2 + (∑ i ∈ T, |linb t (j i)|) * ((sc / ↑(nv 2)) ^ 2 / 4)
    simp [nsq, v, mul_add, sum_add_distrib, ← sum_mul]; linarith
  refine s1.trans (le_trans ?_ (mul_le_mul_of_nonneg_right (Nat.cast_le.2 (h.f_vertices i0 l0 t ht i1 l1 i2 l2)) f0.le))
  --> ⊢ (∑ a ∈ cand, if a ∈ T then lina t (j a) + linb t (j a) * ‖v - site a‖ ^ 2 + |linb t (j a)| * (diam ^ 2 / 4) else 0) ≤ ↑(∑ s ∈ range 2, ∑ K ∈ range (2 * mc 2 + 1), ∑ J ∈ range (2 * mc 1 + 1), frow t i0 J (qy i1 J s + qz i2 K s)) * funit
  have row (J q) : frow t i0 J q = ∑ I ∈ range (2 * mc 0 + 1), fup t (qx i0 (2 * I + J) + q) := by
    rw [frow]; split_ifs with l; swap; /-> l : ¬qtop t ≤ q  ⊢ … = ∑ I ∈ range (2 * mc 0 + 1), fup t (qx i0 (2 * I + J) + q) -/ · rfl
    --> l : qtop t ≤ q
    --> ⊢ (2 * mc 0 + 1) * fup t q = ∑ I ∈ range (2 * mc 0 + 1), fup t (qx i0 (2 * I + J) + q)
    simp [fup, l, le_add_left l]
  rw [sum_cand, sum_range (n := 2)]; simp only [row, ← Nat.add_assoc, Nat.cast_sum, sum_mul]
  refine sum_le_sum fun s _ => sum_le_sum fun K hK => sum_le_sum fun J hJ => sum_le_sum fun I hI => ?_
  --> s : Fin 2;  x✝ : s ∈ univ;  K : ℕ;  hK : K ∈ range (2 * mc 2 + 1);  J : ℕ
  --> hJ : J ∈ range (2 * mc 1 + 1);  I : ℕ;  hI : I ∈ range (2 * mc 0 + 1)
  --> ⊢ (if ((↑I - ↑(mc 0), ↑J - ↑(mc 1), ↑K - ↑(mc 2)), s) ∈ T then lina t (j ((↑I - ↑(mc 0), ↑J - ↑(mc 1), ↑K - ↑(mc 2)), s)) + linb t (j ((↑I - ↑(mc 0), ↑J - ↑(mc 1), ↑K - ↑(mc 2)), s)) * ‖v - site ((↑I - ↑(mc 0), ↑J - ↑(mc 1), ↑K - ↑(mc 2)), s)‖ ^ 2 + |linb t (j ((↑I - ↑(mc 0), ↑J - ↑(mc 1), ↑K - ↑(mc 2)), s))| * (diam ^ 2 / 4) else 0) ≤ ↑(fup t (qx i0 (2 * I + J) + qy i1 J ↑s + qz i2 K ↑s)) * funit
  simp only [mem_range] at hK hJ hI
  --> hK : K < 2 * mc 2 + 1;  hJ : J < 2 * mc 1 + 1;  hI : I < 2 * mc 0 + 1
  have qq : |‖v - site ((I - mc 0, J - mc 1, K - mc 2), s)‖ ^ 2 / qunit - (qx i0 (2 * I + J) + qy i1 J s + qz i2 K s : ℕ)| ≤ 2 := by
    have := (abs_add_three _ _ _).trans (add_le_add_three (h.f_qx i0 l0 (2 * I + J) (by omega)) (h.f_qy i1 l1 J hJ s s.2) (h.f_qz i2 l2 K hK s s.2))
    --> this : |(↑i0 * (sa / ↑(nv 0)) - (↑(2 * I + J) / 2 - ↑(mc 0) - ↑(mc 1) / 2) * sa) ^ 2 / qunit - ↑(qx i0 (2 * I + J)) + ((↑i1 * (sb / ↑(nv 1)) - (↑J - ↑(mc 1) + 2 / 3 * ↑↑s) * sb) ^ 2 / qunit - ↑(qy i1 J ↑s)) + ((↑i2 * (sc / ↑(nv 2)) - (↑K - ↑(mc 2) + ↑↑s / 2) * sc) ^ 2 / qunit - ↑(qz i2 K ↑s))| ≤ 2 / 3 + 2 / 3 + 2 / 3
    refine le_trans (le_of_eq (congrArg _ ?_)) (this.trans (by norm_num))
    --> ⊢ … = (↑i0 * (sa / ↑(nv 0)) - (↑(2 * I + J) / 2 - ↑(mc 0) - ↑(mc 1) / 2) * sa) ^ 2 / qunit - ↑(qx i0 (2 * I + J)) + ((↑i1 * (sb / ↑(nv 1)) - (↑J - ↑(mc 1) + 2 / 3 * ↑↑s) * sb) ^ 2 / qunit - ↑(qy i1 J ↑s)) + ((↑i2 * (sc / ↑(nv 2)) - (↑K - ↑(mc 2) + ↑↑s / 2) * sc) ^ 2 / qunit - ↑(qz i2 K ↑s))
    simp [nsq, v, site]; ring
  generalize (((I - mc 0, J - mc 1, K - mc 2), s) : Site) = a at qq ⊢
  --> a : Cell × Fin 2
  --> qq : |‖v - site a‖ ^ 2 / qunit - ↑(qx i0 (2 * I + J) + qy i1 J ↑s + qz i2 K ↑s)| ≤ 2
  --> ⊢ (if a ∈ T then lina t (j a) + linb t (j a) * ‖v - site a‖ ^ 2 + |linb t (j a)| * (diam ^ 2 / 4) else 0) ≤ …
  generalize qx i0 (2 * I + J) + qy i1 J s + qz i2 K s = q at qq ⊢
  --> q : ℕ;  qq : |‖v - site a‖ ^ 2 / qunit - ↑q| ≤ 2  ⊢ … ≤ ↑(fup t q) * funit
  split_ifs with ha; swap; /-> ha : a ∉ T  ⊢ 0 ≤ ↑(fup t q) * funit -/ · positivity
  --> ha : a ∈ T
  --> ⊢ lina t (j a) + linb t (j a) * ‖v - site a‖ ^ 2 + |linb t (j a)| * (diam ^ 2 / 4) ≤ ↑(fup t q) * funit
  obtain ⟨l, r0, r1⟩ := hj a ha; obtain ⟨w0, w1⟩ := h.f_window _ l
  --> l : j a < nl;  r0 : ↑(j a) * (↑nsub * dr) ≤ ‖x - site a‖
  --> r1 : ‖x - site a‖ < ↑(j a + 1) * (↑nsub * dr)
  --> w0 : wlo (j a) = 0 ∨ diam ≤ ↑(j a) * (↑nsub * dr) ∧ ↑(wlo (j a) + 2) ≤ (↑(j a) * (↑nsub * dr) - diam) ^ 2 / qunit
  --> w1 : (↑(j a + 1) * (↑nsub * dr) + diam) ^ 2 / qunit + 2 < ↑(wlo (j a) + wlen (j a))
  have tr := abs_norm_sub_norm_le (x - site a) (v - site a); rw [sub_sub_sub_cancel_right] at tr
  --> tr : |‖x - site a‖ - ‖v - site a‖| ≤ ‖x - v‖
  obtain ⟨t0, t1⟩ := abs_le.1 (tr.trans xv); obtain ⟨u0, u1⟩ := abs_le.1 qq
  --> t0 : -diam ≤ ‖x - site a‖ - ‖v - site a‖;  t1 : ‖x - site a‖ - ‖v - site a‖ ≤ diam
  --> u0 : -2 ≤ ‖v - site a‖ ^ 2 / qunit - ↑q;  u1 : ‖v - site a‖ ^ 2 / qunit - ↑q ≤ 2
  have lo : wlo (j a) ≤ q := by
    rcases w0 with w | ⟨w, w'⟩; /-> w : wlo (j a) = 0 -/ · omega
    --> w : diam ≤ ↑(j a) * (↑nsub * dr);  w' : ↑(wlo (j a) + 2) ≤ (↑(j a) * (↑nsub * dr) - diam) ^ 2 / qunit
    have : (j a * (nsub * dr) - diam) ^ 2 / qunit ≤ ‖v - site a‖ ^ 2 / qunit := by gcongr <;> linarith
    exact_mod_cast (by push_cast at w'; linarith : (wlo (j a) : ℝ) ≤ q)
  have hi : q < wlo (j a) + wlen (j a) := by
    have : ‖v - site a‖ ^ 2 / qunit ≤ ((j a + 1 : ℕ) * (nsub * dr) + diam) ^ 2 / qunit := by gcongr; /-> ⊢ ‖v - site a‖ ≤ ↑(j a + 1) * (↑nsub * dr) + diam -/ linarith
    exact Nat.cast_lt (α := ℝ).1 (by linarith)
  have := h.f_lines _ l t ht (q - wlo (j a)) (by omega)
  --> this : lina t (j a) + linb t (j a) * (↑(wlo (j a) + (q - wlo (j a))) * qunit) + |linb t (j a)| * (2 * qunit + diam ^ 2 / 4) ≤ ↑(fup t (wlo (j a) + (q - wlo (j a)))) * funit
  rw [Nat.add_sub_cancel' lo] at this
  --> this : lina t (j a) + linb t (j a) * (↑q * qunit) + |linb t (j a)| * (2 * qunit + diam ^ 2 / 4) ≤ ↑(fup t q) * funit
  have e := mul_le_mul_of_nonneg_right ((le_abs_self _).trans ((abs_mul _ _).trans_le (mul_le_mul_of_nonneg_left qq (abs_nonneg (linb t (j a)))))) q0.le
  --> e : linb t (j a) * (‖v - site a‖ ^ 2 / qunit - ↑q) * qunit ≤ |linb t (j a)| * 2 * qunit
  rw [mul_assoc, sub_mul, div_mul_cancel₀ _ q0.ne'] at e
  --> e : linb t (j a) * (‖v - site a‖ ^ 2 - ↑q * qunit) ≤ |linb t (j a)| * 2 * qunit
  linarith

def Hpair (r : ℝ) : ℝ := gs 9 (r ^ 2) + (Zn : ℝ) ^ 2 * (cerf (t0 + 2 * sig) r / r)
lemma Hpair_tail (h : Facts) (x : Space) (S : Finset Site) {R : ℝ} (H : ∀ b ∈ S, R ≤ ‖x - site b‖ ^ 2) : -|gtail 9 gam R| * Cg ≤ ∑ b ∈ S, Hpair ‖x - site b‖ := by
  refine (mul_le_mul_of_nonpos_left (gauss_sum h x S) (by simp)).trans ?_
  --> ⊢ -|gtail 9 gam R| * ∑ a ∈ S, rexp (-gam * ‖x - site a‖ ^ 2) ≤ ∑ b ∈ S, Hpair ‖x - site b‖
  rw [mul_sum]; refine sum_le_sum fun b hb => le_add_of_le_of_nonneg (le_trans ?_ (gtail_le (fun j hj => .inl (h.f_ptail j hj)) (H b hb))) ?_
  --> b : Site;  hb : b ∈ S
  --> ⊢ -|gtail 9 gam R| * rexp (-gam * ‖x - site b‖ ^ 2) ≤ gtail 9 gam R * rexp (-gam * ‖x - site b‖ ^ 2)
  · gcongr; /-> ⊢ -|gtail 9 gam R| ≤ gtail 9 gam R -/ exact neg_abs_le _
  --> b : Site;  hb : b ∈ S  ⊢ 0 ≤ ↑Zn ^ 2 * (cerf (t0 + 2 * sig) ‖x - site b‖ / ‖x - site b‖)
  · have := cerf_nonneg (t0 + 2 * sig) ‖x - site b‖; /-> this : 0 ≤ cerf (t0 + 2 * sig) ‖x - site b‖ -/ positivity
lemma Hpair_sum (h : Facts) (a : Site) (S : Finset Site) (H : ∀ b ∈ cand, (b.1 + a.1, b.2) ∈ S) : Epair ≤ ∑ b ∈ S, Hpair ‖site a - site b‖ := by
  obtain ⟨v, u⟩ := a
  --> v : Cell;  u : Fin 2;  H : ∀ b ∈ cand, (b.1 + (v, u).1, b.2) ∈ S
  --> ⊢ Epair ≤ ∑ b ∈ S, Hpair ‖site (v, u) - site b‖
  have sub : cand ⊆ S.map (shiftS v).toEmbedding := fun b hb => mem_map.2 ⟨_, H b hb, by simp [shiftS]⟩
  have e : ∑ b ∈ S, Hpair ‖site (v, u) - site b‖ = ∑ b ∈ S.map (shiftS v).toEmbedding, Hpair ‖site (0, u) - site b‖ := by
    rw [show ((0, u) : Site) = shiftS v (v, u) by simp [shiftS]]; /-> ⊢ … = ∑ b ∈ map (shiftS v).toEmbedding S, Hpair ‖site ((shiftS v) (v, u)) - site b‖ -/ simp [site_shift]
  have br : Brick (site (0, u)) := by
    have := sa_pos; have := sb_pos; have := sc_pos
    --> this✝¹ : 0 < sa;  this✝ : 0 < sb;  this : 0 < sc
    fin_cases u <;> simp [Brick, site] <;> and_intros <;> linarith
  have t := Hpair_tail h (site (0, u)) (S.map (shiftS v).toEmbedding \ cand) (R := Rf ^ 2) fun b hb =>
    pow_le_pow_left₀ (by have := h.f_pos.1; unfold Rf; positivity) (far h br (mem_sdiff.1 hb).2).le 2
  --> t : -|gtail 9 gam (Rf ^ 2)| * Cg ≤ ∑ b ∈ map (shiftS v).toEmbedding S \ cand, Hpair ‖site (0, u) - site b‖
  have c : ∑ b ∈ cand, Hpair ‖site (0, u) - site b‖ = pairsum u := by
    rw [sum_cand, pairsum, sum_range (n := 2)]; sc! s K J I
    --> s : Fin 2;  hs : s ∈ univ;  K : ℕ;  hK : K ∈ range (2 * mc 2 + 1);  J : ℕ
    --> hJ : J ∈ range (2 * mc 1 + 1);  I : ℕ;  hI : I ∈ range (2 * mc 0 + 1)
    --> ⊢ Hpair ‖site (0, u) - site ((↑I - ↑(mc 0), ↑J - ↑(mc 1), ↑K - ↑(mc 2)), s)‖ = pairterm (↑u) (↑s) K J I
    have : ((I - mc 0 + (J - mc 1) / 2) * sa) ^ 2 + ((J - mc 1 + 2 / 3 * ((s : ℕ) - (u : ℕ))) * sb) ^ 2 + ((K - mc 2 + ((s : ℕ) - (u : ℕ)) / 2) * sc) ^ 2 = ‖site (0, u) - site ((I - mc 0, J - mc 1, K - mc 2), s)‖ ^ 2 := by
      simp [nsq, site]; /-> ⊢ … = ((↑I - ↑(mc 0) + (↑J - ↑(mc 1)) / 2) * sa) ^ 2 + (2 / 3 * ↑↑u * sb - (↑J - ↑(mc 1) + 2 / 3 * ↑↑s) * sb) ^ 2 + (↑↑u / 2 * sc - (↑K - ↑(mc 2) + ↑↑s / 2) * sc) ^ 2 -/ ring
    simp only [pairterm, this, sqrt_sq (norm_nonneg _), Hpair]; split_ifs with k
    --> k : ↑s = ↑u ∧ K = mc 2 ∧ J = mc 1 ∧ I = mc 0
    --> ⊢ gs 9 (… ^ 2) + ↑Zn ^ 2 * (cerf (t0 + 2 * sig) ‖site (0, u) - site ((↑I - ↑(mc 0), ↑J - ↑(mc 1), ↑K - ↑(mc 2)), s)‖ / ‖site (0, u) - site ((↑I - ↑(mc 0), ↑J - ↑(mc 1), ↑K - ↑(mc 2)), s)‖) = gs 9 (‖site (0, u) - site ((↑I - ↑(mc 0), ↑J - ↑(mc 1), ↑K - ↑(mc 2)), s)‖ ^ 2) + 0
    · obtain ⟨k, rfl, rfl, rfl⟩ := k; simp [Fin.ext k, Prod.mk_zero_zero]
    --> k : ¬(↑s = ↑u ∧ K = mc 2 ∧ J = mc 1 ∧ I = mc 0)  ⊢ (long)
    · rfl
  have m : min (pairsum 0) (pairsum 1) ≤ pairsum u := by fin_cases u <;> simp
  rw [e, ← sum_sdiff sub, c, Epair]; /-> ⊢ min (pairsum 0) (pairsum 1) - |gtail 9 gam (Rf ^ 2)| * Cg ≤ ∑ x ∈ map (shiftS v).toEmbedding S \ cand, Hpair ‖site (0, u) - site x‖ + pairsum ↑u -/ linarith

end Be
end

/-! A pointwise lower bound on the Coulomb energy, by local repulsions, local squares and a one-body potential. -/
noncomputable section
namespace Be
open MeasureTheory Finset Real Numerics

lemma w_lower (h : Facts) {r : ℝ} (hr : 0 ≤ r) : 0 < gs 0 (r ^ 2) ∧ (0 < r → 1 / gs 0 (r ^ 2) ≤ cerf t0 r / r + gs 7 (r ^ 2)) := by
  suffices ∃ f w, 0 < f ∧ 1 ≤ w * f ∧ f ≤ gs 0 (r ^ 2) ∧ (0 < r → w ≤ cerf t0 r / r + gs 7 (r ^ 2)) by
    --> this : ∃ f w, 0 < f ∧ 1 ≤ w * f ∧ f ≤ gs 0 (r ^ 2) ∧ (0 < r → w ≤ cerf t0 r / r + gs 7 (r ^ 2))
    obtain ⟨f, w, a, b, c, d⟩ := this
    --> f w : ℝ;  a : 0 < f;  b : 1 ≤ w * f;  c : f ≤ gs 0 (r ^ 2)
    --> d : 0 < r → w ≤ cerf t0 r / r + gs 7 (r ^ 2)
    exact ⟨a.trans_le c, fun r0 => (one_div_le_one_div_of_le a c).trans (((div_le_iff₀ a).2 b).trans (d r0))⟩
  rcases lt_or_ge r Rc with k | k
  --> k : r < Rc
  · obtain ⟨i, hi, a, b⟩ := fine_cell h hr k; obtain ⟨s0, s1⟩ := fine_sq h a b
    --> i : ℕ;  hi : i < nf;  a : ↑i * dr ≤ r;  b : r < ↑(i + 1) * dr;  s0 : (↑i * dr) ^ 2 ≤ r ^ 2
    --> s1 : r ^ 2 ≤ (↑(i + 1) * dr) ^ 2
    exact ⟨_, _, (h.f_wgrid i hi).1, (h.f_wgrid i hi).2, glo_le 0 s0 s1, fun r0 => add_le_add (div_le_div₀ (cerf_nonneg _ _) (cerf_anti _ b.le) r0 b.le) (glo_le 7 s0 s1)⟩
  --> k : Rc ≤ r
  obtain ⟨a, b, c, d⟩ := h.f_wtail; obtain ⟨t, -, l, -⟩ := h.f_ewald
  --> a : ge 0 0 ≤ -gw ∧ ∀ j < gn 0, ge 0 0 ≤ ge 0 j;  b : ∀ j < gn 7, gw ≤ ge 7 j ∨ 0 ≤ gc 7 j
  --> c : 0 < gtop 0 (-gw) (Rc ^ 2)
  --> d : 1 ≤ ((lam - 1) / (√π * √t0) + gtail 7 gw (Rc ^ 2)) * gtop 0 (-gw) (Rc ^ 2);  t : 0 < t0
  --> l : 1 ≤ lam
  have s := pow_le_pow_left₀ (Rc_pos h).le k 2
  --> s : Rc ^ 2 ≤ r ^ 2
  refine ⟨_, ((lam - 1) / (√π * √t0) + gtail 7 gw (Rc ^ 2)) * exp (-gw * r ^ 2), by positivity, ?_, gtop_le a c s, fun r0 => ?_⟩
  --> ⊢ 1 ≤ ((lam - 1) / (√π * √t0) + gtail 7 gw (Rc ^ 2)) * rexp (-gw * r ^ 2) * (gtop 0 (-gw) (Rc ^ 2) * rexp (- -gw * r ^ 2))
  · rw [mul_mul_mul_comm, ← exp_add]; /-> ⊢ 1 ≤ … * gtop 0 (-gw) (Rc ^ 2) * rexp (-gw * r ^ 2 + - -gw * r ^ 2) -/ simpa using d
  --> r0 : 0 < r
  --> ⊢ ((lam - 1) / (√π * √t0) + gtail 7 gw (Rc ^ 2)) * rexp (-gw * r ^ 2) ≤ cerf t0 r / r + gs 7 (r ^ 2)
  rw [add_mul]; refine add_le_add ((le_div_iff₀ r0).2 ?_) (gtail_le b s)
  --> ⊢ (lam - 1) / (√π * √t0) * rexp (-gw * r ^ 2) * r ≤ cerf t0 r
  have x0 : 0 ≤ r / (2 * √t0) := by positivity
  refine le_trans (le_of_eq ?_) (erf_lt x0 (le_mul_of_one_le_left x0 l))
  --> ⊢ … = 2 / √π * rexp (-(lam * (r / (2 * √t0))) ^ 2) * (lam * (r / (2 * √t0)) - r / (2 * √t0))
  rw [show -(lam * (r / (2 * √t0))) ^ 2 = -gw * r ^ 2 by simp only [gw, mul_pow, div_pow, sq_sqrt t.le]; ring]; /-> ⊢ … = 2 / √π * rexp (-gw * r ^ 2) * … -/ ring

lemma theta_le (h : Facts) {t} (ht : t < 2) {r : ℝ} (hr : 0 ≤ r) : 0 < gs (t + 1) (r ^ 2) ∧ 1 / gs (t + 1) (r ^ 2) ≤ env t r := by
  suffices ∃ f w, 0 < f ∧ 1 ≤ w * f ∧ f ≤ gs (t + 1) (r ^ 2) ∧ w ≤ env t r by
    --> this : ∃ f w, 0 < f ∧ 1 ≤ w * f ∧ f ≤ gs (t + 1) (r ^ 2) ∧ w ≤ env t r
    obtain ⟨f, w, a, b, c, d⟩ := this
    --> f w : ℝ;  a : 0 < f;  b : 1 ≤ w * f;  c : f ≤ gs (t + 1) (r ^ 2);  d : w ≤ env t r
    exact ⟨a.trans_le c, (one_div_le_one_div_of_le a c).trans (((div_le_iff₀ a).2 b).trans d)⟩
  rcases lt_or_ge r Rc with k | k
  --> k : r < Rc
  · obtain ⟨i, hi, a, b⟩ := fine_cell h hr k; obtain ⟨s0, s1⟩ := fine_sq h a b
    --> i : ℕ;  hi : i < nf;  a : ↑i * dr ≤ r;  b : r < ↑(i + 1) * dr;  s0 : (↑i * dr) ^ 2 ≤ r ^ 2
    --> s1 : r ^ 2 ≤ (↑(i + 1) * dr) ^ 2
    exact ⟨_, _, (h.f_ggrid i hi t ht).1, (h.f_ggrid i hi t ht).2, glo_le _ s0 s1, elo_le h (by omega) k a b⟩
  --> k : Rc ≤ r
  obtain ⟨a, b⟩ := h.f_gtail t ht
  --> a : ge (t + 1) 0 ≤ -gam ∧ ∀ j < gn (t + 1), ge (t + 1) 0 ≤ ge (t + 1) j
  --> b : 1 ≤ eps t * gtop (t + 1) (-gam) (Rc ^ 2)
  have := pos_of_mul_pos_right (one_pos.trans_le b) (eps_pos h (t := t) (by omega)).le
  --> this : 0 < gtop (t + 1) (-gam) (Rc ^ 2)
  refine ⟨_, _, by positivity, ?_, gtop_le a this (pow_le_pow_left₀ (Rc_pos h).le k 2), (env_far k t).ge⟩
  --> ⊢ 1 ≤ eps t * rexp (-gam * r ^ 2) * (gtop (t + 1) (-gam) (Rc ^ 2) * rexp (- -gam * r ^ 2))
  rw [mul_mul_mul_comm, ← exp_add]; /-> ⊢ 1 ≤ eps t * gtop (t + 1) (-gam) (Rc ^ 2) * rexp (-gam * r ^ 2 + - -gam * r ^ 2) -/ simpa using b
lemma theta_sum (h : Facts) {t} (ht : t < 2) (x : Space) (S : Finset Site) : ∑ a ∈ S, 1 / gs (t + 1) (‖x - site a‖ ^ 2) ≤ 1 :=
  (sum_le_sum fun a _ => (theta_le h ht (norm_nonneg _)).2).trans ((env_sum h (by omega) x S).trans (h.f_partition t (by omega)))

def Va (r : ℝ) : ℝ := gs 8 (r ^ 2) - Zn * (cerf (t0 + sig) r / r)
lemma Va_far (h : Facts) {r : ℝ} (k : Rc ≤ r) : -eps 3 * exp (-gam * r ^ 2) ≤ Va r := by
  obtain ⟨a, b⟩ := h.f_vtail; obtain ⟨t, s, -, g⟩ := h.f_ewald
  --> a : ∀ j < gn 8, gam ≤ ge 8 j ∨ 0 ≤ gc 8 j
  --> b : ↑Zn / Rc * rexp ((gam - 1 / (4 * (t0 + sig))) * Rc ^ 2) ≤ eps 3 + gtail 8 gam (Rc ^ 2)
  --> t : 0 < t0;  s : 0 ≤ sig;  g : gam ≤ 1 / (4 * (t0 + sig))
  have R := Rc_pos h; have r0 := R.trans_le k; have sq := pow_le_pow_left₀ R.le k 2
  --> R : 0 < Rc;  r0 : 0 < r;  sq : Rc ^ 2 ≤ r ^ 2
  have c : cerf (t0 + sig) r ≤ exp ((gam - 1 / (4 * (t0 + sig))) * Rc ^ 2) * exp (-gam * r ^ 2) := by
    refine (erf_ge (by positivity)).trans ?_
    --> ⊢ rexp (-(r / (2 * √(t0 + sig))) ^ 2) ≤ rexp ((gam - 1 / (4 * (t0 + sig))) * Rc ^ 2) * rexp (-gam * r ^ 2)
    rw [← exp_add, exp_le_exp, div_pow, mul_pow, sq_sqrt (by positivity), div_eq_mul_one_div, show (2 : ℝ) ^ 2 = 4 by norm_num]; /-> ⊢ -(r ^ 2 * (1 / (4 * (t0 + sig)))) ≤ (gam - 1 / (4 * (t0 + sig))) * Rc ^ 2 + -gam * r ^ 2 -/ nlinarith
  have c := mul_le_mul_of_nonneg_left (div_le_div₀ (by positivity) c R k) Zn.cast_nonneg
  --> c : ↑Zn * (cerf (t0 + sig) r / r) ≤ ↑Zn * (… / Rc)
  rw [Va]; /-> ⊢ -eps 3 * rexp (-gam * r ^ 2) ≤ gs 8 (r ^ 2) - ↑Zn * (cerf (t0 + sig) r / r) -/ linear_combination gtail_le a sq + c + mul_le_mul_of_nonneg_right b (exp_pos (-gam * r ^ 2)).le
lemma well_le (h : Facts) {r : ℝ} (hr : 0 < r) : stepf stiff r ≤ eta / 2 * env 2 r ∧ well r ≤ Va r + env 3 r := by
  have e0 := h.f_cells.1; have d := h.f_pos.1
  --> e0 : 0 ≤ eta;  d : 0 < dr
  rcases stepf_cases h hr.le with ⟨k, z⟩ | ⟨k, c, hc, c0, c1, z⟩
  --> k : Rc ≤ r;  z : ∀ (A : ℕ → ℝ), stepf A r = 0
  · have := eps_pos h (t := 2) (by omega)
    --> this : 0 < eps 2
    simp only [well, z, env_far k, zero_div]; /-> ⊢ 0 ≤ eta / 2 * (eps 2 * rexp (-gam * r ^ 2)) ∧ 0 - 0 ≤ Va r + eps 3 * rexp (-gam * r ^ 2) -/ exact ⟨by positivity, by linarith [Va_far h k]⟩
  --> k : r < Rc;  c : ℕ;  hc : c < nc;  c0 : rn c ≤ r;  c1 : r < rn (c + 1)
  --> z : ∀ (A : ℕ → ℝ), stepf A r = A c
  obtain ⟨i, -, a, b⟩ := fine_cell h hr.le k; obtain ⟨s0, s1⟩ := fine_sq h a b
  --> i : ℕ;  a : ↑i * dr ≤ r;  b : r < ↑(i + 1) * dr;  s0 : (↑i * dr) ^ 2 ≤ r ^ 2
  --> s1 : r ^ 2 ≤ (↑(i + 1) * dr) ^ 2
  have i0 := Nat.cast_lt.1 (lt_of_mul_lt_mul_right (c0.trans_lt b) d.le)
  --> i0 : node c < i + 1
  have i1 := Nat.cast_lt.1 (lt_of_mul_lt_mul_right (a.trans_lt c1) d.le)
  --> i1 : i < node (c + 1)
  have := h.f_vgrid c hc (i - node c) (by omega); rw [Nat.add_sub_cancel' (by omega)] at this
  --> this : th c ≤ elo 2 i ∧ 0 ≤ vcheck c i
  simp only [well, z]
  --> ⊢ stiff c ≤ eta / 2 * env 2 r ∧ wa c - wz c / r ≤ Va r + env 3 r
  refine ⟨mul_le_mul_of_nonneg_left (this.1.trans (elo_le h (by omega) k a b)) (by positivity), ?_⟩
  --> ⊢ wa c - wz c / r ≤ Va r + env 3 r
  have v := this.2; simp only [vcheck] at v
  --> v : 0 ≤ min ((glo 8 ((↑i * dr) ^ 2) ((↑(i + 1) * dr) ^ 2) + elo 3 i - wa c) * (↑i * dr)) ((glo 8 ((↑i * dr) ^ 2) ((↑(i + 1) * dr) ^ 2) + elo 3 i - wa c) * (↑(i + 1) * dr)) + wz c - ↑Zn * cerf (t0 + sig) (↑i * dr)
  have m := min_mul_le (glo 8 ((i * dr) ^ 2) (((i + 1 : ℕ) * dr) ^ 2) + elo 3 i - wa c) a b.le
  --> m : min ((glo 8 ((↑i * dr) ^ 2) ((↑(i + 1) * dr) ^ 2) + elo 3 i - wa c) * (↑i * dr)) ((glo 8 ((↑i * dr) ^ 2) ((↑(i + 1) * dr) ^ 2) + elo 3 i - wa c) * (↑(i + 1) * dr)) ≤ (glo 8 ((↑i * dr) ^ 2) ((↑(i + 1) * dr) ^ 2) + elo 3 i - wa c) * r
  have z := mul_le_mul_of_nonneg_left (cerf_anti (t0 + sig) a) Zn.cast_nonneg
  --> z : ↑Zn * cerf (t0 + sig) r ≤ ↑Zn * cerf (t0 + sig) (↑i * dr)
  have : (Zn * cerf (t0 + sig) r - wz c) / r ≤ glo 8 ((i * dr) ^ 2) (((i + 1 : ℕ) * dr) ^ 2) + elo 3 i - wa c := by rw [div_le_iff₀ hr]; /-> ⊢ ↑Zn * cerf (t0 + sig) r - wz c ≤ (glo 8 ((↑i * dr) ^ 2) ((↑(i + 1) * dr) ^ 2) + elo 3 i - wa c) * r -/ linarith
  rw [Va]; /-> ⊢ wa c - wz c / r ≤ gs 8 (r ^ 2) - ↑Zn * (cerf (t0 + sig) r / r) + env 3 r -/ linear_combination this + glo_le 8 s0 s1 + elo_le h (t := 3) (by omega) k a b

def Lr (t r : ℝ) : ℝ := if r = 0 then 1 / (√π * √t) else erf (r / (2 * √t)) / r
lemma Lr_psd {ι} [Fintype ι] (q s : ι → ℝ) (x : ι → Space) (hs : ∀ i, 0 ≤ s i) {t : ℝ} (ht : 0 < t) :
    0 ≤ ∑ i, ∑ j, q i * q j * Lr (t + (s i + s j)) ‖x i - x j‖ := by
  have d (r) {t : ℝ} (ht : 0 < t) : HasDerivAt (Lr · r) (-(exp (-(1 / (4 * t)) * r ^ 2) / (2 * √π * √t ^ 3))) t := by
    have ds := hasDerivAt_sqrt ht.ne'
    --> ds : HasDerivAt (fun x => √x) (1 / (2 * √t)) t
    unfold Lr; split_ifs with r0
    --> r0 : r = 0
    --> ⊢ HasDerivAt (fun x => 1 / (√π * √x)) (-(rexp (-(1 / (4 * t)) * r ^ 2) / (2 * √π * √t ^ 3))) t
    · exact ((hasDerivAt_const t 1).fun_div (ds.const_mul √π) (by positivity)).congr_deriv (by simp [r0]; /-> ⊢ -(√π * ((√t)⁻¹ * 2⁻¹)) / (√π * √t) ^ 2 = -((√t ^ 3)⁻¹ * ((√π)⁻¹ * 2⁻¹)) -/ field_simp)
    --> r0 : ¬r = 0
    --> ⊢ HasDerivAt (fun x => erf (r / (2 * √x)) / r) (-(rexp (-(1 / (4 * t)) * r ^ 2) / (2 * √π * √t ^ 3))) t
    · refine (((erf_deriv _).comp t ((hasDerivAt_const t r).fun_div (ds.const_mul 2) (by positivity))).div_const r).congr_deriv ?_
      --> ⊢ 2 / √π * rexp (-(r / (2 * √t)) ^ 2) * ((0 * (2 * √t) - r * (2 * (1 / (2 * √t)))) / (2 * √t) ^ 2) / r = -…
      rw [show -(r / (2 * √t)) ^ 2 = -(1 / (4 * t)) * r ^ 2 by rw [div_pow, mul_pow, sq_sqrt ht.le]; /-> ⊢ -(r ^ 2 / (2 ^ 2 * t)) = -(1 / (4 * t)) * r ^ 2 -/ ring]
      --> ⊢ 2 / √π * rexp (-(1 / (4 * t)) * r ^ 2) * … / r = …
      generalize exp _ = E; field_simp; /-> E : ℝ  ⊢ E * (2 * 0 * √t ^ 2 - r) = -(E * r) -/ ring
  have D {t : ℝ} (ht : 0 < t) := HasDerivAt.fun_sum (u := univ) fun i _ => HasDerivAt.fun_sum (u := univ) fun j _ =>
    ((d ‖x i - x j‖ (add_pos_of_pos_of_nonneg ht (add_nonneg (hs i) (hs j)))).comp_add_const t (s i + s j)).const_mul (q i * q j)
  --> D : ∀ {t : ℝ}, 0 < t → HasDerivAt (fun y => ∑ i, ∑ i_1, q i * q i_1 * Lr (y + (s i + s i_1)) ‖x i - x i_1‖) (∑ i, ∑ i_1, q i * q i_1 * -(rexp (-(1 / (4 * (t + (s i + s i_1)))) * ‖x i - x i_1‖ ^ 2) / (2 * √π * √(t + (s i + s i_1)) ^ 3))) t
  have anti := antitoneOn_of_hasDerivWithinAt_nonpos (convex_Ioi 0) (fun t ht => (D ht).continuousAt.continuousWithinAt)
    (fun t ht => (D (interior_subset ht)).hasDerivWithinAt) fun t ht => by
    --> ht✝ : 0 < t✝;  ht : t ∈ interior (Set.Ioi 0)
    --> ⊢ ∑ i, ∑ i_1, q i * q i_1 * -(rexp (-(1 / (4 * (t + (s i + s i_1)))) * ‖x i - x i_1‖ ^ 2) / (2 * √π * √(t + (s i + s i_1)) ^ 3)) ≤ 0
    have ht : 0 < t := interior_subset ht
    obtain ⟨w, w0, hw⟩ : ∃ w : ι → ℝ, (∀ i, 0 < w i) ∧ ∀ i, w i ^ 2 = t / 2 + s i := ⟨fun i => √(t / 2 + s i), fun i => by have := hs i; positivity, fun i => sq_sqrt (by linarith [hs i])⟩
    have a0 (i) : 0 < 1 / (4 * w i ^ 2) := by have := w0 i; /-> this : 0 < w i -/ positivity
    have := (HI.sum univ fun i _ => HI.sum univ fun j _ => (conv_gauss (a0 i) (a0 j) (x i) (x j)).mul (q i / w i ^ 3 * (q j / w j ^ 3))).nonneg fun z => by
      --> z : Space
      --> ⊢ 0 ≤ ∑ i, ∑ i_1, q i / w i ^ 3 * (q i_1 / w i_1 ^ 3) * (rexp (-(1 / (4 * w i ^ 2)) * ‖z - x i‖ ^ 2) * rexp (-(1 / (4 * w i_1 ^ 2)) * ‖z - x i_1‖ ^ 2))
      refine (mul_self_nonneg (∑ i, q i / w i ^ 3 * exp (-(1 / (4 * w i ^ 2)) * ‖z - x i‖ ^ 2))).trans_eq ?_; rw [sum_mul_sum]; sc! i j; /-> i : ι;  hi : i ∈ univ;  j : ι;  hj : j ∈ univ  ⊢ q i / w i ^ 3 * … * (q j / w j ^ 3 * rexp (-(1 / (4 * w j ^ 2)) * ‖z - x j‖ ^ 2)) = q i / w i ^ 3 * (q j / w j ^ 3) * (rexp (-(1 / (4 * w i ^ 2)) * ‖z - x i‖ ^ 2) * rexp (-(1 / (4 * w j ^ 2)) * ‖z - x j‖ ^ 2)) -/ ring
    --> this : 0 ≤ ∑ i, ∑ i_1, q i / w i ^ 3 * (q i_1 / w i_1 ^ 3) * (g3 (1 / (4 * w i ^ 2) + 1 / (4 * w i_1 ^ 2)) * rexp (-(1 / (4 * w i ^ 2) * (1 / (4 * w i_1 ^ 2)) / (1 / (4 * w i ^ 2) + 1 / (4 * w i_1 ^ 2))) * ‖x i - x i_1‖ ^ 2))
    refine le_trans (le_of_eq ?_) (mul_nonpos_of_nonpos_of_nonneg (neg_nonpos.2 (by positivity : 0 ≤ 1 / (16 * √π ^ 4))) this)
    --> ⊢ … = -(1 / (16 * √π ^ 4)) * ∑ i, ∑ i_1, q i / w i ^ 3 * (q i_1 / w i_1 ^ 3) * (g3 (1 / (4 * w i ^ 2) + 1 / (4 * w i_1 ^ 2)) * rexp (-(1 / (4 * w i ^ 2) * (1 / (4 * w i_1 ^ 2)) / (1 / (4 * w i ^ 2) + 1 / (4 * w i_1 ^ 2))) * ‖x i - x i_1‖ ^ 2))
    simp only [mul_sum]; sc! i j
    --> i : ι;  hi : i ∈ univ;  j : ι;  hj : j ∈ univ
    --> ⊢ q i * q j * -(rexp (-(1 / (4 * (t + (s i + s j)))) * ‖x i - x j‖ ^ 2) / (2 * √π * √(t + (s i + s j)) ^ 3)) = -(1 / (16 * √π ^ 4)) * (q i / w i ^ 3 * (q j / w j ^ 3) * (g3 (1 / (4 * w i ^ 2) + 1 / (4 * w j ^ 2)) * rexp (-(1 / (4 * w i ^ 2) * (1 / (4 * w j ^ 2)) / (1 / (4 * w i ^ 2) + 1 / (4 * w j ^ 2))) * ‖x i - x j‖ ^ 2)))
    have := w0 i; have := w0 j
    --> this✝ : 0 < w i;  this : 0 < w j
    rw [show t + (s i + s j) = w i ^ 2 + w j ^ 2 by rw [hw, hw]; ring, show 1 / (4 * w i ^ 2) * (1 / (4 * w j ^ 2)) / (1 / (4 * w i ^ 2) + 1 / (4 * w j ^ 2)) = 1 / (4 * (w i ^ 2 + w j ^ 2)) by field_simp; /-> ⊢ w i ^ 2 + w j ^ 2 = w j ^ 2 + w i ^ 2 -/ ring,
      g3, show π / (1 / (4 * w i ^ 2) + 1 / (4 * w j ^ 2)) = π * (2 * w i * w j) ^ 2 / (w i ^ 2 + w j ^ 2) by field_simp; ring, sqrt_div (by positivity), sqrt_mul pi_pos.le, sqrt_sq (by positivity)]
    --> ⊢ q i * q j * -(rexp (-(1 / (4 * (w i ^ 2 + w j ^ 2))) * ‖x i - x j‖ ^ 2) / (2 * √π * √(w i ^ 2 + w j ^ 2) ^ 3)) = -(1 / (16 * √π ^ 4)) * (q i / w i ^ 3 * (q j / w j ^ 3) * ((√π * (2 * w i * w j) / √(w i ^ 2 + w j ^ 2)) ^ 3 * rexp (-(1 / (4 * (w i ^ 2 + w j ^ 2))) * ‖x i - x j‖ ^ 2)))
    generalize exp _ = E; field_simp; /-> E : ℝ  ⊢ -(q i * q j * E * 16) = -(q i * q j * E * 2 ^ 4) -/ ring
  --> anti : AntitoneOn (fun y => ∑ i, ∑ i_1, q i * q i_1 * Lr (y + (s i + s i_1)) ‖x i - x i_1‖) (Set.Ioi 0)
  have lim (r) : Filter.Tendsto (Lr · r) Filter.atTop (nhds 0) := by
    unfold Lr; split_ifs
    --> h✝ : r = 0  ⊢ Filter.Tendsto (fun x => 1 / (√π * √x)) Filter.atTop (nhds 0)
    · exact tendsto_const_nhds.div_atTop (tendsto_sqrt_atTop.const_mul_atTop (by positivity))
    --> h✝ : ¬r = 0  ⊢ Filter.Tendsto (fun x => erf (r / (2 * √x)) / r) Filter.atTop (nhds 0)
    · simpa using ((erf_cont.tendsto 0).comp ((tendsto_const_nhds (x := r)).div_atTop (tendsto_sqrt_atTop.const_mul_atTop two_pos))).div_const r
  have := tendsto_finsetSum univ fun i _ => tendsto_finsetSum univ fun j _ => ((lim ‖x i - x j‖).comp (Filter.tendsto_atTop_add_const_right _ (s i + s j) Filter.tendsto_id)).const_mul (q i * q j)
  --> this : Filter.Tendsto (fun b => ∑ c, ∑ c_1, q c * q c_1 * ((fun x_1 => Lr x_1 ‖x c - x c_1‖) ∘ fun x => id x + (s c + s c_1)) b) Filter.atTop (nhds (∑ c, ∑ c_1, q c * q c_1 * 0))
  simp only [mul_zero, sum_const_zero] at this
  --> this : Filter.Tendsto … Filter.atTop (nhds 0)
  exact le_of_tendsto this (Filter.eventually_atTop.2 ⟨t, fun u hu => anti ht (ht.trans_le hu) hu⟩)

def chan (s c : ℕ) (z : Space) : ℝ := ∑ j ∈ range (dn s), (if dl s j = c then dc s j else 0) * exp (-de s j * ‖z‖ ^ 2)
def kconv (s u c : ℕ) (x : ℝ) : ℝ := ∑ i ∈ range (dn s), ∑ j ∈ range (dn u), (if dl s i = c then dc s i else 0) * (if dl u j = c then dc u j else 0) *
  (g3 (de s i + de u j) * exp (-(de s i * de u j / (de s i + de u j)) * x))
lemma chan_conv {s u} (hs : ∀ j < dn s, 0 < de s j) (hu : ∀ j < dn u, 0 < de u j) (c) {α β} (A : Finset α) (B : Finset β) (x : α → Space) (y : β → Space) :
    HI (fun z => (∑ a ∈ A, chan s c (z - x a)) * ∑ b ∈ B, chan u c (z - y b)) (∑ a ∈ A, ∑ b ∈ B, kconv s u c (‖x a - y b‖ ^ 2)) :=
  (HI.sum A fun a _ => HI.sum B fun b _ => HI.sum (range (dn s)) fun i hi => HI.sum (range (dn u)) fun j hj =>
    (conv_gauss (hs i (mem_range.1 hi)) (hu j (mem_range.1 hj)) (x a) (y b)).mul _).congr (fun z => by rw [sum_mul_sum]; sc! a b; rw [chan, chan, sum_mul_sum]; sc! i j; exact mul_mul_mul_comm _ _ _ _) rfl
lemma kconv_sum {s} (hs : ¬s < 7) (x : ℝ) : gs s x = (if s = 8 then 1 else -1) * ∑ c ∈ range (dn 5 + dn 6 + 1), kconv (fst s) (snd s) c x := by
  simp only [gs, gn, gc, ge, hs, if_false, kconv]; rw [sum_in2, ← sum_divmod, mul_sum]; sc! j
  --> j : ℕ;  hj : j ∈ range (dn (fst s) * dn (snd s))  ⊢ (long)
  simp only [(mem_range.1 hj).not_ge, if_false]
  have : dl (fst s) (j / dn (snd s)) ∈ range (dn 5 + dn 6 + 1) := by
    have := Nat.div_lt_of_lt_mul (mul_comm (dn (fst s)) _ ▸ mem_range.1 hj)
    --> this : j / dn (snd s) < dn (fst s)
    have : dn (fst s) ≤ dn 5 + dn 6 := by unfold fst; /-> ⊢ dn (if s = 9 then 6 else 5) ≤ dn 5 + dn 6 -/ split_ifs <;> omega
    rw [mem_range, dl]; /-> ⊢ j / dn (snd s) + 1 - dfirst (fst s) < dn 5 + dn 6 + 1 -/ omega
  generalize (if s = 8 then (1 : ℝ) else -1) = k
  --> k : ℝ  ⊢ (long)
  simp only [ite_mul _ (dc (fst s) _), ite_mul _ (dc (fst s) _ * _), zero_mul, sum_ite_eq, this, if_true, eq_comm (a := dl (snd s) _)]
  split_ifs <;> ring

def xif (p n : ℕ) (z : Space) : ℝ := ∑ j ∈ range nxi, xc (lof p) n j * (Y p z * exp (-xe j * ‖z‖ ^ 2))
def Phi (p n : ℕ) (y : Space) : ℝ := Y p y * ∑ j ∈ range nphi, phic (lof p) n j * exp (-phie j * ‖y‖ ^ 2)
@[fun_prop] lemma Phi_cont (p n) : Continuous (Phi p n) := by unfold Phi; /-> ⊢ Continuous fun y => Y p y * ∑ j ∈ range nphi, phic (lof p) n j * rexp (-phie j * ‖y‖ ^ 2) -/ fun_prop
lemma YY_gauss {p q} (hp : p < 25) (hq : q < 25) {a : ℝ} (ha : 0 < a) :
    HI (fun x => Y p x * Y q x * exp (-a * ‖x‖ ^ 2)) (if p = q then gm (2 * lof p + 2) a else 0) := by
  refine ⟨YYgauss_int ha p q, ?_⟩
  --> ⊢ ∫ (x : Space), (fun x => Y p x * Y q x * rexp (-a * ‖x‖ ^ 2)) x = if p = q then gm (2 * lof p + 2) a else 0
  rw [polar_prod (P := fun x => Y p x * Y q x) (g := fun r => r ^ (lof p + lof q) * exp (-a * r ^ 2)) fun r hr w hw => by rw [Y_smul hp, Y_smul hq, norm_ray hr hw]; ring, Y_ortho hp hq]
  --> ⊢ (if p = q then 1 else 0) * ∫ (r : ℝ) in Set.Ioi 0, r ^ 2 * (r ^ (lof p + lof q) * rexp (-a * r ^ 2)) = …
  split_ifs with e
  --> e : p = q
  --> ⊢ 1 * ∫ (r : ℝ) in Set.Ioi 0, r ^ 2 * (r ^ (lof p + lof q) * rexp (-a * r ^ 2)) = gm (2 * lof p + 2) a
  · rw [one_mul, ← gm_int ha, e]; congr 1; ext r; /-> r : ℝ  ⊢ r ^ 2 * (r ^ (lof q + lof q) * rexp (-a * r ^ 2)) = r ^ (2 * lof q + 2) * rexp (-a * r ^ 2) -/ ring
  --> e : ¬p = q  ⊢ 0 * ∫ (r : ℝ) in Set.Ioi 0, r ^ 2 * (r ^ (lof p + lof q) * rexp (-a * r ^ 2)) = 0
  · simp

lemma mode_bessel (h : Facts) (S : Finset Site) {F : Space → ℝ} {E} (hF : HI (fun z => F z ^ 2) E) {t : Site → ℕ → ℕ → ℝ}
    (ht : ∀ a, ∀ p < 25, ∀ n, HI (fun z => xif p n (z - site a) * F z) (t a p n)) : ∑ a ∈ S, ∑ p ∈ range 25, ∑ n ∈ range nmode, t a p n ^ 2 ≤ E := by
  let X (a : Site) (z : Space) := ∑ p ∈ range 25, ∑ n ∈ range nmode, t a p n * xif p n z
  let G (p m n : ℕ) := ∑ i ∈ range nxi, ∑ j ∈ range nxi, ∑ k ∈ range (gn 2), xc (lof p) m i * xc (lof p) n j * gc 2 k * gm (2 * lof p + 2) (xe i + xe j + ge 2 k)
  have g {p q} (hp : p ∈ range 25) (hq : q ∈ range 25) (m n) : HI (fun z => xif p m z * xif q n z * gs 2 (‖z‖ ^ 2)) (if p = q then G p m n else 0) :=
    (HI.sum (range nxi) fun i hi => HI.sum (range nxi) fun j hj => HI.sum (range (gn 2)) fun k hk => (YY_gauss (mem_range.1 hp) (mem_range.1 hq)
      ((h.f_xipos.2 i (mem_range.1 hi)).2 j (mem_range.1 hj) k (mem_range.1 hk))).mul (xc (lof p) m i * xc (lof q) n j * gc 2 k)).congr
      (fun z => by rw [xif, xif, sum_mul_sum, sum_mul]; sc! i; rw [gs, sum_mul_sum]; sc! j k; simp only [neg_add, add_mul, exp_add]; ring) (by split_ifs with e <;> simp [e, G])
  have I1 (a) : HI (fun z => X a z * X a z * gs 2 (‖z‖ ^ 2)) (∑ p ∈ range 25, ∑ m ∈ range nmode, ∑ n ∈ range nmode, t a p m * G p m n * t a p n) :=
    (HI.sum _ fun p hp => HI.sum _ fun q hq => HI.sum (range nmode) fun m _ => HI.sum (range nmode) fun n _ => (g hp hq m n).mul (t a p m * t a q n)).congr
      (fun z => by simp only [X]; rw [sum_mul_sum, sum_mul]; sc! p; rw [sum_mul]; sc! q; rw [sum_mul_sum, sum_mul]; sc! m; rw [sum_mul]; sc! n; /-> a : Site;  z : Space;  p : ℕ;  hp : p ∈ range 25;  q : ℕ;  hq : q ∈ range 25;  m : ℕ;  hm : m ∈ range nmode;  n : ℕ;  hn : n ∈ range nmode  ⊢ t a p m * xif p m z * (t a q n * xif q n z) * gs 2 (‖z‖ ^ 2) = t a p m * t a q n * (xif p m z * xif q n z * gs 2 (‖z‖ ^ 2)) -/ ring)
      (by sc! p; symm; rw [sum_in2]; sc! m n; simp only [mul_ite, mul_zero, sum_ite_eq, hp, if_true]; /-> a : Site;  p : ℕ;  hp : p ∈ range 25;  m : ℕ;  hm : m ∈ range nmode;  n : ℕ;  hn : n ∈ range nmode  ⊢ t a p m * t a p n * G p m n = t a p m * G p m n * t a p n -/ ring)
  have I2 (a) : HI (fun z => X a (z - site a) * F z) (∑ p ∈ range 25, ∑ n ∈ range nmode, t a p n ^ 2) :=
    (HI.sum (range 25) fun p hp => HI.sum (range nmode) fun n _ => (ht a p (mem_range.1 hp) n).mul (t a p n)).congr (fun z => by simp only [X, sum_mul, mul_assoc]) (by simp only [sq])
  refine le_trans (sum_le_sum fun a _ => ?_) ((HI.sum S fun a _ => ((I2 a).mul 2).sub ((I1 a).shift (site a))).le hF fun z => ?_)
  --> a : Site;  x✝ : a ∈ S
  --> ⊢ … ≤ 2 * ∑ p ∈ range 25, ∑ n ∈ range nmode, t a p n ^ 2 - ∑ p ∈ range 25, ∑ m ∈ range nmode, ∑ n ∈ range nmode, t a p m * G p m n * t a p n
  · have : ∑ p ∈ range 25, ∑ m ∈ range nmode, ∑ n ∈ range nmode, t a p m * G p m n * t a p n ≤ ∑ p ∈ range 25, ∑ n ∈ range nmode, t a p n ^ 2 := sum_le_sum fun p _ => by
      --> p : ℕ;  x✝ : p ∈ range 25
      --> ⊢ ∑ m ∈ range nmode, ∑ n ∈ range nmode, t a p m * G p m n * t a p n ≤ ∑ n ∈ range nmode, t a p n ^ 2
      have := h.f_xi _ (lof_lt p) (t a p)
      simp +contextual only [Nat.cast_ite, Nat.cast_one, Nat.cast_zero, mul_sub, sub_mul, sum_sub_distrib, mul_ite, ite_mul, mul_one, mul_zero, zero_mul, sum_ite_eq, if_true, sub_nonneg, ← sq] at this; /-> this : ∑ x ∈ range nmode, ∑ x_1 ∈ range nmode, (t a p x * ∑ i ∈ range nxi, ∑ j ∈ range nxi, ∑ k ∈ range (gn 2), xc (lof p) x i * xc (lof p) x_1 j * gc 2 k * …) * t a p x_1 ≤ ∑ x ∈ range nmode, t a p x ^ 2 -/ exact this
    linarith
  --> z : Space
  --> ⊢ ∑ i ∈ S, (2 * (X i (z - site i) * F z) - X i (z - site i) * X i (z - site i) * gs 2 (‖z - site i‖ ^ 2)) ≤ F z ^ 2
  · refine le_trans ?_ (mul_le_of_le_one_right (sq_nonneg (F z)) (theta_sum h one_lt_two z S))
    --> ⊢ … ≤ F z ^ 2 * ∑ a ∈ S, 1 / gs (1 + 1) (‖z - site a‖ ^ 2)
    rw [mul_sum]; refine sum_le_sum fun a _ => ?_
    --> a : Site;  x✝ : a ∈ S
    --> ⊢ 2 * (X a (z - site a) * F z) - X a (z - site a) * X a (z - site a) * gs 2 (‖z - site a‖ ^ 2) ≤ F z ^ 2 * (1 / gs (1 + 1) (‖z - site a‖ ^ 2))
    rw [mul_one_div, le_div_iff₀ (theta_le h one_lt_two (norm_nonneg _)).1]; /-> ⊢ (2 * (X a (z - site a) * F z) - …) * gs (1 + 1) (‖z - site a‖ ^ 2) ≤ F z ^ 2 -/ linarith [sq_nonneg (F z - X a (z - site a) * gs 2 (‖z - site a‖ ^ 2))]

def wloc (x y : Space) : ℝ := 1 / (gs 0 (‖x - y‖ ^ 2) * gs 1 (‖(2⁻¹ : ℝ) • (x + y)‖ ^ 2))
lemma wden_pos (h : Facts) (x y : Space) : 0 < gs 0 (‖x - y‖ ^ 2) * gs 1 (‖(2⁻¹ : ℝ) • (x + y)‖ ^ 2) :=
  mul_pos (w_lower h (norm_nonneg _)).1 (theta_le h two_pos (norm_nonneg _)).1
lemma wloc_cont (h : Facts) : Continuous fun z : Space × Space => wloc z.1 z.2 := continuous_const.div (by fun_prop) fun _ => (wden_pos h _ _).ne'
/-- One atom's share of the interaction. -/
def Vloc {N : ℕ} (R : Space) (b : ℕ → ℕ → ℝ) (x : Fin N → Space) : ℝ :=
  (∑ i, ∑ j, if i = j then 0 else wloc (x i - R) (x j - R)) / 2 + (∑ p ∈ range 25, ∑ n ∈ range nmode, (∑ i, Phi p n (x i - R) - b p n) ^ 2) / 2

lemma site_inj : Function.Injective site := by
  rintro ⟨⟨i, j, k⟩, s⟩ ⟨⟨i', j', k'⟩, s'⟩ e
  --> s : Fin 2;  i j k : ℤ;  s' : Fin 2;  i' j' k' : ℤ;  e : site ((i, j, k), s) = site ((i', j', k'), s')
  --> ⊢ ((i, j, k), s) = ((i', j', k'), s')
  simp [site, sa_pos.ne', sb_pos.ne', sc_pos.ne'] at e
  --> e : ↑i + ↑j / 2 = ↑i' + ↑j' / 2 ∧ ↑j + 2 / 3 * ↑↑s = ↑j' + 2 / 3 * ↑↑s' ∧ ↑k + ↑↑s / 2 = ↑k' + ↑↑s' / 2
  obtain ⟨a, b, c⟩ := e
  --> a : ↑i + ↑j / 2 = ↑i' + ↑j' / 2;  b : ↑j + 2 / 3 * ↑↑s = ↑j' + 2 / 3 * ↑↑s'
  --> c : ↑k + ↑↑s / 2 = ↑k' + ↑↑s' / 2
  have : 2 * k + (s : ℕ) = 2 * k' + (s' : ℕ) := by exact_mod_cast (by linarith : 2 * (k : ℝ) + (s : ℕ) = 2 * k' + (s' : ℕ))
  obtain rfl : s = s' := by ext; /-> ⊢ ↑s = ↑s' -/ omega
  --> ⊢ ((i, j, k), s) = ((i', j', k'), s)
  simp_all

lemma coulomb_lower (h : Facts) (S : Finset Site) : ∃ b : Site → ℕ → ℕ → ℝ, ∀ (N : ℕ) (x : Fin N → Space), N = Zn * S.card → Function.Injective x → (∀ i a, x i ≠ site a) →
    ∑ a ∈ S, Vloc (site a) (b a) x + ∑ i, ∑ a ∈ S, Va ‖x i - site a‖ + (∑ a ∈ S, ∑ c ∈ S, Hpair ‖site a - site c‖ + S.card * Eself) / 2
      ≤ (∑ i, ∑ j, 1 / ‖x i - x j‖) / 2 - Zn * ∑ i, ∑ a ∈ S, 1 / ‖x i - site a‖ + (Zn : ℝ) ^ 2 * (∑ a ∈ S, ∑ c ∈ S, 1 / ‖site a - site c‖) / 2 := by
  obtain ⟨p5, p6, -⟩ := h.f_gauss; obtain ⟨t, s0, -⟩ := h.f_ewald
  --> p5 : ∀ j < dn 5, 0 < de 5 j;  p6 : ∀ j < dn 6, 0 < de 6 j;  t : 0 < t0;  s0 : 0 ≤ sig
  let P (s p n : ℕ) (y : Space) := ∑ j ∈ range nxi, ∑ k ∈ range (dn s), xc (lof p) n j * (if dl s k = 0 then dc s k else 0) *
    (g3 (xe j + de s k) * (de s k / (xe j + de s k)) ^ lof p * (Y p y * exp (-(xe j * de s k / (xe j + de s k)) * ‖y‖ ^ 2)))
  have hP {s} (hs : ∀ j < dn s, 0 < de s j) {p} (hp : p < 25) (n) (R y : Space) : HI (fun z => xif p n (z - R) * chan s 0 (z - y)) (P s p n (y - R)) :=
    (HI.sum (range nxi) fun j hj => HI.sum (range (dn s)) fun k hk => ((conv_Y (h.f_xipos.2 j (mem_range.1 hj)).1 (hs k (mem_range.1 hk)) hp (y - R)).shift R).mul _).congr
      (fun z => by rw [xif, chan, sum_mul_sum, sub_sub_sub_cancel_right]; sc! j k; exact mul_mul_mul_comm _ _ _ _) rfl
  have P5 (p n y) : P 5 p n y = Phi p n y := by
    have (F : ℕ → ℝ) : ∑ k ∈ range (dn 5), (if dl 5 k = 0 then F k else 0) = ∑ k ∈ range (dfirst 5), F k := by
      rw [← sum_filter]; congr 1; ext k; have := h.f_xipos.1; simp only [mem_filter, mem_range]; rw [dl]; /-> k : ℕ;  this : dfirst 5 ≤ dn 5  ⊢ k < dn 5 ∧ k + 1 - dfirst 5 = 0 ↔ k < dfirst 5 -/ omega
    simp only [P, mul_ite, ite_mul, mul_zero, zero_mul, this]; rw [← sum_divmod, Phi, mul_sum]; sc! j
    --> j : ℕ;  hj : j ∈ range nphi
    --> ⊢ xc (lof p) n (j / dfirst 5) * dc 5 (j % dfirst 5) * (g3 (xe (j / dfirst 5) + de 5 (j % dfirst 5)) * (de 5 (j % dfirst 5) / (xe (j / dfirst 5) + de 5 (j % dfirst 5))) ^ lof p * (Y p y * rexp (-(xe (j / dfirst 5) * de 5 (j % dfirst 5) / (xe (j / dfirst 5) + de 5 (j % dfirst 5))) * ‖y‖ ^ 2))) = Y p y * (phic (lof p) n j * rexp (-phie j * ‖y‖ ^ 2))
    rw [phie, if_pos (mem_range.1 hj), phic]; /-> ⊢ … = Y p y * (xc (lof p) n (j / dfirst 5) * dc 5 (j % dfirst 5) * (g3 (xe (j / dfirst 5) + de 5 (j % dfirst 5)) * (de 5 (j % dfirst 5) / (xe (j / dfirst 5) + de 5 (j % dfirst 5))) ^ lof p) * rexp (-(xe (j / dfirst 5) * de 5 (j % dfirst 5) / (xe (j / dfirst 5) + de 5 (j % dfirst 5))) * ‖y‖ ^ 2)) -/ ring
  refine ⟨fun a p n => ∑ c ∈ S, P 6 p n (site c - site a), fun N x hN inj off => ?_⟩
  --> N : ℕ;  x : Fin N → Space;  hN : N = Zn * #S;  inj : Function.Injective x
  --> off : ∀ (i : Fin N) (a : Site), x i ≠ site a
  --> ⊢ ∑ a ∈ S, Vloc (site a) ((fun a p n => ∑ c ∈ S, P 6 p n (site c - site a)) a) x + ∑ i, ∑ a ∈ S, Va ‖x i - site a‖ + … ≤ …
  have I (c) := (((chan_conv p5 p5 c univ univ x x).sub ((chan_conv p5 p6 c univ S x site).mul 2)).add (chan_conv p6 p6 c S S site site)).congr
    (g := fun z => (∑ i, chan 5 c (z - x i) - ∑ a ∈ S, chan 6 c (z - site a)) ^ 2) (fun z => by ring) rfl
  --> I : ∀ (c : ℕ), HI (fun z => (∑ i, chan 5 c (z - x i) - ∑ a ∈ S, chan 6 c (z - site a)) ^ 2) (∑ a, ∑ b, kconv 5 5 c (‖x a - x b‖ ^ 2) - 2 * ∑ a, ∑ b ∈ S, kconv 5 6 c (‖x a - site b‖ ^ 2) + ∑ a ∈ S, ∑ b ∈ S, kconv 6 6 c (‖site a - site b‖ ^ 2))
  have A := (mode_bessel h S (I 0) fun a p hp n => ((HI.sum univ fun i _ => hP p5 hp n (site a) (x i)).sub (HI.sum S fun c _ => hP p6 hp n (site a) (site c))).congr
    (fun z => by simp only [mul_sub, mul_sum]) rfl).trans (single_le_sum (s := range (dn 5 + dn 6 + 1)) (fun c _ => (I c).nonneg fun _ => sq_nonneg _) (mem_range.2 (Nat.succ_pos _)))
  --> A : ∑ a ∈ S, ∑ p ∈ range 25, ∑ n ∈ range nmode, (∑ i, P 5 p n (x i - site a) - ∑ i ∈ S, P 6 p n (site i - site a)) ^ 2 ≤ ∑ x_1 ∈ range (dn 5 + dn 6 + 1), (∑ a, ∑ b, kconv 5 5 x_1 (‖x a - x b‖ ^ 2) - 2 * ∑ a, ∑ b ∈ S, kconv 5 6 x_1 (‖x a - site b‖ ^ 2) + ∑ a ∈ S, ∑ b ∈ S, kconv 6 6 x_1 (‖site a - site b‖ ^ 2))
  have k7 (x) : ∑ c ∈ range (dn 5 + dn 6 + 1), kconv 5 5 c x = -gs 7 x := by simp [kconv_sum (s := 7), fst, snd]
  have k8 (x) : ∑ c ∈ range (dn 5 + dn 6 + 1), kconv 5 6 c x = gs 8 x := by simp [kconv_sum (s := 8), fst, snd]
  have k9 (x) : ∑ c ∈ range (dn 5 + dn 6 + 1), kconv 6 6 c x = -gs 9 x := by simp [kconv_sum (s := 9), fst, snd]
  rw [sum_add_distrib, sum_sub_distrib, ← mul_sum] at A
  --> A : … ≤ ∑ x_1 ∈ range (dn 5 + dn 6 + 1), … - 2 * ∑ i ∈ range (dn 5 + dn 6 + 1), ∑ a, ∑ b ∈ S, kconv 5 6 i (‖x a - site b‖ ^ 2) + ∑ x ∈ range (dn 5 + dn 6 + 1), ∑ a ∈ S, ∑ b ∈ S, kconv 6 6 x (‖site a - site b‖ ^ 2)
  simp only [sum_in2 (range (dn 5 + dn 6 + 1)), k7, k8, k9, P5, sum_neg_distrib] at A
  --> A : ∑ x_1 ∈ S, ∑ x_2 ∈ range 25, ∑ x_3 ∈ range nmode, (∑ x_4, Phi x_2 x_3 (x x_4 - site x_1) - ∑ i ∈ S, P 6 x_2 x_3 (site i - site x_1)) ^ 2 ≤ -∑ x_1, ∑ x_2, gs 7 (‖x x_1 - x x_2‖ ^ 2) - 2 * ∑ x_1, ∑ x_2 ∈ S, gs 8 (‖x x_1 - site x_2‖ ^ 2) + -∑ x ∈ S, ∑ x_1 ∈ S, gs 9 (‖site x - site x_1‖ ^ 2)
  have B := Lr_psd (ι := Fin N ⊕ S) (Sum.elim (fun _ => 1) fun _ => -Zn) (Sum.elim (fun _ => 0) fun _ => sig) (Sum.elim x fun a => site a) (by rintro (i | i) <;> simp [s0]) t
  --> B : 0 ≤ ∑ i, ∑ j, Sum.elim (fun x => 1) (fun x => -↑Zn) i * Sum.elim (fun x => 1) (fun x => -↑Zn) j * Lr (t0 + (Sum.elim (fun x => 0) (fun x => sig) i + Sum.elim (fun x => 0) (fun x => sig) j)) ‖Sum.elim x (fun a => site ↑a) i - Sum.elim x (fun a => site ↑a) j‖
  have L (t) (y z : Space) : Lr t ‖y - z‖ = 1 / ‖y - z‖ - cerf t ‖y - z‖ / ‖y - z‖ + if y = z then 1 / (√π * √t) else 0 := by
    by_cases e : y = z <;> simp [Lr, sub_eq_zero, e, cerf]; /-> e : ¬y = z  ⊢ erf (‖y - z‖ / (2 * √t)) / ‖y - z‖ = ‖y - z‖⁻¹ - (1 - erf (‖y - z‖ / (2 * √t))) / ‖y - z‖ -/ ring
  simp only [Fintype.sum_sum_type, Sum.elim_inl, Sum.elim_inr, sum_add_distrib, ← mul_sum, add_zero, zero_add, ← two_mul] at B
  --> B : 0 ≤ 1 * 1 * ∑ i, ∑ i_1, Lr t0 ‖x i - x i_1‖ + -↑Zn * 1 * ∑ i, ∑ i_1, Lr (t0 + sig) ‖site ↑i - x i_1‖ + (1 * -↑Zn * ∑ i, ∑ i_1, Lr (t0 + sig) ‖x i - site ↑i_1‖ + -↑Zn * -↑Zn * ∑ i, ∑ i_1, Lr (t0 + 2 * sig) ‖site ↑i - site ↑i_1‖)
  rw [sum_comm (s := (univ : Finset S)) (t := (univ : Finset (Fin N)))] at B
  --> B : 0 ≤ … + -↑Zn * 1 * ∑ y, ∑ x_1, Lr (t0 + sig) ‖site ↑x_1 - x y‖ + …
  have c1 (t) (y : Space) := sum_coe_sort S fun a => Lr t ‖y - site a‖
  --> c1 : ∀ (t : ℝ) (y : Space), ∑ i, Lr t ‖y - site ↑i‖ = ∑ i ∈ S, Lr t ‖y - site i‖
  have c2 (t) := sum_coe_sort S fun a => ∑ c ∈ S, Lr t ‖site a - site c‖
  --> c2 : ∀ (t : ℝ), ∑ i, ∑ c ∈ S, Lr t ‖site ↑i - site c‖ = ∑ i ∈ S, ∑ c ∈ S, Lr t ‖site i - site c‖
  simp only [norm_sub_rev (site _) (x _), c1, c2] at B
  --> B : 0 ≤ … + -↑Zn * 1 * ∑ x_1, ∑ i ∈ S, Lr (t0 + sig) ‖x x_1 - site i‖ + (1 * -↑Zn * ∑ x_1, ∑ i ∈ S, Lr (t0 + sig) ‖x x_1 - site i‖ + -↑Zn * -↑Zn * ∑ i ∈ S, ∑ c ∈ S, Lr (t0 + 2 * sig) ‖site i - site c‖)
  simp +contextual only [L, inj.eq_iff, site_inj.eq_iff, off, if_false, sum_add_distrib, sum_sub_distrib, sum_ite_eq, mem_univ, if_true, sum_const, card_univ, Fintype.card_fin, nsmul_eq_mul, mul_zero] at B
  have C : ∑ a ∈ S, ∑ i, ∑ j, (if i = j then 0 else wloc (x i - site a) (x j - site a)) ≤ ∑ i, ∑ j, (cerf t0 ‖x i - x j‖ / ‖x i - x j‖ + gs 7 (‖x i - x j‖ ^ 2) - if i = j then gs 7 0 else 0) := by
    rw [sum_in2]; refine sum_le_sum fun i _ => sum_le_sum fun j _ => ?_
    --> i : Fin N;  x✝¹ : i ∈ univ;  j : Fin N;  x✝ : j ∈ univ
    --> ⊢ (∑ a ∈ S, …) ≤ … - if i = j then gs 7 0 else 0
    split_ifs with e; /-> e : i = j  ⊢ ∑ x ∈ S, 0 ≤ cerf t0 ‖x i - x j‖ / ‖x i - x j‖ + gs 7 (‖x i - x j‖ ^ 2) - gs 7 0 -/ · simp [e]
    --> e : ¬i = j  ⊢ ∑ x_1 ∈ S, wloc (x i - site x_1) (x j - site x_1) ≤ … - 0
    obtain ⟨f0, w⟩ := w_lower h (norm_nonneg (x i - x j))
    --> f0 : 0 < gs 0 (‖x i - x j‖ ^ 2)
    --> w : 0 < ‖x i - x j‖ → 1 / gs 0 (‖x i - x j‖ ^ 2) ≤ cerf t0 ‖x i - x j‖ / ‖x i - x j‖ + gs 7 (‖x i - x j‖ ^ 2)
    rw [sub_zero]; refine le_trans (le_of_eq ?_) ((mul_le_of_le_one_right (by positivity) (theta_sum h two_pos ((2⁻¹ : ℝ) • (x i + x j)) S)).trans (w (norm_sub_pos_iff.2 (inj.ne e))))
    --> ⊢ … = 1 / gs 0 (‖x i - x j‖ ^ 2) * ∑ a ∈ S, 1 / gs (0 + 1) (‖2⁻¹ • (x i + x j) - site a‖ ^ 2)
    rw [mul_sum]; sc! a; rw [wloc, sub_sub_sub_cancel_right, one_div_mul_one_div]; congr 5; /-> a : Site;  ha : a ∈ S  ⊢ 2⁻¹ • (x i - site a + (x j - site a)) = 2⁻¹ • (x i + x j) - site a -/ module
  simp only [sum_add_distrib, sum_sub_distrib, sum_ite_eq, mem_univ, if_true, sum_const, card_univ, Fintype.card_fin, nsmul_eq_mul] at C
  --> C : … ≤ ∑ x_1, ∑ x_2, cerf t0 ‖x x_1 - x x_2‖ / ‖x x_1 - x x_2‖ + ∑ x_1, ∑ x_2, gs 7 (‖x x_1 - x x_2‖ ^ 2) - ↑N * gs 7 0
  simp only [Vloc, Va, Hpair, Eself, sum_add_distrib, sum_sub_distrib, ← sum_div _ _ (2 : ℝ), ← mul_sum]
  have hN : (N : ℝ) = Zn * S.card := by exact_mod_cast hN
  rw [hN] at B C
  --> C : … ≤ … - ↑Zn * ↑(#S) * gs 7 0  ⊢ (long)
  linear_combination (A + B + C) / 2

end Be
end

/-! Fermions in Fock space, and the positivity conditions on their reduced density matrices. -/
noncomputable section
namespace Be
open MeasureTheory Finset Real

def BMs (X : Type) [MeasurableSpace X] : Subalgebra ℝ (X → ℝ) where
  carrier := {f | BM f}
  mul_mem' := BM.mul
  add_mem' := BM.add
  algebraMap_mem' := BM.const
lemma bm {X} [MeasurableSpace X] (f : BMs X) : BM f.1 := f.2

section
variable {X : Type} [MeasurableSpace X]
@[fun_prop] lemma meas_cons {Y} [MeasurableSpace Y] {n} {f : Y → X} {g : Y → Fin n → X} (a : Measurable f) (b : Measurable g) :
    Measurable fun y => (Fin.cons (f y) (g y) : Fin (n + 1) → X) :=
  measurable_pi_lambda _ fun i => Fin.cases a (fun j => (measurable_pi_apply j).comp b) i
lemma cons_preserving (μ : Measure X) [SigmaFinite μ] (n) : ∃ e : X × (Fin n → X) ≃ᵐ (Fin (n + 1) → X), (∀ z, e z = Fin.cons z.1 z.2) ∧
    MeasurePreserving e (μ.prod (.pi fun _ => μ)) (.pi fun _ => μ) :=
  ⟨_, fun z => by simp [MeasurableEquiv.piFinSuccAbove_symm_apply, Fin.insertNthEquiv], (measurePreserving_piFinSuccAbove (fun _ : Fin (n + 1) => μ) 0).symm⟩

variable (X) in
def Fock : Submodule ℝ (List X → ℝ) where
  carrier := {ψ | (∀ n, BM fun z : Fin n → X => ψ (.ofFn z)) ∧ ∀ l x y m, ψ (l ++ x :: y :: m) = -ψ (l ++ y :: x :: m)}
  add_mem' a b := ⟨fun n => (a.1 n).add (b.1 n), fun l x y m => by simp [a.2 l x, b.2 l x, add_comm]⟩
  zero_mem' := ⟨fun _ => BM.const 0, by simp⟩
  smul_mem' c _ a := ⟨fun n => (BM.const c).mul (a.1 n), fun l x y m => by simp [a.2 l x]⟩
lemma fb (ψ : Fock X) (n) : BM fun z : Fin n → X => ψ.1 (.ofFn z) := ψ.2.1 n
lemma fanti (ψ : Fock X) (x y m) : ψ.1 (x :: y :: m) = -ψ.1 (y :: x :: m) := ψ.2.2 [] x y m
lemma fb1 {Y} [MeasurableSpace Y] {n} (ψ : Fock X) {f : Y → X} {g : Y → Fin n → X} (a : Measurable f) (b : Measurable g) : BM fun y => ψ.1 (f y :: .ofFn (g y)) := by
  simpa using (fb ψ (n + 1)).comp (meas_cons a b)
lemma fb2 {Y} [MeasurableSpace Y] {n} (ψ : Fock X) {f k : Y → X} {g : Y → Fin n → X} (a : Measurable f) (c : Measurable k) (b : Measurable g) : BM fun y => ψ.1 (f y :: k y :: .ofFn (g y)) := by
  simpa using fb1 ψ a (meas_cons c b)
lemma fbl (ψ : Fock X) (l : List X) : BM fun x => ψ.1 (x :: l) := by
  simpa using fb1 ψ measurable_id (measurable_const (a := l.get))
def pt (x : X) (ψ : Fock X) : Fock X := ⟨fun l => ψ.1 (x :: l), fun _ => fb1 ψ measurable_const measurable_id, fun l => ψ.2.2 (x :: l)⟩

def cre0 (f : X → ℝ) (ψ : List X → ℝ) : List X → ℝ
  | [] => 0
  | x :: l => f x * ψ l - cre0 f (fun m => ψ (x :: m)) l
lemma cre0_add (f : X → ℝ) (l) : ∀ ψ φ : List X → ℝ, cre0 f (fun m => ψ m + φ m) l = cre0 f ψ l + cre0 f φ l := by
  induction l <;> intros <;> simp [cre0, *]; /-> head✝ : X;  tail_ih✝ : ∀ (ψ φ : List X → ℝ), cre0 f (fun m => ψ m + φ m) tail✝ = cre0 f ψ tail✝ + cre0 f φ tail✝;  ψ✝ φ✝ : List X → ℝ  ⊢ f head✝ * (ψ✝ tail✝ + φ✝ tail✝) - (cre0 f (fun m => ψ✝ (head✝ :: m)) tail✝ + cre0 f (fun m => φ✝ (head✝ :: m)) tail✝) = f head✝ * ψ✝ tail✝ - cre0 f (fun m => ψ✝ (head✝ :: m)) tail✝ + (f head✝ * φ✝ tail✝ - cre0 f (fun m => φ✝ (head✝ :: m)) tail✝) -/ ring
lemma cre0_mul (f : X → ℝ) (c : ℝ) (l) : ∀ ψ : List X → ℝ, cre0 f (fun m => c * ψ m) l = c * cre0 f ψ l := by
  induction l <;> intros <;> simp [cre0, *]; /-> head✝ : X;  tail_ih✝ : ∀ (ψ : List X → ℝ), cre0 f (fun m => c * ψ m) tail✝ = c * cre0 f ψ tail✝;  ψ✝ : List X → ℝ  ⊢ f head✝ * (c * ψ✝ tail✝) - c * cre0 f (fun m => ψ✝ (head✝ :: m)) tail✝ = c * (f head✝ * ψ✝ tail✝ - cre0 f (fun m => ψ✝ (head✝ :: m)) tail✝) -/ ring
def cre (f : BMs X) : Fock X →ₗ[ℝ] Fock X where
  toFun ψ := ⟨cre0 f ψ, fun n => by
    --> ⊢ BM fun z => cre0 (↑f) (↑ψ) (List.ofFn z)
    have key (n) : ∀ (k) (p : (Fin k → X) → List X), (∀ m, BM fun z : (Fin k → X) × (Fin m → X) => ψ.1 (p z.1 ++ .ofFn z.2)) →
        BM fun z : (Fin k → X) × (Fin n → X) => cre0 f (fun m => ψ.1 (p z.1 ++ m)) (.ofFn z.2) := by
      induction n with
      | zero => intros; /-> p✝ : (Fin k✝ → X) → List X;  a✝ : ∀ (m : ℕ), BM fun z => ↑ψ (p✝ z.1 ++ List.ofFn z.2)  ⊢ BM fun z => cre0 (↑f) (fun m => ↑ψ (p✝ z.1 ++ m)) (List.ofFn z.2) -/ simpa [cre0] using BM.const 0
      | succ n ih =>
        --> ih : ∀ (k : ℕ) (p : (Fin k → X) → List X), (∀ (m : ℕ), BM fun z => ↑ψ (p z.1 ++ List.ofFn z.2)) → BM fun z => cre0 (↑f) (fun m => ↑ψ (p z.1 ++ m)) (List.ofFn z.2)
        intro k p hp
        --> k : ℕ;  p : (Fin k → X) → List X;  hp : ∀ (m : ℕ), BM fun z => ↑ψ (p z.1 ++ List.ofFn z.2)
        have nxt := ih (k + 1) (fun z => p (fun i => z i.succ) ++ [z 0]) fun m => by
          --> m : ℕ  ⊢ BM fun z => ↑ψ ((p fun i => z.1 i.succ) ++ [z.1 0] ++ List.ofFn z.2)
          simpa using (hp (m + 1)).comp (p := fun z : (Fin (k + 1) → X) × (Fin m → X) => (fun i => z.1 i.succ, Fin.cons (z.1 0) z.2)) (by fun_prop)
        --> nxt : BM fun z => cre0 (↑f) (fun m => ↑ψ ((p fun i => z.1 i.succ) ++ [z.1 0] ++ m)) (List.ofFn z.2)
        simpa [cre0] using (((bm f).comp (p := fun z : (Fin k → X) × (Fin (n + 1) → X) => z.2 0) (by fun_prop)).mul ((hp n).comp (p := fun z => (z.1, fun i => z.2 i.succ)) (by fun_prop))).sub
          (nxt.comp (p := fun z => (Fin.cons (z.2 0) z.1, fun i => z.2 i.succ)) (by fun_prop))
    exact (key n 0 (fun _ => []) fun m => (fb ψ m).comp measurable_snd).comp (p := fun z => (Fin.elim0, z)) (by fun_prop), fun l x y m => by
    --> ⊢ cre0 (↑f) (↑ψ) (l ++ x :: y :: m) = -cre0 (↑f) (↑ψ) (l ++ y :: x :: m)
    induction l generalizing ψ with
    | nil =>
      --> ⊢ cre0 (↑f) (↑ψ) ([] ++ x :: y :: m) = -cre0 (↑f) (↑ψ) ([] ++ y :: x :: m)
      have := cre0_mul f (-1) m fun m => ψ.1 (y :: x :: m)
      --> this : cre0 (↑f) (fun m => -1 * ↑ψ (y :: x :: m)) m = -1 * cre0 (↑f) (fun m => ↑ψ (y :: x :: m)) m
      simp only [neg_one_mul] at this
      --> this : cre0 (↑f) (fun m => -↑ψ (y :: x :: m)) m = -cre0 (↑f) (fun m => ↑ψ (y :: x :: m)) m
      simp only [List.nil_append, cre0, fanti ψ x y, this]; /-> ⊢ ↑f x * ↑ψ (y :: m) - (↑f y * ↑ψ (x :: m) - -cre0 (↑f) (fun m => ↑ψ (y :: x :: m)) m) = -(↑f y * ↑ψ (x :: m) - (↑f x * ↑ψ (y :: m) - cre0 (↑f) (fun m => ↑ψ (y :: x :: m)) m)) -/ ring
    --> z : X;  ih : ∀ (ψ : ↥(Fock X)), cre0 (↑f) (↑ψ) (l ++ x :: y :: m) = -cre0 (↑f) (↑ψ) (l ++ y :: x :: m)
    --> ⊢ cre0 (↑f) (↑ψ) (z :: l ++ x :: y :: m) = -cre0 (↑f) (↑ψ) (z :: l ++ y :: x :: m)
    | cons z l ih => have := ih (pt z ψ); simp only [pt] at this; simp only [List.cons_append, cre0, this, ψ.2.2 l x]; /-> this : cre0 (↑f) (fun l => ↑ψ (z :: l)) (l ++ x :: y :: m) = -cre0 (↑f) (fun l => ↑ψ (z :: l)) (l ++ y :: x :: m)  ⊢ ↑f z * -↑ψ (l ++ y :: x :: m) - -cre0 (↑f) (fun m => ↑ψ (z :: m)) (l ++ y :: x :: m) = -(↑f z * ↑ψ (l ++ y :: x :: m) - cre0 (↑f) (fun m => ↑ψ (z :: m)) (l ++ y :: x :: m)) -/ ring⟩
  map_add' ψ φ := by ext l; /-> l : List X  ⊢ ↑⟨cre0 ↑f ↑(ψ + φ), ⋯⟩ l = ↑(⟨cre0 ↑f ↑ψ, ⋯⟩ + ⟨cre0 ↑f ↑φ, ⋯⟩) l -/ exact cre0_add _ _ _ _
  map_smul' c ψ := by ext l; /-> l : List X  ⊢ ↑⟨cre0 ↑f ↑(c • ψ), ⋯⟩ l = ↑((RingHom.id ℝ) c • ⟨cre0 ↑f ↑ψ, ⋯⟩) l -/ exact cre0_mul _ _ _ _
def num (f : BMs X) (b : ℝ) (ψ : Fock X) : Fock X := ⟨fun l => ((l.map f.1).sum - b) * ψ.1 l, fun n => by
  --> ⊢ BM fun z => (fun l => ((List.map (↑f) l).sum - b) * ↑ψ l) (List.ofFn z)
  simp only [List.map_ofFn, List.sum_ofFn]; exact ((BM.sum _ fun i _ => (bm f).comp (measurable_pi_apply i)).sub (.const b)).mul (fb ψ n), fun l x y m => by simp [ψ.2.2 l x, add_left_comm (f.1 x)]⟩

variable (μ : Measure X) [IsFiniteMeasure μ]
def ann : BMs X →ₗ[ℝ] Fock X →ₗ[ℝ] Fock X := LinearMap.mk₂ ℝ (fun f ψ => ⟨fun l => ∫ x, f.1 x * ψ.1 (x :: l) ∂μ,
    fun n => (((bm f).comp measurable_snd).mul (fb1 ψ measurable_snd measurable_fst)).integral μ,
    fun l x y m => by simp only [← integral_neg, ← mul_neg, ← List.cons_append, ← ψ.2.2]⟩)
  (fun f g ψ => by ext l; /-> l : List X  ⊢ ↑⟨fun l => ∫ (x : X), ↑(f + g) x * ↑ψ (x :: l) ∂μ, ⋯⟩ l = ↑(⟨fun l => ∫ (x : X), ↑f x * ↑ψ (x :: l) ∂μ, ⋯⟩ + ⟨fun l => ∫ (x : X), ↑g x * ↑ψ (x :: l) ∂μ, ⋯⟩) l -/ simpa [add_mul] using integral_add (((bm f).mul (fbl ψ l)).int μ) (((bm g).mul (fbl ψ l)).int μ))
  (fun c f ψ => by ext l; /-> l : List X  ⊢ ↑⟨fun l => ∫ (x : X), ↑(c • f) x * ↑ψ (x :: l) ∂μ, ⋯⟩ l = ↑(c • ⟨fun l => ∫ (x : X), ↑f x * ↑ψ (x :: l) ∂μ, ⋯⟩) l -/ simp [mul_assoc, integral_const_mul])
  (fun f ψ φ => by ext l; /-> l : List X  ⊢ ↑⟨fun l => ∫ (x : X), ↑f x * ↑(ψ + φ) (x :: l) ∂μ, ⋯⟩ l = ↑(⟨fun l => ∫ (x : X), ↑f x * ↑ψ (x :: l) ∂μ, ⋯⟩ + ⟨fun l => ∫ (x : X), ↑f x * ↑φ (x :: l) ∂μ, ⋯⟩) l -/ simpa [mul_add] using integral_add (((bm f).mul (fbl ψ l)).int μ) (((bm f).mul (fbl φ l)).int μ))
  (fun c f ψ => by ext l; /-> l : List X  ⊢ ↑⟨fun l => ∫ (x : X), ↑f x * ↑(c • ψ) (x :: l) ∂μ, ⋯⟩ l = ↑(c • ⟨fun l => ∫ (x : X), ↑f x * ↑ψ (x :: l) ∂μ, ⋯⟩) l -/ simp [mul_left_comm _ c, integral_const_mul])
lemma ann_val (f : BMs X) (ψ : Fock X) (l) : (ann μ f ψ).1 l = ∫ x, f.1 x * ψ.1 (x :: l) ∂μ := rfl
def ipF (n : ℕ) : Fock X →ₗ[ℝ] Fock X →ₗ[ℝ] ℝ := LinearMap.mk₂ ℝ (fun ψ φ => (∫ z : Fin n → X, ψ.1 (.ofFn z) * φ.1 (.ofFn z) ∂.pi fun _ => μ) / n.factorial)
  (fun a b c => by rw [← add_div, ← integral_add (((fb a n).mul (fb c n)).int _) (((fb b n).mul (fb c n)).int _)]; /-> ⊢ (∫ (z : Fin n → X), ↑(a + b) (List.ofFn z) * ↑c (List.ofFn z) ∂Measure.pi fun x => μ) / ↑n.factorial = (∫ (a_1 : Fin n → X), ↑a (List.ofFn a_1) * ↑c (List.ofFn a_1) + ↑b (List.ofFn a_1) * ↑c (List.ofFn a_1) ∂Measure.pi fun x => μ) / ↑n.factorial -/ simp [add_mul])
  (fun c a b => by simp [mul_assoc, integral_const_mul, mul_div_assoc])
  (fun a b c => by rw [← add_div, ← integral_add (((fb a n).mul (fb b n)).int _) (((fb a n).mul (fb c n)).int _)]; /-> ⊢ (∫ (z : Fin n → X), ↑a (List.ofFn z) * ↑(b + c) (List.ofFn z) ∂Measure.pi fun x => μ) / ↑n.factorial = (∫ (a_1 : Fin n → X), ↑a (List.ofFn a_1) * ↑b (List.ofFn a_1) + ↑a (List.ofFn a_1) * ↑c (List.ofFn a_1) ∂Measure.pi fun x => μ) / ↑n.factorial -/ simp [mul_add])
  (fun c a b => by simp [mul_left_comm _ c, integral_const_mul, mul_div_assoc])
lemma ipF_def (n) (ψ φ : Fock X) : ipF μ n ψ φ = (∫ z : Fin n → X, ψ.1 (.ofFn z) * φ.1 (.ofFn z) ∂.pi fun _ => μ) / n.factorial := rfl
lemma ipF_comm (n) (ψ φ : Fock X) : ipF μ n ψ φ = ipF μ n φ ψ := by simp only [ipF_def, mul_comm]
lemma ipF_nonneg (n) (ψ : Fock X) : 0 ≤ ipF μ n ψ ψ := div_nonneg (integral_nonneg fun _ => mul_self_nonneg _) (by positivity)
lemma ipF_abs (n) (ψ φ : Fock X) : |ipF μ n ψ φ| ≤ (ipF μ n ψ ψ + ipF μ n φ φ) / 2 := by
  have a := ipF_nonneg μ n (ψ + φ); have b := ipF_nonneg μ n (ψ - φ)
  --> a : 0 ≤ ((ipF μ n) (ψ + φ)) (ψ + φ);  b : 0 ≤ ((ipF μ n) (ψ - φ)) (ψ - φ)
  simp only [map_add, map_sub, LinearMap.add_apply, LinearMap.sub_apply, ipF_comm μ n φ ψ] at a b
  --> a : 0 ≤ ((ipF μ n) ψ) ψ + ((ipF μ n) ψ) φ + (((ipF μ n) ψ) φ + ((ipF μ n) φ) φ)
  --> b : 0 ≤ ((ipF μ n) ψ) ψ - ((ipF μ n) ψ) φ - (((ipF μ n) ψ) φ - ((ipF μ n) φ) φ)
  rw [abs_le]; /-> ⊢ -((((ipF μ n) ψ) ψ + ((ipF μ n) φ) φ) / 2) ≤ ((ipF μ n) ψ) φ ∧ ((ipF μ n) ψ) φ ≤ … -/ constructor <;> linarith
lemma int_cons {n} {F : (Fin (n + 1) → X) → ℝ} (h : BM F) : ∫ z, F z ∂.pi (fun _ => μ) = ∫ x, ∫ z, F (Fin.cons x z) ∂.pi (fun _ => μ) ∂μ := by
  obtain ⟨e, he, m⟩ := cons_preserving μ n
  --> e : X × (Fin n → X) ≃ᵐ (Fin (n + 1) → X);  he : ∀ (z : X × (Fin n → X)), e z = Fin.cons z.1 z.2
  --> m : MeasurePreserving (⇑e) (μ.prod (Measure.pi fun x => μ)) (Measure.pi fun x => μ)
  rw [← m.integral_comp', integral_prod _ ((h.comp e.measurable).int _)]; /-> ⊢ ∫ (x : X), ∫ (y : Fin n → X), F (e (x, y)) ∂Measure.pi fun x => μ ∂μ = … -/ simp only [he]
lemma ann_anti (f g : BMs X) (ψ : Fock X) : ann μ f (ann μ g ψ) = -ann μ g (ann μ f ψ) := by
  ext l; simp only [Submodule.coe_neg, Pi.neg_apply, ann_val, ← integral_const_mul, ← integral_neg]
  --> l : List X
  --> ⊢ ∫ (x : X), ∫ (a : X), ↑f x * (↑g a * ↑ψ (a :: x :: l)) ∂μ ∂μ = ∫ (a : X), ∫ (a_1 : X), -(↑g a * (↑f a_1 * ↑ψ (a_1 :: a :: l))) ∂μ ∂μ
  rw [integral_integral_swap]
  --> ⊢ ∫ (y : X), ∫ (x : X), ↑f x * (↑g y * ↑ψ (y :: x :: l)) ∂μ ∂μ = …
  · congr 1; ext x; congr 1; ext y; rw [fanti ψ x y]; /-> x y : X  ⊢ ↑f y * (↑g x * -↑ψ (y :: x :: l)) = -(↑g x * (↑f y * ↑ψ (y :: x :: l))) -/ ring
  --> ⊢ Integrable (Function.uncurry fun x a => ↑f x * (↑g a * ↑ψ (a :: x :: l))) (μ.prod μ)
  · exact (((bm f).comp measurable_fst).mul (((bm g).comp measurable_snd).mul (by simpa using fb2 ψ measurable_snd measurable_fst (measurable_const (a := l.get))))).int _
def ovl (f g : BMs X) : ℝ := ∫ x, f.1 x * g.1 x ∂μ
lemma car (f g : BMs X) (ψ : Fock X) : ann μ f (cre g ψ) = ovl μ f g • ψ - cre g (ann μ f ψ) := by
  have key (l) : ∀ F : X → List X → ℝ, (∀ m, Integrable (F · m) μ) → Integrable (fun x => cre0 g (F x) l) μ ∧ ∫ x, cre0 g (F x) l ∂μ = cre0 g (fun m => ∫ x, F x m ∂μ) l := by
    induction l with
    --> ⊢ ∀ (F : X → List X → ℝ), … → Integrable (fun x => cre0 (↑g) (F x) []) μ ∧ ∫ (x : X), cre0 (↑g) (F x) [] ∂μ = cre0 (↑g) (fun m => ∫ (x : X), F x m ∂μ) []
    | nil => simp [cre0]
    | cons y l ih =>
      --> y : X
      --> ih : ∀ (F : X → List X → ℝ), (∀ (m : List X), Integrable (fun x => F x m) μ) → Integrable (fun x => cre0 (↑g) (F x) l) μ ∧ ∫ (x : X), cre0 (↑g) (F x) l ∂μ = cre0 (↑g) (fun m => ∫ (x : X), F x m ∂μ) l
      --> ⊢ ∀ (F : X → List X → ℝ), … → Integrable (fun x => cre0 (↑g) (F x) (y :: l)) μ ∧ ∫ (x : X), cre0 (↑g) (F x) (y :: l) ∂μ = cre0 (↑g) (fun m => ∫ (x : X), F x m ∂μ) (y :: l)
      intro F h; obtain ⟨a, b⟩ := ih (fun x m => F x (y :: m)) fun _ => h _
      --> F : X → List X → ℝ;  h : ∀ (m : List X), Integrable (fun x => F x m) μ
      --> a : Integrable (fun x => cre0 (↑g) (fun m => F x (y :: m)) l) μ
      --> b : ∫ (x : X), cre0 (↑g) (fun m => F x (y :: m)) l ∂μ = cre0 (↑g) (fun m => ∫ (x : X), F x (y :: m) ∂μ) l
      exact ⟨((h l).const_mul _).sub a, by simp only [cre0]; /-> ⊢ ∫ (x : X), ↑g y * F x l - cre0 (↑g) (fun m => F x (y :: m)) l ∂μ = ↑g y * ∫ (x : X), F x l ∂μ - cre0 (↑g) (fun m => ∫ (x : X), F x (y :: m) ∂μ) l -/ rw [integral_sub ((h l).const_mul _) a, b, integral_const_mul]⟩
  ext l; obtain ⟨a, b⟩ := key l (fun x m => f.1 x * ψ.1 (x :: m)) fun m => ((bm f).mul (fbl ψ m)).int μ
  --> l : List X;  a : Integrable (fun x => cre0 (↑g) (fun m => ↑f x * ↑ψ (x :: m)) l) μ
  --> b : ∫ (x : X), cre0 (↑g) (fun m => ↑f x * ↑ψ (x :: m)) l ∂μ = cre0 (↑g) (fun m => ∫ (x : X), ↑f x * ↑ψ (x :: m) ∂μ) l
  --> ⊢ ↑(((ann μ) f) ((cre g) ψ)) l = ↑(ovl μ f g • ψ - (cre g) (((ann μ) f) ψ)) l
  change ∫ x, f.1 x * cre0 g ψ (x :: l) ∂μ = (∫ x, f.1 x * g.1 x ∂μ) * ψ.1 l - cre0 g (fun m => ∫ x, f.1 x * ψ.1 (x :: m) ∂μ) l
  rw [← b, ← integral_mul_const, ← integral_sub ((((bm f).mul (bm g)).int μ).mul_const _) a]
  --> ⊢ … = ∫ (a : X), ↑f a * ↑g a * ↑ψ l - cre0 (↑g) (fun m => ↑f a * ↑ψ (a :: m)) l ∂μ
  simp only [cre0, cre0_mul, mul_sub, mul_assoc]
lemma adj (f : BMs X) (n) (ψ φ : Fock X) : ipF μ (n + 1) (cre f ψ) φ = ipF μ n ψ (ann μ f φ) := by
  have S (n) (ψ φ : Fock X) : ∫ x, ipF μ n (pt x ψ) (pt x φ) ∂μ = (n + 1) * ipF μ (n + 1) ψ φ := by
    simp only [ipF_def, integral_div]; rw [int_cons μ ((fb ψ _).mul (fb φ _))]; simp [pt, Nat.factorial_succ]; /-> ⊢ (∫ (a : X), ∫ (z : Fin n → X), ↑ψ (a :: List.ofFn z) * ↑φ (a :: List.ofFn z) ∂Measure.pi fun x => μ ∂μ) / ↑n.factorial = (↑n + 1) * ((∫ (x : X), ∫ (z : Fin n → X), ↑ψ (x :: List.ofFn fun i => z i) * ↑φ (x :: List.ofFn fun i => z i) ∂Measure.pi fun x => μ ∂μ) / ((↑n + 1) * ↑n.factorial)) -/ field_simp
  have step (n : ℕ) (ψ φ : Fock X) : (n + 1) * ipF μ (n + 1) (cre f ψ) φ = ipF μ n ψ (ann μ f φ) - ∫ x, ipF μ n (cre f (pt x ψ)) (pt x φ) ∂μ := by
    have e (x) : cre f (pt x ψ) = f.1 x • ψ - pt x (cre f ψ) := by ext l; /-> l : List X  ⊢ ↑((cre f) (pt x ψ)) l = ↑(↑f x • ψ - pt x ((cre f) ψ)) l -/ simp [cre, pt, cre0]
    have b : BM fun z : X × (Fin n → X) => ψ.1 (.ofFn z.2) * φ.1 (z.1 :: .ofFn z.2) := ((fb ψ n).comp measurable_snd).mul (fb1 φ measurable_fst measurable_snd)
    have : ∫ x, f.1 x * ipF μ n ψ (pt x φ) ∂μ = ipF μ n ψ (ann μ f φ) := by
      simp only [ipF_def, ← mul_div_assoc, integral_div, ann_val, ← integral_const_mul, pt]
      --> ⊢ (∫ (a : X), ∫ (a_1 : Fin n → X), ↑f a * (↑ψ (List.ofFn a_1) * ↑φ (a :: List.ofFn a_1)) ∂Measure.pi fun x => μ ∂μ) / ↑n.factorial = (∫ (z : Fin n → X), ∫ (a : X), ↑ψ (List.ofFn z) * (↑f a * ↑φ (a :: List.ofFn z)) ∂μ ∂Measure.pi fun x => μ) / ↑n.factorial
      rw [integral_integral_swap ((((bm f).comp measurable_fst).mul b).int _)]; /-> ⊢ (∫ (y : Fin n → X), ∫ (x : X), ↑f x * (↑ψ (List.ofFn y) * ↑φ (x :: List.ofFn y)) ∂μ ∂Measure.pi fun x => μ) / ↑n.factorial = … -/ simp only [mul_left_comm]
    simp only [e, map_sub, map_smul, LinearMap.sub_apply, LinearMap.smul_apply, smul_eq_mul]
    --> ⊢ … = ((ipF μ n) ψ) (((ann μ) f) φ) - ∫ (x : X), ↑f x * ((ipF μ n) ψ) (pt x φ) - ((ipF μ n) (pt x ((cre f) ψ))) (pt x φ) ∂μ
    rw [integral_sub, S, this]; /-> ⊢ … = ((ipF μ n) ψ) (((ann μ) f) φ) - (((ipF μ n) ψ) (((ann μ) f) φ) - (↑n + 1) * ((ipF μ (n + 1)) ((cre f) ψ)) φ) -/ · ring
    --> ⊢ Integrable (fun x => ↑f x * ((ipF μ n) ψ) (pt x φ)) μ
    · exact (bm f).mul_int (((b.integral _).int μ).div_const _)
    --> ⊢ Integrable (fun x => ((ipF μ n) (pt x ((cre f) ψ))) (pt x φ)) μ
    · exact ((((fb1 (cre f ψ) measurable_fst measurable_snd).mul (fb1 φ measurable_fst measurable_snd)).integral _).int μ).div_const _
  induction n generalizing ψ φ with
  | zero =>
    --> ⊢ ((ipF μ (0 + 1)) ((cre f) ψ)) φ = ((ipF μ 0) ψ) (((ann μ) f) φ)
    have z (a b : Fock X) : ipF μ 0 (cre f a) b = 0 := by simp [ipF_def, cre, cre0]
    simpa [z] using step 0 ψ φ
  | succ n ih =>
    --> ih : ∀ (ψ φ : ↥(Fock X)), ((ipF μ (n + 1)) ((cre f) ψ)) φ = ((ipF μ n) ψ) (((ann μ) f) φ)
    --> ⊢ ((ipF μ (n + 1 + 1)) ((cre f) ψ)) φ = ((ipF μ (n + 1)) ψ) (((ann μ) f) φ)
    have e (x) : ann μ f (pt x φ) = -pt x (ann μ f φ) := by ext l; /-> l : List X  ⊢ ↑(((ann μ) f) (pt x φ)) l = ↑(-pt x (((ann μ) f) φ)) l -/ simp [pt, ann_val, fanti φ x, integral_neg]
    have := step (n + 1) ψ φ
    --> this : (↑(n + 1) + 1) * ((ipF μ (n + 1 + 1)) ((cre f) ψ)) φ = ((ipF μ (n + 1)) ψ) (((ann μ) f) φ) - ∫ (x : X), ((ipF μ (n + 1)) ((cre f) (pt x ψ))) (pt x φ) ∂μ
    simp only [ih, e, map_neg, integral_neg, S] at this; push_cast at this
    --> this : (↑n + 1 + 1) * ((ipF μ (n + 1 + 1)) ((cre f) ψ)) φ = ((ipF μ (n + 1)) ψ) (((ann μ) f) φ) - -((↑n + 1) * ((ipF μ (n + 1)) ψ) (((ann μ) f) φ))
    exact mul_left_cancel₀ (by positivity : (n + 1 + 1 : ℝ) ≠ 0) (by linarith)
lemma cre_cre (f g : BMs X) (n) (ψ φ : Fock X) : ipF μ (n + 2) (cre f ψ) (cre g φ) = ovl μ f g * ipF μ (n + 1) ψ φ - ipF μ n (ann μ g ψ) (ann μ f φ) := by
  rw [adj, car, map_sub, map_smul, ipF_comm _ _ ψ (cre _ _), adj, ipF_comm μ n]; /-> ⊢ ovl μ f g • ((ipF μ (n + 1)) ψ) φ - … = ovl μ f g * ((ipF μ (n + 1)) ψ) φ - ((ipF μ n) (((ann μ) g) ψ)) (((ann μ) f) φ) -/ rfl
lemma pauli0 (f : BMs X) (n) (ψ : Fock X) : ipF μ n (ann μ f ψ) (ann μ f ψ) ≤ ovl μ f f * ipF μ (n + 1) ψ ψ :=
  sub_nonneg.1 (cre_cre μ f f n ψ ψ ▸ ipF_nonneg μ _ _)
end

/-- A sum over four orbitals. -/
def s4 {ι} (I : Finset ι) (F : ι → ι → ι → ι → ℝ) : ℝ := ∑ i ∈ I, ∑ j ∈ I, ∑ k ∈ I, ∑ l ∈ I, F i j k l
section
variable {ι : Type} {I : Finset ι} {F G : ι → ι → ι → ι → ℝ}
lemma s4_congr (h : ∀ i ∈ I, ∀ j ∈ I, ∀ k ∈ I, ∀ l ∈ I, F i j k l = G i j k l) : s4 I F = s4 I G := by sc! i j k l; /-> i : ι;  hi : i ∈ I;  j : ι;  hj : j ∈ I;  k : ι;  hk : k ∈ I;  l : ι;  hl : l ∈ I  ⊢ F i j k l = G i j k l -/ exact h i hi j hj k hk l hl
lemma s4_le (h : ∀ i ∈ I, ∀ j ∈ I, ∀ k ∈ I, ∀ l ∈ I, F i j k l ≤ G i j k l) : s4 I F ≤ s4 I G :=
  sum_le_sum fun i hi => sum_le_sum fun j hj => sum_le_sum fun k hk => sum_le_sum (h i hi j hj k hk)
lemma s4_add : s4 I F + s4 I G = s4 I fun i j k l => F i j k l + G i j k l := by simp only [s4, sum_add_distrib]
lemma s4_sub : s4 I F - s4 I G = s4 I fun i j k l => F i j k l - G i j k l := by simp only [s4, sum_sub_distrib]
lemma s4_mul (c : ℝ) : c * s4 I F = s4 I fun i j k l => c * F i j k l := by simp only [s4, mul_sum]
lemma s4_sum {κ} (s : Finset κ) (F : κ → ι → ι → ι → ι → ℝ) : ∑ a ∈ s, s4 I (F a) = s4 I fun i j k l => ∑ a ∈ s, F a i j k l := sum_in4 _ _ _ _ _ _
lemma s4_12 (F : ι → ι → ι → ι → ℝ) : s4 I F = s4 I fun i j k l => F j i k l := sum_comm
lemma s4_23 (F : ι → ι → ι → ι → ℝ) : s4 I F = s4 I fun i j k l => F i k j l := by sc! i; /-> i : ι;  hi : i ∈ I  ⊢ ∑ j ∈ I, ∑ k ∈ I, ∑ l ∈ I, F i j k l = ∑ j ∈ I, ∑ k ∈ I, ∑ l ∈ I, (fun i j k l => F i k j l) i j k l -/ exact sum_comm
lemma s4_34 (F : ι → ι → ι → ι → ℝ) : s4 I F = s4 I fun i j k l => F i j l k := by sc! i j; /-> i : ι;  hi : i ∈ I;  j : ι;  hj : j ∈ I  ⊢ ∑ k ∈ I, ∑ l ∈ I, F i j k l = ∑ k ∈ I, ∑ l ∈ I, (fun i j k l => F i j l k) i j k l -/ exact sum_comm

/-- The conditions on the spin-summed density matrices of a state with norm `N`, for orbitals with overlaps `S`. -/
structure RDM (I : Finset ι) (N : ℝ) (S γ : ι → ι → ℝ) (Γ : ι → ι → ι → ι → ℝ) : Prop where
  holes (A : ι → ι → ℝ) : 0 ≤ s4 I fun i j k l => A i j * A k l *
    (Γ i j k l + 2 * (S i k * (S j l * N - γ j l)) + 2 * (S j l * (S i k * N - γ i k)) - S i l * (S j k * N - γ j k) - S j k * (S i l * N - γ i l))
  dens (A : ι → ι → ℝ) (c : ℝ) : 0 ≤ (s4 I fun i j k l => A i j * A k l * (S i k * γ j l + Γ j k i l)) + 2 * c * ∑ i ∈ I, ∑ j ∈ I, A i j * γ i j + c ^ 2 * N
  spin (A : ι → ι → ℝ) : 0 ≤ s4 I fun i j k l => A i j * A k l * (3 / 2 * (S i k * γ j l) - Γ j k l i - Γ j k i l / 2)
  swap (i j k l) : Γ j i l k = Γ i j k l
  one : ∀ i ∈ I, ∀ j ∈ I, |γ i j| ≤ 4 * N
  two : ∀ i ∈ I, ∀ j ∈ I, ∀ k ∈ I, ∀ l ∈ I, |Γ i j k l| ≤ 16 * N

abbrev Spin := Space × Bool
variable (ν : Measure Space) [IsFiniteMeasure ν] (n : ℕ) (Ψ : Fock Spin)
def spm : Measure Spin := ν.prod .count
instance : IsFiniteMeasure (spm ν) := by unfold spm; /-> ⊢ IsFiniteMeasure (ν.prod Measure.count) -/ infer_instance
lemma int_spin {F : Spin → ℝ} (h : BM F) : ∫ x, F x ∂spm ν = ∑ s, ∫ x, F (x, s) ∂ν := by
  rw [spm, integral_prod_symm _ (h.int _), integral_count]
def so (s : Bool) : BMs Space →ₗ[ℝ] BMs Spin where
  toFun f := ⟨fun x => f.1 x.1 * if x.2 = s then 1 else 0, ((bm f).comp measurable_fst).mul
    (BM.comp (f := fun t : Bool => if t = s then 1 else 0) ⟨.of_discrete, 1, fun t => by dsimp only; split_ifs <;> simp⟩ measurable_snd)⟩
  map_add' f g := by ext x; /-> x : Spin  ⊢ ↑⟨fun x => ↑(f + g) x.1 * if x.2 = s then 1 else 0, ⋯⟩ x = ↑(⟨fun x => ↑f x.1 * if x.2 = s then 1 else 0, ⋯⟩ + ⟨fun x => ↑g x.1 * if x.2 = s then 1 else 0, ⋯⟩) x -/ exact add_mul _ _ _
  map_smul' c f := by ext x; /-> x : Spin  ⊢ ↑⟨fun x => ↑(c • f) x.1 * if x.2 = s then 1 else 0, ⋯⟩ x = ↑((RingHom.id ℝ) c • ⟨fun x => ↑f x.1 * if x.2 = s then 1 else 0, ⋯⟩) x -/ exact mul_assoc _ _ _
lemma so_val (s f x) : (so s f).1 x = f.1 x.1 * if x.2 = s then 1 else 0 := rfl
lemma so_int (s f) {F : Spin → ℝ} (h : BM F) : ∫ x, (so s f).1 x * F x ∂spm ν = ∫ x, f.1 x * F (x, s) ∂ν := by
  rw [int_spin ν ((bm _).mul h)]; /-> ⊢ ∑ s_1, ∫ (x : Space), ↑((so s) f) (x, s_1) * F (x, s_1) ∂ν = ∫ (x : Space), ↑f x * F (x, s) ∂ν -/ cases s <;> simp [so_val]
lemma so_ovl (s t f g) : ovl (spm ν) (so s f) (so t g) = if s = t then ovl ν f g else 0 := by
  rw [ovl, so_int ν _ _ (bm _)]; /-> ⊢ ∫ (x : Space), ↑f x * ↑((so t) g) (x, s) ∂ν = if s = t then ovl ν f g else 0 -/ split_ifs with h <;> simp [so_val, h, ovl]
def an1 (s : Bool) (f : BMs Space) : Fock Spin := ann (spm ν) (so s f) Ψ
def an2 (s t : Bool) (f g : BMs Space) : Fock Spin := ann (spm ν) (so t g) (an1 ν Ψ s f)
lemma an2_swap (f g s t) : an2 ν Ψ s t f g = -an2 ν Ψ t s g f := ann_anti _ _ _ _
def rdm1 : BMs Space →ₗ[ℝ] BMs Space →ₗ[ℝ] ℝ := ∑ s, (ipF (spm ν) (n + 1)).compl₁₂ ((ann (spm ν)).flip Ψ ∘ₗ so s) ((ann (spm ν)).flip Ψ ∘ₗ so s)
lemma rdm1_def (f g) : rdm1 ν n Ψ f g = ∑ s, ipF (spm ν) (n + 1) (an1 ν Ψ s f) (an1 ν Ψ s g) := by simp only [rdm1, LinearMap.sum_apply]; /-> ⊢ ∑ d, (((ipF (spm ν) (n + 1)).compl₁₂ ((ann (spm ν)).flip Ψ ∘ₗ so d) ((ann (spm ν)).flip Ψ ∘ₗ so d)) f) g = … -/ rfl
lemma rdm1_comm (f g) : rdm1 ν n Ψ f g = rdm1 ν n Ψ g f := by simp only [rdm1_def]; sc! s; /-> s : Bool;  hs : s ∈ univ  ⊢ ((ipF (spm ν) (n + 1)) (an1 ν Ψ s f)) (an1 ν Ψ s g) = ((ipF (spm ν) (n + 1)) (an1 ν Ψ s g)) (an1 ν Ψ s f) -/ exact ipF_comm _ _ _ _
lemma rdm1_nonneg (f) : 0 ≤ rdm1 ν n Ψ f f := by rw [rdm1_def]; /-> ⊢ 0 ≤ ∑ s, ((ipF (spm ν) (n + 1)) (an1 ν Ψ s f)) (an1 ν Ψ s f) -/ exact sum_nonneg fun _ _ => ipF_nonneg _ _ _
lemma pauli1 (s f) : ipF (spm ν) (n + 1) (an1 ν Ψ s f) (an1 ν Ψ s f) ≤ ovl ν f f * ipF (spm ν) (n + 2) Ψ Ψ := by
  simpa only [so_ovl, if_true, an1] using pauli0 (spm ν) (so s f) (n + 1) Ψ
lemma rdm1_le (f) : rdm1 ν n Ψ f f ≤ 2 * ovl ν f f * ipF (spm ν) (n + 2) Ψ Ψ := by
  rw [rdm1_def, Fintype.sum_bool]; /-> ⊢ ((ipF (spm ν) (n + 1)) (an1 ν Ψ true f)) (an1 ν Ψ true f) + ((ipF (spm ν) (n + 1)) (an1 ν Ψ false f)) (an1 ν Ψ false f) ≤ … -/ linarith [pauli1 ν n Ψ true f, pauli1 ν n Ψ false f]
def rdm2 (f g f' g' : BMs Space) : ℝ := ∑ s, ∑ t, ipF (spm ν) n (an2 ν Ψ s t f g) (an2 ν Ψ s t f' g')

lemma gram4 (m) (A : ι → ι → ℝ) (v w : ι → ι → Fock Spin) : ipF (spm ν) m (∑ i ∈ I, ∑ j ∈ I, A i j • v i j) (∑ i ∈ I, ∑ j ∈ I, A i j • w i j)
    = s4 I fun i j k l => A i j * A k l * ipF (spm ν) m (v i j) (w k l) := by
  rw [LinearMap.map_sum₂]; sc! i; rw [LinearMap.map_sum₂]; sc! j; rw [map_sum]; sc! k; rw [map_sum]; sc! l
  --> i : ι;  hi : i ∈ I;  j : ι;  hj : j ∈ I;  k : ι;  hk : k ∈ I;  l : ι;  hl : l ∈ I
  --> ⊢ ((ipF (spm ν) m) (A i j • v i j)) (A k l • w k l) = (fun i j k l => …) i j k l
  simp only [map_smul, LinearMap.smul_apply, smul_eq_mul]; /-> ⊢ A k l * (A i j * ((ipF (spm ν) m) (v i j)) (w k l)) = A i j * A k l * ((ipF (spm ν) m) (v i j)) (w k l) -/ ring
def hop (s t : Bool) (f g : BMs Space) : Fock Spin := cre (so s f) (an1 ν Ψ t g)
lemma hop_hop (s t s' t' f g f' g') : ipF (spm ν) (n + 2) (hop ν Ψ s t f g) (hop ν Ψ s' t' f' g')
    = (if s = s' then ovl ν f f' else 0) * ipF (spm ν) (n + 1) (an1 ν Ψ t g) (an1 ν Ψ t' g') - ipF (spm ν) n (an2 ν Ψ t s' g f') (an2 ν Ψ t' s g' f) := by
  rw [hop, hop, cre_cre, so_ovl]; /-> ⊢ … - ((ipF (spm ν) n) (((ann (spm ν)) ((so s') f')) (an1 ν Ψ t g))) (((ann (spm ν)) ((so s) f)) (an1 ν Ψ t' g')) = (if s = s' then ovl ν f f' else 0) * ((ipF (spm ν) (n + 1)) (an1 ν Ψ t g)) (an1 ν Ψ t' g') - … -/ rfl
variable (φ : ι → BMs Space) {S : ι → ι → ℝ} (hS : ∀ i ∈ I, ∀ k ∈ I, ovl ν (φ i) (φ k) = S i k)
include hS
lemma dens_sq (A : ι → ι → ℝ) (χ : Fock Spin) : 0 ≤ (s4 I fun i j k l => A i j * A k l * (S i k * rdm1 ν n Ψ (φ j) (φ l) + rdm2 ν n Ψ (φ j) (φ k) (φ i) (φ l)))
    + 2 * ∑ i ∈ I, ∑ j ∈ I, A i j * ∑ s, ipF (spm ν) (n + 1) (an1 ν χ s (φ i)) (an1 ν Ψ s (φ j)) + ipF (spm ν) (n + 2) χ χ := by
  obtain ⟨v, hv⟩ : ∃ v, v = ∑ i ∈ I, ∑ j ∈ I, A i j • ∑ s, hop ν Ψ s s (φ i) (φ j) := ⟨_, rfl⟩
  have := ipF_nonneg (spm ν) (n + 2) (v + χ)
  --> this : 0 ≤ ((ipF (spm ν) (n + 2)) (v + χ)) (v + χ)
  rw [show ipF (spm ν) (n + 2) (v + χ) (v + χ) = ipF (spm ν) (n + 2) v v + 2 * ipF (spm ν) (n + 2) v χ + ipF (spm ν) (n + 2) χ χ by
    simp only [map_add, LinearMap.add_apply, ipF_comm _ _ χ v]; ring] at this
  --> this : 0 ≤ ((ipF (spm ν) (n + 2)) v) v + 2 * ((ipF (spm ν) (n + 2)) v) χ + ((ipF (spm ν) (n + 2)) χ) χ
  refine this.trans_eq (congrArg₂ (· + 2 * · + _) ?_ ?_) <;> subst hv
  --> this : 0 ≤ ((ipF (spm ν) (n + 2)) (∑ i ∈ I, ∑ j ∈ I, A i j • ∑ s, hop ν Ψ s s (φ i) (φ j))) (∑ i ∈ I, ∑ j ∈ I, A i j • ∑ s, hop ν Ψ s s (φ i) (φ j)) + 2 * ((ipF (spm ν) (n + 2)) (∑ i ∈ I, ∑ j ∈ I, A i j • ∑ s, hop ν Ψ s s (φ i) (φ j))) χ + ((ipF (spm ν) (n + 2)) χ) χ
  --> ⊢ ((ipF (spm ν) (n + 2)) (∑ i ∈ I, ∑ j ∈ I, A i j • ∑ s, hop ν Ψ s s (φ i) (φ j))) (∑ i ∈ I, ∑ j ∈ I, A i j • ∑ s, hop ν Ψ s s (φ i) (φ j)) = s4 I …
  · rw [gram4]; refine s4_congr fun i hi j _ k hk l _ => congrArg _ ?_
    --> i : ι;  hi : i ∈ I;  j : ι;  x✝¹ : j ∈ I;  k : ι;  hk : k ∈ I;  l : ι;  x✝ : l ∈ I
    --> ⊢ ((ipF (spm ν) (n + 2)) (∑ s, hop ν Ψ s s (φ i) (φ j))) (∑ s, hop ν Ψ s s (φ k) (φ l)) = S i k * ((rdm1 ν n Ψ) (φ j)) (φ l) + rdm2 ν n Ψ (φ j) (φ k) (φ i) (φ l)
    simp [hop_hop, hS i hi k hk, rdm1_def, rdm2, an2_swap ν Ψ (φ l) (φ i)]; ring
  --> this : 0 ≤ ((ipF (spm ν) (n + 2)) (∑ i ∈ I, ∑ j ∈ I, A i j • ∑ s, hop ν Ψ s s (φ i) (φ j))) (∑ i ∈ I, ∑ j ∈ I, A i j • ∑ s, hop ν Ψ s s (φ i) (φ j)) + 2 * ((ipF (spm ν) (n + 2)) (∑ i ∈ I, ∑ j ∈ I, A i j • ∑ s, hop ν Ψ s s (φ i) (φ j))) χ + ((ipF (spm ν) (n + 2)) χ) χ
  --> ⊢ ((ipF (spm ν) (n + 2)) (∑ i ∈ I, ∑ j ∈ I, A i j • ∑ s, hop ν Ψ s s (φ i) (φ j))) χ = …
  · simp only [map_sum, LinearMap.sum_apply, map_smul, LinearMap.smul_apply, smul_eq_mul]; sc! i j; congr 1; sc! s; rw [hop, adj, ipF_comm]; /-> i : ι;  hi : i ∈ I;  j : ι;  hj : j ∈ I;  s : Bool;  hs : s ∈ univ  ⊢ ((ipF (spm ν) (n + 1)) (((ann (spm ν)) ((so s) (φ i))) χ)) (an1 ν Ψ s (φ j)) = … -/ rfl

lemma uncertainty (Φ : BMs Space) (b : ℝ) (B : ι → ι → ℝ) (hB : ∀ i j, B j i = -B i j) :
    2 * ∑ i ∈ I, ∑ j ∈ I, B i j * rdm1 ν n Ψ (Φ * φ i) (φ j) ≤ (s4 I fun i j k l => B i j * B k l * (S i k * rdm1 ν n Ψ (φ j) (φ l) + rdm2 ν n Ψ (φ j) (φ k) (φ i) (φ l)))
      + (∫ z : Fin (n + 2) → Spin, (∑ i, Φ.1 (z i).1 - b) ^ 2 * Ψ.1 (.ofFn z) ^ 2 ∂.pi fun _ => spm ν) / (n + 2).factorial := by
  let F : BMs Spin := ⟨fun x => Φ.1 x.1, (bm Φ).comp measurable_fst⟩
  have := dens_sq ν n Ψ φ hS (fun i j => -B i j) (num F b Ψ)
  --> this : 0 ≤ (s4 I fun i j k l => -B i j * -B k l * (S i k * ((rdm1 ν n Ψ) (φ j)) (φ l) + rdm2 ν n Ψ (φ j) (φ k) (φ i) (φ l))) + 2 * ∑ i ∈ I, ∑ j ∈ I, -B i j * ∑ s, ((ipF (spm ν) (n + 1)) (an1 ν (num F b Ψ) s (φ i))) (an1 ν Ψ s (φ j)) + ((ipF (spm ν) (n + 2)) (num F b Ψ)) (num F b Ψ)
  have c (s f) : an1 ν (num F b Ψ) s f = an1 ν Ψ s (Φ * f) + num F b (an1 ν Ψ s f) := by
    ext l; simp only [an1, Submodule.coe_add, Pi.add_apply, num, ann_val]
    --> l : List Spin
    --> ⊢ ∫ (x : Spin), ↑((so s) f) x * (((List.map (↑F) (x :: l)).sum - b) * ↑Ψ (x :: l)) ∂spm ν = ∫ (x : Spin), ↑((so s) (Φ * f)) x * ↑Ψ (x :: l) ∂spm ν + ((List.map (↑F) l).sum - b) * ∫ (x : Spin), ↑((so s) f) x * ↑Ψ (x :: l) ∂spm ν
    rw [← integral_const_mul, ← integral_add (((bm _).mul (fbl Ψ l)).int _) ((((bm _).mul (fbl Ψ l)).int _).const_mul _)]
    --> ⊢ … = ∫ (a : Spin), ↑((so s) (Φ * f)) a * ↑Ψ (a :: l) + ((List.map (↑F) l).sum - b) * (↑((so s) f) a * ↑Ψ (a :: l)) ∂spm ν
    congr 1; ext x; simp only [so_val, List.map_cons, List.sum_cons, F, Subalgebra.coe_mul, Pi.mul_apply]; /-> x : Spin  ⊢ (↑f x.1 * if x.2 = s then 1 else 0) * ((↑Φ x.1 + (List.map (fun x => ↑Φ x.1) l).sum - b) * ↑Ψ (x :: l)) = (↑Φ x.1 * ↑f x.1 * if x.2 = s then 1 else 0) * ↑Ψ (x :: l) + ((List.map (fun x => ↑Φ x.1) l).sum - b) * ((↑f x.1 * if x.2 = s then 1 else 0) * ↑Ψ (x :: l)) -/ ring
  have z : ∑ i ∈ I, ∑ j ∈ I, B i j * ∑ s, ipF (spm ν) (n + 1) (num F b (an1 ν Ψ s (φ i))) (an1 ν Ψ s (φ j)) = 0 := by
    rw [← CharZero.eq_neg_self_iff]; nth_rw 1 [sum_comm]; simp only [← sum_neg_distrib]; sc! i j
    --> i : ι;  hi : i ∈ I;  j : ι;  hj : j ∈ I
    --> ⊢ B j i * ∑ s, ((ipF (spm ν) (n + 1)) (num F b (an1 ν Ψ s (φ j)))) (an1 ν Ψ s (φ i)) = -(B i j * …)
    rw [hB i j, neg_mul]; congr 2; sc! s; simp only [ipF_def, num]; congr 2; ext z; /-> s : Bool;  hs : s ∈ univ;  z : Fin (n + 1) → Spin  ⊢ ((List.map (↑F) (List.ofFn z)).sum - b) * ↑(an1 ν Ψ s (φ j)) (List.ofFn z) * ↑(an1 ν Ψ s (φ i)) (List.ofFn z) = ((List.map (↑F) (List.ofFn z)).sum - b) * ↑(an1 ν Ψ s (φ i)) (List.ofFn z) * ↑(an1 ν Ψ s (φ j)) (List.ofFn z) -/ ring
  have e : ipF (spm ν) (n + 2) (num F b Ψ) (num F b Ψ) = (∫ z : Fin (n + 2) → Spin, (∑ i, Φ.1 (z i).1 - b) ^ 2 * Ψ.1 (.ofFn z) ^ 2 ∂.pi fun _ => spm ν) / (n + 2).factorial := by
    simp only [ipF_def, num, List.map_ofFn, List.sum_ofFn, F, Function.comp]; congr 2; ext z; /-> z : Fin (n + 2) → Spin  ⊢ (∑ x, ↑Φ (z x).1 - b) * ↑Ψ (List.ofFn z) * ((∑ x, ↑Φ (z x).1 - b) * ↑Ψ (List.ofFn z)) = … -/ ring
  --> e : ((ipF (spm ν) (n + 2)) (num F b Ψ)) (num F b Ψ) = (∫ (z : Fin (n + 2) → Spin), (∑ i, ↑Φ (z i).1 - b) ^ 2 * ↑Ψ (List.ofFn z) ^ 2 ∂Measure.pi fun x => spm ν) / ↑(n + 2).factorial
  simp only [neg_mul_neg] at this
  --> this : 0 ≤ (s4 I fun i j k l => B i j * B k l * …) + … + …
  simp only [c, map_add, LinearMap.add_apply, sum_add_distrib, ← rdm1_def, mul_add (-B _ _)] at this
  --> this : 0 ≤ … + 2 * (∑ x ∈ I, ∑ x_1 ∈ I, -B x x_1 * ((rdm1 ν n Ψ) (Φ * φ x)) (φ x_1) + ∑ x ∈ I, ∑ x_1 ∈ I, -B x x_1 * ∑ x_2, ((ipF (spm ν) (n + 1)) (num F b (an1 ν Ψ x_2 (φ x)))) (an1 ν Ψ x_2 (φ x_1))) + …
  simp only [neg_mul, sum_neg_distrib, z, e] at this
  --> this : 0 ≤ … + 2 * (-∑ x ∈ I, ∑ x_1 ∈ I, B x x_1 * ((rdm1 ν n Ψ) (Φ * φ x)) (φ x_1) + -0) + (∫ (z : Fin (n + 2) → Spin), (∑ i, ↑Φ (z i).1 - b) ^ 2 * ↑Ψ (List.ofFn z) ^ 2 ∂Measure.pi fun x => spm ν) / ↑(n + 2).factorial
  linarith

lemma rdm_conditions (h2 : ∀ i ∈ I, S i i ≤ 2) :
    RDM I (ipF (spm ν) (n + 2) Ψ Ψ) S (fun i j => rdm1 ν n Ψ (φ i) (φ j)) fun i j k l => rdm2 ν n Ψ (φ i) (φ j) (φ k) (φ l) := by
  have b1 (s) {i} (hi : i ∈ I) := (pauli1 ν n Ψ s (φ i)).trans (mul_le_mul_of_nonneg_right ((hS i hi i hi).trans_le (h2 i hi)) (ipF_nonneg _ _ _))
  --> b1 : ∀ (s : Bool) {i : ι}, i ∈ I → ((ipF (spm ν) (n + 1)) (an1 ν Ψ s (φ i))) (an1 ν Ψ s (φ i)) ≤ 2 * ((ipF (spm ν) (n + 2)) Ψ) Ψ
  have b2 (s t) {i j} (hi : i ∈ I) (hj : j ∈ I) : ipF (spm ν) n (an2 ν Ψ s t (φ i) (φ j)) (an2 ν Ψ s t (φ i) (φ j)) ≤ 2 * (2 * ipF (spm ν) (n + 2) Ψ Ψ) :=
    (pauli0 _ _ _ _).trans (mul_le_mul (by simpa [so_ovl, hS j hj j hj] using h2 j hj) (b1 s hi) (ipF_nonneg _ _ _) zero_le_two)
  have sq (m A) (v : ι → ι → Fock Spin) := (ipF_nonneg (spm ν) m _).trans_eq (gram4 (I := I) ν m A v v)
  --> sq : ∀ (m : ℕ) (A : ι → ι → ℝ) (v : ι → ι → ↥(Fock Spin)), 0 ≤ s4 I fun i j k l => A i j * A k l * ((ipF (spm ν) m) (v i j)) (v k l)
  refine ⟨fun A => ?_, fun A c => ?_, fun A => ?_, fun i j k l => by
    --> i j k l : ι  ⊢ rdm2 ν n Ψ (φ j) (φ i) (φ l) (φ k) = rdm2 ν n Ψ (φ i) (φ j) (φ k) (φ l)
    simp only [rdm2, an2_swap ν Ψ (φ j) (φ i), an2_swap ν Ψ (φ l) (φ k), map_neg, LinearMap.neg_apply, neg_neg]; exact sum_comm, fun i hi j hj => ?_, fun i hi j hj k hk l hl => ?_⟩
  --> A : ι → ι → ℝ
  --> ⊢ 0 ≤ s4 I fun i j k l => A i j * A k l * (rdm2 ν n Ψ (φ i) (φ j) (φ k) (φ l) + 2 * (S i k * (S j l * ((ipF (spm ν) (n + 2)) Ψ) Ψ - ((rdm1 ν n Ψ) (φ j)) (φ l))) + 2 * (S j l * (S i k * ((ipF (spm ν) (n + 2)) Ψ) Ψ - ((rdm1 ν n Ψ) (φ i)) (φ k))) - S i l * (S j k * ((ipF (spm ν) (n + 2)) Ψ) Ψ - ((rdm1 ν n Ψ) (φ j)) (φ k)) - S j k * (S i l * ((ipF (spm ν) (n + 2)) Ψ) Ψ - ((rdm1 ν n Ψ) (φ i)) (φ l)))
  · refine (sum_nonneg (s := univ) fun s _ => sum_nonneg (s := univ) fun t _ => sq (n + 2 + 2) A fun i j => cre (so s (φ i)) (cre (so t (φ j)) Ψ)).trans_eq ?_
    --> ⊢ (∑ i, ∑ i_1, s4 I fun i_2 j k l => A i_2 j * A k l * ((ipF (spm ν) (n + 2 + 2)) ((cre ((so i) (φ i_2))) ((cre ((so i_1) (φ j))) Ψ))) ((cre ((so i) (φ k))) ((cre ((so i_1) (φ l))) Ψ))) = …
    simp only [s4_sum, ← mul_sum]; refine s4_congr fun i hi j hj k hk l hl => congrArg _ ?_
    --> i : ι;  hi : i ∈ I;  j : ι;  hj : j ∈ I;  k : ι;  hk : k ∈ I;  l : ι;  hl : l ∈ I
    --> ⊢ ∑ i_1, ∑ i_2, ((ipF (spm ν) (n + 2 + 2)) ((cre ((so i_1) (φ i))) ((cre ((so i_2) (φ j))) Ψ))) ((cre ((so i_1) (φ k))) ((cre ((so i_2) (φ l))) Ψ)) = … - …
    have Q (f g f' g' : BMs Spin) : ipF (spm ν) (n + 2 + 2) (cre f (cre g Ψ)) (cre f' (cre g' Ψ)) = ipF (spm ν) n (ann (spm ν) g (ann (spm ν) f Ψ)) (ann (spm ν) g' (ann (spm ν) f' Ψ))
        + (ovl (spm ν) f f' * ovl (spm ν) g g' - ovl (spm ν) f g' * ovl (spm ν) g f') * ipF (spm ν) (n + 2) Ψ Ψ
        - ovl (spm ν) f f' * ipF (spm ν) (n + 1) (ann (spm ν) g Ψ) (ann (spm ν) g' Ψ) - ovl (spm ν) g g' * ipF (spm ν) (n + 1) (ann (spm ν) f Ψ) (ann (spm ν) f' Ψ)
        + ovl (spm ν) f g' * ipF (spm ν) (n + 1) (ann (spm ν) g Ψ) (ann (spm ν) f' Ψ) + ovl (spm ν) g f' * ipF (spm ν) (n + 1) (ann (spm ν) f Ψ) (ann (spm ν) g' Ψ) := by
      rw [ipF_comm, cre_cre]; simp only [car, map_sub, map_smul, LinearMap.sub_apply, LinearMap.smul_apply, smul_eq_mul]
      --> ⊢ ovl (spm ν) f' f * ((ipF (spm ν) (n + 2 + 1)) ((cre g') Ψ)) ((cre g) Ψ) - (ovl (spm ν) f' g * (ovl (spm ν) f g' * ((ipF (spm ν) (n + 2)) Ψ) Ψ - ((ipF (spm ν) (n + 2)) ((cre g') (((ann (spm ν)) f) Ψ))) Ψ) - (ovl (spm ν) f g' * ((ipF (spm ν) (n + 2)) Ψ) ((cre g) (((ann (spm ν)) f') Ψ)) - ((ipF (spm ν) (n + 2)) ((cre g') (((ann (spm ν)) f) Ψ))) ((cre g) (((ann (spm ν)) f') Ψ)))) = …
      rw [cre_cre _ _ _ (n + 1), cre_cre, ipF_comm _ _ Ψ (cre _ _), adj, adj, ipF_comm _ _ (ann _ f' Ψ)]
      simp only [ovl, mul_comm (f'.1 _), mul_comm (g'.1 _)]; ring
    simp [Q, so_ovl, hS, hi, hj, hk, hl, rdm1_def, rdm2, an1, an2]; ring
  --> A : ι → ι → ℝ;  c : ℝ
  --> ⊢ 0 ≤ (s4 I fun i j k l => A i j * A k l * (S i k * ((rdm1 ν n Ψ) (φ j)) (φ l) + rdm2 ν n Ψ (φ j) (φ k) (φ i) (φ l))) + 2 * c * ∑ i ∈ I, ∑ j ∈ I, A i j * ((rdm1 ν n Ψ) (φ i)) (φ j) + c ^ 2 * ((ipF (spm ν) (n + 2)) Ψ) Ψ
  · refine (dens_sq ν n Ψ φ hS A (c • Ψ)).trans_eq ?_
    --> ⊢ … + 2 * ∑ i ∈ I, ∑ j ∈ I, A i j * ∑ s, ((ipF (spm ν) (n + 1)) (an1 ν (c • Ψ) s (φ i))) (an1 ν Ψ s (φ j)) + ((ipF (spm ν) (n + 2)) (c • Ψ)) (c • Ψ) = (s4 I fun i j k l => A i j * A k l * (S i k * ((rdm1 ν n Ψ) (φ j)) (φ l) + rdm2 ν n Ψ (φ j) (φ k) (φ i) (φ l))) + … + c ^ 2 * ((ipF (spm ν) (n + 2)) Ψ) Ψ
    simp only [show ∀ s f, an1 ν (c • Ψ) s f = c • an1 ν Ψ s f from fun _ _ => map_smul _ _ _, map_smul, LinearMap.smul_apply, smul_eq_mul, ← mul_sum, ← rdm1_def, mul_left_comm (A _ _) c]; /-> ⊢ … + 2 * (c * ∑ i ∈ I, ∑ i_1 ∈ I, A i i_1 * ((rdm1 ν n Ψ) (φ i)) (φ i_1)) + c * (c * ((ipF (spm ν) (n + 2)) Ψ) Ψ) = … -/ ring
  --> A : ι → ι → ℝ
  --> ⊢ 0 ≤ s4 I fun i j k l => A i j * A k l * (3 / 2 * (S i k * ((rdm1 ν n Ψ) (φ j)) (φ l)) - rdm2 ν n Ψ (φ j) (φ k) (φ l) (φ i) - rdm2 ν n Ψ (φ j) (φ k) (φ i) (φ l) / 2)
  · refine (add_nonneg (add_nonneg (sq (n + 2) A fun i j => hop ν Ψ true false (φ i) (φ j)) (sq (n + 2) A fun i j => hop ν Ψ false true (φ i) (φ j)))
      (mul_nonneg one_half_pos.le (sq (n + 2) A fun i j => hop ν Ψ true true (φ i) (φ j) - hop ν Ψ false false (φ i) (φ j)))).trans_eq ?_
    simp only [s4_mul, s4_add]; refine s4_congr fun i hi j _ k hk l _ => ?_
    --> i : ι;  hi : i ∈ I;  j : ι;  x✝¹ : j ∈ I;  k : ι;  hk : k ∈ I;  l : ι;  x✝ : l ∈ I
    --> ⊢ A i j * A k l * ((ipF (spm ν) (n + 2)) (hop ν Ψ true false (φ i) (φ j))) (hop ν Ψ true false (φ k) (φ l)) + A i j * A k l * ((ipF (spm ν) (n + 2)) (hop ν Ψ false true (φ i) (φ j))) (hop ν Ψ false true (φ k) (φ l)) + 1 / 2 * (A i j * A k l * ((ipF (spm ν) (n + 2)) (hop ν Ψ true true (φ i) (φ j) - hop ν Ψ false false (φ i) (φ j))) (hop ν Ψ true true (φ k) (φ l) - hop ν Ψ false false (φ k) (φ l))) = …
    simp [hop_hop, hS i hi k hk, rdm1_def, rdm2, an2_swap ν Ψ (φ l) (φ i)]; ring
  --> i : ι;  hi : i ∈ I;  j : ι;  hj : j ∈ I
  --> ⊢ |((rdm1 ν n Ψ) (φ i)) (φ j)| ≤ 4 * ((ipF (spm ν) (n + 2)) Ψ) Ψ
  · simp only [rdm1_def]
    --> ⊢ |∑ s, ((ipF (spm ν) (n + 1)) (an1 ν Ψ s (φ i))) (an1 ν Ψ s (φ j))| ≤ 4 * ((ipF (spm ν) (n + 2)) Ψ) Ψ
    refine (abs_sum_le_sum_abs _ _).trans ((sum_le_sum (g := fun _ => 2 * ipF (spm ν) (n + 2) Ψ Ψ) fun s _ => (ipF_abs _ _ _ _).trans (by linarith [b1 s hi, b1 s hj])).trans ?_)
    --> ⊢ ∑ i, 2 * ((ipF (spm ν) (n + 2)) Ψ) Ψ ≤ 4 * ((ipF (spm ν) (n + 2)) Ψ) Ψ
    simp only [Fintype.sum_bool]; /-> ⊢ 2 * ((ipF (spm ν) (n + 2)) Ψ) Ψ + 2 * ((ipF (spm ν) (n + 2)) Ψ) Ψ ≤ 4 * ((ipF (spm ν) (n + 2)) Ψ) Ψ -/ linarith
  --> i : ι;  hi : i ∈ I;  j : ι;  hj : j ∈ I;  k : ι;  hk : k ∈ I;  l : ι;  hl : l ∈ I
  --> ⊢ |rdm2 ν n Ψ (φ i) (φ j) (φ k) (φ l)| ≤ 16 * ((ipF (spm ν) (n + 2)) Ψ) Ψ
  · refine (abs_sum_le_sum_abs _ _).trans ((sum_le_sum fun s _ => (abs_sum_le_sum_abs _ _).trans (sum_le_sum (g := fun _ => 4 * ipF (spm ν) (n + 2) Ψ Ψ)
      fun t _ => (ipF_abs _ _ _ _).trans (by linarith [b2 s t hi hj, b2 s t hk hl]))).trans ?_)
    --> ⊢ ∑ i, ∑ i, 4 * ((ipF (spm ν) (n + 2)) Ψ) Ψ ≤ 16 * ((ipF (spm ν) (n + 2)) Ψ) Ψ
    simp only [Fintype.sum_bool]; /-> ⊢ 4 * ((ipF (spm ν) (n + 2)) Ψ) Ψ + 4 * ((ipF (spm ν) (n + 2)) Ψ) Ψ + (4 * ((ipF (spm ν) (n + 2)) Ψ) Ψ + 4 * ((ipF (spm ν) (n + 2)) Ψ) Ψ) ≤ 16 * ((ipF (spm ν) (n + 2)) Ψ) Ψ -/ linarith

omit hS in
lemma pair_bound {w : Space × Space → ℝ} (hw : BM w) (W : ι → ι → ι → ι → ℝ)
    (h : ∀ F : Space × Space → ℝ, BM F → (s4 I fun i j k l => W i j k l * ((∫ z, (φ i).1 z.1 * (φ j).1 z.2 * F z ∂ν.prod ν) * ∫ z, (φ k).1 z.1 * (φ l).1 z.2 * F z ∂ν.prod ν)) ≤ ∫ z, w z * F z ^ 2 ∂ν.prod ν) :
    (s4 I fun i j k l => W i j k l * rdm2 ν n Ψ (φ i) (φ j) (φ k) (φ l)) ≤ (∫ z : Fin (n + 2) → Spin, w ((z 0).1, (z 1).1) * Ψ.1 (.ofFn z) ^ 2 ∂.pi fun _ => spm ν) / n.factorial := by
  have bF (s t) (y : Fin n → Spin) : BM fun z : Space × Space => Ψ.1 ((z.1, s) :: (z.2, t) :: .ofFn y) := fb2 Ψ (by fun_prop) (by fun_prop) measurable_const
  have a (s t f g) (y : Fin n → Spin) : (an2 ν Ψ s t f g).1 (.ofFn y) = ∫ z, f.1 z.1 * g.1 z.2 * Ψ.1 ((z.1, s) :: (z.2, t) :: .ofFn y) ∂ν.prod ν := by
    rw [an2, ann_val, so_int _ _ _ (fbl _ _), integral_prod_symm _ (((((bm f).comp measurable_fst).mul ((bm g).comp measurable_snd)).mul (bF s t y)).int _)]
    --> ⊢ ∫ (x : Space), ↑g x * ↑(an1 ν Ψ s f) ((x, t) :: List.ofFn y) ∂ν = ∫ (y_1 : Space), ∫ (x : Space), ↑f (x, y_1).1 * ↑g (x, y_1).2 * ↑Ψ (((x, y_1).1, s) :: ((x, y_1).2, t) :: List.ofFn y) ∂ν ∂ν
    congr 1; ext x; rw [an1, ann_val, so_int _ _ _ (fbl _ _), ← integral_const_mul]; congr 1; ext; /-> x x✝ : Space  ⊢ ↑g x * (↑f x✝ * ↑Ψ ((x✝, s) :: (x, t) :: List.ofFn y)) = ↑f (x✝, x).1 * ↑g (x✝, x).2 * ↑Ψ (((x✝, x).1, s) :: ((x✝, x).2, t) :: List.ofFn y) -/ ring
  have bG : BM fun z : (Spin × Spin) × (Fin n → Spin) => w (z.1.1.1, z.1.2.1) * Ψ.1 (z.1.1 :: z.1.2 :: .ofFn z.2) ^ 2 :=
    (hw.comp (by fun_prop)).mul (fb2 Ψ (by fun_prop) (by fun_prop) measurable_snd).sq
  have e : ∫ z : Fin (n + 2) → Spin, w ((z 0).1, (z 1).1) * Ψ.1 (.ofFn z) ^ 2 ∂.pi (fun _ => spm ν)
      = ∫ y : Fin n → Spin, ∫ x, w (x.1.1, x.2.1) * Ψ.1 (x.1 :: x.2 :: .ofFn y) ^ 2 ∂(spm ν).prod (spm ν) ∂.pi fun _ => spm ν := by
    have b : BM fun z : Fin (n + 2) → Spin => w ((z 0).1, (z 1).1) * Ψ.1 (.ofFn z) ^ 2 := (hw.comp (by fun_prop)).mul (fb Ψ _).sq
    rw [int_cons _ b, ← integral_integral_swap (f := fun (x : Spin × Spin) (y : Fin n → Spin) => w (x.1.1, x.2.1) * Ψ.1 (x.1 :: x.2 :: .ofFn y) ^ 2) (bG.int _), integral_prod _ ((bG.integral _).int _)]
    --> ⊢ ∫ (x : Spin), ∫ (z : Fin (n + 1) → Spin), w ((Fin.cons x z 0).1, (Fin.cons x z 1).1) * ↑Ψ (List.ofFn (Fin.cons x z)) ^ 2 ∂Measure.pi fun x => spm ν ∂spm ν = ∫ (x : Spin), ∫ (y : Spin), ∫ (y_1 : Fin n → Spin), w (((x, y), y_1).1.1.1, ((x, y), y_1).1.2.1) * ↑Ψ (((x, y), y_1).1.1 :: ((x, y), y_1).1.2 :: List.ofFn ((x, y), y_1).2) ^ 2 ∂Measure.pi fun x => spm ν ∂spm ν ∂spm ν
    congr 1; ext x; rw [int_cons _ (b.comp (p := fun z => Fin.cons x z) (by fun_prop))]; /-> x : Spin  ⊢ ∫ (x_1 : Spin), ∫ (z : Fin n → Spin), w ((Fin.cons x (Fin.cons x_1 z) 0).1, (Fin.cons x (Fin.cons x_1 z) 1).1) * ↑Ψ (List.ofFn (Fin.cons x (Fin.cons x_1 z))) ^ 2 ∂Measure.pi fun x => spm ν ∂spm ν = … -/ simp
  --> e : (∫ (z : Fin (n + 2) → Spin), w ((z 0).1, (z 1).1) * ↑Ψ (List.ofFn z) ^ 2 ∂Measure.pi fun x => spm ν) = ∫ (y : Fin n → Spin), ∫ (x : Spin × Spin), w (x.1.1, x.2.1) * ↑Ψ (x.1 :: x.2 :: List.ofFn y) ^ 2 ∂(spm ν).prod (spm ν) ∂Measure.pi fun x => spm ν
  have b4 (s t i j k l) : BM fun y : Fin n → Spin => W i j k l * ((an2 ν Ψ s t (φ i) (φ j)).1 (.ofFn y) * (an2 ν Ψ s t (φ k) (φ l)).1 (.ofFn y)) := (BM.const _).mul ((fb _ _).mul (fb _ _))
  letI : MeasureSpace (Fin n → Spin) := ⟨.pi fun _ => spm ν⟩
  have := (HI.sum univ fun s _ => HI.sum univ fun t _ => HI.sum I fun i _ => HI.sum I fun j _ => HI.sum I fun k _ => HI.sum I fun l _ => HI.of ((b4 s t i j k l).int (.pi fun _ => spm ν))).le
    (HI.of (((bG.comp measurable_swap).integral ((spm ν).prod (spm ν))).int (.pi fun _ => spm ν))) fun y => by
    --> y : Fin n → Spin
    --> ⊢ ∑ i, ∑ i_1, ∑ i_2 ∈ I, ∑ i_3 ∈ I, ∑ i_4 ∈ I, ∑ i_5 ∈ I, W i_2 i_3 i_4 i_5 * (↑(an2 ν Ψ i i_1 (φ i_2) (φ i_3)) (List.ofFn y) * ↑(an2 ν Ψ i i_1 (φ i_4) (φ i_5)) (List.ofFn y)) ≤ ∫ (y_1 : Spin × Spin), w ((y, y_1).swap.1.1.1, (y, y_1).swap.1.2.1) * ↑Ψ ((y, y_1).swap.1.1 :: (y, y_1).swap.1.2 :: List.ofFn (y, y_1).swap.2) ^ 2 ∂(spm ν).prod (spm ν)
    simp only [a]
    --> ⊢ ∑ x, ∑ x_1, ∑ x_2 ∈ I, ∑ x_3 ∈ I, ∑ x_4 ∈ I, ∑ x_5 ∈ I, W x_2 x_3 x_4 x_5 * ((∫ (z : Space × Space), ↑(φ x_2) z.1 * ↑(φ x_3) z.2 * ↑Ψ ((z.1, x) :: (z.2, x_1) :: List.ofFn y) ∂ν.prod ν) * ∫ (z : Space × Space), ↑(φ x_4) z.1 * ↑(φ x_5) z.2 * ↑Ψ ((z.1, x) :: (z.2, x_1) :: List.ofFn y) ∂ν.prod ν) ≤ …
    refine (sum_le_sum fun s _ => sum_le_sum fun t _ => h _ (bF s t y)).trans_eq ?_
    --> ⊢ ∑ i, ∑ i_1, ∫ (z : Space × Space), w z * ↑Ψ ((z.1, i) :: (z.2, i_1) :: List.ofFn y) ^ 2 ∂ν.prod ν = …
    have b := bG.comp (p := fun x => (x, y)) (by fun_prop)
    --> b : BM fun x => w ((x, y).1.1.1, (x, y).1.2.1) * ↑Ψ ((x, y).1.1 :: (x, y).1.2 :: List.ofFn (x, y).2) ^ 2
    simp only [Prod.swap] at b ⊢
    --> b : BM fun x => w (x.1.1, x.2.1) * ↑Ψ (x.1 :: x.2 :: List.ofFn y) ^ 2
    --> ⊢ … = ∫ (y_1 : Spin × Spin), w (y_1.1.1, y_1.2.1) * ↑Ψ (y_1.1 :: y_1.2 :: List.ofFn y) ^ 2 ∂(spm ν).prod (spm ν)
    rw [integral_prod _ (b.int _), int_spin _ (b.integral _)]; sc! s
    --> s : Bool;  hs : s ∈ univ
    --> ⊢ ∑ i, ∫ (z : Space × Space), w z * ↑Ψ ((z.1, s) :: (z.2, i) :: List.ofFn y) ^ 2 ∂ν.prod ν = ∫ (x : Space), ∫ (y_1 : Spin), w (((x, s), y_1).1.1, ((x, s), y_1).2.1) * ↑Ψ (((x, s), y_1).1 :: ((x, s), y_1).2 :: List.ofFn y) ^ 2 ∂spm ν ∂ν
    simp only [integral_prod _ ((hw.mul (bF s _ y).sq).int (ν.prod ν))]
    --> ⊢ ∑ x, ∫ (x_1 : Space), ∫ (y_1 : Space), w (x_1, y_1) * ↑Ψ ((x_1, s) :: (y_1, x) :: List.ofFn y) ^ 2 ∂ν ∂ν = ∫ (x : Space), ∫ (y_1 : Spin), w (x, y_1.1) * ↑Ψ ((x, s) :: y_1 :: List.ofFn y) ^ 2 ∂spm ν ∂ν
    rw [← integral_finsetSum _ fun t _ => ((hw.mul (bF s t y).sq).integral ν).int ν]; congr 1; ext x
    --> x : Space
    --> ⊢ ∑ i, ∫ (y_1 : Space), w (x, y_1) * ↑Ψ (((x, y_1).1, s) :: ((x, y_1).2, i) :: List.ofFn y) ^ 2 ∂ν = …
    exact (int_spin _ (b.comp (p := fun z => ((x, s), z)) (by fun_prop))).symm
  --> this : ∑ i, ∑ i_1, ∑ i_2 ∈ I, ∑ i_3 ∈ I, ∑ i_4 ∈ I, ∑ i_5 ∈ I, ∫ (x : Fin n → Spin), W i_2 i_3 i_4 i_5 * (↑(an2 ν Ψ i i_1 (φ i_2) (φ i_3)) (List.ofFn x) * ↑(an2 ν Ψ i i_1 (φ i_4) (φ i_5)) (List.ofFn x)) ≤ ∫ (x : Fin n → Spin), ∫ (y : Spin × Spin), w ((x, y).swap.1.1.1, (x, y).swap.1.2.1) * ↑Ψ ((x, y).swap.1.1 :: (x, y).swap.1.2 :: List.ofFn (x, y).swap.2) ^ 2 ∂(spm ν).prod (spm ν)
  rw [e]; refine le_trans (le_of_eq ?_) (div_le_div_of_nonneg_right this (Nat.cast_nonneg _))
  --> ⊢ … = (∑ i, ∑ i_1, ∑ i_2 ∈ I, ∑ i_3 ∈ I, ∑ i_4 ∈ I, ∑ i_5 ∈ I, ∫ (x : Fin n → Spin), W i_2 i_3 i_4 i_5 * (↑(an2 ν Ψ i i_1 (φ i_2) (φ i_3)) (List.ofFn x) * ↑(an2 ν Ψ i i_1 (φ i_4) (φ i_5)) (List.ofFn x))) / ↑n.factorial
  simp only [sum_div]; simp only [← s4.eq_1, s4_sum, rdm2, mul_sum, integral_const_mul, ipF_def, mul_div_assoc]; /-> ⊢ (s4 I fun i j k l => ∑ x, ∑ i_1, W i j k l * ((∫ (z : Fin n → Spin), ↑(an2 ν Ψ x i_1 (φ i) (φ j)) (List.ofFn z) * ↑(an2 ν Ψ x i_1 (φ k) (φ l)) (List.ofFn z) ∂Measure.pi fun x => spm ν) / ↑n.factorial)) = s4 I fun i j k l => ∑ a, ∑ a_1, W i j k l * ((∫ (a_2 : Fin n → Spin), ↑(an2 ν Ψ a a_1 (φ i) (φ j)) (List.ofFn a_2) * ↑(an2 ν Ψ a a_1 (φ k) (φ l)) (List.ofFn a_2)) / ↑n.factorial) -/ rfl
end

end Be
end

/-! The local repulsion is at least a finite-rank operator on pairs of orbitals (Bazley's inequality). -/
noncomputable section
namespace Be
open MeasureTheory Finset Real Numerics

def ufun (a p : ℕ) (x : Space) : ℝ := Y p x * radf (rc a) ‖x‖
lemma pair_matrix (h : Facts) {a b c d p q r s : ℕ} (ha : a < nw) (hb : b < nw) (hc : c < nw) (hd : d < nw)
    (hp : p < 25 ∧ lof p = rl a) (hq : q < 25 ∧ lof q = rl b) (hr : r < 25 ∧ lof r = rl c) (hs : s < 25 ∧ lof s = rl d) :
    HI (fun z : Space × Space => ufun a p z.1 * ufun b q z.2 * (ufun c r z.1 * ufun d s z.2) * (gs 0 (‖z.1 - z.2‖ ^ 2) * gs 1 (‖(2⁻¹ : ℝ) • (z.1 + z.2)‖ ^ 2)))
      (∑ k ∈ range 9, omega4 k p q r s * rad k a b c d) := by
  have deg {p r a c t u} (hp : p < 25 ∧ lof p = rl a) (hr : r < 25 ∧ lof r = rl c) (ht : t ∈ range (yn p)) (hu : u ∈ range (yn r)) :
      ye p t 0 + ye r u 0 + (ye p t 1 + ye r u 1) + (ye p t 2 + ye r u 2) = rl a + rl c := by
    have := ye_deg p hp.1 t (mem_range.1 ht); have := ye_deg r hr.1 u (mem_range.1 hu); /-> this✝ : ye p t 0 + ye p t 1 + ye p t 2 = lof p;  this : ye r u 0 + ye r u 1 + ye r u 2 = lof r -/ omega
  have Y6 {A B β : ℝ} (hA : |β| < A) (hB : |β| < B) : HI (fun z : Space × Space => Y p z.1 * Y r z.1 * (Y q z.2 * Y s z.2) * exp (-A * ‖z.1‖ ^ 2 - B * ‖z.2‖ ^ 2 + 2 * β * inner ℝ z.1 z.2))
      (∑ k ∈ range 9, omega4 k p q r s * (wid (A - β ^ 2 / B) ^ (rl a + rl c + k + 3) * ((2 * π) ^ 3 * (β / B) ^ k * wid B ^ (rl b + rl d - k + 3)))) := by
    refine (HI.sum _ fun t (ht : t ∈ range (yn p)) => HI.sum _ fun u (hu : u ∈ range (yn r)) => HI.sum _ fun v hv => HI.sum _ fun w hw =>
      (gauss6 hA hB (ye p t 0 + ye r u 0) (ye p t 1 + ye r u 1) (ye p t 2 + ye r u 2) _ _ _ ((deg hq hs hv hw).trans_lt (by have := lof_lt q; have := lof_lt s; omega))).mul (yc p t * yc r u * (yc q v * yc s w))).congr (fun z => ?_) ?_
    --> z : Space × Space
    --> ⊢ … = ∑ i ∈ range (yn p), ∑ i_1 ∈ range (yn r), ∑ i_2 ∈ range (yn q), ∑ i_3 ∈ range (yn s), yc p i * yc r i_1 * (yc q i_2 * yc s i_3) * (mono (ye p i 0 + ye r i_1 0) (ye p i 1 + ye r i_1 1) (ye p i 2 + ye r i_1 2) z.1 * mono (ye q i_2 0 + ye s i_3 0) (ye q i_2 1 + ye s i_3 1) (ye q i_2 2 + ye s i_3 2) z.2 * rexp (-A * ‖z.1‖ ^ 2 - B * ‖z.2‖ ^ 2 + 2 * β * inner ℝ z.1 z.2))
    · rw [YY_eq p]; simp only [sum_mul]; sc! t u; rw [YY_eq]; simp only [mul_sum, sum_mul]; sc! v w; ring
    · simp only [omega4, sum_mul]; rw [sum_in4]; sc! t u v w; rw [deg hp hr ht hu, deg hq hs hv hw, mul_sum]; /-> t : ℕ;  ht : t ∈ range (yn p);  u : ℕ;  hu : u ∈ range (yn r);  v : ℕ;  hv : v ∈ range (yn q);  w : ℕ;  hw : w ∈ range (yn s)  ⊢ (long) -/ simp only [mul_assoc]
  let R0 (e f k g l : ℕ) := ∑ i ∈ range (gn 0), ∑ j ∈ range (gn 1), widx e f g l i j ^ (rl a + rl c + k + 3) * widy g l (rl b + rl d) k i j
  let E (e : ℕ) (x : Space) := exp (-al (e0 + e) * ‖x‖ ^ 2)
  have P {e f g l} (he : e ∈ range nwe) (hf : f ∈ range nwe) (hg : g ∈ range nwe) (hl : l ∈ range nwe) :
      HI (fun z : Space × Space => Y p z.1 * Y r z.1 * (Y q z.2 * Y s z.2) * (E e z.1 * E f z.1 * E g z.2 * E l z.2) * (gs 0 (‖z.1 - z.2‖ ^ 2) * gs 1 (‖(2⁻¹ : ℝ) • (z.1 + z.2)‖ ^ 2)))
        (∑ k ∈ range 9, omega4 k p q r s * R0 e f k g l) := by
    have Q := h.f_quad; simp only [← mem_range] at Q
    --> Q : ∀ e ∈ range nwe, ∀ f ∈ range nwe, ∀ i ∈ range (gn 0), ∀ j ∈ range (gn 1), |quadB i j| < quadA e f i j
    refine (HI.sum _ fun i hi => HI.sum _ fun j hj => (Y6 (Q e he f hf i hi j hj) (Q g hg l hl i hi j hj)).mul (gc 0 i * gc 1 j)).congr (fun z => ?_) ?_
    --> z : Space × Space
    --> ⊢ … = ∑ i ∈ range (gn 0), ∑ i_1 ∈ range (gn 1), gc 0 i * gc 1 i_1 * (Y p z.1 * Y r z.1 * (Y q z.2 * Y s z.2) * rexp (-quadA e f i i_1 * ‖z.1‖ ^ 2 - quadA g l i i_1 * ‖z.2‖ ^ 2 + 2 * quadB i i_1 * inner ℝ z.1 z.2))
    · rw [gs, gs, sum_mul_sum]; simp only [mul_sum]; sc! i j
      --> i : ℕ;  hi : i ∈ range (gn 0);  j : ℕ;  hj : j ∈ range (gn 1)
      --> ⊢ … * (gc 0 i * rexp (-ge 0 i * ‖z.1 - z.2‖ ^ 2) * (gc 1 j * rexp (-ge 1 j * ‖2⁻¹ • (z.1 + z.2)‖ ^ 2))) = gc 0 i * gc 1 j * (… * rexp (-quadA e f i j * ‖z.1‖ ^ 2 - quadA g l i j * ‖z.2‖ ^ 2 + 2 * quadB i j * inner ℝ z.1 z.2))
      rw [show exp (-quadA e f i j * ‖z.1‖ ^ 2 - quadA g l i j * ‖z.2‖ ^ 2 + 2 * quadB i j * inner ℝ z.1 z.2) = E e z.1 * E f z.1 * E g z.2 * E l z.2 * exp (-ge 0 i * ‖z.1 - z.2‖ ^ 2) * exp (-ge 1 j * ‖(2⁻¹ : ℝ) • (z.1 + z.2)‖ ^ 2) by
        simp only [E, ← exp_add, norm_smul, mul_pow, norm_add_sq_real, norm_sub_sq_real, quadA, quadB, norm_eq_abs, sq_abs]; congr 1; /-> ⊢ -(al (e0 + e) + al (e0 + f) + (ge 0 i + ge 1 j / 4)) * ‖z.1‖ ^ 2 - (al (e0 + g) + al (e0 + l) + (ge 0 i + ge 1 j / 4)) * ‖z.2‖ ^ 2 + 2 * (ge 0 i - ge 1 j / 4) * inner ℝ z.1 z.2 = -al (e0 + e) * ‖z.1‖ ^ 2 + -al (e0 + f) * ‖z.1‖ ^ 2 + -al (e0 + g) * ‖z.2‖ ^ 2 + -al (e0 + l) * ‖z.2‖ ^ 2 + -ge 0 i * (‖z.1‖ ^ 2 - 2 * inner ℝ z.1 z.2 + ‖z.2‖ ^ 2) + -ge 1 j * (2⁻¹ ^ 2 * (‖z.1‖ ^ 2 + 2 * inner ℝ z.1 z.2 + ‖z.2‖ ^ 2)) -/ ring]
      --> ⊢ … = gc 0 i * gc 1 j * (… * (E e z.1 * E f z.1 * E g z.2 * E l z.2 * rexp (-ge 0 i * ‖z.1 - z.2‖ ^ 2) * rexp (-ge 1 j * ‖2⁻¹ • (z.1 + z.2)‖ ^ 2)))
      ring
    --> ⊢ ∑ k ∈ range 9, omega4 k p q r s * R0 e f k g l = ∑ i ∈ range (gn 0), ∑ i_1 ∈ range (gn 1), gc 0 i * gc 1 i_1 * ∑ k ∈ range 9, omega4 k p q r s * (wid (quadA e f i i_1 - quadB i i_1 ^ 2 / quadA g l i i_1) ^ (rl a + rl c + k + 3) * ((2 * π) ^ 3 * (quadB i i_1 / quadA g l i i_1) ^ k * wid (quadA g l i i_1) ^ (rl b + rl d - k + 3)))
    · simp only [R0, mul_sum]; rw [sum_in2]; sc! i j k; simp only [widx, widy, ← wid.eq_1]; /-> i : ℕ;  hi : i ∈ range (gn 0);  j : ℕ;  hj : j ∈ range (gn 1);  k : ℕ;  hk : k ∈ range 9  ⊢ (long) -/ ring
  have rf {a} (ha : a < nw) (x : Space) : radf (rc a) ‖x‖ = ∑ e ∈ range nwe, rc a (e0 + e) * E e x := by
    obtain ⟨-, l, z⟩ := h.f_worb
    --> l : e0 + nwe ≤ ne;  z : ∀ a < nw, ∀ e < ne, e0 ≤ e ∧ e < e0 + nwe ∨ rc a e = 0
    rw [radf, ← sum_subset (s₁ := Ico e0 (e0 + nwe)) (fun e he => by simp at he ⊢; omega) fun e he n => by rw [(z a ha e (mem_range.1 he)).resolve_left (by simpa using n), zero_mul],
      sum_Ico_eq_sum_range, Nat.add_sub_cancel_left]
  refine (HI.sum _ fun e he => HI.sum _ fun f hf => HI.sum _ fun g hg => HI.sum _ fun l hl => (P he hf hg hl).mul (rc a (e0 + e) * rc c (e0 + f) * rc b (e0 + g) * rc d (e0 + l))).congr (fun z => ?_) ?_
  --> z : Space × Space
  --> ⊢ … = ∑ i ∈ range nwe, ∑ i_1 ∈ range nwe, ∑ i_2 ∈ range nwe, ∑ i_3 ∈ range nwe, rc a (e0 + i) * rc c (e0 + i_1) * rc b (e0 + i_2) * rc d (e0 + i_3) * (Y p z.1 * Y r z.1 * (Y q z.2 * Y s z.2) * (E i z.1 * E i_1 z.1 * E i_2 z.2 * E i_3 z.2) * (gs 0 (‖z.1 - z.2‖ ^ 2) * gs 1 (‖2⁻¹ • (z.1 + z.2)‖ ^ 2)))
  · simp only [ufun]; rw [rf ha]; simp only [mul_sum, sum_mul]; sc! e; rw [rf hc]; simp only [mul_sum, sum_mul]; sc! f
    --> e : ℕ;  he : e ∈ range nwe;  f : ℕ;  hf : f ∈ range nwe
    --> ⊢ Y p z.1 * (rc a (e0 + e) * E e z.1) * (Y q z.2 * radf (rc b) ‖z.2‖) * (Y r z.1 * (rc c (e0 + f) * E f z.1) * (Y s z.2 * radf (rc d) ‖z.2‖)) * … = ∑ i ∈ range nwe, ∑ i_1 ∈ range nwe, rc a (e0 + e) * rc c (e0 + f) * rc b (e0 + i) * rc d (e0 + i_1) * (… * (E e z.1 * E f z.1 * E i z.2 * E i_1 z.2) * …)
    rw [rf hb]; simp only [mul_sum, sum_mul]; sc! g; rw [rf hd]; simp only [mul_sum, sum_mul]; sc! l; /-> g : ℕ;  hg : g ∈ range nwe;  l : ℕ;  hl : l ∈ range nwe  ⊢ Y p z.1 * (rc a (e0 + e) * E e z.1) * (Y q z.2 * (rc b (e0 + g) * E g z.2)) * (Y r z.1 * (rc c (e0 + f) * E f z.1) * (Y s z.2 * (rc d (e0 + l) * E l z.2))) * … = rc a (e0 + e) * rc c (e0 + f) * rc b (e0 + g) * rc d (e0 + l) * (… * (E e z.1 * E f z.1 * E g z.2 * E l z.2) * …) -/ ring
  --> ⊢ ∑ k ∈ range 9, omega4 k p q r s * rad k a b c d = ∑ i ∈ range nwe, ∑ i_1 ∈ range nwe, ∑ i_2 ∈ range nwe, ∑ i_3 ∈ range nwe, rc a (e0 + i) * rc c (e0 + i_1) * rc b (e0 + i_2) * rc d (e0 + i_3) * ∑ k ∈ range 9, omega4 k p q r s * R0 i i_1 k i_2 i_3
  simp only [mul_sum]; rw [← sum_in4]; sc! k
  --> k : ℕ;  hk : k ∈ range 9
  --> ⊢ omega4 k p q r s * rad k a b c d = ∑ b_1 ∈ range nwe, ∑ c_1 ∈ range nwe, ∑ d_1 ∈ range nwe, ∑ e ∈ range nwe, rc a (e0 + b_1) * rc c (e0 + c_1) * rc b (e0 + d_1) * rc d (e0 + e) * (omega4 k p q r s * R0 b_1 c_1 k d_1 e)
  by_cases G : k ≤ rl b + rl d ∧ (rl a + rl c + k) % 2 = 0 ∧ (rl b + rl d + k) % 2 = 0
  --> G : k ≤ rl b + rl d ∧ (rl a + rl c + k) % 2 = 0 ∧ (rl b + rl d + k) % 2 = 0
  · have sy (e f) : quadA (min e f) (max e f) = quadA e f := by ext i j; /-> i j : ℕ  ⊢ quadA (min e f) (max e f) i j = quadA e f i j -/ rcases le_total e f with h | h <;> simp [h, quadA, add_comm]
    have r0 (e f g l) : rad0 (min e f) (max e f) (rl a + rl c) (rl b + rl d) k (min g l) (max g l) = R0 e f k g l := by
      rw [rad0, if_pos ⟨min_le_max, min_le_max, G⟩]; /-> ⊢ ∑ i ∈ range (gn 0), ∑ j ∈ range (gn 1), widx (min e f) (max e f) (min g l) (max g l) i j ^ (rl a + rl c + k + 3) * widy (min g l) (max g l) (rl b + rl d) k i j = R0 e f k g l -/ simp only [R0, widx, widy, sy]
    simp only [rad, rad1, G, min_le_max, and_self, if_true, r0, mul_sum]; sc! e f g l; /-> e : ℕ;  he : e ∈ range nwe;  f : ℕ;  hf : f ∈ range nwe;  g : ℕ;  hg : g ∈ range nwe;  l : ℕ;  hl : l ∈ range nwe  ⊢ omega4 k p q r s * (rc a (e0 + e) * (rc c (e0 + f) * (rc b (e0 + g) * (rc d (e0 + l) * R0 e f k g l)))) = rc a (e0 + e) * rc c (e0 + f) * rc b (e0 + g) * rc d (e0 + l) * (omega4 k p q r s * R0 e f k g l) -/ ring
  --> G : ¬(k ≤ rl b + rl d ∧ (rl a + rl c + k) % 2 = 0 ∧ (rl b + rl d + k) % 2 = 0)
  · have : omega4 k p q r s = 0 := sum_eq_zero fun t ht => sum_eq_zero fun u hu => sum_eq_zero fun v hv => sum_eq_zero fun w hw => mul_eq_zero_of_right _ <|
      sum_eq_zero fun i hi => sum_eq_zero fun j hj => sum_eq_zero fun l hl => ite_eq_right_iff.2 fun e => by
      --> t : ℕ;  ht : t ∈ range (yn p);  u : ℕ;  hu : u ∈ range (yn r);  v : ℕ;  hv : v ∈ range (yn q);  w : ℕ
      --> hw : w ∈ range (yn s);  i : ℕ;  hi : i ∈ range (ye q v 0 + ye s w 0 + 1);  j : ℕ
      --> hj : j ∈ range (ye q v 1 + ye s w 1 + 1);  l : ℕ;  hl : l ∈ range (ye q v 2 + ye s w 2 + 1)
      --> e : i + j + l = k
      --> ⊢ om1 (ye p t 0 + ye r u 0) (ye q v 0 + ye s w 0) i * om1 (ye p t 1 + ye r u 1) (ye q v 1 + ye s w 1) j * om1 (ye p t 2 + ye r u 2) (ye q v 2 + ye s w 2) l = 0
      have := deg hp hr ht hu; have := deg hq hs hv hw
      --> this✝ : ye p t 0 + ye r u 0 + (ye p t 1 + ye r u 1) + (ye p t 2 + ye r u 2) = rl a + rl c
      --> this : ye q v 0 + ye s w 0 + (ye q v 1 + ye s w 1) + (ye q v 2 + ye s w 2) = rl b + rl d
      simp only [mem_range] at hi hj hl
      --> hi : i < ye q v 0 + ye s w 0 + 1;  hj : j < ye q v 1 + ye s w 1 + 1;  hl : l < ye q v 2 + ye s w 2 + 1
      have : mom1 (ye p t 0 + ye r u 0 + i) = 0 ∨ mom1 (ye p t 1 + ye r u 1 + j) = 0 ∨ mom1 (ye p t 2 + ye r u 2 + l) = 0 ∨
          mom1 (ye q v 0 + ye s w 0 - i) = 0 ∨ mom1 (ye q v 1 + ye s w 1 - j) = 0 ∨ mom1 (ye q v 2 + ye s w 2 - l) = 0 := by simp only [mom1_eq_zero]; /-> ⊢ (ye p t 0 + ye r u 0 + i) % 2 = 1 ∨ (ye p t 1 + ye r u 1 + j) % 2 = 1 ∨ (ye p t 2 + ye r u 2 + l) % 2 = 1 ∨ (ye q v 0 + ye s w 0 - i) % 2 = 1 ∨ (ye q v 1 + ye s w 1 - j) % 2 = 1 ∨ (ye q v 2 + ye s w 2 - l) % 2 = 1 -/ omega
      rcases this with z | z | z | z | z | z <;> simp [om1, z]
    simp [this]

lemma sum_dep {α β γ δ} (s : Finset α) (t : Finset β) (u : Finset γ) (v : γ → Finset δ) (F : α → β → γ → δ → ℝ) :
    ∑ a ∈ s, ∑ b ∈ t, ∑ c ∈ u, ∑ d ∈ v c, F a b c d = ∑ c ∈ u, ∑ d ∈ v c, ∑ a ∈ s, ∑ b ∈ t, F a b c d := by
  rw [← sum_in2]; sc! c; /-> c : γ;  hc : c ∈ u  ⊢ ∑ b ∈ s, ∑ c_1 ∈ t, ∑ d ∈ v c, F b c_1 c d = ∑ d ∈ v c, ∑ a ∈ s, ∑ b ∈ t, F a b c d -/ rw [← sum_in2]
abbrev Orb := (_ : ℕ) × ℕ
def orbs (n : ℕ) : Finset Orb := (range n).sigma fun a => range (2 * rl a + 1)
def an (i : Orb) : ℕ := ang i.1 i.2
lemma mem_orbs {n i} : i ∈ orbs n ↔ i.1 < n ∧ i.2 < 2 * rl i.1 + 1 := by simp only [orbs, mem_sigma, mem_range]
lemma an_ok (h : Facts) {i} (hi : i ∈ orbs ns) : an i < 25 ∧ lof (an i) = rl i.1 := lof_ang _ (h.f_orb.2 _ (mem_orbs.1 hi).1).1 _ (mem_orbs.1 hi).2
lemma orbs_sub (h : Facts) : orbs nw ⊆ orbs ns := sigma_mono (range_mono h.f_worb.1) fun _ => le_rfl
lemma orbs_card : (orbs ns).card = norb := by simp [orbs, norb]
/-- The invariant tensor with the reduced elements `X`. -/
def inv4 (X : ℕ → ℕ → ℕ → ℕ → ℕ → ℝ) (i j k l : Orb) : ℝ := ∑ L ∈ range 9, uu L (an i) (an j) (an k) (an l) * X L i.1 j.1 k.1 l.1
def tn (z : ℕ) := inv4 fun L a b c d => gram a b c d z L
def red (x : Orb → Orb → ℝ) (L M a b : ℕ) : ℝ := ∑ m ∈ range (2 * rl a + 1), ∑ n ∈ range (2 * rl b + 1), cg L M (ang a m) (ang b n) * x ⟨a, m⟩ ⟨b, n⟩
lemma red_adj (n L M) (z : ℕ → ℕ → ℝ) (x : Orb → Orb → ℝ) :
    ∑ i ∈ orbs n, ∑ j ∈ orbs n, cg L M (an i) (an j) * x i j * z i.1 j.1 = ∑ a ∈ range n, ∑ b ∈ range n, red x L M a b * z a b := by
  simp only [orbs, sum_sigma, red, sum_mul, an]; sc! a; /-> a : ℕ;  ha : a ∈ range n  ⊢ ∑ x_1 ∈ range (2 * rl a + 1), ∑ x_2 ∈ range n, ∑ x_3 ∈ range (2 * rl x_2 + 1), cg L M (ang a x_1) (ang x_2 x_3) * x ⟨a, x_1⟩ ⟨x_2, x_3⟩ * z a x_2 = ∑ b ∈ range n, ∑ x_1 ∈ range (2 * rl a + 1), ∑ i ∈ range (2 * rl b + 1), cg L M (ang a x_1) (ang b i) * x ⟨a, x_1⟩ ⟨b, i⟩ * z a b -/ rw [sum_comm]
lemma inv4_form (n X) (x : Orb → Orb → ℝ) : (s4 (orbs n) fun i j k l => inv4 X i j k l * (x i j * x k l))
    = ∑ L ∈ range 9, ∑ M ∈ range (2 * L + 1), s4 (range n) fun a b c d => red x L M a b * X L a b c d * red x L M c d := by
  simp only [inv4, uu, sum_mul, ← s4_sum]; sc! L M
  --> L : ℕ;  hL : L ∈ range 9;  M : ℕ;  hM : M ∈ range (2 * L + 1)
  --> ⊢ (s4 (orbs n) fun i j k l => cg L M (an i) (an j) * cg L M (an k) (an l) * X L i.fst j.fst k.fst l.fst * (x i j * x k l)) = …
  have := red_adj n L M (fun a b => ∑ k ∈ orbs n, ∑ l ∈ orbs n, cg L M (an k) (an l) * x k l * X L a b k.1 l.1) x
  --> this : ∑ i ∈ orbs n, ∑ j ∈ orbs n, cg L M (an i) (an j) * x i j * ∑ k ∈ orbs n, ∑ l ∈ orbs n, cg L M (an k) (an l) * x k l * X L i.fst j.fst k.fst l.fst = ∑ a ∈ range n, ∑ b ∈ range n, red x L M a b * ∑ k ∈ orbs n, ∑ l ∈ orbs n, cg L M (an k) (an l) * x k l * X L a b k.fst l.fst
  conv_rhs at this => simp only [red_adj]
  --> this : … = ∑ x_1 ∈ range n, ∑ x_2 ∈ range n, red x L M x_1 x_2 * ∑ a ∈ range n, ∑ b ∈ range n, red x L M a b * X L x_1 x_2 a b
  simp only [mul_sum] at this
  --> this : ∑ x_1 ∈ orbs n, ∑ x_2 ∈ orbs n, ∑ x_3 ∈ orbs n, ∑ i ∈ orbs n, cg L M (an x_1) (an x_2) * x x_1 x_2 * (cg L M (an x_3) (an i) * x x_3 i * X L x_1.fst x_2.fst x_3.fst i.fst) = ∑ x_1 ∈ range n, ∑ x_2 ∈ range n, ∑ x_3 ∈ range n, ∑ i ∈ range n, red x L M x_1 x_2 * (red x L M x_3 i * X L x_1 x_2 x_3 i)
  refine Eq.trans ?_ (this.trans ?_) <;> sc! i j k l <;> ring
lemma recp_error (h : Facts) {z} (hz : z < 6) {i j k l} (hi : i ∈ orbs ns) (hj : j ∈ orbs ns) (hk : k ∈ orbs ns) (hl : l ∈ orbs ns) (X : ℕ → ℝ) (hX : ∀ t < 9, |X t| ≤ big) :
    |∑ t ∈ range 9, famt (an i) (an j) (an k) (an l) z t * X t - ∑ L ∈ range 9, uu L (an i) (an j) (an k) (an l) * ∑ t ∈ range 9, recp z t L (rl i.1) (rl j.1) (rl k.1) (rl l.1) * X t| ≤ slop := by
  simp only [mul_sum]; rw [sum_comm, ← sum_sub_distrib]
  --> ⊢ |∑ x ∈ range 9, (famt (an i) (an j) (an k) (an l) z x * X x - ∑ x_1 ∈ range 9, uu x_1 (an i) (an j) (an k) (an l) * (recp z x x_1 (rl i.fst) (rl j.fst) (rl k.fst) (rl l.fst) * X x))| ≤ slop
  refine (abs_sum_le_sum_abs _ _).trans ((sum_le_sum (g := fun _ => tiny * big) fun t ht => ?_).trans (by simp [slop]))
  --> t : ℕ;  ht : t ∈ range 9
  --> ⊢ |famt (an i) (an j) (an k) (an l) z t * X t - ∑ x ∈ range 9, uu x (an i) (an j) (an k) (an l) * (recp z t x (rl i.fst) (rl j.fst) (rl k.fst) (rl l.fst) * X t)| ≤ tiny * big
  have := h.f_recp _ (an_ok h hi).1 _ (an_ok h hj).1 _ (an_ok h hk).1 _ (an_ok h hl).1 z hz t (mem_range.1 ht)
  --> this : |famt (an i) (an j) (an k) (an l) z t - ∑ L ∈ range 9, recp z t L (lof (an i)) (lof (an j)) (lof (an k)) (lof (an l)) * uu L (an i) (an j) (an k) (an l)| ≤ tiny
  rw [(an_ok h hi).2, (an_ok h hj).2, (an_ok h hk).2, (an_ok h hl).2] at this
  --> this : |… - ∑ L ∈ range 9, recp z t L (rl i.fst) (rl j.fst) (rl k.fst) (rl l.fst) * uu L (an i) (an j) (an k) (an l)| ≤ tiny
  refine le_trans (le_of_eq ?_) (mul_le_mul this (hX t (mem_range.1 ht)) (abs_nonneg _) h.f_radbig.1)
  --> ⊢ … = |famt (an i) (an j) (an k) (an l) z t - ∑ L ∈ range 9, recp z t L (rl i.fst) (rl j.fst) (rl k.fst) (rl l.fst) * uu L (an i) (an j) (an k) (an l)| * |X t|
  rw [← abs_mul, sub_mul, sum_mul]; congr 2; sc! L; /-> L : ℕ;  hL : L ∈ range 9  ⊢ uu L (an i) (an j) (an k) (an l) * (… * X t) = recp z t L (rl i.fst) (rl j.fst) (rl k.fst) (rl l.fst) * uu L (an i) (an j) (an k) (an l) * X t -/ ring
lemma gram_eq (a b c d z L) : gram a b c d z L = ∑ u ∈ range 2, ∑ r ∈ range (rank z L u), vec z L u r a b * vec z L u r c d := by
  sc! u; split_ifs with e; /-> u : ℕ;  hu : u ∈ range 2;  e : cls L a b = u ∧ cls L c d = u  ⊢ … = ∑ r ∈ range (rank z L u), vec z L u r a b * vec z L u r c d -/ · rfl
  --> u : ℕ;  hu : u ∈ range 2;  e : ¬(cls L a b = u ∧ cls L c d = u)
  --> ⊢ 0 = ∑ r ∈ range (rank z L u), vec z L u r a b * vec z L u r c d
  rcases not_and_or.1 e with e | e <;> simp [vec, e]
lemma red_invalid (h : Facts) {a b L} (ha : a < ns) (hb : b < ns) (t : tri L (rl a) (rl b) = 0) (x M) : red x L M a b = 0 :=
  sum_eq_zero fun m hm => sum_eq_zero fun n hn => by
    --> ⊢ cg L M (ang a m) (ang b n) * x ⟨a, m⟩ ⟨b, n⟩ = 0
    rw [cg, ang, ang, (lof_ang _ (h.f_orb.2 a ha).1 m (mem_range.1 hm)).2, (lof_ang _ (h.f_orb.2 b hb).1 n (mem_range.1 hn)).2, if_pos t, zero_mul]

lemma cg_ortho (h : Facts) {l k L M K N} (hl : l < 5) (hk : k < 5) (hL : L < 9) (hM : M < 2 * L + 1) (hK : K < 9) (hN : N < 2 * K + 1) (t : tri L l k ≠ 0) :
    ∑ m ∈ range (2 * l + 1), ∑ n ∈ range (2 * k + 1), cg L M (l * l + m) (k * k + n) * cg K N (l * l + m) (k * k + n) = if L = K ∧ M = N then 1 else 0 := by
  obtain ⟨p, o⟩ := (h.f_cg l hl k hk L hL M hM).resolve_left t
  --> p : 0 < cdot l k L M L M;  o : ∀ K < 9, ∀ N < 2 * K + 1, L = K ∧ M = N ∨ cdot l k L M K N = 0
  trans cdot l k L M K N * if tri K l k = 0 then 0 else (√(cdot l k L M L M) * √(cdot l k K N K N))⁻¹
  --> ⊢ … = cdot l k L M K N * if tri K l k = 0 then 0 else (√(cdot l k L M L M) * √(cdot l k K N K N))⁻¹
  · rw [cdot, sum_mul]; sc! m; rw [sum_mul]; sc! n
    --> m : ℕ;  hm : m ∈ range (2 * l + 1);  n : ℕ;  hn : n ∈ range (2 * k + 1)
    --> ⊢ … = cint L M (l * l + m) (k * k + n) * cint K N (l * l + m) (k * k + n) * ↑(cwt (l * l + m) * cwt (k * k + n)) * …
    simp only [cg, (lof_ang l hl m (mem_range.1 hm)).2, (lof_ang k hk n (mem_range.1 hn)).2, t, if_false]
    --> ⊢ (cint L M (l * l + m) (k * k + n) * √… / √(cdot l k L M L M) * if tri K l k = 0 then 0 else cint K N (l * l + m) (k * k + n) * √↑(cwt (l * l + m) * cwt (k * k + n)) / √(cdot l k K N K N)) = cint L M (l * l + m) (k * k + n) * cint K N (l * l + m) (k * k + n) * ↑(cwt (l * l + m) * cwt (k * k + n)) * …
    have := mul_self_sqrt (cwt (l * l + m) * cwt (k * k + n)).cast_nonneg
    --> this : √↑(cwt (l * l + m) * cwt (k * k + n)) * √↑(cwt (l * l + m) * cwt (k * k + n)) = ↑(cwt (l * l + m) * cwt (k * k + n))
    generalize √((cwt (l * l + m) * cwt (k * k + n) : ℕ) : ℝ) = w at this
    --> w : ℝ;  this : w * w = ↑(cwt (l * l + m) * cwt (k * k + n))
    --> ⊢ (cint L M (l * l + m) (k * k + n) * w / √(cdot l k L M L M) * if tri K l k = 0 then 0 else cint K N (l * l + m) (k * k + n) * w / √(cdot l k K N K N)) = …
    rw [← this]; /-> ⊢ … = … * (w * w) * … -/ split_ifs <;> ring
  --> ⊢ (cdot l k L M K N * if tri K l k = 0 then 0 else (√(cdot l k L M L M) * √(cdot l k K N K N))⁻¹) = if L = K ∧ M = N then 1 else 0
  by_cases e : L = K ∧ M = N
  --> e : L = K ∧ M = N
  · obtain ⟨rfl, rfl⟩ := e; rw [mul_self_sqrt p.le]; /-> hK : L < 9;  hN : M < 2 * L + 1  ⊢ (cdot l k L M L M * if tri L l k = 0 then 0 else (cdot l k L M L M)⁻¹) = if L = L ∧ M = M then 1 else 0 -/ simp [t, p.ne']
  --> e : ¬(L = K ∧ M = N)
  · rw [(o K hK N hN).resolve_left e, if_neg e, zero_mul]

lemma bazley_finite (h : Facts) (x : Orb → Orb → ℝ) (E : ℝ)
    (H : ∀ y : Orb → Orb → ℝ, 2 * ∑ i ∈ orbs nw, ∑ j ∈ orbs nw, y i j * x i j
      - (s4 (orbs nw) fun i j k l => y i j * y k l * ∑ t ∈ range 9, omega4 t (an i) (an j) (an k) (an l) * rad t i.1 j.1 k.1 l.1) ≤ E) :
    (s4 (orbs ns) fun i j k l => tn 0 i j k l * (x i j * x k l)) ≤ E := by
  have wn := h.f_worb.1
  --> wn : nw ≤ ns
  let J := range nw ×ˢ range nw
  let V (L r : ℕ) (e : ℕ × ℕ) := vec 0 L (colu L r) (colr L r) e.1 e.2
  let R (L : ℕ) := range (rank 0 L 0 + rank 0 L 1)
  let t (L M r : ℕ) := ∑ e ∈ J, V L r e * red x L M e.1 e.2
  let z (L M a b : ℕ) := ∑ r ∈ R L, V L r (a, b) * t L M r
  let y (i j : Orb) := ∑ L ∈ range 9, ∑ M ∈ range (2 * L + 1), cg L M (an i) (an j) * z L M i.1 j.1
  have sJ (F : ℕ → ℕ → ℕ → ℕ → ℝ) (n) : s4 (range n) F = ∑ e ∈ range n ×ˢ range n, ∑ f ∈ range n ×ˢ range n, F e.1 e.2 f.1 f.2 := by simp only [s4, sum_product]
  have ad (w : Orb → Orb → ℝ) : ∑ i ∈ orbs nw, ∑ j ∈ orbs nw, y i j * w i j = ∑ L ∈ range 9, ∑ M ∈ range (2 * L + 1), ∑ e ∈ J, red w L M e.1 e.2 * z L M e.1 e.2 := by
    simp only [y, J, sum_product, ← red_adj, sum_mul]; rw [sum_dep]; sc! L M i j; /-> L : ℕ;  hL : L ∈ range 9;  M : ℕ;  hM : M ∈ range (2 * L + 1);  i : Orb;  hi : i ∈ orbs nw;  j : Orb;  hj : j ∈ orbs nw  ⊢ cg L M (an i) (an j) * z L M i.fst j.fst * w i j = cg L M (an i) (an j) * w i j * z L M i.fst j.fst -/ ring
  have ry : ∀ L ∈ range 9, ∀ M ∈ range (2 * L + 1), ∀ e ∈ J, red y L M e.1 e.2 = z L M e.1 e.2 := by
    rintro L hL M hM ⟨a, b⟩ e; simp only [J, mem_product, mem_range] at e
    --> L : ℕ;  hL : L ∈ range 9;  M : ℕ;  hM : M ∈ range (2 * L + 1);  a b : ℕ;  e : a < nw ∧ b < nw
    --> ⊢ red y L M (a, b).1 (a, b).2 = z L M (a, b).1 (a, b).2
    have ha : a < ns := by omega
    have hb : b < ns := by omega
    by_cases tr : tri L (rl a) (rl b) = 0
    --> tr : tri L (rl a) (rl b) = 0
    · rw [red_invalid h ha hb tr]; refine (sum_eq_zero fun r _ => ?_).symm
      --> r : ℕ;  x✝ : r ∈ R L  ⊢ V L r ((a, b).1, (a, b).2) * t L M r = 0
      have : 2 ≠ colu L r := by unfold colu; /-> ⊢ 2 ≠ if r < rank 0 L 0 then 0 else 1 -/ split_ifs <;> omega
      simp [V, vec, cls, tr, this]
    --> tr : ¬tri L (rl a) (rl b) = 0
    simp only [red, y, mul_sum, ← mul_assoc, an, ang]; rw [sum_dep]; simp only [← sum_mul]
    --> ⊢ ∑ x ∈ range 9, ∑ x_1 ∈ range (2 * x + 1), (∑ i ∈ range (2 * rl a + 1), ∑ i_1 ∈ range (2 * rl b + 1), cg L M (rl a * rl a + i) (rl b * rl b + i_1) * cg x x_1 (rl a * rl a + i) (rl b * rl b + i_1)) * z x x_1 a b = z L M a b
    trans ∑ K ∈ range 9, ∑ N ∈ range (2 * K + 1), (if L = K ∧ M = N then 1 else 0) * z K N a b
    --> ⊢ … = ∑ K ∈ range 9, ∑ N ∈ range (2 * K + 1), (if L = K ∧ M = N then 1 else 0) * z K N a b
    · sc! K N; simp only [mem_range] at hL hM hK hN; /-> K N : ℕ;  hL : L < 9;  hM : M < 2 * L + 1;  hK : K < 9;  hN : N < 2 * K + 1  ⊢ (∑ i ∈ range (2 * rl a + 1), ∑ i_1 ∈ range (2 * rl b + 1), … * cg K N (rl a * rl a + i) (rl b * rl b + i_1)) * z K N a b = … -/ rw [cg_ortho h (h.f_orb.2 a ha).1 (h.f_orb.2 b hb).1 hL hM hK hN tr]
    --> ⊢ ∑ K ∈ range 9, ∑ N ∈ range (2 * K + 1), (if L = K ∧ M = N then 1 else 0) * z K N a b = z L M a b
    · rw [sum_eq_single_of_mem L hL fun K _ n => by simp [n.symm], sum_eq_single_of_mem M hM fun K _ n => by simp [n.symm]]; /-> ⊢ (if L = L ∧ M = M then 1 else 0) * z L M a b = z L M a b -/ simp
  have e1 : (s4 (orbs ns) fun i j k l => tn 0 i j k l * (x i j * x k l)) = ∑ L ∈ range 9, ∑ M ∈ range (2 * L + 1), ∑ r ∈ R L, t L M r ^ 2 := by
    rw [tn, inv4_form]; sc! L M
    --> L : ℕ;  hL : L ∈ range 9;  M : ℕ;  hM : M ∈ range (2 * L + 1)
    --> ⊢ (s4 (range ns) fun a b c d => red x L M a b * gram a b c d 0 L * red x L M c d) = ∑ r ∈ R L, t L M r ^ 2
    have g (e f : ℕ × ℕ) : gram e.1 e.2 f.1 f.2 0 L = ∑ r ∈ R L, 1 * V L r e * V L r f := by
      simp only [R]; rw [gram_eq, sum_range_succ, sum_range_one, sum_range_add]; /-> ⊢ ∑ r ∈ range (rank 0 L 0), vec 0 L 0 r e.1 e.2 * vec 0 L 0 r f.1 f.2 + ∑ r ∈ range (rank 0 L 1), vec 0 L 1 r e.1 e.2 * vec 0 L 1 r f.1 f.2 = ∑ x ∈ range (rank 0 L 0), 1 * V L x e * V L x f + ∑ x ∈ range (rank 0 L 1), 1 * V L (rank 0 L 0 + x) e * V L (rank 0 L 0 + x) f -/ congr 1 <;> sc! r <;> simp [V, colu, colr, mem_range.1 hr]
    simp only [sJ, g]; rw [quad_sq _ _ (fun e : ℕ × ℕ => red x L M e.1 e.2) (fun e r => V L r e)]; sc! r
    --> r : ℕ;  hr : r ∈ R L
    --> ⊢ 1 * (∑ i ∈ range ns ×ˢ range ns, V L r i * red x L M i.1 i.2) ^ 2 = t L M r ^ 2
    rw [one_mul]; congr 1; refine (sum_subset (product_subset_product (range_mono wn) (range_mono wn)) fun e _ n => ?_).symm
    --> e : ℕ × ℕ;  x✝ : e ∈ range ns ×ˢ range ns;  n : e ∉ range nw ×ˢ range nw
    --> ⊢ V L r e * red x L M e.1 e.2 = 0
    simp only [mem_product, mem_range] at n; simp only [V, vec, n]; /-> n : ¬(e.1 < nw ∧ e.2 < nw)  ⊢ (if cls L e.1 e.2 = colu L r ∧ (0 < 0 ∨ False) then vdat (voff 0 L e.1 e.2 + colr L r) else 0) * red x L M e.1 e.2 = 0 -/ simp
  have e2 : ∑ i ∈ orbs nw, ∑ j ∈ orbs nw, y i j * x i j = ∑ L ∈ range 9, ∑ M ∈ range (2 * L + 1), ∑ r ∈ R L, t L M r ^ 2 := by
    rw [ad]; sc! L M; simp only [z, mul_sum, ← mul_assoc]; rw [sum_comm]; sc! r; rw [← sum_mul, sq]; congr 1; sc! e; /-> L : ℕ;  hL : L ∈ range 9;  M : ℕ;  hM : M ∈ range (2 * L + 1);  r : ℕ;  hr : r ∈ R L;  e : ℕ × ℕ;  he : e ∈ J  ⊢ red x L M e.1 e.2 * V L r (e.1, e.2) = V L r e * red x L M e.1 e.2 -/ exact mul_comm _ _
  have e3 : (s4 (orbs nw) fun i j k l => inv4 ared i j k l * (y i j * y k l)) + slop * (norb : ℝ) ^ 2 * ∑ i ∈ orbs nw, ∑ j ∈ orbs nw, y i j * y i j
      ≤ ∑ L ∈ range 9, ∑ M ∈ range (2 * L + 1), ∑ r ∈ R L, t L M r ^ 2 := by
    rw [ad, inv4_form, mul_sum, ← sum_add_distrib]; refine sum_le_sum fun L hL => ?_
    --> L : ℕ;  hL : L ∈ range 9
    --> ⊢ (∑ M ∈ range (2 * L + 1), s4 (range nw) fun a b c d => red y L M a b * ared L a b c d * red y L M c d) + slop * ↑norb ^ 2 * ∑ M ∈ range (2 * L + 1), ∑ e ∈ J, red y L M e.1 e.2 * z L M e.1 e.2 ≤ …
    rw [mul_sum, ← sum_add_distrib]; refine sum_le_sum fun M hM => ?_
    --> M : ℕ;  hM : M ∈ range (2 * L + 1)
    --> ⊢ (s4 (range nw) …) + slop * ↑norb ^ 2 * … ≤ ∑ r ∈ R L, t L M r ^ 2
    have av (r) : ∀ s ∈ range (rank 0 L 0 + rank 0 L 1), ∑ a ∈ range nw, ∑ b ∈ range nw, vec 0 L (colu L r) (colr L r) a b * avec L (colu L s) (colr L s) a b
        = ∑ e ∈ J, V L r e * ∑ f ∈ J, ((if e = f then slop * (norb : ℝ) ^ 2 else 0) + ared L e.1 e.2 f.1 f.2) * V L s f := fun s hs => by
      --> r s : ℕ;  hs : s ∈ range (rank 0 L 0 + rank 0 L 1)
      --> ⊢ ∑ a ∈ range nw, ∑ b ∈ range nw, vec 0 L (colu L r) (colr L r) a b * avec L (colu L s) (colr L s) a b = ∑ e ∈ J, V L r e * ∑ f ∈ J, ((if e = f then slop * ↑norb ^ 2 else 0) + ared L e.1 e.2 f.1 f.2) * V L s f
      rw [← sum_product']; sc! e
      --> e : ℕ × ℕ;  he : e ∈ J
      --> ⊢ vec 0 L (colu L r) (colr L r) e.1 e.2 * avec L (colu L s) (colr L s) e.1 e.2 = …
      by_cases c : cls L e.1 e.2 = colu L r; swap; /-> c : ¬cls L e.1 e.2 = colu L r -/ · simp only [V]; rw [vec]; /-> ⊢ (if cls L e.1 e.2 = colu L r ∧ (0 < 0 ∨ e.1 < nw ∧ e.2 < nw) then vdat (voff 0 L e.1 e.2 + colr L r) else 0) * … = (if cls L e.1 e.2 = colu L r ∧ (0 < 0 ∨ e.1 < nw ∧ e.2 < nw) then vdat (voff 0 L e.1 e.2 + colr L r) else 0) * ∑ x ∈ J, ((if e = x then slop * ↑norb ^ 2 else 0) + ared L e.1 e.2 x.1 x.2) * vec 0 L (colu L s) (colr L s) x.1 x.2 -/ simp [c]
      --> c : cls L e.1 e.2 = colu L r
      rw [avec, if_pos ⟨by rw [mem_range] at hs; unfold colr colu; split_ifs <;> omega, by rw [c, colu]; /-> ⊢ (if r < rank 0 L 0 then 0 else 1) < 2 -/ split_ifs <;> omega⟩]
      --> ⊢ … * (slop * ↑norb ^ 2 * vec 0 L (colu L s) (colr L s) e.1 e.2 + ∑ c ∈ range nw, ∑ d ∈ range nw, ared L e.1 e.2 c d * vec 0 L (colu L s) (colr L s) c d) = …
      simp only [add_mul, sum_add_distrib, ite_mul, zero_mul, sum_ite_eq, J, he, if_true]; /-> ⊢ … = V L r e * (slop * ↑norb ^ 2 * V L s e + ∑ x ∈ range nw ×ˢ range nw, ared L e.1 e.2 x.1 x.2 * V L s x) -/ rw [sum_product]
    have := h.f_bazley L (mem_range.1 hL) (t L M)
    simp +contextual only [av] at this
    simp only [mul_sub, sub_mul, sum_sub_distrib, quad_subst, sub_nonneg] at this
    --> this : ∑ e ∈ J, ∑ f ∈ J, (∑ i ∈ range (rank 0 L 0 + rank 0 L 1), V L i e * t L M i) * … * ∑ j ∈ range (rank 0 L 0 + rank 0 L 1), V L j f * t L M j ≤ ∑ x ∈ range (rank 0 L 0 + rank 0 L 1), ∑ x_1 ∈ range (rank 0 L 0 + rank 0 L 1), t L M x * ↑(if x = x_1 then 1 else 0) * t L M x_1
    refine le_trans (le_of_eq ?_) (this.trans_eq ?_)
    --> ⊢ … = ∑ e ∈ J, ∑ f ∈ J, (∑ i ∈ range (rank 0 L 0 + rank 0 L 1), V L i e * t L M i) * ((if e = f then slop * ↑norb ^ 2 else 0) + ared L e.1 e.2 f.1 f.2) * ∑ j ∈ range (rank 0 L 0 + rank 0 L 1), V L j f * t L M j
    · rw [sJ, mul_sum, ← sum_add_distrib]; sc! e
      --> e : ℕ × ℕ;  he : e ∈ J
      --> ⊢ ∑ f ∈ range nw ×ˢ range nw, red y L M e.1 e.2 * ared L e.1 e.2 f.1 f.2 * red y L M f.1 f.2 + slop * ↑norb ^ 2 * (red y L M e.1 e.2 * z L M e.1 e.2) = …
      change _ = ∑ f ∈ J, z L M e.1 e.2 * _ * z L M f.1 f.2
      --> ⊢ … = ∑ f ∈ J, z L M e.1 e.2 * … * z L M f.1 f.2
      simp only [mul_add, add_mul, sum_add_distrib, mul_ite, ite_mul, mul_zero, zero_mul, sum_ite_eq, J, he, if_true, ry L hL M hM e he]
      --> ⊢ ∑ x ∈ range nw ×ˢ range nw, z L M e.1 e.2 * ared L e.1 e.2 x.1 x.2 * red y L M x.1 x.2 + slop * ↑norb ^ 2 * (z L M e.1 e.2 * z L M e.1 e.2) = z L M e.1 e.2 * (slop * ↑norb ^ 2) * z L M e.1 e.2 + ∑ x ∈ range nw ×ˢ range nw, z L M e.1 e.2 * ared L e.1 e.2 x.1 x.2 * z L M x.1 x.2
      rw [add_comm]; congr 1; /-> ⊢ slop * ↑norb ^ 2 * (z L M e.1 e.2 * z L M e.1 e.2) = z L M e.1 e.2 * (slop * ↑norb ^ 2) * z L M e.1 e.2 -/ · ring
      --> ⊢ ∑ x ∈ range nw ×ˢ range nw, z L M e.1 e.2 * ared L e.1 e.2 x.1 x.2 * red y L M x.1 x.2 = ∑ x ∈ range nw ×ˢ range nw, z L M e.1 e.2 * ared L e.1 e.2 x.1 x.2 * z L M x.1 x.2
      sc! f; /-> f : ℕ × ℕ;  hf : f ∈ range nw ×ˢ range nw  ⊢ z L M e.1 e.2 * ared L e.1 e.2 f.1 f.2 * red y L M f.1 f.2 = z L M e.1 e.2 * ared L e.1 e.2 f.1 f.2 * z L M f.1 f.2 -/ rw [ry L hL M hM f hf]
    --> ⊢ ∑ x ∈ range (rank 0 L 0 + rank 0 L 1), ∑ x_1 ∈ range (rank 0 L 0 + rank 0 L 1), t L M x * ↑(if x = x_1 then 1 else 0) * t L M x_1 = ∑ r ∈ R L, t L M r ^ 2
    · sc! r; /-> r : ℕ;  hr : r ∈ R L  ⊢ ∑ x ∈ range (rank 0 L 0 + rank 0 L 1), t L M r * ↑(if r = x then 1 else 0) * t L M x = t L M r ^ 2 -/ simp [sq, mem_range.1 hr]
  have s0 : 0 ≤ slop := by have := h.f_radbig.1; have := h.f_radbig.2.1; unfold slop; /-> this✝ : 0 ≤ tiny;  this : 0 ≤ big  ⊢ 0 ≤ 9 * (tiny * big) -/ positivity
  have e4 : (s4 (orbs nw) fun i j k l => y i j * y k l * ∑ t ∈ range 9, omega4 t (an i) (an j) (an k) (an l) * rad t i.1 j.1 k.1 l.1)
      ≤ (s4 (orbs nw) fun i j k l => inv4 ared i j k l * (y i j * y k l)) + slop / 2 * s4 (orbs nw) fun i j k l => y i j * y i j + y k l * y k l := by
    rw [s4_mul, s4_add]; refine s4_le fun i hi j hj k hk l hl => ?_
    --> i : Orb;  hi : i ∈ orbs nw;  j : Orb;  hj : j ∈ orbs nw;  k : Orb;  hk : k ∈ orbs nw;  l : Orb
    --> hl : l ∈ orbs nw
    --> ⊢ … ≤ inv4 ared i j k l * (y i j * y k l) + slop / 2 * (y i j * y i j + y k l * y k l)
    have : |∑ t ∈ range 9, omega4 t (an i) (an j) (an k) (an l) * rad t i.1 j.1 k.1 l.1 - inv4 ared i j k l| ≤ slop :=
      recp_error h (z := 0) (by omega) (orbs_sub h hi) (orbs_sub h hj) (orbs_sub h hk) (orbs_sub h hl) _
        fun t ht => h.f_radbig.2.2 t ht _ (mem_orbs.1 hi).1 _ (mem_orbs.1 hj).1 _ (mem_orbs.1 hk).1 _ (mem_orbs.1 hl).1
    obtain ⟨a, b⟩ := abs_le.1 this
    --> a : -slop ≤ ∑ t ∈ range 9, omega4 t (an i) (an j) (an k) (an l) * rad t i.fst j.fst k.fst l.fst - inv4 ared i j k l
    --> b : ∑ t ∈ range 9, omega4 t (an i) (an j) (an k) (an l) * rad t i.fst j.fst k.fst l.fst - inv4 ared i j k l ≤ slop
    linarith [mul_le_mul_of_nonneg_right a (sq_nonneg (y i j - y k l)), mul_le_mul_of_nonneg_right b (sq_nonneg (y i j + y k l))]
  have e5 : (s4 (orbs nw) fun i j k l => y i j * y i j + y k l * y k l) ≤ 2 * (norb : ℝ) ^ 2 * ∑ i ∈ orbs nw, ∑ j ∈ orbs nw, y i j * y i j := by
    have : ((orbs nw).card : ℝ) ^ 2 ≤ (norb : ℝ) ^ 2 := by rw [← orbs_card]; gcongr; /-> ⊢ orbs nw ⊆ orbs ns -/ exact orbs_sub h
    simp only [s4, sum_add_distrib, sum_const, nsmul_eq_mul, ← mul_sum]
    --> ⊢ ↑(#(orbs nw)) * (↑(#(orbs nw)) * ∑ i ∈ orbs nw, ∑ i_1 ∈ orbs nw, y i i_1 * y i i_1) + ↑(#(orbs nw)) * (↑(#(orbs nw)) * ∑ x ∈ orbs nw, ∑ x_1 ∈ orbs nw, y x x_1 * y x x_1) ≤ 2 * ↑norb ^ 2 * ∑ x ∈ orbs nw, ∑ x_1 ∈ orbs nw, y x x_1 * y x x_1
    linarith [mul_le_mul_of_nonneg_right this (sum_nonneg fun i (_ : i ∈ orbs nw) => sum_nonneg fun j (_ : j ∈ orbs nw) => mul_self_nonneg (y i j))]
  linarith [H y, mul_le_mul_of_nonneg_left e5 s0]

def orbB (p : ℕ) (c : ℕ → ℝ) : BMs Space := ⟨orb p c, orb_BM p c⟩
def phi (i : Orb) : BMs Space := orbB (an i) (rc i.1)
lemma bazley (h : Facts) (ν : Measure Space) [IsFiniteMeasure ν] (hν : ν ≤ volume) (R : Space) {w F : Space × Space → ℝ} (bw : BM w) (bF : BM F) (w0 : ∀ z, 0 ≤ w z)
    (hw : ∀ z : Space × Space, ‖z.1 - R‖ < Rc → ‖z.2 - R‖ < Rc → w z = wloc (z.1 - R) (z.2 - R)) (x : Orb → Orb → ℝ)
    (hx : ∀ i j, x i j = ∫ z, (phi i).1 (z.1 - R) * (phi j).1 (z.2 - R) * F z ∂ν.prod ν) :
    (s4 (orbs ns) fun i j k l => tn 0 i j k l * (x i j * x k l)) ≤ ∫ z, w z * F z ^ 2 ∂ν.prod ν := by
  refine bazley_finite h x _ fun y => ?_
  --> y : Orb → Orb → ℝ
  --> ⊢ (2 * ∑ i ∈ orbs nw, ∑ j ∈ orbs nw, y i j * x i j - s4 (orbs nw) fun i j k l => y i j * y k l * ∑ t ∈ range 9, omega4 t (an i) (an j) (an k) (an l) * rad t i.fst j.fst k.fst l.fst) ≤ …
  let U (z : Space × Space) := ∑ i ∈ orbs nw, ∑ j ∈ orbs nw, y i j * (ufun i.1 (an i) z.1 * ufun j.1 (an j) z.2)
  let G (z : Space × Space) := U z * U z * (gs 0 (‖z.1 - z.2‖ ^ 2) * gs 1 (‖(2⁻¹ : ℝ) • (z.1 + z.2)‖ ^ 2))
  have G0 (z) : 0 ≤ G z := mul_nonneg (mul_self_nonneg _) (wden_pos h _ _).le
  have A : HI G (s4 (orbs nw) fun i j k l => y i j * y k l * ∑ t ∈ range 9, omega4 t (an i) (an j) (an k) (an l) * rad t i.1 j.1 k.1 l.1) :=
    (HI.sum _ fun i hi => HI.sum _ fun j hj => HI.sum _ fun k hk => HI.sum _ fun l hl => (pair_matrix h (mem_orbs.1 hi).1 (mem_orbs.1 hj).1 (mem_orbs.1 hk).1 (mem_orbs.1 hl).1
      (an_ok h (orbs_sub h hi)) (an_ok h (orbs_sub h hj)) (an_ok h (orbs_sub h hk)) (an_ok h (orbs_sub h hl))).mul (y i j * y k l)).congr
      (fun z => by simp only [G, U, sum_mul]; sc! i j; simp only [mul_sum, sum_mul]; sc! k l; ring) rfl
  have le : ν.prod ν ≤ volume := Measure.prod_mono hν hν
  haveI : (volume : Measure (Space × Space)).IsAddRightInvariant := inferInstanceAs (Measure.IsAddRightInvariant (volume.prod volume))
  have i1 := A.1.comp_sub_right (R, R)
  --> i1 : Integrable (fun t => G (t - (R, R))) volume
  have m := (integral_mono_measure le (.of_forall fun z => G0 _) i1).trans_eq ((integral_sub_right_eq_self G (R, R)).trans A.2)
  --> m : ∫ (a : Space × Space), G (a - (R, R)) ∂ν.prod ν ≤ s4 (orbs nw) fun i j k l => y i j * y k l * ∑ t ∈ range 9, omega4 t (an i) (an j) (an k) (an l) * rad t i.fst j.fst k.fst l.fst
  have b (i j) : BM fun z : Space × Space => y i j * ((phi i).1 (z.1 - R) * (phi j).1 (z.2 - R) * F z) :=
    (BM.const _).mul ((((bm _).comp (by fun_prop)).mul ((bm _).comp (by fun_prop))).mul bF)
  have := integral_mono (((BM.sum (orbs nw) fun i _ => BM.sum (orbs nw) fun j _ => b i j).int (ν.prod ν)).const_mul 2) ((i1.mono_measure le).fun_add ((bw.mul bF.sq).int _)) fun z => by
    --> z : Space × Space
    --> ⊢ 2 * ∑ i ∈ orbs nw, ∑ i_1 ∈ orbs nw, y i i_1 * (↑(phi i) (z.1 - R) * ↑(phi i_1) (z.2 - R) * F z) ≤ G (z - (R, R)) + w z * F z ^ 2
    dsimp only
    by_cases c : ‖z.1 - R‖ < Rc ∧ ‖z.2 - R‖ < Rc
    --> c : ‖z.1 - R‖ < Rc ∧ ‖z.2 - R‖ < Rc
    · have e : ∑ i ∈ orbs nw, ∑ j ∈ orbs nw, y i j * ((phi i).1 (z.1 - R) * (phi j).1 (z.2 - R) * F z) = U (z - (R, R)) * F z := by
        simp only [U, sum_mul, phi, orbB, orb, c, if_true, ufun, mul_assoc]; /-> ⊢ ∑ x ∈ orbs nw, ∑ x_1 ∈ orbs nw, y x x_1 * (Y (an x) (z.1 - R) * (radf (rc x.fst) ‖z.1 - R‖ * (Y (an x_1) (z.2 - R) * (radf (rc x_1.fst) ‖z.2 - R‖ * F z)))) = ∑ x ∈ orbs nw, ∑ x_1 ∈ orbs nw, y x x_1 * (Y (an x) (z - (R, R)).1 * (radf (rc x.fst) ‖(z - (R, R)).1‖ * (Y (an x_1) (z - (R, R)).2 * (radf (rc x_1.fst) ‖(z - (R, R)).2‖ * F z)))) -/ rfl
      have p := wden_pos h (z.1 - R) (z.2 - R)
      --> p : 0 < gs 0 (‖z.1 - R - (z.2 - R)‖ ^ 2) * gs 1 (‖2⁻¹ • (z.1 - R + (z.2 - R))‖ ^ 2)
      rw [e, hw z c.1 c.2, wloc, ← sub_le_iff_le_add', one_div_mul_eq_div, le_div_iff₀ p]; simp only [G, Prod.fst_sub, Prod.snd_sub]
      --> ⊢ (2 * (U (z - (R, R)) * F z) - U (z - (R, R)) * U (z - (R, R)) * (gs 0 (‖z.1 - R - (z.2 - R)‖ ^ 2) * gs 1 (‖2⁻¹ • (z.1 - R + (z.2 - R))‖ ^ 2))) * (gs 0 (‖z.1 - R - (z.2 - R)‖ ^ 2) * gs 1 (‖2⁻¹ • (z.1 - R + (z.2 - R))‖ ^ 2)) ≤ F z ^ 2
      generalize gs 0 _ * gs 1 _ = D; /-> D : ℝ  ⊢ (2 * (U (z - (R, R)) * F z) - U (z - (R, R)) * U (z - (R, R)) * D) * D ≤ F z ^ 2 -/ linarith [sq_nonneg (U (z - (R, R)) * D - F z)]
    --> c : ¬(‖z.1 - R‖ < Rc ∧ ‖z.2 - R‖ < Rc)
    · refine le_trans (le_of_eq ?_) (add_nonneg (G0 _) (mul_nonneg (w0 z) (sq_nonneg _)))
      --> ⊢ 2 * ∑ i ∈ orbs nw, ∑ i_1 ∈ orbs nw, y i i_1 * (↑(phi i) (z.1 - R) * ↑(phi i_1) (z.2 - R) * F z) = 0
      rcases not_and_or.1 c with c | c <;> simp [phi, orbB, orb, c]
  --> this : ∫ (x : Space × Space), 2 * ∑ i ∈ orbs nw, ∑ i_1 ∈ orbs nw, y i i_1 * (↑(phi i) (x.1 - R) * ↑(phi i_1) (x.2 - R) * F x) ∂ν.prod ν ≤ ∫ (x : Space × Space), G (x - (R, R)) + w x * F x ^ 2 ∂ν.prod ν
  rw [integral_const_mul, integral_add (i1.mono_measure le) ((bw.mul bF.sq).int _), integral_finsetSum _ fun i _ => (BM.sum _ fun j _ => b i j).int _] at this
  --> this : 2 * ∑ i ∈ orbs nw, ∫ (a : Space × Space), ∑ i_1 ∈ orbs nw, y i i_1 * (↑(phi i) (a.1 - R) * ↑(phi i_1) (a.2 - R) * F a) ∂ν.prod ν ≤ ∫ (a : Space × Space), G (a - (R, R)) ∂ν.prod ν + ∫ (a : Space × Space), w a * F a ^ 2 ∂ν.prod ν
  simp only [integral_finsetSum _ fun j _ => (b _ j).int (ν.prod ν), integral_const_mul, ← hx] at this
  --> this : 2 * ∑ x_1 ∈ orbs nw, ∑ x_2 ∈ orbs nw, y x_1 x_2 * x x_1 x_2 ≤ …
  linarith

end Be
end

/-! The sums of squares remove every two-body term from one atom's interaction. -/
noncomputable section
namespace Be
open MeasureTheory Finset Real Numerics

lemma rest_pos (h : Facts) (x : Orb → Orb → ℝ) : 0 ≤ s4 (orbs ns) fun i j k l => inv4 rest i j k l * (x i j * x k l) := by
  rw [inv4_form]; refine sum_nonneg fun L hL => sum_nonneg fun M _ => ?_
  --> L : ℕ;  hL : L ∈ range 9;  M : ℕ;  x✝ : M ∈ range (2 * L + 1)
  --> ⊢ 0 ≤ s4 (range ns) fun a b c d => red x L M a b * rest L a b c d * red x L M c d
  rw [mem_range] at hL
  --> hL : L < 9
  have k {a b} (ha : a ∈ range ns) (hb : b ∈ range ns) (n : red x L M a b ≠ 0) :=
    (h.f_pairs L hL a (mem_range.1 ha) b (mem_range.1 hb)).resolve_left fun t => n (red_invalid h (mem_range.1 ha) (mem_range.1 hb) t _ _)
  --> k : ∀ {a b : ℕ}, a ∈ range ns → b ∈ range ns → red x L M a b ≠ 0 → ppos L a b < npair L ∧ pa L (ppos L a b) = a ∧ pb L (ppos L a b) = b
  refine (psd_pull (h.f_rest L hL) (range ns ×ˢ range ns) (fun e => ppos L e.1 e.2) (fun e => red x L M e.1 e.2) fun e he n => (k (mem_product.1 he).1 (mem_product.1 he).2 n).1).trans_eq ?_
  --> ⊢ ∑ i ∈ range ns ×ˢ range ns, ∑ j ∈ range ns ×ˢ range ns, red x L M i.1 i.2 * rest L (pa L (ppos L i.1 i.2)) (pb L (ppos L i.1 i.2)) (pa L (ppos L j.1 j.2)) (pb L (ppos L j.1 j.2)) * red x L M j.1 j.2 = …
  simp only [sum_product]; sc! a b c d
  --> a : ℕ;  ha : a ∈ range ns;  b : ℕ;  hb : b ∈ range ns;  c : ℕ;  hc : c ∈ range ns;  d : ℕ
  --> hd : d ∈ range ns
  --> ⊢ red x L M a b * rest L (pa L (ppos L a b)) (pb L (ppos L a b)) (pa L (ppos L c d)) (pb L (ppos L c d)) * red x L M c d = (fun a b c d => …) a b c d
  by_cases h1 : red x L M a b = 0; /-> h1 : red x L M a b = 0 -/ · simp [h1]
  --> h1 : ¬red x L M a b = 0
  by_cases h2 : red x L M c d = 0; /-> h2 : red x L M c d = 0 -/ · simp [h2]
  --> h2 : ¬red x L M c d = 0
  simp only [(k ha hb h1).2, (k hc hd h2).2]

lemma tn_pos (z) {K : Orb → Orb → Orb → Orb → ℝ} (H : ∀ A : Orb → Orb → ℝ, 0 ≤ s4 (orbs ns) fun i j k l => A i j * A k l * K i j k l) :
    0 ≤ s4 (orbs ns) fun i j k l => tn z i j k l * K i j k l := by
  simp only [tn, inv4, uu, gram_eq, sum_mul]; simp only [mul_sum, sum_mul, ← s4_sum]
  --> ⊢ 0 ≤ ∑ x ∈ range 9, ∑ x_1 ∈ range (2 * x + 1), ∑ x_2 ∈ range 2, ∑ a ∈ range (rank z x x_2), s4 (orbs ns) fun i j k l => cg x x_1 (an i) (an j) * cg x x_1 (an k) (an l) * (vec z x x_2 a i.fst j.fst * vec z x x_2 a k.fst l.fst) * K i j k l
  exact sum_nonneg fun L _ => sum_nonneg fun M _ => sum_nonneg fun u _ => sum_nonneg fun r _ =>
    (H fun i j => cg L M (an i) (an j) * vec z L u r i.1 j.1).trans_eq (s4_congr fun _ _ _ _ _ _ _ _ => by ring)

lemma sum25 (F : ℕ → ℕ → ℝ) : ∑ p ∈ range 25, F (lof p) p = ∑ L ∈ range 5, ∑ M ∈ range (2 * L + 1), F L (L * L + M) := by
  simp [sum_range_succ, lof, add_assoc]
def Bop (p n : ℕ) (i j : Orb) : ℝ := gaunt p (an i) (an j) * bb (lof p) n i.1 j.1
def Sov (i k : Orb) : ℝ := if an i = an k then ov i.1 k.1 else 0

lemma two_body (h : Facts) {N E U : ℝ} {γ Γ} (r : RDM (orbs ns) N Sov γ Γ)
    (hE : (s4 (orbs ns) fun i j k l => (tn 0 i j k l - 2 * inv4 rest i j k l) * Γ i j k l) ≤ E)
    (hU : 0 ≤ (∑ p ∈ range 25, ∑ n ∈ range nmode, s4 (orbs ns) fun i j k l => Bop p n i j * Bop p n k l * (Sov i k * γ j l + Γ j k i l)) + U) :
    ∑ j ∈ orbs ns, ∑ l ∈ orbs ns, (if an j = an l then umat j.1 l.1 else 0) * γ j l
      - (Eholes + ∑ t ∈ range nsc, scc t ^ 2 + slop * (80 * (norb : ℝ) ^ 4 + 4 * (norb : ℝ) ^ 2)) * N ≤ (E + U) / 2 := by
  let A (t : ℕ) (i j : Orb) := if an i = an j then scm t i.1 j.1 else 0
  let TB (i j k l : Orb) := ∑ p ∈ range 25, ∑ n ∈ range nmode, Bop p n i j * Bop p n k l
  let TS (i j k l : Orb) := ∑ t ∈ range nsc, A t i j * A t k l
  have tb (i j k l : Orb) : ∑ t ∈ range 9, famt (an j) (an k) (an i) (an l) 3 t * cross 2 t j.1 k.1 i.1 l.1 = -(1 / 2) * TB i j k l := by
    simp only [TB, Bop]; rw [sum25 fun L p => ∑ n ∈ range nmode, gaunt p (an i) (an j) * bb L n i.1 j.1 * (gaunt p (an k) (an l) * bb L n k.1 l.1), mul_sum,
      ← sum_subset (range_mono (by omega : 5 ≤ 9)) fun t _ n => by rw [mem_range] at n; /-> t : ℕ;  x✝ : t ∈ range 9;  n : ¬t < 5  ⊢ famt (an j) (an k) (an i) (an l) 3 t * cross 2 t j.fst k.fst i.fst l.fst = 0 -/ simp [cross, n]]
    --> ⊢ ∑ x ∈ range 5, famt (an j) (an k) (an i) (an l) 3 x * cross 2 x j.fst k.fst i.fst l.fst = ∑ i_1 ∈ range 5, -(1 / 2) * ∑ M ∈ range (2 * i_1 + 1), ∑ n ∈ range nmode, gaunt (i_1 * i_1 + M) (an i) (an j) * bb i_1 n i.fst j.fst * (gaunt (i_1 * i_1 + M) (an k) (an l) * bb i_1 n k.fst l.fst)
    sc! L; simp only [mul_mul_mul_comm (gaunt _ _ _) (bb _ _ _ _), ← sum_mul_sum]; simp [famt, fam, cross, mem_range.1 hL]; /-> L : ℕ;  hL : L ∈ range 5  ⊢ (∑ M ∈ range (2 * L + 1), gaunt (L * L + M) (an i) (an j) * gaunt (L * L + M) (an k) (an l)) * ((-∑ n ∈ range nmode, bb L n i.fst j.fst * bb L n k.fst l.fst) / 2) = -(2⁻¹ * ((∑ i_1 ∈ range (2 * L + 1), gaunt (L * L + i_1) (an i) (an j) * gaunt (L * L + i_1) (an k) (an l)) * ∑ j_1 ∈ range nmode, bb L j_1 i.fst j.fst * bb L j_1 k.fst l.fst)) -/ ring
  have ts (i j k l : Orb) : (if an i = an j ∧ an k = an l then ∑ t ∈ range nsc, scm t i.1 j.1 * scm t k.1 l.1 else 0) = TS i j k l := by
    by_cases a : an i = an j <;> by_cases b : an k = an l <;> simp [TS, A, a, b]
  have q := tn_pos 1 r.holes
  --> q : 0 ≤ s4 (orbs ns) fun i j k l => tn 1 i j k l * (Γ i j k l + 2 * (Sov i k * (Sov j l * N - γ j l)) + 2 * (Sov j l * (Sov i k * N - γ i k)) - Sov i l * (Sov j k * N - γ j k) - Sov j k * (Sov i l * N - γ i l))
  have g0 := tn_pos 2 (K := fun i j k l => Sov i k * γ j l + Γ j k i l) fun A => by simpa using r.dens A 0
  --> g0 : 0 ≤ s4 (orbs ns) fun i j k l => tn 2 i j k l * (Sov i k * γ j l + Γ j k i l)
  have g1 := tn_pos 3 r.spin
  --> g1 : 0 ≤ s4 (orbs ns) fun i j k l => tn 3 i j k l * (3 / 2 * (Sov i k * γ j l) - Γ j k l i - Γ j k i l / 2)
  have gB : 0 ≤ (s4 (orbs ns) fun i j k l => TB i j k l * (Sov i k * γ j l + Γ j k i l)) + U := by simpa only [TB, sum_mul, s4_sum] using hU
  have gS : 0 ≤ (s4 (orbs ns) fun i j k l => TS i j k l * (Sov i k * γ j l + Γ j k i l))
      + ∑ j ∈ orbs ns, ∑ l ∈ orbs ns, (if an j = an l then 2 * ∑ t ∈ range nsc, scc t * scm t j.1 l.1 else 0) * γ j l + (∑ t ∈ range nsc, scc t ^ 2) * N := by
    refine (sum_nonneg fun t (_ : t ∈ range nsc) => r.dens (A t) (scc t)).trans_eq ?_
    --> ⊢ ∑ i ∈ range nsc, ((s4 (orbs ns) fun i_1 j k l => A i i_1 j * A i k l * (Sov i_1 k * γ j l + Γ j k i_1 l)) + 2 * scc i * ∑ i_1 ∈ orbs ns, ∑ j ∈ orbs ns, A i i_1 j * γ i_1 j + scc i ^ 2 * N) = …
    simp only [sum_add_distrib, TS, sum_mul, s4_sum, mul_sum]; congr 2; rw [sum_in2]; sc! j l
    --> j : Orb;  hj : j ∈ orbs ns;  l : Orb;  hl : l ∈ orbs ns
    --> ⊢ ∑ a ∈ range nsc, 2 * scc a * (A a j l * γ j l) = (if an j = an l then ∑ i ∈ range nsc, 2 * (scc i * scm i j.fst l.fst) else 0) * γ j l
    by_cases a : an j = an l <;> simp [A, a, sum_mul, mul_assoc]
  let T0 (i j k l : Orb) := tn 3 i j k l / 2 - tn 2 i j k l - TB i j k l / 2 - TS i j k l
  have two : (s4 (orbs ns) fun i j k l => tn 1 i j k l * Γ i j k l - T0 k i j l * Γ i j k l - (tn 3 l i j k + tn 3 k j i l) / 2 * Γ i j k l)
      ≤ s4 (orbs ns) fun i j k l => 1 / 2 * ((tn 0 i j k l - 2 * inv4 rest i j k l) * Γ i j k l) + 5 * slop * (16 * N) := s4_le fun i hi j hj k hk l hl => by
    --> i : Orb;  hi : i ∈ orbs ns;  j : Orb;  hj : j ∈ orbs ns;  k : Orb;  hk : k ∈ orbs ns;  l : Orb
    --> hl : l ∈ orbs ns
    --> ⊢ tn 1 i j k l * Γ i j k l - T0 k i j l * Γ i j k l - (tn 3 l i j k + tn 3 k j i l) / 2 * Γ i j k l ≤ 1 / 2 * ((tn 0 i j k l - 2 * inv4 rest i j k l) * Γ i j k l) + 5 * slop * (16 * N)
    have e := (abs_sum_le_sum_abs _ _).trans (sum_le_sum fun z (hz : z ∈ range 5) => recp_error h (z := z + 1) (by simp at hz; omega) hi hj hk hl _
      fun t ht => h.f_crossbig t ht z (mem_range.1 hz) _ (mem_orbs.1 hi).1 _ (mem_orbs.1 hj).1 _ (mem_orbs.1 hk).1 _ (mem_orbs.1 hl).1)
    --> e : |∑ i_1 ∈ range 5, (∑ t ∈ range 9, famt (an i) (an j) (an k) (an l) (i_1 + 1) t * cross i_1 t i.fst j.fst k.fst l.fst - ∑ L ∈ range 9, uu L (an i) (an j) (an k) (an l) * ∑ t ∈ range 9, recp (i_1 + 1) t L (rl i.fst) (rl j.fst) (rl k.fst) (rl l.fst) * cross i_1 t i.fst j.fst k.fst l.fst)| ≤ ∑ i ∈ range 5, slop
    have a : ∑ z ∈ range 5, ∑ t ∈ range 9, famt (an i) (an j) (an k) (an l) (z + 1) t * cross z t i.1 j.1 k.1 l.1 = T0 k i j l + (tn 3 l i j k + tn 3 k j i l) / 2 := by
      have a0 : ∑ t ∈ range 9, famt (an i) (an j) (an k) (an l) (0 + 1) t * cross 0 t i.1 j.1 k.1 l.1 = tn 3 k i j l / 2 - tn 2 k i j l := by
        simp [famt, fam, cross, tn, inv4, mul_sub, sum_div, mul_div_assoc]
      have a1 : ∑ t ∈ range 9, famt (an i) (an j) (an k) (an l) (1 + 1) t * cross 1 t i.1 j.1 k.1 l.1 = tn 3 l i j k / 2 := by simp [famt, fam, cross, tn, inv4, sum_div, mul_div_assoc]
      have a4 : ∑ t ∈ range 9, famt (an i) (an j) (an k) (an l) (4 + 1) t * cross 4 t i.1 j.1 k.1 l.1 = tn 3 k j i l / 2 := by simp [famt, fam, cross, tn, inv4, sum_div, mul_div_assoc]
      have a3 : ∑ t ∈ range 9, famt (an i) (an j) (an k) (an l) (3 + 1) t * cross 3 t i.1 j.1 k.1 l.1 = -TS k i j l := by
        rw [← ts]; /-> ⊢ … = -if an k = an i ∧ an j = an l then ∑ t ∈ range nsc, scm t k.fst i.fst * scm t j.fst l.fst else 0 -/ simp [famt, fam, cross]
      rw [sum_range_succ _ 4, a4, sum_range_succ _ 3, sum_range_succ _ 2, sum_range_succ _ 1, sum_range_one, a0, a1, a3, tb]; simp only [T0]; /-> ⊢ tn 3 k i j l / 2 - tn 2 k i j l + tn 3 l i j k / 2 + -(1 / 2) * TB k i j l + -TS k i j l + tn 3 k j i l / 2 = tn 3 k i j l / 2 - tn 2 k i j l - TB k i j l / 2 - TS k i j l + (tn 3 l i j k + tn 3 k j i l) / 2 -/ ring
    have b : ∑ z ∈ range 5, ∑ L ∈ range 9, uu L (an i) (an j) (an k) (an l) * ∑ t ∈ range 9, recp (z + 1) t L (rl i.1) (rl j.1) (rl k.1) (rl l.1) * cross z t i.1 j.1 k.1 l.1
        = inv4 rest i j k l - tn 0 i j k l / 2 + tn 1 i j k l := by
      rw [sum_comm]; simp only [tn, inv4, sum_div, ← sum_sub_distrib, ← sum_add_distrib]; sc! L; rw [← mul_sum, rest]; /-> L : ℕ;  hL : L ∈ range 9  ⊢ (long) -/ ring
    rw [sum_sub_distrib, a, b] at e
    --> e : |T0 k i j l + (tn 3 l i j k + tn 3 k j i l) / 2 - (inv4 rest i j k l - tn 0 i j k l / 2 + tn 1 i j k l)| ≤ ∑ i ∈ range 5, slop
    have := (abs_le.1 ((abs_mul _ _).trans_le (mul_le_mul e (r.two i hi j hj k hk l hl) (abs_nonneg _) ((abs_nonneg _).trans e)))).1
    --> this : -((∑ i ∈ range 5, slop) * (16 * N)) ≤ (T0 k i j l + (tn 3 l i j k + tn 3 k j i l) / 2 - (inv4 rest i j k l - tn 0 i j k l / 2 + tn 1 i j k l)) * Γ i j k l
    simp only [sum_const, card_range, nsmul_eq_mul, Nat.cast_ofNat] at this; /-> this : -(5 * slop * (16 * N)) ≤ … -/ linarith
  let TQ (i j k l : Orb) := 2 * tn 1 i j k l + 2 * tn 1 j i l k - tn 1 i j l k - tn 1 j i k l
  have tr (z) (g : Orb → Orb → ℝ) : ∑ j ∈ orbs ns, ∑ l ∈ orbs ns, Numerics.trace j.1 j.2 l.1 l.2 z * g j l
      = s4 (orbs ns) fun i j k l => (if z = 0 then TQ i j k l else T0 i j k l - 2 * tn 3 i j k l) * (Sov i k * g j l) := by
    rw [s4_12, s4_34, s4_23]; sc! j l
    --> j : Orb;  hj : j ∈ orbs ns;  l : Orb;  hl : l ∈ orbs ns
    --> ⊢ … = ∑ k ∈ orbs ns, ∑ l_1 ∈ orbs ns, (fun i j k l => (if z = 0 then TQ k i l j else T0 k i l j - 2 * tn 3 k i l j) * (Sov k l * g i j)) j l k l_1
    simp only [← mul_assoc, ← sum_mul]; congr 1
    --> ⊢ trace j.fst j.snd l.fst l.snd z = ∑ i ∈ orbs ns, ∑ i_1 ∈ orbs ns, (if z = 0 then TQ i j i_1 l else T0 i j i_1 l - 2 * tn 3 i j i_1 l) * Sov i i_1
    rw [Numerics.trace, if_pos ⟨(mem_orbs.1 hj).2, (mem_orbs.1 hl).2⟩]; simp only [orbs, sum_sigma]; sc! a m c n
    --> a : ℕ;  ha : a ∈ range ns;  m : ℕ;  hm : m ∈ range (2 * rl a + 1);  c : ℕ;  hc : c ∈ range ns;  n : ℕ
    --> hn : n ∈ range (2 * rl c + 1)
    --> ⊢ (if ang a m = ang c n then ov a c * if z = 0 then tenq a (ang a m) j.fst (ang j.fst j.snd) c (ang c n) l.fst (ang l.fst l.snd) else teng a (ang a m) j.fst (ang j.fst j.snd) c (ang c n) l.fst (ang l.fst l.snd) else 0) = (if z = 0 then TQ ⟨a, m⟩ j ⟨c, n⟩ l else T0 ⟨a, m⟩ j ⟨c, n⟩ l - 2 * tn 3 ⟨a, m⟩ j ⟨c, n⟩ l) * Sov ⟨a, m⟩ ⟨c, n⟩
    have : teng a (ang a m) j.1 (ang j.1 j.2) c (ang c n) l.1 (ang l.1 l.2) = -tn 2 ⟨a, m⟩ j ⟨c, n⟩ l - 3 / 2 * tn 3 ⟨a, m⟩ j ⟨c, n⟩ l + -(1 / 2) * TB ⟨a, m⟩ j ⟨c, n⟩ l - TS ⟨a, m⟩ j ⟨c, n⟩ l := by
      rw [← tb, ← ts]; /-> ⊢ … = … + ∑ t ∈ range 9, famt (an j) (an ⟨c, n⟩) (an ⟨a, m⟩) (an l) 3 t * cross 2 t j.fst ⟨c, n⟩.fst ⟨a, m⟩.fst l.fst - if an ⟨a, m⟩ = an j ∧ an ⟨c, n⟩ = an l then ∑ t ∈ range nsc, scm t ⟨a, m⟩.fst j.fst * scm t ⟨c, n⟩.fst l.fst else 0 -/ rfl
    rw [this, show tenq a (ang a m) j.1 (ang j.1 j.2) c (ang c n) l.1 (ang l.1 l.2) = TQ ⟨a, m⟩ j ⟨c, n⟩ l from rfl]
    --> ⊢ (if ang a m = ang c n then ov a c * if z = 0 then TQ ⟨a, m⟩ j ⟨c, n⟩ l else -tn 2 ⟨a, m⟩ j ⟨c, n⟩ l - 3 / 2 * tn 3 ⟨a, m⟩ j ⟨c, n⟩ l + -(1 / 2) * TB ⟨a, m⟩ j ⟨c, n⟩ l - TS ⟨a, m⟩ j ⟨c, n⟩ l else 0) = …
    by_cases e : ang a m = ang c n <;> by_cases z0 : z = 0 <;> simp only [Sov, an, e, z0, if_true, if_false, T0] <;> ring
  have eh : Eholes = ∑ j ∈ orbs ns, ∑ l ∈ orbs ns, Numerics.trace j.1 j.2 l.1 l.2 0 * Sov j l := by
    simp only [orbs, sum_sigma]; sc! a m c n; /-> a : ℕ;  ha : a ∈ range ns;  m : ℕ;  hm : m ∈ range (2 * rl a + 1);  c : ℕ;  hc : c ∈ range ns;  n : ℕ;  hn : n ∈ range (2 * rl c + 1)  ⊢ (if ang a m = ang c n then ov a c * trace a m c n 0 else 0) = trace a m c n 0 * Sov ⟨a, m⟩ ⟨c, n⟩ -/ by_cases e : ang a m = ang c n <;> simp [Sov, an, e, mul_comm]
  have one : ∑ j ∈ orbs ns, ∑ l ∈ orbs ns, (if an j = an l then umat j.1 l.1 else 0) * γ j l ≤ ∑ j ∈ orbs ns, ∑ l ∈ orbs ns,
      ((Numerics.trace j.1 j.2 l.1 l.2 0 + Numerics.trace j.1 j.2 l.1 l.2 1 - if an j = an l then 2 * ∑ t ∈ range nsc, scc t * scm t j.1 l.1 else 0) * γ j l + slop * (4 * N)) :=
    sum_le_sum fun j hj => sum_le_sum fun l hl => by
      --> j : Orb;  hj : j ∈ orbs ns;  l : Orb;  hl : l ∈ orbs ns
      --> ⊢ … ≤ (trace j.fst j.snd l.fst l.snd 0 + trace j.fst j.snd l.fst l.snd 1 - if an j = an l then 2 * ∑ t ∈ range nsc, scc t * scm t j.fst l.fst else 0) * γ j l + slop * (4 * N)
      have e : |onebody j.1 j.2 l.1 l.2 - if an j = an l then umat j.1 l.1 else 0| ≤ slop := h.f_onebody _ (mem_orbs.1 hj).1 _ (mem_orbs.1 hj).2 _ (mem_orbs.1 hl).1 _ (mem_orbs.1 hl).2
      have := (abs_le.1 ((abs_mul _ _).trans_le (mul_le_mul e (r.one j hj l hl) (abs_nonneg _) ((abs_nonneg _).trans e)))).1
      --> this : -(slop * (4 * N)) ≤ (onebody j.fst j.snd l.fst l.snd - if an j = an l then umat j.fst l.fst else 0) * γ j l
      change _ ≤ onebody j.1 j.2 l.1 l.2 * _ + _; /-> ⊢ … ≤ onebody j.fst j.snd l.fst l.snd * γ j l + slop * (4 * N) -/ linarith
  simp only [sub_mul, add_mul, sum_add_distrib, sum_sub_distrib, sum_const, orbs_card, nsmul_eq_mul] at one
  --> one : … ≤ ∑ x ∈ orbs ns, ∑ x_1 ∈ orbs ns, trace x.fst x.snd x_1.fst x_1.snd 0 * γ x x_1 + ∑ x ∈ orbs ns, ∑ x_1 ∈ orbs ns, trace x.fst x.snd x_1.fst x_1.snd 1 * γ x x_1 - ∑ x ∈ orbs ns, ∑ x_1 ∈ orbs ns, (if an x = an x_1 then 2 * ∑ t ∈ range nsc, scc t * scm t x.fst x_1.fst else 0) * γ x x_1 + ↑norb * (↑norb * (slop * (4 * N)))
  simp only [tr, if_true, one_ne_zero, if_false] at one eh
  --> one : … ≤ ((s4 (orbs ns) fun i j k l => TQ i j k l * (Sov i k * γ j l)) + s4 (orbs ns) fun i j k l => (T0 i j k l - 2 * tn 3 i j k l) * (Sov i k * γ j l)) - … + ↑norb * (↑norb * (slop * (4 * N)))
  --> eh : Eholes = s4 (orbs ns) fun i j k l => TQ i j k l * (Sov i k * Sov j l)
  have p1 : (s4 (orbs ns) fun i j k l => T0 i j k l * Γ j k i l) = s4 (orbs ns) fun i j k l => T0 k i j l * Γ i j k l := by rw [s4_12, s4_23]
  have p2 : (s4 (orbs ns) fun i j k l => tn 3 i j k l * Γ j k l i) = s4 (orbs ns) fun i j k l => tn 3 l i j k * Γ i j k l := by rw [s4_12, s4_23, s4_34]
  have p6 : (s4 (orbs ns) fun i j k l => tn 3 l i j k * Γ i j k l) = s4 (orbs ns) fun i j k l => tn 3 k j i l * Γ i j k l := by
    rw [s4_12, s4_34]; /-> ⊢ (s4 (orbs ns) fun i j k l => tn 3 k j i l * Γ j i l k) = s4 (orbs ns) fun i j k l => tn 3 k j i l * Γ i j k l -/ exact s4_congr fun i _ j _ k _ l _ => by rw [r.swap i j k l]
  have p3 := (s4_12 (I := orbs ns) fun i j k l => tn 1 i j k l * (Sov j l * (Sov i k * N - γ i k))).trans (s4_34 _)
  --> p3 : (s4 (orbs ns) fun i j k l => tn 1 i j k l * (Sov j l * (Sov i k * N - γ i k))) = s4 (orbs ns) fun i j k l => tn 1 j i l k * (Sov i k * (Sov j l * N - γ j l))
  have p4 := s4_34 (I := orbs ns) fun i j k l => tn 1 i j k l * (Sov i l * (Sov j k * N - γ j k))
  --> p4 : (s4 (orbs ns) fun i j k l => tn 1 i j k l * (Sov i l * (Sov j k * N - γ j k))) = s4 (orbs ns) fun i j k l => tn 1 i j l k * (Sov i k * (Sov j l * N - γ j l))
  have p5 := s4_12 (I := orbs ns) fun i j k l => tn 1 i j k l * (Sov j k * (Sov i l * N - γ i l))
  --> p5 : (s4 (orbs ns) fun i j k l => tn 1 i j k l * (Sov j k * (Sov i l * N - γ i l))) = s4 (orbs ns) fun i j k l => tn 1 j i k l * (Sov i k * (Sov j l * N - γ j l))
  have c : (s4 (orbs ns) fun _ _ _ _ => 5 * slop * (16 * N)) = slop * (80 * (norb : ℝ) ^ 4) * N := by simp only [s4, sum_const, orbs_card, nsmul_eq_mul]; /-> ⊢ ↑norb * (↑norb * (↑norb * (↑norb * (5 * slop * (16 * N))))) = slop * (80 * ↑norb ^ 4) * N -/ ring
  --> c : (s4 (orbs ns) fun x x_1 x_2 x_3 => 5 * slop * (16 * N)) = slop * (80 * ↑norb ^ 4) * N
  have all : (s4 (orbs ns) fun i j k l => tn 1 i j k l * (Γ i j k l + 2 * (Sov i k * (Sov j l * N - γ j l)) + 2 * (Sov j l * (Sov i k * N - γ i k)) - Sov i l * (Sov j k * N - γ j k) - Sov j k * (Sov i l * N - γ i l)))
      + (s4 (orbs ns) fun i j k l => tn 2 i j k l * (Sov i k * γ j l + Γ j k i l)) + (s4 (orbs ns) fun i j k l => tn 3 i j k l * (3 / 2 * (Sov i k * γ j l) - Γ j k l i - Γ j k i l / 2))
      + 1 / 2 * (s4 (orbs ns) fun i j k l => TB i j k l * (Sov i k * γ j l + Γ j k i l)) + (s4 (orbs ns) fun i j k l => TS i j k l * (Sov i k * γ j l + Γ j k i l))
      + (s4 (orbs ns) fun i j k l => TQ i j k l * (Sov i k * γ j l)) + (s4 (orbs ns) fun i j k l => (T0 i j k l - 2 * tn 3 i j k l) * (Sov i k * γ j l))
      - N * (s4 (orbs ns) fun i j k l => TQ i j k l * (Sov i k * Sov j l))
      + ((s4 (orbs ns) fun i j k l => T0 i j k l * Γ j k i l) - s4 (orbs ns) fun i j k l => T0 k i j l * Γ i j k l)
      + ((s4 (orbs ns) fun i j k l => tn 3 i j k l * Γ j k l i) - s4 (orbs ns) fun i j k l => tn 3 l i j k * Γ i j k l)
      + 1 / 2 * ((s4 (orbs ns) fun i j k l => tn 3 l i j k * Γ i j k l) - s4 (orbs ns) fun i j k l => tn 3 k j i l * Γ i j k l)
      - 2 * ((s4 (orbs ns) fun i j k l => tn 1 i j k l * (Sov j l * (Sov i k * N - γ i k))) - s4 (orbs ns) fun i j k l => tn 1 j i l k * (Sov i k * (Sov j l * N - γ j l)))
      + ((s4 (orbs ns) fun i j k l => tn 1 i j k l * (Sov i l * (Sov j k * N - γ j k))) - s4 (orbs ns) fun i j k l => tn 1 i j l k * (Sov i k * (Sov j l * N - γ j l)))
      + ((s4 (orbs ns) fun i j k l => tn 1 i j k l * (Sov j k * (Sov i l * N - γ i l))) - s4 (orbs ns) fun i j k l => tn 1 j i k l * (Sov i k * (Sov j l * N - γ j l)))
      = s4 (orbs ns) fun i j k l => tn 1 i j k l * Γ i j k l - T0 k i j l * Γ i j k l - (tn 3 l i j k + tn 3 k j i l) / 2 * Γ i j k l := by
    simp only [s4_mul, s4_add, s4_sub]; /-> ⊢ (s4 (orbs ns) fun i j k l => … + … + … + 1 / 2 * (TB i j k l * (Sov i k * γ j l + Γ j k i l)) + … + TQ i j k l * (Sov i k * γ j l) + … - N * (TQ i j k l * (Sov i k * Sov j l)) + (T0 i j k l * Γ j k i l - T0 k i j l * Γ i j k l) + (tn 3 i j k l * Γ j k l i - tn 3 l i j k * Γ i j k l) + 1 / 2 * (tn 3 l i j k * Γ i j k l - tn 3 k j i l * Γ i j k l) - 2 * (… - …) + (… - …) + (… - …)) = … -/ exact s4_congr fun _ _ _ _ _ _ _ _ => by simp only [T0]; /-> x✝⁷ : Orb;  x✝⁶ : x✝⁷ ∈ orbs ns;  x✝⁵ : Orb;  x✝⁴ : x✝⁵ ∈ orbs ns;  x✝³ : Orb;  x✝² : x✝³ ∈ orbs ns;  x✝¹ : Orb;  x✝ : x✝¹ ∈ orbs ns  ⊢ (long) -/ ring
  rw [← s4_add, ← s4_mul, c] at two
  --> two : … ≤ (1 / 2 * s4 (orbs ns) fun i j k l => … * Γ i j k l) + slop * (80 * ↑norb ^ 4) * N
  rw [← eh] at all
  --> all : … - N * Eholes + … + … + … - … + … + … = …
  linarith

end Be
end

/-! One atom's interaction is at least a constant plus a separable one-body operator. -/
noncomputable section
namespace Be
open MeasureTheory Finset Real Numerics

lemma orb_overlap (h : Facts) {p q} (hp : p < 25) (hq : q < 25) (c d) :
    ∫ x, orb p c x * orb q d x = if p = q then ∑ e ∈ range ne, ∑ f ∈ range ne, c e * d f * sprim (lof p) e f else 0 := by
  rw [polar_prod (P := fun x => Y p x * Y q x) (g := fun r => if r < Rc then r ^ (lof p + lof q) * (radf c r * radf d r) else 0) fun r hr w hw => by
    --> r : ℝ;  hr : r > 0;  w : Space;  hw : ‖w‖ = 1
    --> ⊢ orb p c (r • w) * orb q d (r • w) = Y p w * Y q w * if r < Rc then r ^ (lof p + lof q) * (radf c r * radf d r) else 0
    simp only [orb, norm_ray hr hw, Y_smul hp, Y_smul hq]; split_ifs <;> ring, Y_ortho hp hq]
  --> ⊢ ((if p = q then 1 else 0) * ∫ (r : ℝ) in Set.Ioi 0, r ^ 2 * if r < Rc then r ^ (lof p + lof q) * (radf c r * radf d r) else 0) = …
  split_ifs with e; swap; /-> e : ¬p = q  ⊢ (0 * ∫ (r : ℝ) in Set.Ioi 0, r ^ 2 * if r < Rc then r ^ (lof p + lof q) * (radf c r * radf d r) else 0) = 0 -/ · simp
  --> e : p = q
  --> ⊢ (1 * ∫ (r : ℝ) in Set.Ioi 0, r ^ 2 * if r < Rc then r ^ (lof p + lof q) * (radf c r * radf d r) else 0) = ∑ e ∈ range ne, ∑ f ∈ range ne, c e * d f * sprim (lof p) e f
  subst e
  --> hq : p < 25
  --> ⊢ (1 * ∫ (r : ℝ) in Set.Ioi 0, r ^ 2 * if r < Rc then r ^ (lof p + lof p) * (radf c r * radf d r) else 0) = …
  trans ∫ r in (0 : ℝ)..Rc, ∑ e ∈ range ne, ∑ f ∈ range ne, c e * d f * (r ^ (2 * lof p + 2) * exp (-(al e + al f) * r ^ 2))
  --> ⊢ … = ∫ (r : ℝ) in 0..Rc, ∑ e ∈ range ne, ∑ f ∈ range ne, c e * d f * (r ^ (2 * lof p + 2) * rexp (-(al e + al f) * r ^ 2))
  · rw [one_mul, intervalIntegral.integral_of_le (Rc_pos h).le, integral_Ioc_eq_integral_Ioo, ← Set.Ioi_inter_Iio, ← setIntegral_indicator measurableSet_Iio]
    --> ⊢ (∫ (r : ℝ) in Set.Ioi 0, …) = ∫ (x : ℝ) in Set.Ioi 0, (Set.Iio Rc).indicator (fun t => ∑ e ∈ range ne, ∑ f ∈ range ne, c e * d f * (t ^ (2 * lof p + 2) * rexp (-(al e + al f) * t ^ 2))) x ∂volume
    congr 1; ext r; simp only [Set.indicator, Set.mem_Iio]; split_ifs; swap; /-> r : ℝ;  h✝ : ¬r < Rc  ⊢ r ^ 2 * 0 = 0 -/ · simp
    --> r : ℝ;  h✝ : r < Rc
    --> ⊢ r ^ 2 * (r ^ (lof p + lof p) * (radf c r * radf d r)) = ∑ e ∈ range ne, ∑ f ∈ range ne, c e * d f * (r ^ (2 * lof p + 2) * rexp (-(al e + al f) * r ^ 2))
    rw [radf, radf, sum_mul_sum]; simp only [mul_sum]; sc! e f; simp only [neg_add, add_mul, exp_add]; /-> e : ℕ;  he : e ∈ range ne;  f : ℕ;  hf : f ∈ range ne  ⊢ r ^ 2 * (r ^ (lof p + lof p) * (c e * rexp (-al e * r ^ 2) * (d f * rexp (-al f * r ^ 2)))) = c e * d f * (r ^ (2 * lof p + 2) * (rexp (-al e * r ^ 2) * rexp (-al f * r ^ 2))) -/ ring
  --> ⊢ ∫ (r : ℝ) in 0..Rc, ∑ e ∈ range ne, ∑ f ∈ range ne, c e * d f * (r ^ (2 * lof p + 2) * rexp (-(al e + al f) * r ^ 2)) = …
  rw [intervalIntegral.integral_finsetSum fun _ _ => Continuous.intervalIntegrable (by fun_prop) _ _]; sc! e
  --> e : ℕ;  he : e ∈ range ne
  --> ⊢ ∫ (x : ℝ) in 0..Rc, ∑ f ∈ range ne, c e * d f * (x ^ (2 * lof p + 2) * rexp (-(al e + al f) * x ^ 2)) = …
  rw [intervalIntegral.integral_finsetSum fun _ _ => Continuous.intervalIntegrable (by fun_prop) _ _]; sc! f
  --> f : ℕ;  hf : f ∈ range ne  ⊢ ∫ (x : ℝ) in 0..Rc, … = c e * d f * sprim (lof p) e f
  have a := add_pos (al_pos h (mem_range.1 he)) (al_pos h (mem_range.1 hf))
  --> a : 0 < al e + al f
  rw [intervalIntegral.integral_const_mul, jm_int a, (jm_deriv a _).1, sub_zero, sprim]
lemma phi_overlap (h : Facts) {i k} (hi : i ∈ orbs ns) (hk : k ∈ orbs ns) : ∫ x, (phi i).1 x * (phi k).1 x = Sov i k := by
  refine (orb_overlap h (an_ok h hi).1 (an_ok h hk).1 _ _).trans ?_; rw [(an_ok h hi).2]; /-> ⊢ (if an i = an k then ∑ e ∈ range ne, ∑ f ∈ range ne, rc i.fst e * rc k.fst f * sprim (rl i.fst) e f else 0) = Sov i k -/ rfl

lemma fit_error (h : Facts) {j} (hj : j ∈ orbs ns) :
    ∫ x, (∑ p ∈ range 25, ∑ n ∈ range nmode, ∑ i ∈ orbs ns, Bop p n i j * (Phi p n x * (phi i).1 x) - orb (an j) (zfit j.1) x) ^ 2 ≤ znorm j.1 := by
  obtain ⟨j1, j2⟩ := an_ok h hj
  --> j1 : an j < 25;  j2 : lof (an j) = rl j.fst
  let Z (r : ℝ) := ∑ k ∈ range 9, ∑ t ∈ range (nphi + 1), ∑ e ∈ range ne, zres j.1 k t e * (r ^ k * exp (-(phie t + al e) * r ^ 2))
  have hZ (r) : Z r = ∑ L ∈ range 5, ∑ n ∈ range nmode, ∑ a ∈ range ns, gaunt2 L (rl a) (rl j.1) * bb L n a j.1 * r ^ (L + rl a) *
      ((∑ t ∈ range nphi, phic L n t * exp (-phie t * r ^ 2)) * radf (rc a) r) - r ^ rl j.1 * radf (zfit j.1) r := by
    simp only [Z]; rw [sum_in2, sum_range_succ, sub_eq_add_neg]; congr 1
    --> ⊢ ∑ x ∈ range nphi, ∑ c ∈ range ne, ∑ a ∈ range 9, zres j.fst a x c * (r ^ a * rexp (-(phie x + al c) * r ^ 2)) = …
    · simp only [radf, sum_mul_sum]; simp only [mul_sum]; symm; rw [sum_in4, sum_in4, sum_in4]; sc! t e
      --> t : ℕ;  ht : t ∈ range nphi;  e : ℕ;  he : e ∈ range ne
      --> ⊢ ∑ d ∈ range 5, ∑ e_1 ∈ range nmode, ∑ a ∈ range ns, gaunt2 d (rl a) (rl j.fst) * bb d e_1 a j.fst * r ^ (d + rl a) * (phic d e_1 t * rexp (-phie t * r ^ 2) * (rc a e * rexp (-al e * r ^ 2))) = ∑ a ∈ range 9, zres j.fst a t e * (r ^ a * rexp (-(phie t + al e) * r ^ 2))
      simp only [zres, mem_range.1 ht, if_true, sum_mul]; rw [sum_in3]; sc! L n a
      --> L : ℕ;  hL : L ∈ range 5;  n : ℕ;  hn : n ∈ range nmode;  a : ℕ;  ha : a ∈ range ns
      --> ⊢ gaunt2 L (rl a) (rl j.fst) * bb L n a j.fst * r ^ (L + rl a) * (phic L n t * rexp (-phie t * r ^ 2) * (rc a e * rexp (-al e * r ^ 2))) = ∑ a_1 ∈ range 9, (if L + rl a = a_1 then gaunt2 L (rl a) (rl j.fst) * bb L n a j.fst * phic L n t * rc a e else 0) * (r ^ a_1 * rexp (-(phie t + al e) * r ^ 2))
      have : L + rl a ∈ range 9 := by have := (h.f_orb.2 a (mem_range.1 ha)).1; simp at hL ⊢; /-> this : rl a < 5;  hL : L < 5  ⊢ L + rl a < 9 -/ omega
      simp only [ite_mul, zero_mul, sum_ite_eq, this, if_true, neg_add, add_mul, exp_add]; /-> ⊢ … = … * (r ^ (L + rl a) * (rexp (-phie t * r ^ 2) * rexp (-al e * r ^ 2))) -/ ring
    --> ⊢ ∑ c ∈ range ne, ∑ a ∈ range 9, zres j.fst a nphi c * (r ^ a * rexp (-(phie nphi + al c) * r ^ 2)) = -(r ^ rl j.fst * radf (zfit j.fst) r)
    · rw [radf, mul_sum, ← sum_neg_distrib]; sc! e
      --> e : ℕ;  he : e ∈ range ne
      --> ⊢ ∑ a ∈ range 9, zres j.fst a nphi e * (r ^ a * rexp (-(phie nphi + al e) * r ^ 2)) = -(r ^ rl j.fst * (zfit j.fst e * rexp (-al e * r ^ 2)))
      have : rl j.1 < 9 := by have := lof_lt (an j); /-> this : lof (an j) < 5 -/ omega
      simp [zres, phie, this]; /-> ⊢ zfit j.fst e * (r ^ rl j.fst * rexp (-(al e * r ^ 2))) = r ^ rl j.fst * (zfit j.fst e * rexp (-(al e * r ^ 2))) -/ ring
  rw [polar_prod (P := fun x => Y (an j) x * Y (an j) x) (g := fun r => if r < Rc then Z r * Z r else 0) fun r hr w hw => ?_, Y_ortho j1 j1, if_pos rfl, one_mul]
  --> ⊢ (∫ (r : ℝ) in Set.Ioi 0, r ^ 2 * if r < Rc then Z r * Z r else 0) ≤ znorm j.fst
  · have pe (t) {e} (he : e ∈ range ne) : 0 < phie t + al e := by
      refine add_pos_of_nonneg_of_pos ?_ (al_pos h (mem_range.1 he))
      --> ⊢ 0 ≤ phie t
      unfold phie; split_ifs with c; swap; /-> c : ¬t < nphi  ⊢ 0 ≤ 0 -/ · rfl
      --> c : t < nphi
      --> ⊢ 0 ≤ xe (t / dfirst 5) * de 5 (t % dfirst 5) / (xe (t / dfirst 5) + de 5 (t % dfirst 5))
      rw [nphi] at c
      --> c : t < nxi * dfirst 5
      have := (h.f_xipos.2 _ (Nat.div_lt_of_lt_mul (mul_comm nxi _ ▸ c))).1
      --> this : 0 < xe (t / dfirst 5)
      have := h.f_gauss.1 _ ((Nat.mod_lt t (Nat.pos_of_mul_pos_left (Nat.zero_lt_of_lt c))).trans_le h.f_xipos.1)
      --> this : 0 < de 5 (t % dfirst 5)
      positivity
    let m : MeasureSpace ℝ := ⟨volume.restrict (Set.Ioi 0)⟩
    have G (n) {a : ℝ} (ha : 0 < a) : @HI ℝ m (fun r => r ^ n * exp (-a * r ^ 2)) (gm n a) := ⟨(powgauss_int ha n).integrableOn, gm_int ha n⟩
    have : @HI ℝ m (fun r => r ^ 2 * (Z r * Z r)) (znorm j.1) := (HI.sum (range 9) fun k _ => HI.sum (range (nphi + 1)) fun t _ => HI.sum _ fun e he =>
      (HI.sum (range 9) fun l _ => HI.sum (range (nphi + 1)) fun u _ => HI.sum _ fun f hf => (G (k + l + 2) (add_pos (pe t he) (pe u hf))).mul (zres j.1 l u f)).mul (zres j.1 k t e)).congr
      (fun r => by simp only [Z, sum_mul]; simp only [mul_sum]; sc! k t e l u f; simp only [neg_add, add_mul, exp_add]; ring) rfl
    refine (integral_mono_of_nonneg (.of_forall fun r => ?_) this.1 (.of_forall fun r => ?_)).trans_eq this.2 <;> have := mul_nonneg (sq_nonneg r) (mul_self_nonneg (Z r)) <;> by_cases c : r < Rc <;> simp [c, this]
  --> r : ℝ;  hr : r > 0;  w : Space;  hw : ‖w‖ = 1
  --> ⊢ (∑ p ∈ range 25, ∑ n ∈ range nmode, ∑ i ∈ orbs ns, Bop p n i j * (Phi p n (r • w) * ↑(phi i) (r • w)) - orb (an j) (zfit j.fst) (r • w)) ^ 2 = Y (an j) w * Y (an j) w * if r < Rc then Z r * Z r else 0
  · simp only [phi, orbB, orb, norm_ray hr hw]; split_ifs; swap; /-> h✝ : ¬r < Rc  ⊢ (∑ x ∈ range 25, ∑ x_1 ∈ range nmode, ∑ x_2 ∈ orbs ns, Bop x x_1 x_2 j * (Phi x x_1 (r • w) * 0) - 0) ^ 2 = Y (an j) w * Y (an j) w * 0 -/ · simp
    --> h✝ : r < Rc
    --> ⊢ (∑ x ∈ range 25, ∑ x_1 ∈ range nmode, ∑ x_2 ∈ orbs ns, Bop x x_1 x_2 j * (Phi x x_1 (r • w) * (Y (an x_2) (r • w) * radf (rc x_2.fst) r)) - Y (an j) (r • w) * radf (zfit j.fst) r) ^ 2 = Y (an j) w * Y (an j) w * (Z r * Z r)
    rw [mul_mul_mul_comm, ← sq, hZ, mul_sub]; congr 2; swap; /-> ⊢ Y (an j) (r • w) * radf (zfit j.fst) r = Y (an j) w * (r ^ rl j.fst * radf (zfit j.fst) r) -/ · rw [Y_smul j1, j2]; /-> ⊢ r ^ rl j.fst * Y (an j) w * radf (zfit j.fst) r = Y (an j) w * (r ^ rl j.fst * radf (zfit j.fst) r) -/ ring
    --> ⊢ … = Y (an j) w * ∑ L ∈ range 5, ∑ n ∈ range nmode, ∑ a ∈ range ns, gaunt2 L (rl a) (rl j.fst) * bb L n a j.fst * r ^ (L + rl a) * ((∑ t ∈ range nphi, phic L n t * rexp (-phie t * r ^ 2)) * radf (rc a) r)
    simp only [Bop, Phi, norm_ray hr hw]
    --> ⊢ ∑ x ∈ range 25, ∑ x_1 ∈ range nmode, ∑ x_2 ∈ orbs ns, gaunt x (an x_2) (an j) * bb (lof x) x_1 x_2.fst j.fst * ((Y x (r • w) * ∑ x_3 ∈ range nphi, phic (lof x) x_1 x_3 * rexp (-phie x_3 * r ^ 2)) * …) = …
    rw [sum25 fun L p => ∑ n ∈ range nmode, ∑ i ∈ orbs ns, gaunt p (an i) (an j) * bb L n i.1 j.1 * (Y p (r • w) * (∑ t ∈ range nphi, phic L n t * exp (-phie t * r ^ 2)) * (Y (an i) (r • w) * radf (rc i.1) r)), mul_sum]
    sc! L; rw [sum_comm, mul_sum]; sc! n; simp only [orbs, sum_sigma]; rw [sum_comm, mul_sum]; sc! a
    --> L : ℕ;  hL : L ∈ range 5;  n : ℕ;  hn : n ∈ range nmode;  a : ℕ;  ha : a ∈ range ns
    --> ⊢ ∑ x ∈ range (2 * L + 1), ∑ x_1 ∈ range (2 * rl a + 1), gaunt (L * L + x) (an ⟨a, x_1⟩) (an j) * bb L n a j.fst * ((Y (L * L + x) (r • w) * ∑ t ∈ range nphi, phic L n t * rexp (-phie t * r ^ 2)) * (Y (an ⟨a, x_1⟩) (r • w) * radf (rc a) r)) = Y (an j) w * (… * …)
    have la := (h.f_orb.2 a (mem_range.1 ha)).1; rw [mem_range] at hL
    --> hL : L < 5;  la : rl a < 5
    generalize ∑ t ∈ range nphi, phic L n t * exp (-phie t * r ^ 2) = P
    --> P : ℝ
    --> ⊢ ∑ x ∈ range (2 * L + 1), ∑ x_1 ∈ range (2 * rl a + 1), … * (Y (L * L + x) (r • w) * P * …) = Y (an j) w * (… * (P * radf (rc a) r))
    have := congrArg (bb L n a j.1 * r ^ (L + rl a) * (P * radf (rc a) r) * ·) (gaunt_sum hL la j1 hw)
    --> this : bb L n a j.fst * r ^ (L + rl a) * (P * radf (rc a) r) * ∑ M ∈ range (2 * L + 1), ∑ m ∈ range (2 * rl a + 1), gaunt (L * L + M) (rl a * rl a + m) (an j) * (Y (L * L + M) w * Y (rl a * rl a + m) w) = bb L n a j.fst * r ^ (L + rl a) * (P * radf (rc a) r) * (gaunt2 L (rl a) (lof (an j)) * Y (an j) w)
    simp only [mul_sum, j2] at this
    --> this : ∑ x ∈ range (2 * L + 1), ∑ i ∈ range (2 * rl a + 1), … * (gaunt (L * L + x) (rl a * rl a + i) (an j) * (Y (L * L + x) w * Y (rl a * rl a + i) w)) = … * (gaunt2 L (rl a) (rl j.fst) * Y (an j) w)
    refine Eq.trans ?_ (this.trans (by ring)); sc! M m
    --> M : ℕ;  hM : M ∈ range (2 * L + 1);  m : ℕ;  hm : m ∈ range (2 * rl a + 1)
    --> ⊢ gaunt (L * L + M) (an ⟨a, m⟩) (an j) * bb L n a j.fst * (Y (L * L + M) (r • w) * P * (Y (an ⟨a, m⟩) (r • w) * radf (rc a) r)) = bb L n a j.fst * r ^ (L + rl a) * (P * radf (rc a) r) * (gaunt (L * L + M) (rl a * rl a + m) (an j) * (Y (L * L + M) w * Y (rl a * rl a + m) w))
    obtain ⟨a1, a2⟩ := lof_ang L hL M (mem_range.1 hM); obtain ⟨b1, b2⟩ := lof_ang _ la m (mem_range.1 hm)
    --> a1 : L * L + M < 25;  a2 : lof (L * L + M) = L;  b1 : rl a * rl a + m < 25
    --> b2 : lof (rl a * rl a + m) = rl a
    rw [show an ⟨a, m⟩ = rl a * rl a + m from rfl, Y_smul a1, Y_smul b1, a2, b2]; /-> ⊢ … * bb L n a j.fst * (r ^ L * Y (L * L + M) w * P * (r ^ rl a * Y (rl a * rl a + m) w * radf (rc a) r)) = bb L n a j.fst * r ^ (L + rl a) * (P * radf (rc a) r) * (gaunt (L * L + M) (rl a * rl a + m) (an j) * …) -/ ring

def prim (p e : ℕ) : BMs Space := ⟨fun x => if ‖x‖ < Rc then Y p x * exp (-al e * ‖x‖ ^ 2) else 0, BM.cut (by fun_prop) _⟩
lemma orbB_eq (p c) : orbB p c = ∑ e ∈ range ne, c e • prim p e := by
  ext x; /-> x : Space  ⊢ ↑(orbB p c) x = ↑(∑ e ∈ range ne, c e • prim p e) x -/ by_cases a : ‖x‖ < Rc <;> simp [orbB, orb, prim, a, radf, mul_sum, mul_left_comm]

lemma local_bound (h : Facts) {N E : ℝ} {U : ℕ → ℕ → ℝ} {Γ} (γ : BMs Space →ₗ[ℝ] BMs Space →ₗ[ℝ] ℝ) (N0 : 0 ≤ N) (sy : ∀ f g, γ f g = γ g f) (pos : ∀ f, 0 ≤ γ f f)
    (pl : ∀ f : BMs Space, (∀ x, ¬‖x‖ < Rc → f.1 x = 0) → γ f f ≤ 2 * (∫ x, f.1 x * f.1 x) * N)
    (r : RDM (orbs ns) N Sov (fun i j => γ (phi i) (phi j)) Γ)
    (hE : (s4 (orbs ns) fun i j k l => (tn 0 i j k l - 2 * inv4 rest i j k l) * Γ i j k l) ≤ E)
    (Φ : ℕ → ℕ → BMs Space) (hΦ : ∀ p n x, ‖x‖ < Rc → (Φ p n).1 x = Phi p n x)
    (hU : ∀ p n, 2 * ∑ i ∈ orbs ns, ∑ j ∈ orbs ns, Bop p n i j * γ (Φ p n * phi i) (phi j)
      ≤ (s4 (orbs ns) fun i j k l => Bop p n i j * Bop p n k l * (Sov i k * γ (phi j) (phi l) + Γ j k i l)) + U p n) :
    Elocal * N + ∑ p ∈ range 25, ∑ e ∈ range ne, ∑ f ∈ range ne, mloc (lof p) e f * γ (prim p e) (prim p f) ≤ (E + ∑ p ∈ range 25, ∑ n ∈ range nmode, U p n) / 2 := by
  let Z (j : Orb) := ∑ p ∈ range 25, ∑ n ∈ range nmode, ∑ i ∈ orbs ns, Bop p n i j • (Φ p n * phi i)
  have T := two_body h r hE (U := ∑ p ∈ range 25, ∑ n ∈ range nmode, U p n - 2 * ∑ j ∈ orbs ns, γ (Z j) (phi j)) (by
    --> ⊢ 0 ≤ (∑ p ∈ range 25, ∑ n ∈ range nmode, s4 (orbs ns) fun i j k l => Bop p n i j * Bop p n k l * (Sov i k * (γ (phi j)) (phi l) + Γ j k i l)) + (… - 2 * ∑ j ∈ orbs ns, (γ (Z j)) (phi j))
    have := sum_le_sum fun p (_ : p ∈ range 25) => sum_le_sum fun n (_ : n ∈ range nmode) => hU p n
    --> this : ∑ i ∈ range 25, ∑ i_1 ∈ range nmode, 2 * ∑ i_2 ∈ orbs ns, ∑ j ∈ orbs ns, Bop i i_1 i_2 j * (γ (Φ i i_1 * phi i_2)) (phi j) ≤ ∑ i ∈ range 25, ∑ i_1 ∈ range nmode, ((s4 (orbs ns) fun i_2 j k l => Bop i i_1 i_2 j * Bop i i_1 k l * (Sov i_2 k * (γ (phi j)) (phi l) + Γ j k i_2 l)) + U i i_1)
    simp only [sum_add_distrib, ← mul_sum _ _ (2 : ℝ)] at this
    --> this : 2 * ∑ i ∈ range 25, ∑ i_1 ∈ range nmode, … ≤ (∑ x ∈ range 25, ∑ x_1 ∈ range nmode, s4 (orbs ns) fun i j k l => Bop x x_1 i j * Bop x x_1 k l * (Sov i k * (γ (phi j)) (phi l) + Γ j k i l)) + ∑ x ∈ range 25, ∑ x_1 ∈ range nmode, U x x_1
    simp only [Z, map_sum, LinearMap.sum_apply, map_smul, LinearMap.smul_apply, smul_eq_mul]; rw [sum_in3 (orbs ns)]; /-> ⊢ 0 ≤ … + (… - 2 * ∑ b ∈ range 25, ∑ c ∈ range nmode, ∑ d ∈ orbs ns, ∑ a ∈ orbs ns, Bop b c d a * (γ (Φ b c * phi d)) (phi a)) -/ linarith)
  --> T : ∑ j ∈ orbs ns, ∑ l ∈ orbs ns, (if an j = an l then umat j.fst l.fst else 0) * (γ (phi j)) (phi l) - (Eholes + ∑ t ∈ range nsc, scc t ^ 2 + slop * (80 * ↑norb ^ 4 + 4 * ↑norb ^ 2)) * N ≤ (E + (∑ p ∈ range 25, ∑ n ∈ range nmode, U p n - 2 * ∑ j ∈ orbs ns, (γ (Z j)) (phi j))) / 2
  have F : ∑ j ∈ orbs ns, (γ (orbB (an j) (zfit j.1)) (phi j) - γ (Z j) (phi j)) ≤ Efit * N := by
    rw [show Efit = ∑ j ∈ orbs ns, (zwt j.1 * znorm j.1 + ov j.1 j.1 / zwt j.1) by simp only [orbs, sum_sigma, sum_const, card_range, nsmul_eq_mul, Efit], sum_mul]
    --> ⊢ … ≤ ∑ i ∈ orbs ns, (zwt i.fst * znorm i.fst + ov i.fst i.fst / zwt i.fst) * N
    refine sum_le_sum fun j hj => ?_
    --> j : Orb;  hj : j ∈ orbs ns
    --> ⊢ … - (γ (Z j)) (phi j) ≤ (zwt j.fst * znorm j.fst + ov j.fst j.fst / zwt j.fst) * N
    obtain ⟨d, hd⟩ : ∃ d, d = Z j - orbB (an j) (zfit j.1) := ⟨_, rfl⟩
    have v (x) : d.1 x = ∑ p ∈ range 25, ∑ n ∈ range nmode, ∑ i ∈ orbs ns, Bop p n i j * (Phi p n x * (phi i).1 x) - orb (an j) (zfit j.1) x := by
      by_cases a : ‖x‖ < Rc <;> simp [hd, Z, phi, orbB, orb, a, hΦ]
    have a : γ d d ≤ 2 * znorm j.1 * N := (pl d fun x a => by simp [v, phi, orbB, orb, a]).trans (by gcongr; /-> ⊢ ∫ (x : Space), ↑d x * ↑d x ≤ znorm j.fst -/ simpa only [← sq, v] using fit_error h hj)
    have b := pl (phi j) fun x a => by simp [phi, orbB, orb, a]
    --> b : (γ (phi j)) (phi j) ≤ (2 * ∫ (x : Space), ↑(phi j) x * ↑(phi j) x) * N
    rw [phi_overlap h hj hj, Sov, if_pos rfl] at b
    --> b : (γ (phi j)) (phi j) ≤ 2 * ov j.fst j.fst * N
    have w := h.f_zwt _ (mem_orbs.1 hj).1
    --> w : 0 < zwt j.fst
    have c := pos (zwt j.1 • d + phi j)
    --> c : 0 ≤ (γ (zwt j.fst • d + phi j)) (zwt j.fst • d + phi j)
    simp only [map_add, map_smul, LinearMap.add_apply, LinearMap.smul_apply, smul_eq_mul, sy (phi j) d] at c
    --> c : 0 ≤ zwt j.fst * (zwt j.fst * (γ d) d + (γ d) (phi j)) + (zwt j.fst * (γ d) (phi j) + (γ (phi j)) (phi j))
    rw [← neg_sub, ← LinearMap.map_sub₂, ← hd, add_div' _ _ _ w.ne', div_mul_eq_mul_div, le_div_iff₀ w]
    --> ⊢ -(γ d) (phi j) * zwt j.fst ≤ (zwt j.fst * znorm j.fst * zwt j.fst + ov j.fst j.fst) * N
    linarith [mul_le_mul_of_nonneg_left a (sq_nonneg (zwt j.1))]
  have P : ∑ p ∈ range 25, ∑ t ∈ range npl, γ (orbB p (plc (lof p) t)) (orbB p (plc (lof p) t)) ≤ Epl * N := by
    rw [Epl, sum_mul]; refine sum_le_sum fun p hp => ?_; rw [sum_mul]; refine sum_le_sum fun t _ => (pl _ fun x a => by simp [orbB, orb, a]).trans_eq ?_
    --> p : ℕ;  hp : p ∈ range 25;  t : ℕ;  x✝ : t ∈ range npl
    --> ⊢ (2 * ∫ (x : Space), ↑(orbB p (plc (lof p) t)) x * ↑(orbB p (plc (lof p) t)) x) * N = (2 * ∑ e ∈ range ne, ∑ f ∈ range ne, plc (lof p) t e * plc (lof p) t f * sprim (lof p) e f) * N
    simp only [orbB]; /-> ⊢ (2 * ∫ (x : Space), orb p (plc (lof p) t) x * orb p (plc (lof p) t) x) * N = … -/ rw [orb_overlap h (mem_range.1 hp) (mem_range.1 hp), if_pos rfl]
  have ex (p c d) : γ (orbB p c) (orbB p d) = ∑ e ∈ range ne, ∑ f ∈ range ne, c e * d f * γ (prim p e) (prim p f) := by
    rw [orbB_eq, orbB_eq, LinearMap.map_sum₂]; sc! e; rw [map_sum]; sc! f; simp only [map_smul, LinearMap.smul_apply, smul_eq_mul]; /-> e : ℕ;  he : e ∈ range ne;  f : ℕ;  hf : f ∈ range ne  ⊢ d f * (c e * (γ (prim p e)) (prim p f)) = c e * d f * (γ (prim p e)) (prim p f) -/ ring
  have fib {p} (hp : p < 25) (G : ℕ → ℝ) : ∑ a ∈ range ns, (if rl a = lof p then G a else 0) = ∑ i ∈ orbs ns, if an i = p then G i.1 else 0 := by
    rw [orbs, sum_sigma]; sc! a
    --> a : ℕ;  ha : a ∈ range ns
    --> ⊢ (if rl a = lof p then G a else 0) = ∑ s ∈ range (2 * rl a + 1), if an ⟨a, s⟩ = p then G ⟨a, s⟩.fst else 0
    have : ∀ p < 25, ∀ l < 5, ((range (2 * l + 1)).filter fun m => l * l + m = p).card = if l = lof p then 1 else 0 := by decide +kernel
    change _ = ∑ m ∈ range (2 * rl a + 1), if rl a * rl a + m = p then G a else 0
    --> ⊢ (if rl a = lof p then G a else 0) = ∑ m ∈ range (2 * rl a + 1), if rl a * rl a + m = p then G a else 0
    rw [← sum_filter, sum_const, this p hp _ (h.f_orb.2 a (mem_range.1 ha)).1]; /-> ⊢ (if rl a = lof p then G a else 0) = (if rl a = lof p then 1 else 0) • G a -/ simp
  have M : ∑ p ∈ range 25, ∑ e ∈ range ne, ∑ f ∈ range ne, mloc (lof p) e f * γ (prim p e) (prim p f) =
      ∑ l ∈ orbs ns, (γ (orbB (an l) (zfit l.1)) (phi l) + ∑ j ∈ orbs ns, (if an j = an l then umat j.1 l.1 else 0) * γ (phi j) (phi l))
        + ∑ p ∈ range 25, ∑ t ∈ range npl, γ (orbB p (plc (lof p) t)) (orbB p (plc (lof p) t)) := by
    simp only [mloc, add_mul _ _ (γ _ _), sum_add_distrib (s := range _)]; congr 1; swap
    --> ⊢ ∑ x ∈ range 25, ∑ x_1 ∈ range ne, ∑ x_2 ∈ range ne, (∑ r ∈ range npl, plc (lof x) r x_1 * plc (lof x) r x_2) * (γ (prim x x_1)) (prim x x_2) = …
    · sc! p; simp only [ex, sum_mul]; /-> p : ℕ;  hp : p ∈ range 25  ⊢ ∑ x ∈ range ne, ∑ x_1 ∈ range ne, ∑ i ∈ range npl, plc (lof p) i x * plc (lof p) i x_1 * (γ (prim p x)) (prim p x_1) = ∑ x ∈ range npl, ∑ e ∈ range ne, ∑ f ∈ range ne, plc (lof p) x e * plc (lof p) x f * (γ (prim p e)) (prim p f) -/ rw [← sum_in2]
    --> ⊢ ∑ x ∈ range 25, ∑ x_1 ∈ range ne, ∑ x_2 ∈ range ne, (∑ d ∈ range ns, if rl d = lof x then (zfit d x_1 + ∑ b ∈ range ns, if rl b = lof x then umat b d * rc b x_1 else 0) * rc d x_2 else 0) * (γ (prim x x_1)) (prim x x_2) = …
    trans ∑ p ∈ range 25, ∑ e ∈ range ne, ∑ f ∈ range ne, ∑ l ∈ orbs ns, (if an l = p then (zfit l.1 e + ∑ j ∈ orbs ns, if an j = p then umat j.1 l.1 * rc j.1 e else 0) * rc l.1 f else 0) * γ (prim p e) (prim p f)
    --> ⊢ … = ∑ p ∈ range 25, ∑ e ∈ range ne, ∑ f ∈ range ne, ∑ l ∈ orbs ns, (if an l = p then (zfit l.fst e + ∑ j ∈ orbs ns, if an j = p then umat j.fst l.fst * rc j.fst e else 0) * rc l.fst f else 0) * (γ (prim p e)) (prim p f)
    · sc! p e f; rw [← sum_mul]; /-> p : ℕ;  hp : p ∈ range 25;  e : ℕ;  he : e ∈ range ne;  f : ℕ;  hf : f ∈ range ne  ⊢ (∑ d ∈ range ns, if rl d = lof p then (zfit d e + ∑ b ∈ range ns, if rl b = lof p then umat b d * rc b e else 0) * rc d f else 0) * (γ (prim p e)) (prim p f) = (∑ i ∈ orbs ns, if an i = p then (zfit i.fst e + ∑ j ∈ orbs ns, if an j = p then umat j.fst i.fst * rc j.fst e else 0) * rc i.fst f else 0) * (γ (prim p e)) (prim p f) -/ simp only [fib (mem_range.1 hp)]
    --> ⊢ ∑ p ∈ range 25, ∑ e ∈ range ne, ∑ f ∈ range ne, ∑ l ∈ orbs ns, (if an l = p then (zfit l.fst e + ∑ j ∈ orbs ns, if an j = p then umat j.fst l.fst * rc j.fst e else 0) * rc l.fst f else 0) * (γ (prim p e)) (prim p f) = …
    rw [sum_in3, sum_in2, sum_in2]; sc! l
    --> l : Orb;  hl : l ∈ orbs ns
    --> ⊢ ∑ c ∈ range ne, ∑ a ∈ range ne, ∑ a_1 ∈ range 25, (if an l = a_1 then (zfit l.fst c + ∑ j ∈ orbs ns, if an j = a_1 then umat j.fst l.fst * rc j.fst c else 0) * rc l.fst a else 0) * (γ (prim a_1 c)) (prim a_1 a) = … + …
    simp only [ite_mul _ _ _ (γ (prim _ _) _), zero_mul, sum_ite_eq, mem_range, (an_ok h hl).1, if_true, add_mul, sum_add_distrib, sum_mul]
    --> ⊢ ∑ x ∈ range ne, ∑ x_1 ∈ range ne, zfit l.fst x * rc l.fst x_1 * (γ (prim (an l) x)) (prim (an l) x_1) + ∑ x ∈ range ne, ∑ x_1 ∈ range ne, ∑ i ∈ orbs ns, (if an i = an l then umat i.fst l.fst * rc i.fst x else 0) * rc l.fst x_1 * (γ (prim (an l) x)) (prim (an l) x_1) = …
    congr 1; /-> ⊢ ∑ x ∈ range ne, ∑ x_1 ∈ range ne, zfit l.fst x * rc l.fst x_1 * (γ (prim (an l) x)) (prim (an l) x_1) = (γ (orbB (an l) (zfit l.fst))) (phi l) -/ · exact (ex _ _ _).symm
    --> ⊢ ∑ x ∈ range ne, ∑ x_1 ∈ range ne, ∑ i ∈ orbs ns, (if an i = an l then umat i.fst l.fst * rc i.fst x else 0) * rc l.fst x_1 * (γ (prim (an l) x)) (prim (an l) x_1) = ∑ j ∈ orbs ns, (if an j = an l then umat j.fst l.fst else 0) * (γ (phi j)) (phi l)
    rw [← sum_in2]; sc! j; split_ifs with a
    --> j : Orb;  hj : j ∈ orbs ns;  a : an j = an l
    --> ⊢ ∑ x ∈ range ne, ∑ x_1 ∈ range ne, umat j.fst l.fst * rc j.fst x * rc l.fst x_1 * … = umat j.fst l.fst * (γ (phi j)) (phi l)
    · simp only [phi, a, ex, mul_sum, mul_assoc]
    --> j : Orb;  hj : j ∈ orbs ns;  a : ¬an j = an l
    --> ⊢ ∑ x ∈ range ne, ∑ x_1 ∈ range ne, 0 * rc l.fst x_1 * … = 0 * (γ (phi j)) (phi l)
    · simp
  rw [M, sum_add_distrib, sum_comm (s := orbs ns), Elocal]; rw [sum_sub_distrib] at F; linarith

end Be
end

/-! The local inequalities for a many-electron state, and their invariance under cutting space into pieces. -/
noncomputable section
namespace Be
open MeasureTheory Finset Real Numerics

abbrev Wave (N : ℕ) := (Fin N → Bool) → (Fin N → Space) → ℝ
structure State {N} (ψ : Wave N) : Prop where
  cont : ∀ s, Continuous (ψ s)
  supp : ∃ ρ, ∀ s x, ψ s x ≠ 0 → ∀ i, ‖x i‖ < ρ
  anti : ∀ i j, i ≠ j → ∀ s x, ψ (s ∘ Equiv.swap i j) (x ∘ Equiv.swap i j) = -ψ s x
lemma compact_of_ball {N} {F : (Fin N → Space) → ℝ} {ρ : ℝ} (h : ∀ x, F x ≠ 0 → ∀ i, ‖x i‖ < ρ) : HasCompactSupport F :=
  .of_support_subset_isCompact (isCompact_univ_pi fun _ => isCompact_closedBall 0 ρ) fun x hx i _ => by simpa using (h x hx i).le
lemma State.cs {N} {ψ : Wave N} (h : State ψ) (s) : HasCompactSupport (ψ s) := h.supp.elim fun _ H => compact_of_ball (H s)
def EV {N} (ψ : Wave N) (V : (Fin N → Space) → ℝ) : ℝ := ∑ s, ∫ x, V x * ψ s x ^ 2
lemma State.hi {N} {ψ : Wave N} (h : State ψ) {V} (c : Continuous V) : HI (fun x => V x * ∑ s, ψ s x ^ 2) (EV ψ V) :=
  (HI.sum univ fun s _ => .of ((c.fun_mul ((h.cont s).fun_pow 2)).integrable_of_hasCompactSupport ((h.cs s).mono fun x => by simp +contextual))).congr (fun _ => mul_sum _ _ _) rfl
lemma int_perm {N} (e : Equiv.Perm (Fin N)) (F : (Fin N → Space) → ℝ) : ∫ x : Fin N → Space, F (x ∘ e) = ∫ x, F x :=
  (volume_preserving_arrowCongr' e.symm (MeasurableEquiv.refl Space) (.id _)).integral_comp' F
lemma sum_perm {N} (e : Equiv.Perm (Fin N)) (F : (Fin N → Bool) → ℝ) : ∑ s : Fin N → Bool, F (s ∘ e) = ∑ s, F s := (e.symm.arrowCongr (.refl Bool)).sum_comp F
lemma sum_spin {N} (F : (Fin (N + 1) → Bool) → ℝ) : ∑ s, F s = ∑ σ, ∑ s, F (Fin.cons σ s) := by
  rw [← (Fin.consEquiv fun _ => Bool).sum_comp, Fintype.sum_prod_type]; rfl
lemma State.swap {N} {ψ : Wave N} (h : State ψ) (i j) (V : (Fin N → Space) → ℝ) : EV ψ (fun x => V (x ∘ Equiv.swap i j)) = EV ψ V := by
  by_cases e : i = j; /-> e : i = j -/ · simp [e]
  --> e : ¬i = j
  symm; rw [EV, ← sum_perm (Equiv.swap i j)]; sc! s; rw [← int_perm (Equiv.swap i j)]; /-> s : Fin N → Bool;  hs : s ∈ univ  ⊢ ∫ (x : Fin N → Space), V (x ∘ ⇑(Equiv.swap i j)) * ψ (s ∘ ⇑(Equiv.swap i j)) (x ∘ ⇑(Equiv.swap i j)) ^ 2 = ∫ (x : Fin N → Space), (fun x => V (x ∘ ⇑(Equiv.swap i j))) x * ψ s x ^ 2 -/ simp only [h.anti i j e, neg_sq]

variable {n : ℕ} {ψ : Wave (n + 2)}
/-- `v` is the mean of the one-body form `Q` for the first electron. -/
def HE (ψ : Wave (n + 2)) (Q : (Space → ℝ) → ℝ) (v : ℝ) : Prop := HI (fun y : Fin (n + 1) → Space => ∑ s, Q fun x => ψ s (Fin.cons x y)) v
lemma HE.add {P Q v w} (a : HE ψ P v) (b : HE ψ Q w) : HE ψ (fun u => P u + Q u) (v + w) := (HI.add a b).congr (fun _ => sum_add_distrib) rfl
lemma HE.mul {P v} (a : HE ψ P v) (c) : HE ψ (fun u => c * P u) (c * v) := (HI.mul a c).congr (fun _ => (mul_sum _ _ _).symm) rfl
lemma HE.sum {ι} (s : Finset ι) {P : ι → (Space → ℝ) → ℝ} {v : ι → ℝ} (a : ∀ i ∈ s, HE ψ (P i) (v i)) : HE ψ (fun u => ∑ i ∈ s, P i u) (∑ i ∈ s, v i) :=
  (HI.sum s a).congr (fun _ => sum_comm) rfl

/-- The state as a vector of Fock space, over a ball that contains everything. -/
lemma State.fock (h : State ψ) (R : ℝ) : ∃ (ν : Measure Space) (_ : IsFiniteMeasure ν) (Ψ : Fock Spin), ν ≤ volume ∧
    (∀ f : Space → ℝ, (∀ x, f x ≠ 0 → ‖x‖ < R) → ∫ x, f x ∂ν = ∫ x, f x) ∧
    (∀ V : (Fin (n + 2) → Space) → ℝ, BM V → ∫ z : Fin (n + 2) → Spin, V (fun i => (z i).1) * Ψ.1 (.ofFn z) ^ 2 ∂.pi (fun _ => spm ν) = EV ψ V) ∧
    (n + 2).factorial * ipF (spm ν) (n + 2) Ψ Ψ = EV ψ (fun _ => 1) ∧
    ∀ f g : BMs Space, HE ψ (fun u => (∫ x, f.1 x * u x) * ∫ x, g.1 x * u x) ((n + 1).factorial * rdm1 ν n Ψ f g) := by
  obtain ⟨ρ, hρ⟩ := h.supp
  --> ρ : ℝ
  --> hρ : ∀ (s : Fin (n + 2) → Bool) (x : Fin (n + 2) → Space), ψ s x ≠ 0 → ∀ (i : Fin (n + 2)), ‖x i‖ < ρ
  let B := Metric.ball (0 : Space) (max ρ R)
  have inB {s x} (n : ψ s x ≠ 0) (i) : x i ∈ B := by simp [B, hρ s x n i]
  let ν := volume.restrict B
  haveI fin : IsFiniteMeasure ν := isFiniteMeasure_restrict.2 measure_ball_lt_top.ne
  have r1 (f : Space → ℝ) (s : ∀ x, f x ≠ 0 → x ∈ B) : ∫ x, f x ∂ν = ∫ x, f x := setIntegral_eq_integral_of_forall_compl_eq_zero fun x => not_imp_comm.1 (s x)
  have conv {m} (G : Wave m) (b : BM fun z : Fin m → Spin => G (fun i => (z i).2) fun i => (z i).1) (s : ∀ s x, G s x ≠ 0 → ∀ i, x i ∈ B) :
      (∀ s, Integrable (G s)) ∧ ∫ z : Fin m → Spin, G (fun i => (z i).2) (fun i => (z i).1) ∂.pi (fun _ => spm ν) = ∑ s, ∫ x, G s x := by
    have b' : BM fun z : (Fin m → Space) × (Fin m → Bool) => G z.2 z.1 := b.comp (p := fun (z : (Fin m → Space) × (Fin m → Bool)) i => (z.1 i, z.2 i)) (by fun_prop)
    have e : (Measure.pi fun _ : Fin m => ν) = volume.restrict (Set.univ.pi fun _ => B) := (Measure.restrict_pi_pi _ _).symm
    --> e : (Measure.pi fun x => ν) = volume.restrict (Set.univ.pi fun x => B)
    refine ⟨fun t => (integrableOn_iff_integrable_of_support_subset (s := Set.univ.pi fun _ => B) fun x hx i _ => s t x hx i).1 ?_, ?_⟩
    --> t : Fin m → Bool  ⊢ IntegrableOn (G t) (Set.univ.pi fun x => B) volume
    · rw [IntegrableOn, ← e]; /-> ⊢ Integrable (G t) (Measure.pi fun x => ν) -/ exact (b'.comp (p := fun x => (x, t)) (by fun_prop)).int _
    --> ⊢ (∫ (z : Fin m → Spin), G (fun i => (z i).2) fun i => (z i).1 ∂Measure.pi fun x => spm ν) = ∑ s, ∫ (x : Fin m → Space), G s x
    refine ((measurePreserving_arrowProdEquivProdArrow Space Bool (Fin m) (fun _ => ν) fun _ => .count).integral_comp' fun z => G z.2 z.1).trans ?_
    --> ⊢ ∫ (y : (Fin m → Space) × (Fin m → Bool)), G y.2 y.1 ∂(Measure.pi fun i => ν).prod (Measure.pi fun i => Measure.count) = ∑ s, ∫ (x : Fin m → Space), G s x
    rw [integral_prod_symm _ (b'.int _), integral_fintype .of_finite]; sc! t
    --> t : Fin m → Bool;  ht : t ∈ univ
    --> ⊢ ((Measure.pi fun i => Measure.count).real {t} • ∫ (x : Fin m → Space), G (x, t).2 (x, t).1 ∂Measure.pi fun i => ν) = ∫ (x : Fin m → Space), G t x
    rw [e, setIntegral_eq_integral_of_forall_compl_eq_zero (s := Set.univ.pi fun _ => B) (f := G t) fun x => not_imp_comm.1 fun hx i _ => s t x hx i]; /-> ⊢ … • ∫ (x : Fin m → Space), G t x ∂volume = ∫ (x : Fin m → Space), G t x -/ simp [Measure.real]
  --> conv : ∀ {m : ℕ} (G : Wave m), (BM fun z => G (fun i => (z i).2) fun i => (z i).1) → (∀ (s : Fin m → Bool) (x : Fin m → Space), G s x ≠ 0 → ∀ (i : Fin m), x i ∈ B) → (∀ (s : Fin m → Bool), Integrable (G s) volume) ∧ (∫ (z : Fin m → Spin), G (fun i => (z i).2) fun i => (z i).1 ∂Measure.pi fun x => spm ν) = ∑ s, ∫ (x : Fin m → Space), G s x
  let F (z : Fin (n + 2) → Spin) := ψ (fun i => (z i).2) fun i => (z i).1
  have bF : BM F := by
    choose C hC using fun s => (h.cs s).exists_bound_of_continuous (h.cont s)
    --> C : (Fin (n + 2) → Bool) → ℝ
    --> hC : ∀ (s : Fin (n + 2) → Bool) (x : Fin (n + 2) → Space), ‖ψ s x‖ ≤ C s
    obtain ⟨D, hD⟩ := Finite.exists_le C
    --> D : ℝ;  hD : ∀ (i : Fin (n + 2) → Bool), C i ≤ D
    exact ⟨(measurable_from_prod_countable_right (f := fun z : (Fin (n + 2) → Bool) × _ => ψ z.1 z.2) fun s => (h.cont s).measurable).comp
      (f := fun z : Fin (n + 2) → Spin => (fun i => (z i).2, fun i => (z i).1)) (by fun_prop), D, fun z => (hC _ _).trans (hD _)⟩
  obtain ⟨Ψ, hΨ⟩ : ∃ Ψ : Fock Spin, ∀ z, Ψ.1 (.ofFn z) = F z := by
    let G (l : List Spin) := if l.length = n + 2 then F fun i => l.getD i (0, true) else 0
    have e (z) : G (.ofFn z) = F z := by simp [G, -List.ofFn_succ]
    refine ⟨⟨G, fun m => ?_, fun l x y m => ?_⟩, e⟩
    --> m : ℕ  ⊢ BM fun z => G (List.ofFn z)
    · by_cases k : m = n + 2
      --> k : m = n + 2
      · subst k; simpa only [e] using bF
      --> k : ¬m = n + 2
      · simpa only [G, List.length_ofFn, k, if_false] using BM.const 0
    --> l : List Spin;  x y : Spin;  m : List Spin  ⊢ G (l ++ x :: y :: m) = -G (l ++ y :: x :: m)
    simp only [G, List.length_append, List.length_cons]; split_ifs with k; swap; /-> k : ¬l.length + (m.length + 1 + 1) = n + 2  ⊢ 0 = -0 -/ · simp
    --> k : l.length + (m.length + 1 + 1) = n + 2
    --> ⊢ (F fun i => (l ++ x :: y :: m).getD ↑i (0, true)) = -F fun i => (l ++ y :: x :: m).getD ↑i (0, true)
    have aF (i j) (n : i ≠ j) (z) : F (z ∘ Equiv.swap i j) = -F z := h.anti i j n (fun i => (z i).2) fun i => (z i).1
    refine Eq.trans (congrArg F (funext fun i => ?_)) (aF ⟨l.length, by omega⟩ ⟨l.length + 1, by omega⟩ (by simp) _)
    --> i : Fin (n + 2)  ⊢ … = ((fun i => …) ∘ ⇑(Equiv.swap ⟨l.length, ⋯⟩ ⟨l.length + 1, ⋯⟩)) i
    simp only [Function.comp, Equiv.swap_apply_def, Fin.ext_iff, List.getD_eq_getElem?_getD]
    --> ⊢ (l ++ x :: y :: m)[↑i]?.getD (0, true) = (l ++ y :: x :: m)[↑(if ↑i = l.length then ⟨l.length + 1, ⋯⟩ else if ↑i = l.length + 1 then ⟨l.length, ⋯⟩ else i)]?.getD (0, true)
    split_ifs with a b
    --> a : ↑i = l.length
    --> ⊢ (l ++ x :: y :: m)[↑i]?.getD (0, true) = (l ++ y :: x :: m)[↑⟨l.length + 1, ⋯⟩]?.getD (0, true)
    · simp [a]
    --> a : ¬↑i = l.length;  b : ↑i = l.length + 1
    --> ⊢ (l ++ x :: y :: m)[↑i]?.getD (0, true) = (l ++ y :: x :: m)[↑⟨l.length, ⋯⟩]?.getD (0, true)
    · simp [b]
    --> a : ¬↑i = l.length;  b : ¬↑i = l.length + 1
    --> ⊢ (l ++ x :: y :: m)[↑i]?.getD (0, true) = (l ++ y :: x :: m)[↑i]?.getD (0, true)
    · simp only [List.getElem?_append, List.getElem?_cons]; /-> ⊢ (if ↑i < l.length then l[↑i]? else if ↑i - l.length = 0 then some x else if ↑i - l.length - 1 = 0 then some y else m[↑i - l.length - 1 - 1]?).getD (0, true) = (if ↑i < l.length then l[↑i]? else if ↑i - l.length = 0 then some y else if ↑i - l.length - 1 = 0 then some x else m[↑i - l.length - 1 - 1]?).getD (0, true) -/ split_ifs <;> first | rfl | omega
  have ev (V : (Fin (n + 2) → Space) → ℝ) (b : BM V) : ∫ z : Fin (n + 2) → Spin, V (fun i => (z i).1) * Ψ.1 (.ofFn z) ^ 2 ∂.pi (fun _ => spm ν) = EV ψ V := by
    simp only [hΨ]; /-> ⊢ (∫ (z : Fin (n + 2) → Spin), (V fun i => (z i).1) * F z ^ 2 ∂Measure.pi fun x => spm ν) = EV ψ V -/ exact (conv (fun s x => V x * ψ s x ^ 2) ((b.comp (by fun_prop)).mul bF.sq) fun s x k => inB (s := s) fun e => k (by simp [e])).2
  --> ev : ∀ (V : (Fin (n + 2) → Space) → ℝ), BM V → (∫ (z : Fin (n + 2) → Spin), (V fun i => (z i).1) * ↑Ψ (List.ofFn z) ^ 2 ∂Measure.pi fun x => spm ν) = EV ψ V
  refine ⟨ν, fin, Ψ, Measure.restrict_le_self, fun f s => r1 f fun x k => by simp [B, s x k], ev, ?_, fun f g => ?_⟩
  --> ⊢ ↑(n + 2).factorial * ((ipF (spm ν) (n + 2)) Ψ) Ψ = EV ψ fun x => 1
  · rw [← ev _ (.const 1), ipF_def, mul_div_cancel₀ _ (by positivity)]; /-> ⊢ (∫ (z : Fin (n + 2) → Spin), ↑Ψ (List.ofFn z) * ↑Ψ (List.ofFn z) ∂Measure.pi fun x => spm ν) = ∫ (z : Fin (n + 2) → Spin), 1 * ↑Ψ (List.ofFn z) ^ 2 ∂Measure.pi fun x => spm ν -/ simp only [one_mul, sq]
  --> f g : ↥(BMs Space)
  let A (f : BMs Space) (σ : Bool) : Wave (n + 1) := fun s y => ∫ x, f.1 x * ψ (Fin.cons σ s) (Fin.cons x y)
  have a (f σ) (z : Fin (n + 1) → Spin) : (an1 ν Ψ σ f).1 (.ofFn z) = A f σ (fun i => (z i).2) fun i => (z i).1 := by
    rw [an1, ann_val, so_int _ _ _ (fbl _ _)]; simp only [A]; rw [← r1 (fun x => f.1 x * ψ (Fin.cons σ fun i => (z i).2) (Fin.cons x fun i => (z i).1)) fun x k => by simpa using inB (right_ne_zero_of_mul k) 0]
    --> ⊢ ∫ (x : Space), ↑f x * ↑Ψ ((x, σ) :: List.ofFn z) ∂ν = ∫ (x : Space), ↑f x * ψ (Fin.cons σ fun i => (z i).2) (Fin.cons x fun i => (z i).1) ∂ν
    congr 1; ext x; rw [← List.ofFn_cons, hΨ]; simp only [F]; /-> x : Space  ⊢ (↑f x * ψ (fun i => (Fin.cons (x, σ) z i).2) fun i => (Fin.cons (x, σ) z i).1) = … -/ congr 2 <;> funext i <;> cases i using Fin.cases <;> rfl
  have c (σ) := conv (fun s y => A f σ s y * A g σ s y) (by simp only [← a]; exact (fb _ _).mul (fb _ _)) fun s y k i => by
    --> σ : Bool;  s : Fin (n + 1) → Bool;  y : Fin (n + 1) → Space;  k : A f σ s y * A g σ s y ≠ 0
    --> i : Fin (n + 1)  ⊢ y i ∈ B
    by_contra e; refine left_ne_zero_of_mul k (integral_eq_zero_of_ae (.of_forall fun x => ?_))
    --> e : y i ∉ B;  x : Space  ⊢ (fun x => ↑f x * ψ (Fin.cons σ s) (Fin.cons x y)) x = 0 x
    by_contra k; /-> k : ¬(fun x => ↑f x * ψ (Fin.cons σ s) (Fin.cons x y)) x = 0 x  ⊢ False -/ exact e (inB (right_ne_zero_of_mul k) i.succ)
  --> c : ∀ (σ : Bool), (∀ (s : Fin (n + 1) → Bool), Integrable (fun y => A f σ s y * A g σ s y) volume) ∧ (∫ (z : Fin (n + 1) → Spin), (A f σ (fun i => (z i).2) fun i => (z i).1) * A g σ (fun i => (z i).2) fun i => (z i).1 ∂Measure.pi fun x => spm ν) = ∑ s, ∫ (x : Fin (n + 1) → Space), A f σ s x * A g σ s x
  refine (HI.sum univ fun σ _ => HI.sum univ fun s _ => .of ((c σ).1 s)).congr (fun y => ?_) ?_
  --> y : Fin (n + 1) → Space
  --> ⊢ (∑ s, … fun x => ψ s (Fin.cons x y)) = ∑ i, ∑ i_1, A f i i_1 y * A g i i_1 y
  · exact sum_spin _
  --> ⊢ ↑(n + 1).factorial * ((rdm1 ν n Ψ) f) g = ∑ i, ∑ i_1, ∫ (x : Fin (n + 1) → Space), A f i i_1 x * A g i i_1 x
  · rw [rdm1_def, mul_sum]; sc! σ; rw [← (c σ).2, ipF_def, mul_div_cancel₀ _ (by positivity)]; /-> σ : Bool;  hσ : σ ∈ univ  ⊢ (∫ (z : Fin (n + 1) → Spin), ↑(an1 ν Ψ σ f) (List.ofFn z) * ↑(an1 ν Ψ σ g) (List.ofFn z) ∂Measure.pi fun x => spm ν) = ∫ (z : Fin (n + 1) → Spin), (A f σ (fun i => (z i).2) fun i => (z i).1) * A g σ (fun i => (z i).2) fun i => (z i).1 ∂Measure.pi fun x => spm ν -/ simp only [a]

def gam1 (ψ : Wave (n + 2)) (f g : Space → ℝ) : ℝ := ∫ y : Fin (n + 1) → Space, ∑ s, (∫ x, f x * ψ s (Fin.cons x y)) * ∫ x, g x * ψ s (Fin.cons x y)
lemma State.he (h : State ψ) {f g : Space → ℝ} (a : BM f) (b : BM g) : HE ψ (fun u => (∫ x, f x * u x) * ∫ x, g x * u x) (gam1 ψ f g) := by
  obtain ⟨ν, _, Ψ, -, -, -, -, H⟩ := h.fock 0; /-> ν : Measure Space;  w✝ : IsFiniteMeasure ν;  Ψ : ↥(Fock Spin);  H : ∀ (f g : ↥(BMs Space)), HE ψ (fun u => (∫ (x : Space), ↑f x * u x) * ∫ (x : Space), ↑g x * u x) (↑(n + 1).factorial * ((rdm1 ν n Ψ) f) g) -/ exact .of (H ⟨f, a⟩ ⟨g, b⟩).1

/-- A sum of squares of overlaps, with its trace. -/
inductive PB : ((Space → ℝ) → ℝ) → ℝ → Prop
  | zero : PB (fun _ => 0) 0
  | one {f} (b : BM f) (i : Integrable fun x => f x ^ 2) : PB (fun u => (∫ x, f x * u x) ^ 2) (∫ x, f x ^ 2)
  | add {P Q v w} : PB P v → PB Q w → PB (fun u => P u + Q u) (v + w)
lemma PB.sum {ι} (s : Finset ι) {P : ι → (Space → ℝ) → ℝ} {v : ι → ℝ} (h : ∀ i ∈ s, PB (P i) (v i)) : PB (fun u => ∑ i ∈ s, P i u) (∑ i ∈ s, v i) := by
  classical
  induction s using Finset.induction_on with
  --> h : ∀ i ∈ ∅, PB (P i) (v i)  ⊢ PB (fun u => ∑ i ∈ ∅, P i u) (∑ i ∈ ∅, v i)
  | empty => simpa using PB.zero
  --> a : ι;  ha : a ∉ s;  ih : (∀ i ∈ s, PB (P i) (v i)) → PB (fun u => ∑ i ∈ s, P i u) (∑ i ∈ s, v i)
  --> h : ∀ i ∈ insert a s, PB (P i) (v i)  ⊢ PB (fun u => ∑ i ∈ insert a s, P i u) (∑ i ∈ insert a s, v i)
  | insert a s ha ih => simpa [ha] using (h a (by simp)).add (ih fun i hi => h i (by simp [hi]))
lemma State.pauli (h : State ψ) {P c} (p : PB P c) : ∃ v, HE ψ P v ∧ (n + 2) * v ≤ 2 * c * EV ψ fun _ => 1 := by
  induction p with
  --> ⊢ ∃ v, HE ψ (fun x => 0) v ∧ (↑n + 2) * v ≤ 2 * 0 * EV ψ fun x => 1
  | zero => exact ⟨0, by simp [HE, HI], by simp⟩
  --> a✝¹ : PB P✝ v✝;  a✝ : PB Q✝ w✝;  a : ∃ v, HE ψ P✝ v ∧ (↑n + 2) * v ≤ 2 * v✝ * EV ψ fun x => 1
  --> b : ∃ v, HE ψ Q✝ v ∧ (↑n + 2) * v ≤ 2 * w✝ * EV ψ fun x => 1
  --> ⊢ ∃ v, HE ψ (fun u => P✝ u + Q✝ u) v ∧ (↑n + 2) * v ≤ 2 * (v✝ + w✝) * EV ψ fun x => 1
  | add _ _ a b => obtain ⟨v, a, a'⟩ := a; obtain ⟨w, b, b'⟩ := b; /-> v : ℝ;  a : HE ψ P✝ v;  a' : (↑n + 2) * v ≤ 2 * v✝ * EV ψ fun x => 1;  w : ℝ;  b : HE ψ Q✝ w;  b' : (↑n + 2) * w ≤ 2 * w✝ * EV ψ fun x => 1 -/ exact ⟨_, a.add b, by linarith⟩
  | @one f b i =>
    --> f : Space → ℝ;  b : BM f;  i : Integrable (fun x => f x ^ 2) volume
    --> ⊢ ∃ v, HE ψ (fun u => (∫ (x : Space), f x * u x) ^ 2) v ∧ (↑n + 2) * v ≤ (2 * ∫ (x : Space), f x ^ 2) * EV ψ fun x => 1
    obtain ⟨ν, _, Ψ, le, -, -, N, H⟩ := h.fock 0
    --> ν : Measure Space;  w✝ : IsFiniteMeasure ν;  Ψ : ↥(Fock Spin);  le : ν ≤ volume
    --> N : ↑(n + 2).factorial * ((ipF (spm ν) (n + 2)) Ψ) Ψ = EV ψ fun x => 1
    --> H : ∀ (f g : ↥(BMs Space)), HE ψ (fun u => (∫ (x : Space), ↑f x * u x) * ∫ (x : Space), ↑g x * u x) (↑(n + 1).factorial * ((rdm1 ν n Ψ) f) g)
    refine ⟨_, by simpa only [← sq] using H ⟨f, b⟩ ⟨f, b⟩, ?_⟩
    --> ⊢ (↑n + 2) * (↑(n + 1).factorial * ((rdm1 ν n Ψ) ⟨f, b⟩) ⟨f, b⟩) ≤ …
    have o : ovl ν ⟨f, b⟩ ⟨f, b⟩ ≤ ∫ x, f x ^ 2 := by simpa only [ovl, ← sq] using integral_mono_measure le (.of_forall fun _ => sq_nonneg _) i
    have := (rdm1_le ν n Ψ ⟨f, b⟩).trans (mul_le_mul_of_nonneg_right (mul_le_mul_of_nonneg_left o zero_le_two) (ipF_nonneg _ _ _))
    --> this : ((rdm1 ν n Ψ) ⟨f, b⟩) ⟨f, b⟩ ≤ (2 * ∫ (x : Space), f x ^ 2) * ((ipF (spm ν) (n + 2)) Ψ) Ψ
    rw [← N, Nat.factorial_succ (n + 1)]; push_cast
    --> ⊢ … ≤ (2 * ∫ (x : Space), f x ^ 2) * ((↑n + 1 + 1) * ↑(n + 1).factorial * ((ipF (spm ν) (n + 2)) Ψ) Ψ)
    linarith [mul_le_mul_of_nonneg_left this (by positivity : (0 : ℝ) ≤ (n + 2) * (n + 1).factorial)]

def qloc (R : Space) (χ u : Space → ℝ) : ℝ := ∑ p ∈ range 25, ∑ e ∈ range ne, ∑ f ∈ range ne,
  mloc (lof p) e f * ((∫ x, (prim p e).1 (x - R) * χ x * u x) * ∫ x, (prim p f).1 (x - R) * χ x * u x)
def qmean (ψ : Wave (n + 2)) (R : Space) (χ : Space → ℝ) : ℝ := ∑ p ∈ range 25, ∑ e ∈ range ne, ∑ f ∈ range ne,
  mloc (lof p) e f * gam1 ψ (fun x => (prim p e).1 (x - R) * χ x) fun x => (prim p f).1 (x - R) * χ x
def shiftB (R : Space) : BMs Space →ₗ[ℝ] BMs Space := ⟨⟨fun f => ⟨fun x => f.1 (x - R), (bm f).comp (by fun_prop)⟩, fun _ _ => rfl⟩, fun _ _ => rfl⟩
lemma shiftB_val (R f x) : (shiftB R f).1 x = f.1 (x - R) := rfl
lemma State.heq (h : State ψ) (R) {χ} (b : BM χ) : HE ψ (qloc R χ) (qmean ψ R χ) :=
  HE.sum _ fun p _ => HE.sum _ fun e _ => HE.sum _ fun f _ => (h.he ((bm (shiftB R (prim p e))).mul b) ((bm (shiftB R (prim p f))).mul b)).mul _
lemma wpair_cont (h : Facts) {N} (R : Space) (i j : Fin N) : Continuous fun x : Fin N → Space => wloc (x i - R) (x j - R) :=
  (wloc_cont h).comp (f := fun x : Fin N → Space => (x i - R, x j - R)) (by fun_prop)
lemma Vloc_cont (h : Facts) {N} (R b) : Continuous (Vloc (N := N) R b) :=
  ((continuous_finsetSum _ fun i _ => continuous_finsetSum _ fun j _ => continuous_const.if_const _ (wpair_cont h R i j)).div_const 2).add (by fun_prop)

lemma atom_bound (h : Facts) (st : State ψ) (R b) : Elocal * EV ψ (fun _ => 1) + (n + 2) * qmean ψ R (fun _ => 1) ≤ EV ψ (Vloc R b) := by
  obtain ⟨ν, _, Ψ, le, r1, ev, N, H⟩ := st.fock (Rc + ‖R‖); obtain ⟨ρ, hρ⟩ := st.supp
  --> ν : Measure Space;  w✝ : IsFiniteMeasure ν;  Ψ : ↥(Fock Spin);  le : ν ≤ volume
  --> r1 : ∀ (f : Space → ℝ), (∀ (x : Space), f x ≠ 0 → ‖x‖ < Rc + ‖R‖) → ∫ (x : Space), f x ∂ν = ∫ (x : Space), f x
  --> ev : ∀ (V : (Fin (n + 2) → Space) → ℝ), BM V → (∫ (z : Fin (n + 2) → Spin), (V fun i => (z i).1) * ↑Ψ (List.ofFn z) ^ 2 ∂Measure.pi fun x => spm ν) = EV ψ V
  --> N : ↑(n + 2).factorial * ((ipF (spm ν) (n + 2)) Ψ) Ψ = EV ψ fun x => 1
  --> H : ∀ (f g : ↥(BMs Space)), HE ψ (fun u => (∫ (x : Space), ↑f x * u x) * ∫ (x : Space), ↑g x * u x) (↑(n + 1).factorial * ((rdm1 ν n Ψ) f) g)
  --> ρ : ℝ
  --> hρ : ∀ (s : Fin (n + 2) → Bool) (x : Fin (n + 2) → Space), ψ s x ≠ 0 → ∀ (i : Fin (n + 2)), ‖x i‖ < ρ
  let L := max Rc (ρ + ‖R‖)
  have inL {s x} (k : ψ s x ≠ 0) (i) : ‖x i - R‖ < L := lt_max_of_lt_right (by linarith [hρ s x k i, norm_sub_le (x i) R])
  have evc {V W} (e : ∀ x : Fin (n + 2) → Space, (∀ i, ‖x i - R‖ < L) → V x = W x) : EV ψ V = EV ψ W := by
    sc! s; congr 1; ext x; by_cases k : ψ s x = 0; /-> s : Fin (n + 2) → Bool;  hs : s ∈ univ;  x : Fin (n + 2) → Space;  k : ψ s x = 0  ⊢ V x * ψ s x ^ 2 = W x * ψ s x ^ 2 -/ · simp [k]
    --> s : Fin (n + 2) → Bool;  hs : s ∈ univ;  x : Fin (n + 2) → Space;  k : ¬ψ s x = 0
    --> ⊢ V x * ψ s x ^ 2 = W x * ψ s x ^ 2
    rw [e x (inL k)]
  have ol (f g : BMs Space) (z : ∀ x, ¬‖x‖ < Rc → f.1 x = 0) : ovl ν (shiftB R f) (shiftB R g) = ∫ x, f.1 x * g.1 x :=
    (r1 _ fun x k => by linarith [not_imp_comm.1 (z (x - R)) (left_ne_zero_of_mul k), norm_sub_norm_le x R]).trans (integral_sub_right_eq_self (fun x => f.1 x * g.1 x) R)
  have hS : ∀ i ∈ orbs ns, ∀ k ∈ orbs ns, ovl ν (shiftB R (phi i)) (shiftB R (phi k)) = Sov i k := fun i hi k hk => (ol _ _ fun x a => if_neg a).trans (phi_overlap h hi hk)
  obtain ⟨w, bw', w0, hw⟩ : ∃ w : Space × Space → ℝ, BM w ∧ (∀ z, 0 ≤ w z) ∧ ∀ x y, ‖x - R‖ < L → ‖y - R‖ < L → w (x, y) = wloc (x - R) (y - R) := by
    have c := wloc_cont h; have p (x y) : 0 ≤ wloc x y := (one_div_pos.2 (wden_pos h x y)).le
    --> c : Continuous fun z => wloc z.1 z.2
    generalize wloc = W at c p
    --> W : Space → Space → ℝ;  c : Continuous fun z => W z.1 z.2;  p : ∀ (x y : Space), 0 ≤ W x y
    --> ⊢ ∃ w, BM w ∧ (∀ (z : Space × Space), 0 ≤ w z) ∧ ∀ (x y : Space), ‖x - R‖ < L → ‖y - R‖ < L → w (x, y) = W (x - R) (y - R)
    exact ⟨_, (BM.cut c L).comp (p := fun z : Space × Space => (z.1 - R, z.2 - R)) (by fun_prop), fun z => by dsimp only; split_ifs; exacts [p _ _, le_rfl], fun x y a b => if_pos (max_lt a b)⟩
  obtain ⟨Φ, hΦ⟩ : ∃ Φ : ℕ → ℕ → BMs Space, ∀ p n x, ‖x‖ < L → (Φ p n).1 x = Phi p n x := ⟨fun p n => ⟨_, BM.cut (Phi_cont p n) L⟩, fun _ _ _ a => if_pos a⟩
  have E := pair_bound (I := orbs ns) ν n Ψ (fun i => shiftB R (phi i)) bw' (fun i j k l => tn 0 i j k l - 2 * inv4 rest i j k l) fun F bF => by
    --> F : Space × Space → ℝ;  bF : BM F
    --> ⊢ (s4 (orbs ns) fun i j k l => (tn 0 i j k l - 2 * inv4 rest i j k l) * ((∫ (z : Space × Space), ↑((shiftB R) (phi i)) z.1 * ↑((shiftB R) (phi j)) z.2 * F z ∂ν.prod ν) * ∫ (z : Space × Space), ↑((shiftB R) (phi k)) z.1 * ↑((shiftB R) (phi l)) z.2 * F z ∂ν.prod ν)) ≤ ∫ (z : Space × Space), w z * F z ^ 2 ∂ν.prod ν
    have bz := bazley h ν le R bw' bF w0 (fun z a b => hw z.1 z.2 (lt_max_of_lt_left a) (lt_max_of_lt_left b))
      (fun i j => ∫ z, (shiftB R (phi i)).1 z.1 * (shiftB R (phi j)).1 z.2 * F z ∂ν.prod ν) fun _ _ => by simp only [shiftB_val]
    --> bz : (s4 (orbs ns) fun i j k l => tn 0 i j k l * ((∫ (z : Space × Space), ↑((shiftB R) (phi i)) z.1 * ↑((shiftB R) (phi j)) z.2 * F z ∂ν.prod ν) * ∫ (z : Space × Space), ↑((shiftB R) (phi k)) z.1 * ↑((shiftB R) (phi l)) z.2 * F z ∂ν.prod ν)) ≤ ∫ (z : Space × Space), w z * F z ^ 2 ∂ν.prod ν
    refine le_trans ?_ bz
    --> ⊢ … ≤ s4 (orbs ns) fun i j k l => tn 0 i j k l * ((∫ (z : Space × Space), ↑((shiftB R) (phi i)) z.1 * ↑((shiftB R) (phi j)) z.2 * F z ∂ν.prod ν) * ∫ (z : Space × Space), ↑((shiftB R) (phi k)) z.1 * ↑((shiftB R) (phi l)) z.2 * F z ∂ν.prod ν)
    simp only [sub_mul, ← s4_sub, mul_assoc (2 : ℝ), ← s4_mul]; exact sub_le_self _ (mul_nonneg zero_le_two (rest_pos h _))
  --> E : (s4 (orbs ns) fun i j k l => (tn 0 i j k l - 2 * inv4 rest i j k l) * rdm2 ν n Ψ ((shiftB R) (phi i)) ((shiftB R) (phi j)) ((shiftB R) (phi k)) ((shiftB R) (phi l))) ≤ (∫ (z : Fin (n + 2) → Spin), w ((z 0).1, (z 1).1) * ↑Ψ (List.ofFn z) ^ 2 ∂Measure.pi fun x => spm ν) / ↑n.factorial
  have rc := rdm_conditions ν n Ψ (fun i => shiftB R (phi i)) hS fun i hi => by rw [Sov, if_pos rfl]; /-> i : Orb;  hi : i ∈ orbs ns  ⊢ ov i.fst i.fst ≤ 2 -/ exact (h.f_orb.2 _ (mem_orbs.1 hi).1).2
  --> rc : RDM (orbs ns) (((ipF (spm ν) (n + 2)) Ψ) Ψ) Sov (fun i j => ((rdm1 ν n Ψ) ((shiftB R) (phi i))) ((shiftB R) (phi j))) fun i j k l => rdm2 ν n Ψ ((shiftB R) (phi i)) ((shiftB R) (phi j)) ((shiftB R) (phi k)) ((shiftB R) (phi l))
  have un (p m) := uncertainty ν n Ψ (fun i => shiftB R (phi i)) hS (shiftB R (Φ p m)) (b p m) (Bop p m) fun i j => by rw [Bop, Bop, gaunt_symm, bb, bb]; /-> p m : ℕ;  i j : Orb  ⊢ gaunt p (an i) (an j) * (braw (lof p) m j.fst i.fst - braw (lof p) m i.fst j.fst) = -(gaunt p (an i) (an j) * (braw (lof p) m i.fst j.fst - braw (lof p) m j.fst i.fst)) -/ ring
  have sm (f g : BMs Space) : shiftB R (f * g) = shiftB R f * shiftB R g := rfl
  have K := fun E U Γ => local_bound h (E := E) (U := U) (Γ := Γ) ((rdm1 ν n Ψ).compl₁₂ (shiftB R) (shiftB R)) (ipF_nonneg (spm ν) (n + 2) Ψ)
  simp only [LinearMap.compl₁₂_apply, sm] at K
  have K := K _ _ _ (fun f g => rdm1_comm ν n Ψ (shiftB R f) (shiftB R g)) (fun f => rdm1_nonneg ν n Ψ (shiftB R f))
    (fun f z => by rw [← ol f f z]; exact rdm1_le ν n Ψ (shiftB R f)) rc E Φ (fun p n x a => hΦ p n x (lt_max_of_lt_left a)) un
  have e1 := (ev _ (bw'.comp (p := fun x : Fin (n + 2) → Space => (x 0, x 1)) (by fun_prop))).trans (evc (W := fun x => wloc (x 0 - R) (x 1 - R)) fun x k => hw _ _ (k 0) (k 1))
  --> e1 : (∫ (z : Fin (n + 2) → Spin), w ((fun i => (z i).1) 0, (fun i => (z i).1) 1) * ↑Ψ (List.ofFn z) ^ 2 ∂Measure.pi fun x => spm ν) = EV ψ fun x => wloc (x 0 - R) (x 1 - R)
  have e2 (p m) := (ev (fun x => (∑ i, (shiftB R (Φ p m)).1 (x i) - b p m) ^ 2) ((BM.sum _ fun i _ => (bm _).comp (measurable_pi_apply i)).sub (.const _)).sq).trans
    (evc (W := fun x => (∑ i, Phi p m (x i - R) - b p m) ^ 2) fun x k => by congr 2; sc! i; /-> p m : ℕ;  x : Fin (n + 2) → Space;  k : ∀ (i : Fin (n + 2)), ‖x i - R‖ < L;  i : Fin (n + 2);  hi : i ∈ univ  ⊢ ↑((shiftB R) (Φ p m)) (x i) = Phi p m (x i - R) -/ exact hΦ _ _ _ (k i))
  --> e2 : ∀ (p m : ℕ), (∫ (z : Fin (n + 2) → Spin), (∑ i, ↑((shiftB R) (Φ p m)) ((fun i => (z i).1) i) - b p m) ^ 2 * ↑Ψ (List.ofFn z) ^ 2 ∂Measure.pi fun x => spm ν) = EV ψ fun x => (∑ i, Phi p m (x i - R) - b p m) ^ 2
  have e3 : qmean ψ R (fun _ => 1) = (n + 1).factorial * ∑ p ∈ range 25, ∑ e ∈ range ne, ∑ f ∈ range ne, mloc (lof p) e f * rdm1 ν n Ψ (shiftB R (prim p e)) (shiftB R (prim p f)) := by
    simp only [qmean, mul_sum, mul_one]; sc! p e f; rw [mul_left_comm]; /-> p : ℕ;  hp : p ∈ range 25;  e : ℕ;  he : e ∈ range ne;  f : ℕ;  hf : f ∈ range ne  ⊢ (mloc (lof p) e f * gam1 ψ (fun x => ↑(prim p e) (x - R)) fun x => ↑(prim p f) (x - R)) = mloc (lof p) e f * (↑(n + 1).factorial * …) -/ exact congrArg _ (H (shiftB R (prim p e)) (shiftB R (prim p f))).2
  --> e3 : (qmean ψ R fun x => 1) = ↑(n + 1).factorial * ∑ p ∈ range 25, ∑ e ∈ range ne, ∑ f ∈ range ne, mloc (lof p) e f * ((rdm1 ν n Ψ) ((shiftB R) (prim p e))) ((shiftB R) (prim p f))
  have pr (i j : Fin (n + 2)) : HI (fun x => (if i = j then 0 else wloc (x i - R) (x j - R)) * ∑ s, ψ s x ^ 2) ((1 - if i = j then 1 else 0) * EV ψ fun x => wloc (x 0 - R) (x 1 - R)) := by
    split_ifs with e; /-> e : i = j  ⊢ HI (fun x => 0 * ∑ s, ψ s x ^ 2) ((1 - 1) * EV ψ fun x => wloc (x 0 - R) (x 1 - R)) -/ · simp [HI]
    --> e : ¬i = j
    --> ⊢ HI (fun x => wloc (x i - R) (x j - R) * ∑ s, ψ s x ^ 2) ((1 - 0) * EV ψ fun x => wloc (x 0 - R) (x 1 - R))
    refine (st.hi (wpair_cont h R i j)).congr (fun _ => rfl) ?_
    --> ⊢ ((1 - 0) * EV ψ fun x => wloc (x 0 - R) (x 1 - R)) = EV ψ fun x => wloc (x i - R) (x j - R)
    symm; rw [← st.swap i 0, ← st.swap (Equiv.swap i 0 j) 1]
    --> ⊢ (EV ψ fun x => wloc (((x ∘ ⇑(Equiv.swap ((Equiv.swap i 0) j) 1)) ∘ ⇑(Equiv.swap i 0)) i - R) (((x ∘ ⇑(Equiv.swap ((Equiv.swap i 0) j) 1)) ∘ ⇑(Equiv.swap i 0)) j - R)) = (1 - 0) * …
    have : Equiv.swap (Equiv.swap i 0 j) 1 0 = 0 := Equiv.swap_apply_of_ne_of_ne (fun k => e (by simpa [Equiv.swap_apply_eq_iff, eq_comm (a := j)] using k.symm)) (by simp)
    simp [this]
  have e4 := (st.hi (Vloc_cont h R b)).2.symm.trans ((((HI.sum univ fun i _ => HI.sum univ fun j _ => pr i j).add (HI.sum (range 25) fun p _ => HI.sum (range nmode) fun m _ =>
    st.hi (V := fun x => (∑ i, Phi p m (x i - R) - b p m) ^ 2) (by fun_prop))).mul (1 / 2)).congr (fun x => by simp only [← sum_mul, Vloc]; ring) rfl).2
  --> e4 : EV ψ (Vloc R b) = 1 / 2 * ((∑ i, ∑ i_1, (1 - if i = i_1 then 1 else 0) * EV ψ fun x => wloc (x 0 - R) (x 1 - R)) + ∑ i ∈ range 25, ∑ i_1 ∈ range nmode, EV ψ fun x => (∑ i_2, Phi i i_1 (x i_2 - R) - b i i_1) ^ 2)
  dsimp only at e1 e2 K; simp only [e1, e2, ← sum_div] at K
  --> e1 : (∫ (z : Fin (n + 2) → Spin), w ((z 0).1, (z 1).1) * ↑Ψ (List.ofFn z) ^ 2 ∂Measure.pi fun x => spm ν) = …
  --> e2 : ∀ (p m : ℕ), (∫ (z : Fin (n + 2) → Spin), (∑ i, ↑((shiftB R) (Φ p m)) (z i).1 - b p m) ^ 2 * ↑Ψ (List.ofFn z) ^ 2 ∂Measure.pi fun x => spm ν) = …
  --> K : Elocal * ((ipF (spm ν) (n + 2)) Ψ) Ψ + ∑ p ∈ range 25, ∑ e ∈ range ne, ∑ f ∈ range ne, mloc (lof p) e f * ((rdm1 ν n Ψ) ((shiftB R) (prim p e))) ((shiftB R) (prim p f)) ≤ ((EV ψ fun x => wloc (x 0 - R) (x 1 - R)) / ↑n.factorial + (∑ i ∈ range 25, ∑ i_1 ∈ range nmode, EV ψ fun x => (∑ i_2, Phi i i_1 (x i_2 - R) - b i i_1) ^ 2) / ↑(n + 2).factorial) / 2
  rw [e4, e3, ← N]; simp only [← sum_mul, sum_sub_distrib, sum_ite_eq, mem_univ, if_true, sum_const, card_univ, Fintype.card_fin, nsmul_eq_mul]
  --> ⊢ Elocal * (↑(n + 2).factorial * ((ipF (spm ν) (n + 2)) Ψ) Ψ) + (↑n + 2) * (↑(n + 1).factorial * ∑ p ∈ range 25, ∑ e ∈ range ne, ∑ f ∈ range ne, mloc (lof p) e f * ((rdm1 ν n Ψ) ((shiftB R) (prim p e))) ((shiftB R) (prim p f))) ≤ 1 / 2 * (((↑(n + 2) * ↑(n + 2) * 1 - ↑(n + 2) * 1) * EV ψ fun x => wloc (x 0 - R) (x 1 - R)) + ∑ i ∈ range 25, ∑ i_1 ∈ range nmode, EV ψ fun x => (∑ i_2, Phi i i_1 (x i_2 - R) - b i i_1) ^ 2)
  have K := mul_le_mul_of_nonneg_left K (Nat.cast_nonneg (α := ℝ) (n + 2).factorial)
  --> K : ↑(n + 2).factorial * (… + …) ≤ ↑(n + 2).factorial * (… / 2)
  refine le_trans (le_of_eq ?_) (K.trans_eq ?_) <;> simp only [Nat.factorial_succ] <;> push_cast
  --> ⊢ Elocal * ((↑n + 1 + 1) * ((↑n + 1) * ↑n.factorial) * ((ipF (spm ν) (n + 2)) Ψ) Ψ) + (↑n + 2) * ((↑n + 1) * ↑n.factorial * …) = (↑n + 1 + 1) * ((↑n + 1) * ↑n.factorial) * (Elocal * ((ipF (spm ν) (n + 2)) Ψ) Ψ + ∑ p ∈ range 25, ∑ e ∈ range ne, ∑ f ∈ range ne, mloc (lof p) e f * ((rdm1 ν n Ψ) ((shiftB R) (prim p e))) ((shiftB R) (prim p f)))
  · ring
  --> ⊢ (↑n + 1 + 1) * ((↑n + 1) * ↑n.factorial) * (((EV ψ fun x => wloc (x 0 - R) (x 1 - R)) / ↑n.factorial + (∑ i ∈ range 25, …) / ((↑n + 1 + 1) * ((↑n + 1) * ↑n.factorial))) / 2) = 1 / 2 * ((((↑n + 2) * (↑n + 2) * 1 - (↑n + 2) * 1) * EV ψ fun x => wloc (x 0 - R) (x 1 - R)) + ∑ i ∈ range 25, ∑ i_1 ∈ range nmode, EV ψ fun x => (∑ i_2, Phi i i_1 (x i_2 - R) - b i i_1) ^ 2)
  · field_simp; /-> ⊢ (((↑n + 1) * (↑n + 1 + 1) * …) + ∑ x ∈ range 25, ∑ x_1 ∈ range nmode, EV ψ fun x_2 => (∑ i, Phi x x_1 (x_2 i - R) - b x x_1) ^ 2) = (EV ψ fun x => wloc (x 0 - R) (x 1 - R)) * (↑n + 2) * (↑n + 2 - 1) + ∑ x ∈ range 25, ∑ x_1 ∈ range nmode, EV ψ fun x_2 => (∑ i, Phi x x_1 (x_2 i - R) - b x x_1) ^ 2 -/ ring

/-- The local operators, cut into the pieces `χ`, still lie below the interaction. -/
def Ok (n : ℕ) (R : Space) (b : ℕ → ℕ → ℝ) {ι : Type} (s : Finset ι) (χ : ι → Space → ℝ) : Prop :=
  ∀ ψ : Wave (n + 2), State ψ → Elocal * EV ψ (fun _ => 1) + (n + 2) * ∑ i ∈ s, qmean ψ R (χ i) ≤ EV ψ (Vloc R b)

/-- A phase doesn't change the interaction, so one cut costs nothing. -/
lemma Ok.cut {R b ι} {s : Finset ι} {χ} (ok : Ok n R b s χ) (bχ : ∀ i, BM (χ i)) {t : Space → ℝ} (ct : Continuous t) (st : State ψ) (cV : Continuous (Vloc (N := n + 2) R b)) :
    Elocal * EV ψ (fun _ => 1) + (n + 2) * ∑ i ∈ s, (qmean ψ R (fun x => χ i x * cos (t x)) + qmean ψ R fun x => χ i x * sin (t x)) ≤ EV ψ (Vloc R b) := by
  let W (F : ℝ → ℝ) : Wave (n + 2) := fun s x => F (∑ i, t (x i)) * ψ s x
  have sW {F} (c : Continuous F) : State (W F) := ⟨fun s => by have := st.cont s; simp only [W]; fun_prop, st.supp.imp fun _ H s x k => H s x (right_ne_zero_of_mul k),
    fun i j e s x => by simp only [W, st.anti i j e, mul_neg]; congr 3; /-> ok : Ok n R b s✝ χ;  F : ℝ → ℝ;  c : Continuous F;  i j : Fin (n + 2);  e : i ≠ j;  s : Fin (n + 2) → Bool;  x : Fin (n + 2) → Space  ⊢ ∑ i_1, t ((x ∘ ⇑(Equiv.swap i j)) i_1) = ∑ i, t (x i) -/ exact Equiv.sum_comp (Equiv.swap i j) fun i => t (x i)⟩
  have sC := sW continuous_cos; have sS := sW continuous_sin
  --> sC : State (W cos);  sS : State (W sin)
  have e {V} (c : Continuous V) : EV ψ V = EV (W cos) V + EV (W sin) V := (st.hi c).2.symm.trans (((sC.hi c).add (sS.hi c)).congr (fun x => by
    --> V : (Fin (n + 2) → Space) → ℝ;  c : Continuous V;  x : Fin (n + 2) → Space
    --> ⊢ V x * ∑ s, ψ s x ^ 2 = V x * ∑ s, W cos s x ^ 2 + V x * ∑ s, W sin s x ^ 2
    simp only [W, mul_pow, ← mul_sum, sin_sq]; ring) rfl).2
  have bc : BM fun x => cos (t x) := ⟨by fun_prop, 1, fun _ => abs_cos_le_one _⟩
  have bs : BM fun x => sin (t x) := ⟨by fun_prop, 1, fun _ => abs_sin_le_one _⟩
  have q (i) : qmean ψ R (fun x => χ i x * cos (t x)) + qmean ψ R (fun x => χ i x * sin (t x)) = qmean (W cos) R (χ i) + qmean (W sin) R (χ i) := by
    refine ((st.heq R ((bχ i).mul bc)).add (st.heq R ((bχ i).mul bs))).2.symm.trans (HI.congr (HI.add (sC.heq R (bχ i)) (sS.heq R (bχ i))) (fun y => ?_) rfl).2
    --> y : Fin (n + 1) → Space
    --> ⊢ (∑ s, (fun u => qloc R (fun x => χ i x * cos (t x)) u + qloc R (fun x => χ i x * sin (t x)) u) fun x => ψ s (Fin.cons x y)) = (∑ s, qloc R (χ i) fun x => W cos s (Fin.cons x y)) + ∑ s, qloc R (χ i) fun x => W sin s (Fin.cons x y)
    rw [← sum_add_distrib]; sc! σ; simp only [qloc, ← sum_add_distrib]; sc! p e f
    --> σ : Fin (n + 2) → Bool;  hσ : σ ∈ univ;  p : ℕ;  hp : p ∈ range 25;  e : ℕ;  he : e ∈ range ne;  f : ℕ
    --> hf : f ∈ range ne  ⊢ (long)
    have iu : Integrable fun x => ψ σ (Fin.cons x y) := st.supp.elim fun ρ H => ((st.cont σ).comp (by fun_prop)).integrable_of_hasCompactSupport
      (.of_support_subset_isCompact (isCompact_closedBall 0 ρ) fun x k => by simpa using (H _ _ k 0).le)
    have I (e) {F : Space → ℝ} (bF : BM F) : HI (fun x => (prim p e).1 (x - R) * (χ i x * F x) * ψ σ (Fin.cons x y)) _ := .of (((bm (shiftB R (prim p e))).mul ((bχ i).mul bF)).mul_int iu)
    --> I : ∀ (e : ℕ) {F : Space → ℝ}, BM F → HI (fun x => ↑(prim p e) (x - R) * (χ i x * F x) * ψ σ (Fin.cons x y)) (∫ (x : Space), ↑(prim p e) (x - R) * (χ i x * F x) * ψ σ (Fin.cons x y))
    --> ⊢ (long)
    have sm (x) : ∑ i, t ((Fin.cons x y : Fin (n + 2) → Space) i) = t x + ∑ i, t (y i) := by rw [Fin.sum_univ_succ]; /-> ⊢ t (Fin.cons x y 0) + ∑ i, t (Fin.cons x y i.succ) = t x + ∑ i, t (y i) -/ rfl
    have a (e) := ((((I e bc).mul (cos (∑ i, t (y i)))).sub ((I e bs).mul (sin (∑ i, t (y i))))).congr (g := fun x => (prim p e).1 (x - R) * χ i x * W cos σ (Fin.cons x y)) (fun x => by simp only [W, sm, cos_add]; ring) rfl).2
    --> a : ∀ (e : ℕ), ∫ (x : Space), (fun x => ↑(prim p e) (x - R) * χ i x * W cos σ (Fin.cons x y)) x = (cos (∑ i, t (y i)) * ∫ (x : Space), ↑(prim p e) (x - R) * (χ i x * cos (t x)) * ψ σ (Fin.cons x y)) - sin (∑ i, t (y i)) * ∫ (x : Space), ↑(prim p e) (x - R) * (χ i x * sin (t x)) * ψ σ (Fin.cons x y)
    --> ⊢ (long)
    have b (e) := ((((I e bc).mul (sin (∑ i, t (y i)))).add ((I e bs).mul (cos (∑ i, t (y i))))).congr (g := fun x => (prim p e).1 (x - R) * χ i x * W sin σ (Fin.cons x y)) (fun x => by simp only [W, sm, sin_add]; ring) rfl).2
    --> ok : Ok n R b✝ s χ;  cV : Continuous (Vloc R b✝)
    --> b : ∀ (e : ℕ), ∫ (x : Space), (fun x => ↑(prim p e) (x - R) * χ i x * W sin σ (Fin.cons x y)) x = (sin (∑ i, t (y i)) * ∫ (x : Space), ↑(prim p e) (x - R) * (χ i x * cos (t x)) * ψ σ (Fin.cons x y)) + cos (∑ i, t (y i)) * ∫ (x : Space), ↑(prim p e) (x - R) * (χ i x * sin (t x)) * ψ σ (Fin.cons x y)
    --> ⊢ (long)
    rw [a, a, b, b]; refine ((mul_one _).symm.trans (congrArg _ (sin_sq_add_cos_sq (∑ i, t (y i))).symm)).trans ?_; ring
  simp only [q, sum_add_distrib]; rw [e cV, e continuous_const]; /-> ⊢ Elocal * ((EV (W cos) fun x => 1) + EV (W sin) fun x => 1) + (↑n + 2) * (∑ x ∈ s, qmean (W cos) R (χ x) + ∑ x ∈ s, qmean (W sin) R (χ x)) ≤ EV (W cos) (Vloc R b) + EV (W sin) (Vloc R b) -/ linarith [ok _ sC, ok _ sS]

lemma Ok.cuts {R b ι} {s : Finset ι} {χ} (ok : Ok n R b s χ) (bχ : ∀ i, BM (χ i)) (cV : Continuous (Vloc (N := n + 2) R b)) {t : ℕ → Space → ℝ} (ct : ∀ m, Continuous (t m)) {M : ℕ}
    (t0 : ∀ x, t 0 x = π / 2) (tM : ∀ x, t M x = 0) (ord : ∀ m k, m < k → ∀ x, t m x = π / 2 ∨ t k x = 0) :
    Ok n R b (s ×ˢ range M) fun i x => χ i.1 x * (sin (t i.2 x) * cos (t (i.2 + 1) x)) := by
  have z (ψ : Wave (n + 2)) : qmean ψ R (fun _ => 0) = 0 := by simp [qmean, gam1]
  --> z : ∀ (ψ : Wave (n + 2)), (qmean ψ R fun x => 0) = 0
  have key (K) : Ok n R b (s ×ˢ range (K + 1)) fun i x => χ i.1 x * (sin (t i.2 x) * if i.2 < K then cos (t (i.2 + 1) x) else 1) := by
    induction K with
    --> ⊢ Ok n R b (s ×ˢ range (0 + 1)) fun i x => χ i.1 x * (sin (t i.2 x) * if i.2 < 0 then cos (t (i.2 + 1) x) else 1)
    | zero => intro ψ st; /-> ψ : Wave (n + 2);  st : State ψ  ⊢ (Elocal * EV ψ fun x => 1) + (↑n + 2) * ∑ i ∈ s ×ˢ range (0 + 1), qmean ψ R ((fun i x => …) i) ≤ EV ψ (Vloc R b) -/ simpa [sum_product, t0] using ok ψ st
    | succ K ih =>
      --> ih : Ok n R b (s ×ˢ range (K + 1)) fun i x => χ i.1 x * (sin (t i.2 x) * if i.2 < K then cos (t (i.2 + 1) x) else 1)
      --> ⊢ Ok n R b (s ×ˢ range (K + 1 + 1)) fun i x => χ i.1 x * (sin (t i.2 x) * if i.2 < K + 1 then cos (t (i.2 + 1) x) else 1)
      refine fun ψ st => le_trans (le_of_eq ?_) (ih.cut (fun i => (bχ _).mul (BM.mul ⟨by have := ct i.2; fun_prop, 1, fun _ => abs_sin_le_one _⟩
        (by split_ifs; exacts [⟨by have := ct (i.2 + 1); fun_prop, 1, fun _ => abs_cos_le_one _⟩, .const 1]))) (ct (K + 1)) st cV)
      --> ψ : Wave (n + 2);  st : State ψ
      --> ⊢ (Elocal * EV ψ fun x => 1) + (↑n + 2) * ∑ i ∈ s ×ˢ range (K + 1 + 1), qmean ψ R ((fun i x => …) i) = (Elocal * EV ψ fun x => 1) + (↑n + 2) * ∑ i ∈ s ×ˢ range (K + 1), ((qmean ψ R fun x => χ i.1 x * (sin (t i.2 x) * if i.2 < K then cos (t (i.2 + 1) x) else 1) * cos (t (K + 1) x)) + qmean ψ R fun x => χ i.1 x * (sin (t i.2 x) * if i.2 < K then cos (t (i.2 + 1) x) else 1) * sin (t (K + 1) x))
      congr 2; rw [sum_product, sum_product]; sc! i; simp only [sum_range_succ]; rw [add_assoc]; congr 1; swap
      --> i : ι;  hi : i ∈ s
      --> ⊢ ((qmean ψ R fun x => χ i x * (sin (t K x) * if K < K + 1 then cos (t (K + 1) x) else 1)) + qmean ψ R fun x => χ i x * (sin (t (K + 1) x) * if K + 1 < K + 1 then cos (t (K + 1 + 1) x) else 1)) = (qmean ψ R fun x => χ i x * (sin (t K x) * if K < K then cos (t (K + 1) x) else 1) * cos (t (K + 1) x)) + qmean ψ R fun x => χ i x * (sin (t K x) * if K < K then cos (t (K + 1) x) else 1) * sin (t (K + 1) x)
      · simp [mul_assoc]; congr 1; ext x; /-> x : Space  ⊢ χ i x * sin (t (K + 1) x) = χ i x * (sin (t K x) * sin (t (K + 1) x)) -/ rcases ord K (K + 1) (by omega) x with e | e <;> simp [e]
      --> i : ι;  hi : i ∈ s
      --> ⊢ (∑ x ∈ range K, qmean ψ R fun x_1 => χ i x_1 * (sin (t x x_1) * if x < K + 1 then cos (t (x + 1) x_1) else 1)) = ∑ x ∈ range K, ((qmean ψ R fun x_1 => χ i x_1 * (sin (t x x_1) * if x < K then cos (t (x + 1) x_1) else 1) * cos (t (K + 1) x_1)) + qmean ψ R fun x_1 => χ i x_1 * (sin (t x x_1) * if x < K then cos (t (x + 1) x_1) else 1) * sin (t (K + 1) x_1))
      sc! m; rw [mem_range] at hm; simp only [hm, hm.trans K.lt_succ_self, if_true]
      --> m : ℕ;  hm : m < K
      --> ⊢ (qmean ψ R fun x => χ i x * (sin (t m x) * cos (t (m + 1) x))) = (qmean ψ R fun x => χ i x * (sin (t m x) * cos (t (m + 1) x)) * cos (t (K + 1) x)) + qmean ψ R fun x => χ i x * (sin (t m x) * cos (t (m + 1) x)) * sin (t (K + 1) x)
      refine (add_zero _).symm.trans ?_; rw [← z ψ]; /-> ⊢ (… + qmean ψ R fun x => 0) = … -/ congr 2 <;> ext x <;> rcases ord (m + 1) (K + 1) (by omega) x with e | e <;> simp [e]
  refine fun ψ st => le_trans (le_of_eq ?_) (key M ψ st)
  --> ψ : Wave (n + 2);  st : State ψ
  --> ⊢ (Elocal * EV ψ fun x => 1) + (↑n + 2) * ∑ i ∈ s ×ˢ range M, qmean ψ R ((fun i x => …) i) = (Elocal * EV ψ fun x => 1) + (↑n + 2) * ∑ i ∈ s ×ˢ range (M + 1), qmean ψ R ((fun i x => χ i.1 x * (sin (t i.2 x) * if i.2 < M then cos (t (i.2 + 1) x) else 1)) i)
  congr 2; rw [sum_product, sum_product]; sc! i; simp only [sum_range_succ, tM, sin_zero, zero_mul, mul_zero, z, add_zero]; sc! m; /-> i : ι;  hi : i ∈ s;  m : ℕ;  hm : m ∈ range M  ⊢ (qmean ψ R fun x => χ i x * (sin (t m x) * cos (t (m + 1) x))) = qmean ψ R fun x => χ i x * (sin (t m x) * if m < M then cos (t (m + 1) x) else 1) -/ simp only [mem_range.1 hm, if_true]

end Be
end

/-! The one-body inequality at one point of the grid in the Brillouin zone. -/
noncomputable section
namespace Be
open MeasureTheory Finset Real Numerics

abbrev Idx := ℕ × ℕ × ℕ
def Gbox : Finset Idx := range (2 * ng 0 + 1) ×ˢ range (2 * ng 1 + 1) ×ˢ range (2 * ng 2 + 1)
def Gs : Finset Idx := Gbox.filter fun m => (m.1 + m.2.1 + ng 0 + ng 1) % 2 = 0
def mom (k : ℕ) (m : Idx) : Space := !₂[mo 0 (kof k 0) m.1, mo 1 (kof k 1) m.2.1, mo 2 (kof k 2) m.2.2]
def angle (m : Idx) : ℝ := π / 3 * (m.2.1 - ng 1) + π / 2 * (m.2.2 - ng 2)
def rhat (a : ℕ) (x : ℝ) : ℝ := ∑ e ∈ range (kn a), kh a e * exp (-(1 / (4 * al e)) * x)
def fhat (i : ℕ) (p : Space) : ℝ := Y (kang i) p * rhat (ksh i) (‖p‖ ^ 2)
def ff (k i : ℕ) (m : Idx) : ℝ := fhat (i / 2) (mom k m) * if i % 2 = 0 then cos (angle m) else sin (angle m)
def wgt (w : ℕ) (x : ℝ) : ℝ := if w = 0 then gs 3 x else 1
lemma psq_eq (k) (m : Idx) : psq k m.1 m.2.1 m.2.2 = ‖mom k m‖ ^ 2 := by simp [nsq, mom, psq]

lemma gall_eq (h : Facts) (k) {w i j} (hw : w < 2) (hi : i < nx * 2) (hj : j < nx * 2) :
    gall k w i j = ∑ m ∈ Gs, wgt w (‖mom k m‖ ^ 2) * ff k i m * ff k j m := by
  let one (d z c : ℕ) (s : ℝ) (n m : ℕ) := phase d z c (m - ng d) * (mo d (kof k d) m ^ n * exp (-s * mo d (kof k d) m ^ 2))
  have s1 (d i z j c) : sum1 d (kof k d) i z j c = ∑ m ∈ range (2 * ng d + 1), one d z c (1 / (4 * al (job0 i 0)) + 1 / (4 * al (job0 i 1)) + if j < gn 3 then ge 3 j else 0) (job0 i 2) m := by
    rw [show range (2 * ng d + 1) = (range ((ng d / 3 + 1) * 6)).filter (· < 2 * ng d + 1) by ext; simp; omega, sum_filter, sum_range_mul, sum_comm]
    --> ⊢ sum1 d (kof k d) i z j c = ∑ y ∈ range 6, ∑ x ∈ range (ng d / 3 + 1), if x * 6 + y < 2 * ng d + 1 then one d z c … (job0 i 2) (x * 6 + y) else 0
    sc! r; rw [part6t, part6, mul_sum]; sc! u
    --> r : ℕ;  hr : r ∈ range 6;  u : ℕ;  hu : u ∈ range (ng d / 3 + 1)
    --> ⊢ phaset d z c r * (damp d (kof k d) (job0 i 0) (job0 i 1) (u * 6 + r) * wpow d (kof k d) j (job0 i 2) (u * 6 + r)) = if u * 6 + r < 2 * ng d + 1 then one d z c … (job0 i 2) (u * 6 + r) else 0
    have : phase d z c ((u * 6 + r : ℕ) - ng d) = phaset d z c r := by
      simp only [phaset, phase]
      rw [show π * c * ((u * 6 + r : ℕ) - ng d) = π * c * (r - ng d) + (3 * u * c : ℕ) * (2 * π) by push_cast; /-> ⊢ π * ↑c * (↑u * 6 + ↑r - ↑(ng d)) = π * ↑c * (↑r - ↑(ng d)) + 3 * ↑u * ↑c * (2 * π) -/ ring,
        show 2 * π / 3 * ((u * 6 + r : ℕ) - ng d) = 2 * π / 3 * (r - ng d) + (2 * u : ℕ) * (2 * π) by push_cast; /-> ⊢ 2 * π / 3 * (↑u * 6 + ↑r - ↑(ng d)) = 2 * π / 3 * (↑r - ↑(ng d)) + 2 * ↑u * (2 * π) -/ ring,
        show π * ((u * 6 + r : ℕ) - ng d) = π * (r - ng d) + (3 * u : ℕ) * (2 * π) by push_cast; /-> ⊢ π * (↑u * 6 + ↑r - ↑(ng d)) = π * (↑r - ↑(ng d)) + 3 * ↑u * (2 * π) -/ ring]
      simp only [cos_add_nat_mul_two_pi, sin_add_nat_mul_two_pi]
    simp only [one, this, damp, wpow]; generalize (if j < gn 3 then ge 3 j else 0) = s
    --> s : ℝ
    --> ⊢ phaset d z c r * (rexp (-(1 / (4 * al (job0 i 0)) + 1 / (4 * al (job0 i 1))) * mo d (kof k d) (u * 6 + r) ^ 2) * if u * 6 + r < 2 * ng d + 1 then mo d (kof k d) (u * 6 + r) ^ job0 i 2 * rexp (-s * mo d (kof k d) (u * 6 + r) ^ 2) else 0) = if u * 6 + r < 2 * ng d + 1 then phaset d z c r * (mo d (kof k d) (u * 6 + r) ^ job0 i 2 * rexp (-(… + s) * mo d (kof k d) (u * 6 + r) ^ 2)) else 0
    split_ifs; swap; /-> h✝ : ¬u * 6 + r < 2 * ng d + 1  ⊢ phaset d z c r * (… * 0) = 0 -/ · simp
    --> h✝ : u * 6 + r < 2 * ng d + 1  ⊢ phaset d z c r * (… * (… * …)) = …
    simp only [neg_add, add_mul, exp_add]; /-> ⊢ phaset d z c r * (rexp (-(1 / (4 * al (job0 i 0))) * mo d (kof k d) (u * 6 + r) ^ 2) * rexp (-(1 / (4 * al (job0 i 1))) * mo d (kof k d) (u * 6 + r) ^ 2) * …) = phaset d z c r * (… * (rexp (-(1 / (4 * al (job0 i 0))) * mo d (kof k d) (u * 6 + r) ^ 2) * rexp (-(1 / (4 * al (job0 i 1))) * mo d (kof k d) (u * 6 + r) ^ 2) * rexp (-s * mo d (kof k d) (u * 6 + r) ^ 2))) -/ ring
  let ph (z : ℕ) (m : Idx) := ∑ c ∈ range 2, phase 0 z c (m.1 - ng 0) * phase 1 z c (m.2.1 - ng 1) * phase 2 z c (m.2.2 - ng 2)
  let T3 (z w e f a b c : ℕ) := ∑ m ∈ Gbox, ph z m * wgt w (‖mom k m‖ ^ 2) * mono a b c (mom k m) * (exp (-(1 / (4 * al e)) * ‖mom k m‖ ^ 2) * exp (-(1 / (4 * al f)) * ‖mom k m‖ ^ 2))
  have s3 (z) {t} (ht : t < nj1) : sum3t k z t = T3 z (job1 t 0) (job1 t 1) (job1 t 2) (job1 t 3) (job1 t 4) (job1 t 5) := by
    have a0 := h.f_job0 t ht 0 (by omega); have a1 := h.f_job0 t ht 1 (by omega); have a2 := h.f_job0 t ht 2 (by omega)
    --> a0 : job0 (find0 (job1 t 1) (job1 t 2) (job1 t (3 + 0))) 0 = job1 t 1 ∧ job0 (find0 (job1 t 1) (job1 t 2) (job1 t (3 + 0))) 1 = job1 t 2 ∧ job0 (find0 (job1 t 1) (job1 t 2) (job1 t (3 + 0))) 2 = job1 t (3 + 0)
    --> a1 : job0 (find0 (job1 t 1) (job1 t 2) (job1 t (3 + 1))) 0 = job1 t 1 ∧ job0 (find0 (job1 t 1) (job1 t 2) (job1 t (3 + 1))) 1 = job1 t 2 ∧ job0 (find0 (job1 t 1) (job1 t 2) (job1 t (3 + 1))) 2 = job1 t (3 + 1)
    --> a2 : job0 (find0 (job1 t 1) (job1 t 2) (job1 t (3 + 2))) 0 = job1 t 1 ∧ job0 (find0 (job1 t 1) (job1 t 2) (job1 t (3 + 2))) 1 = job1 t 2 ∧ job0 (find0 (job1 t 1) (job1 t 2) (job1 t (3 + 2))) 2 = job1 t (3 + 2)
    simp only [Nat.reduceAdd] at a0 a1 a2
    --> a0 : job0 (find0 (job1 t 1) (job1 t 2) (job1 t 3)) 0 = job1 t 1 ∧ job0 (find0 (job1 t 1) (job1 t 2) (job1 t 3)) 1 = job1 t 2 ∧ job0 (find0 (job1 t 1) (job1 t 2) (job1 t 3)) 2 = job1 t 3
    --> a1 : job0 (find0 (job1 t 1) (job1 t 2) (job1 t 4)) 0 = job1 t 1 ∧ job0 (find0 (job1 t 1) (job1 t 2) (job1 t 4)) 1 = job1 t 2 ∧ job0 (find0 (job1 t 1) (job1 t 2) (job1 t 4)) 2 = job1 t 4
    --> a2 : job0 (find0 (job1 t 1) (job1 t 2) (job1 t 5)) 0 = job1 t 1 ∧ job0 (find0 (job1 t 1) (job1 t 2) (job1 t 5)) 1 = job1 t 2 ∧ job0 (find0 (job1 t 1) (job1 t 2) (job1 t 5)) 2 = job1 t 5
    have p3 (A B C : ℕ → ℝ) : (∑ m ∈ range (2 * ng 0 + 1), A m) * (∑ m ∈ range (2 * ng 1 + 1), B m) * ∑ m ∈ range (2 * ng 2 + 1), C m = ∑ m ∈ Gbox, A m.1 * B m.2.1 * C m.2.2 := by
      rw [sum_mul_sum]; simp only [sum_mul]; /-> ⊢ ∑ x ∈ range (2 * ng 0 + 1), ∑ i ∈ range (2 * ng 1 + 1), A x * B i * ∑ m ∈ range (2 * ng 2 + 1), C m = … -/ simp only [mul_sum, Gbox, sum_product]
    have o (s a b c) (m : Idx) : one 0 z 0 s a m.1 * one 1 z 0 s b m.2.1 * one 2 z 0 s c m.2.2 + one 0 z 1 s a m.1 * one 1 z 1 s b m.2.1 * one 2 z 1 s c m.2.2
        = ph z m * mono a b c (mom k m) * exp (-s * ‖mom k m‖ ^ 2) := by
      simp [one, ph, sum_range_succ, nsq, mono, mom, mul_add, exp_add]; ring
    simp only [sum3t, sum3, s1, a0, a1, a2, p3, ← sum_add_distrib, o, T3, wgt, lt_irrefl, if_false]
    split_ifs
    --> h✝ : job1 t 0 = 0
    --> ⊢ ∑ x ∈ range (gn 3), gc 3 x * ∑ x_1 ∈ Gbox, ph z x_1 * mono (job1 t 3) (job1 t 4) (job1 t 5) (mom k x_1) * rexp (-(1 / (4 * al (job1 t 1)) + 1 / (4 * al (job1 t 2)) + if x < gn 3 then ge 3 x else 0) * ‖mom k x_1‖ ^ 2) = ∑ x ∈ Gbox, ph z x * gs 3 (‖mom k x‖ ^ 2) * mono (job1 t 3) (job1 t 4) (job1 t 5) (mom k x) * (rexp (-(1 / (4 * al (job1 t 1))) * ‖mom k x‖ ^ 2) * rexp (-(1 / (4 * al (job1 t 2))) * ‖mom k x‖ ^ 2))
    · simp only [gs, mul_sum, sum_mul]; rw [sum_comm]; sc! m u; simp only [mem_range.1 hu, if_true, neg_add, add_mul, exp_add]; ring
    --> h✝ : ¬job1 t 0 = 0
    --> ⊢ ∑ x ∈ Gbox, ph z x * mono (job1 t 3) (job1 t 4) (job1 t 5) (mom k x) * rexp (-(1 / (4 * al (job1 t 1)) + 1 / (4 * al (job1 t 2)) + 0) * ‖mom k x‖ ^ 2) = ∑ x ∈ Gbox, ph z x * 1 * mono (job1 t 3) (job1 t 4) (job1 t 5) (mom k x) * (rexp (-(1 / (4 * al (job1 t 1))) * ‖mom k x‖ ^ 2) * rexp (-(1 / (4 * al (job1 t 2))) * ‖mom k x‖ ^ 2))
    · sc! m; simp only [add_zero, neg_add, add_mul, exp_add]; /-> m : Idx;  hm : m ∈ Gbox  ⊢ ph z m * mono (job1 t 3) (job1 t 4) (job1 t 5) (mom k m) * (rexp (-(1 / (4 * al (job1 t 1))) * ‖mom k m‖ ^ 2) * rexp (-(1 / (4 * al (job1 t 2))) * ‖mom k m‖ ^ 2)) = ph z m * 1 * mono (job1 t 3) (job1 t 4) (job1 t 5) (mom k m) * (rexp (-(1 / (4 * al (job1 t 1))) * ‖mom k m‖ ^ 2) * rexp (-(1 / (4 * al (job1 t 2))) * ‖mom k m‖ ^ 2)) -/ ring
  let T4 (z w e f a b c : ℕ) := ∑ m ∈ Gbox, ph z m * wgt w (‖mom k m‖ ^ 2) * mono a b c (mom k m) * (rhat e (‖mom k m‖ ^ 2) * rhat f (‖mom k m‖ ^ 2))
  have mm (F : ℕ → ℝ) (e f) : F (min e f) * F (max e f) = F e * F f := by rcases le_total e f with h | h <;> simp [h, mul_comm]
  have s4 (z) {t} (ht : t < nj2) : sum4t k z t = T4 z (job2 t 0) (job2 t 1) (job2 t 2) (job2 t 3) (job2 t 4) (job2 t 5) := by
    simp only [T4, rhat, sum_mul_sum]; simp only [sum4t, mul_sum]; rw [sum_in2 Gbox]; sc! e f
    --> e : ℕ;  he : e ∈ range (kn (job2 t 1));  f : ℕ;  hf : f ∈ range (kn (job2 t 2))
    --> ⊢ kh (job2 t 1) e * (kh (job2 t 2) f * sum3t k z (link1 t e f)) = ∑ a ∈ Gbox, ph z a * wgt (job2 t 0) (‖mom k a‖ ^ 2) * mono (job2 t 3) (job2 t 4) (job2 t 5) (mom k a) * (kh (job2 t 1) e * rexp (-(1 / (4 * al e)) * ‖mom k a‖ ^ 2) * (kh (job2 t 2) f * rexp (-(1 / (4 * al f)) * ‖mom k a‖ ^ 2)))
    obtain ⟨a, b, c, d, g⟩ := h.f_job1 t ht e (mem_range.1 he) f (mem_range.1 hf)
    --> a : link1 t e f < nj1;  b : job1 (link1 t e f) 0 = job2 t 0;  c : job1 (link1 t e f) 1 = min e f
    --> d : job1 (link1 t e f) 2 = max e f;  g : ∀ d < 3, job1 (link1 t e f) (3 + d) = job2 t (3 + d)
    rw [s3 z a, b, c, d, g 0 (by omega), g 1 (by omega), g 2 (by omega)]; simp only [T3, mul_sum]; sc! m
    --> m : Idx;  hm : m ∈ Gbox  ⊢ (long)
    rw [mm fun e => exp (-(1 / (4 * al e)) * ‖mom k m‖ ^ 2)]; ring
  have s5 (z) : sum5 k z w (i / 2) (j / 2) = ∑ m ∈ Gbox, ph z m * (wgt w (‖mom k m‖ ^ 2) * (fhat (i / 2) (mom k m) * fhat (j / 2) (mom k m))) := by
    simp only [fhat, mul_mul_mul_comm (Y _ _) (rhat _ _), YY_eq]; simp only [sum5, mul_sum, sum_mul]; rw [sum_in2 Gbox]; sc! t u
    --> t : ℕ;  ht : t ∈ range (yn (kang (i / 2)));  u : ℕ;  hu : u ∈ range (yn (kang (j / 2)))
    --> ⊢ yc (kang (i / 2)) t * (yc (kang (j / 2)) u * sum4t k z (link2 w (i / 2) (j / 2) t u)) = ∑ a ∈ Gbox, ph z a * (wgt w (‖mom k a‖ ^ 2) * (yc (kang (i / 2)) t * yc (kang (j / 2)) u * mono (ye (kang (i / 2)) t 0 + ye (kang (j / 2)) u 0) (ye (kang (i / 2)) t 1 + ye (kang (j / 2)) u 1) (ye (kang (i / 2)) t 2 + ye (kang (j / 2)) u 2) (mom k a) * (rhat (ksh (i / 2)) (‖mom k a‖ ^ 2) * rhat (ksh (j / 2)) (‖mom k a‖ ^ 2))))
    obtain ⟨a, b, c, d, g⟩ := h.f_job2 w hw (i / 2) (by omega) (j / 2) (by omega) t (mem_range.1 ht) u (mem_range.1 hu)
    --> a : link2 w (i / 2) (j / 2) t u < nj2;  b : job2 (link2 w (i / 2) (j / 2) t u) 0 = w
    --> c : job2 (link2 w (i / 2) (j / 2) t u) 1 = min (ksh (i / 2)) (ksh (j / 2))
    --> d : job2 (link2 w (i / 2) (j / 2) t u) 2 = max (ksh (i / 2)) (ksh (j / 2))
    --> g : ∀ d < 3, job2 (link2 w (i / 2) (j / 2) t u) (3 + d) = ye (kang (i / 2)) t d + ye (kang (j / 2)) u d
    rw [s4 z a, b, c, d, g 0 (by omega), g 1 (by omega), g 2 (by omega)]; simp only [T4, mul_sum]; sc! m
    --> m : Idx;  hm : m ∈ Gbox  ⊢ (long)
    rw [mm fun e => rhat e (‖mom k m‖ ^ 2)]; ring
  have P (z) (m : Idx) : ph z m = if (m.1 + m.2.1 + ng 0 + ng 1) % 2 = 0 then 2 * (if z = 0 then 1 else if z = 1 then cos (2 * angle m) else sin (2 * angle m)) else 0 := by
    have c (a b : ℕ) : cos (π * (a - b)) = (-1) ^ (a + b) ∧ sin (π * (a - b)) = 0 := by
      rw [mul_sub, mul_comm π, mul_comm π, cos_sub, sin_sub]; /-> ⊢ cos (↑a * π) * cos (↑b * π) + sin (↑a * π) * sin (↑b * π) = (-1) ^ (a + b) ∧ sin (↑a * π) * cos (↑b * π) - cos (↑a * π) * sin (↑b * π) = 0 -/ simp [cos_nat_mul_pi, pow_add]
    rw [show 2 * angle m = 2 * π / 3 * (m.2.1 - ng 1) + π * (m.2.2 - ng 2) by rw [angle]; ring, cos_add, sin_add]
    --> ⊢ ph z m = if (m.1 + m.2.1 + ng 0 + ng 1) % 2 = 0 then 2 * if z = 0 then 1 else if z = 1 then cos (2 * π / 3 * (↑m.2.1 - ↑(ng 1))) * cos (π * (↑m.2.2 - ↑(ng 2))) - sin (2 * π / 3 * (↑m.2.1 - ↑(ng 1))) * sin (π * (↑m.2.2 - ↑(ng 2))) else sin (2 * π / 3 * (↑m.2.1 - ↑(ng 1))) * cos (π * (↑m.2.2 - ↑(ng 2))) + cos (2 * π / 3 * (↑m.2.1 - ↑(ng 1))) * sin (π * (↑m.2.2 - ↑(ng 2))) else 0
    have (x : ℝ) (n : ℕ) : (if n % 2 = 0 then 2 * x else 0) = (1 + (-1) ^ n) * x := by
      rw [neg_one_pow_eq_pow_mod_two]; /-> ⊢ (if n % 2 = 0 then 2 * x else 0) = (1 + (-1) ^ (n % 2)) * x -/ rcases Nat.mod_two_eq_zero_or_one n with h | h <;> norm_num [h]
    rw [this]; simp [ph, sum_range_succ, phase, c]; split_ifs <;> ring
  simp only [gall, s5, Gs, sum_filter, mul_sum, ← sum_add_distrib]
  rcases Nat.mod_two_eq_zero_or_one i with a | a <;> rcases Nat.mod_two_eq_zero_or_one j with b | b <;>
    simp only [a, b, if_true, if_false, one_ne_zero, zero_ne_one, sum_div, ff] <;> sc! m <;> simp only [P] <;>
    by_cases c : (m.1 + m.2.1 + ng 0 + ng 1) % 2 = 0 <;> simp [c, sin_two_mul, cos_two_mul] <;> have := sin_sq_add_cos_sq (angle m) <;> grind only

def lowi (t : ℕ) : Idx := (low t 0, low t 1, low t 2)
def OF (k r : ℕ) (m : Idx) : ℝ := ∑ t ∈ range nlow, (if lowi t = m then occ k r t else 0) + ∑ i ∈ range (nx * 2), occ k r (nlow + i) * ff k i m
lemma count_eq (m : Idx) : count m.1 m.2.1 m.2.2 = ((range nlow).filter (lowi · = m)).card := by simp [count, lowi, Prod.ext_iff]
lemma lowi_mem (h : Facts) {t} (ht : t ∈ range nlow) : lowi t ∈ Gs := by
  obtain ⟨a, b, -⟩ := h.f_low.2 t (mem_range.1 ht)
  --> a : ∀ d < 3, low t d < 2 * ng d + 1;  b : (low t 0 + low t 1 + ng 0 + ng 1) % 2 = 0
  simp only [Gs, Gbox, mem_filter, mem_product, mem_range]; /-> ⊢ ((lowi t).1 < 2 * ng 0 + 1 ∧ (lowi t).2.1 < 2 * ng 1 + 1 ∧ (lowi t).2.2 < 2 * ng 2 + 1) ∧ ((lowi t).1 + (lowi t).2.1 + ng 0 + ng 1) % 2 = 0 -/ exact ⟨⟨a 0 (by omega), a 1 (by omega), a 2 (by omega)⟩, b⟩
lemma lowi_inj (h : Facts) : Set.InjOn lowi (range nlow) := fun t ht u hu e =>
  card_le_one.1 ((count_eq (lowi u)).symm.trans (h.f_low.2 u (mem_range.1 hu)).2.2).le t (mem_filter.2 ⟨ht, e⟩) u (mem_filter.2 ⟨hu, rfl⟩)
lemma OF_dot (h : Facts) (k r) (c : Idx → ℝ) : ∑ m ∈ Gs, OF k r m * c m = ∑ t ∈ range nlow, occ k r t * c (lowi t) + ∑ i ∈ range (nx * 2), occ k r (nlow + i) * ∑ m ∈ Gs, ff k i m * c m := by
  simp only [OF, add_mul, sum_add_distrib, sum_mul, mul_sum, mul_assoc]; rw [sum_comm, sum_comm (s := Gs)]; congr 1; sc! t; /-> t : ℕ;  ht : t ∈ range nlow  ⊢ ∑ x ∈ Gs, (if lowi t = x then occ k r t else 0) * c x = occ k r t * c (lowi t) -/ simp [lowi_mem h ht]
lemma lowp_eq (k t) : lowp k t = ‖mom k (lowi t)‖ ^ 2 := psq_eq k (lowi t)
lemma lowf_eq (k i t) : lowf k i t = ff k i (lowi t) := by simp only [lowf, lowr, lowp_eq]; /-> ⊢ (yval (kang (i / 2)) (mo 0 (kof k 0) (low t 0)) (mo 1 (kof k 1) (low t 1)) (mo 2 (kof k 2) (low t 2)) * ∑ x ∈ range (kn (ksh (i / 2))), kh (ksh (i / 2)) x * rexp (-(1 / (4 * al x)) * ‖mom k (lowi t)‖ ^ 2)) * lowt (i % 2) t = ff k i (lowi t) -/ rfl
lemma OF_norm (h : Facts) (k) : ∑ r ∈ range (nocc k), ∑ m ∈ Gs, OF k r m * OF k r m = kcost k := by
  simp only [kcost, mul_sum _ _ (gall _ _ _ _)]; rw [← sum_in2, ← sum_add_distrib]; sc! r
  --> r : ℕ;  hr : r ∈ range (nocc k)
  --> ⊢ ∑ m ∈ Gs, OF k r m * OF k r m = ∑ b ∈ range (nx * 2), ∑ c ∈ range (nx * 2), gall k 1 b c * (occ k r (nlow + b) * occ k r (nlow + c)) + ∑ t ∈ range nlow, occ k r t * (occ k r t + 2 * ∑ i ∈ range (nx * 2), occ k r (nlow + i) * lowf k i t)
  have a : ∀ t ∈ range nlow, OF k r (lowi t) = occ k r t + ∑ i ∈ range (nx * 2), occ k r (nlow + i) * ff k i (lowi t) := fun t ht => by
    --> t : ℕ;  ht : t ∈ range nlow
    --> ⊢ OF k r (lowi t) = occ k r t + ∑ i ∈ range (nx * 2), occ k r (nlow + i) * ff k i (lowi t)
    rw [OF, sum_eq_single_of_mem t ht fun u hu n => if_neg fun e => n (lowi_inj h hu ht e), if_pos rfl]
  have b : ∀ i ∈ range (nx * 2), occ k r (nlow + i) * ∑ m ∈ Gs, ff k i m * OF k r m = ∑ t ∈ range nlow, occ k r t * (occ k r (nlow + i) * ff k i (lowi t))
      + ∑ j ∈ range (nx * 2), gall k 1 i j * (occ k r (nlow + i) * occ k r (nlow + j)) := fun i hi => by
    --> i : ℕ;  hi : i ∈ range (nx * 2)
    --> ⊢ occ k r (nlow + i) * ∑ m ∈ Gs, ff k i m * OF k r m = ∑ t ∈ range nlow, occ k r t * (occ k r (nlow + i) * ff k i (lowi t)) + ∑ j ∈ range (nx * 2), gall k 1 i j * (occ k r (nlow + i) * occ k r (nlow + j))
    simp only [mul_comm (ff _ _ _) (OF _ _ _)]; rw [OF_dot h, mul_add, mul_sum, mul_sum]; congr 1 <;> sc! j; /-> j : ℕ;  hj : j ∈ range nlow  ⊢ occ k r (nlow + i) * (occ k r j * ff k i (lowi j)) = occ k r j * (occ k r (nlow + i) * ff k i (lowi j)) -/ · ring
    --> j : ℕ;  hj : j ∈ range (nx * 2)
    --> ⊢ occ k r (nlow + i) * (occ k r (nlow + j) * ∑ m ∈ Gs, ff k j m * ff k i m) = …
    rw [gall_eq h k one_lt_two (mem_range.1 hi) (mem_range.1 hj)]; simp [wgt, mul_comm (ff k j _)]; /-> ⊢ occ k r (nlow + i) * (occ k r (nlow + j) * ∑ x ∈ Gs, ff k i x * ff k j x) = (∑ x ∈ Gs, ff k i x * ff k j x) * … -/ ring
  rw [OF_dot h, sum_congr rfl b, sum_add_distrib, sum_comm, ← add_assoc, add_comm, ← sum_add_distrib]; congr 1; sc! t
  --> t : ℕ;  ht : t ∈ range nlow
  --> ⊢ occ k r t * OF k r (lowi t) + ∑ x ∈ range (nx * 2), occ k r t * (occ k r (nlow + x) * ff k x (lowi t)) = …
  simp only [a t ht, lowf_eq, ← mul_sum]; /-> ⊢ occ k r t * (occ k r t + ∑ i ∈ range (nx * 2), occ k r (nlow + i) * ff k i (lowi t)) + occ k r t * ∑ i ∈ range (nx * 2), occ k r (nlow + i) * ff k i (lowi t) = occ k r t * (occ k r t + 2 * ∑ i ∈ range (nx * 2), occ k r (nlow + i) * ff k i (lowi t)) -/ ring

lemma edge_pos (d) : 0 < edge d := by unfold edge; split_ifs; /-> h✝ : d = 0  ⊢ 0 < sa -/ exacts [sa_pos, sb_pos, sc_pos]
lemma vol_pos : 0 < vol := mul_pos (mul_pos sa_pos sb_pos) sc_pos
lemma nk_pos (h : Facts) {d} (hd : d < 3) : 0 < nk d := (h.f_low.1 d hd).1
lemma kof_lt (h : Facts) {k d} (hk : k < nkt) (hd : d < 3) : kof k d < nk d := by
  interval_cases d
  --> hd : 0 < 3  ⊢ kof k 0 < nk 0
  · exact Nat.div_lt_of_lt_mul (Nat.div_lt_of_lt_mul (by rw [nkt] at hk; /-> hk : k < nk 0 * nk 1 * nk 2  ⊢ k < nk 2 * (nk 1 * nk 0) -/ linarith))
  --> hd : 1 < 3  ⊢ kof k 1 < nk 1
  all_goals exact Nat.mod_lt _ (nk_pos h (by omega))
lemma gstep_pos (d) : 0 < gstep d := by have := edge_pos d; unfold gstep; /-> this : 0 < edge d  ⊢ 0 < ↑(if d = 1 then 1 else 2) * π / edge d -/ positivity
lemma mo_bounds (h : Facts) {k d} (hk : k < nkt) (hd : d < 3) (m : ℕ) : (m - ng d : ℝ) * gstep d ≤ mo d (kof k d) m ∧ mo d (kof k d) m ≤ ((m : ℕ) - ng d + 1 : ℝ) * gstep d := by
  have := edge_pos d; have := nk_pos h hd
  --> this✝ : 0 < edge d;  this : 0 < nk d
  have a : 0 ≤ (kof k d + 1 / 2) * (π / (nk d * edge d)) := by positivity
  have l : (kof k d + 1 : ℝ) ≤ nk d := by exact_mod_cast kof_lt h hk hd
  have b : (kof k d + 1 / 2) * (π / (nk d * edge d)) ≤ gstep d := calc
    _ ≤ nk d * (π / (nk d * edge d)) := by gcongr; /-> ⊢ ↑(kof k d) + 1 / 2 ≤ ↑(nk d) -/ linarith
    _ = 1 * π / edge d := by field_simp
    _ ≤ _ := by unfold gstep; gcongr; /-> ⊢ 1 ≤ ↑(if d = 1 then 1 else 2) -/ split_ifs <;> norm_num
  unfold mo; /-> ⊢ (↑m - ↑(ng d)) * gstep d ≤ (↑(kof k d) + 1 / 2) * (π / (↑(nk d) * edge d)) + (↑m - ↑(ng d)) * gstep d ∧ (↑(kof k d) + 1 / 2) * (π / (↑(nk d) * edge d)) + (↑m - ↑(ng d)) * gstep d ≤ (↑m - ↑(ng d) + 1) * gstep d -/ constructor <;> linarith
lemma disp_mono (h : Facts) : Monotone disp := fun a b l => by have := h.f_cells.2.1; unfold disp; /-> this : eta < 1  ⊢ (1 - eta) / 2 * a - mu ≤ (1 - eta) / 2 * b - mu -/ nlinarith

lemma resolvent (h : Facts) {k} (hk : k < nkt) {m} (hm : m ∈ Gs) (hl : m ∉ (range nlow).image lowi) :
    0 < disp (‖mom k m‖ ^ 2) ∧ 1 ≤ disp (‖mom k m‖ ^ 2) * gs 3 (‖mom k m‖ ^ 2) := by
  obtain ⟨p0, r1, n0, d0, top, H⟩ := h.f_resolvent
  --> p0 : 0 < plow;  r1 : 1 ≤ pratio;  n0 : 0 < npg;  d0 : 0 < disp (plow ^ 2)
  --> top : ∑ d ∈ range 3, (↑(ng d + 1) * gstep d) ^ 2 ≤ pgrid npg
  --> H : ∀ i < npg, 1 ≤ disp (pgrid i) * glo 3 (pgrid i) (pgrid (i + 1))
  simp only [Gs, Gbox, mem_filter, mem_product, mem_range] at hm
  --> hm : (m.1 < 2 * ng 0 + 1 ∧ m.2.1 < 2 * ng 1 + 1 ∧ m.2.2 < 2 * ng 2 + 1) ∧ (m.1 + m.2.1 + ng 0 + ng 1) % 2 = 0
  have lo : plow ^ 2 ≤ ‖mom k m‖ ^ 2 := by
    by_contra! n; rw [← psq_eq] at n
    --> n : psq k m.1 m.2.1 m.2.2 < plow ^ 2  ⊢ False
    have key {d} (hd : d < 3) {j} (s : mo d (kof k d) j ^ 2 < plow ^ 2) : nb d ≤ ng d ∧ ng d ≤ j + nb d ∧ j < ng d + nb d := by
      obtain ⟨a, b⟩ := abs_lt_of_sq_lt_sq' s p0.le; obtain ⟨c, e⟩ := mo_bounds h hk hd j; obtain ⟨-, l, f⟩ := h.f_low.1 d hd; have := gstep_pos d
      --> a : -plow < mo d (kof k d) j;  b : mo d (kof k d) j < plow
      --> c : (↑j - ↑(ng d)) * gstep d ≤ mo d (kof k d) j;  e : mo d (kof k d) j ≤ (↑j - ↑(ng d) + 1) * gstep d
      --> l : nb d ≤ ng d;  f : plow ≤ ↑(nb d) * gstep d;  this : 0 < gstep d
      exact ⟨l, Nat.lt_succ_iff.1 (by rify; nlinarith), by rify; /-> ⊢ ↑j < ↑(ng d) + ↑(nb d) -/ nlinarith⟩
    have s := n; rw [psq] at s
    --> s : mo 0 (kof k 0) m.1 ^ 2 + mo 1 (kof k 1) m.2.1 ^ 2 + mo 2 (kof k 2) m.2.2 ^ 2 < plow ^ 2
    have q0 := sq_nonneg (mo 0 (kof k 0) m.1); have q1 := sq_nonneg (mo 1 (kof k 1) m.2.1); have q2 := sq_nonneg (mo 2 (kof k 2) m.2.2)
    --> q0 : 0 ≤ mo 0 (kof k 0) m.1 ^ 2;  q1 : 0 ≤ mo 1 (kof k 1) m.2.1 ^ 2
    --> q2 : 0 ≤ mo 2 (kof k 2) m.2.2 ^ 2
    have a := key (d := 0) (j := m.1) (by omega) (by linarith); have b := key (d := 1) (j := m.2.1) (by omega) (by linarith); have c := key (d := 2) (j := m.2.2) (by omega) (by linarith)
    --> a : nb 0 ≤ ng 0 ∧ ng 0 ≤ m.1 + nb 0 ∧ m.1 < ng 0 + nb 0
    --> b : nb 1 ≤ ng 1 ∧ ng 1 ≤ m.2.1 + nb 1 ∧ m.2.1 < ng 1 + nb 1
    --> c : nb 2 ≤ ng 2 ∧ ng 2 ≤ m.2.2 + nb 2 ∧ m.2.2 < ng 2 + nb 2
    have := h.f_high k hk (m.1 - (ng 0 - nb 0)) (by omega) (m.2.1 - (ng 1 - nb 1)) (by omega) (m.2.2 - (ng 2 - nb 2)) (by omega)
    --> this : (m.1 - (ng 0 - nb 0) + (m.2.1 - (ng 1 - nb 1)) + nb 0 + nb 1) % 2 = 1 ∨ 0 < count (ng 0 - nb 0 + (m.1 - (ng 0 - nb 0))) (ng 1 - nb 1 + (m.2.1 - (ng 1 - nb 1))) (ng 2 - nb 2 + (m.2.2 - (ng 2 - nb 2))) ∨ plow ^ 2 ≤ psq k (ng 0 - nb 0 + (m.1 - (ng 0 - nb 0))) (ng 1 - nb 1 + (m.2.1 - (ng 1 - nb 1))) (ng 2 - nb 2 + (m.2.2 - (ng 2 - nb 2)))
    rw [Nat.add_sub_cancel' (by omega), Nat.add_sub_cancel' (by omega), Nat.add_sub_cancel' (by omega), count_eq, card_pos] at this
    --> this : … ∨ {x ∈ range nlow | lowi x = m}.Nonempty ∨ plow ^ 2 ≤ psq k m.1 m.2.1 m.2.2
    rcases this with x | ⟨t, x⟩ | x
    --> x : (m.1 - (ng 0 - nb 0) + (m.2.1 - (ng 1 - nb 1)) + nb 0 + nb 1) % 2 = 1
    · omega
    --> t : ℕ;  x : t ∈ {x ∈ range nlow | lowi x = m}
    · exact hl (mem_image.2 ⟨t, mem_filter.1 x⟩)
    --> x : plow ^ 2 ≤ psq k m.1 m.2.1 m.2.2
    · linarith
  have up : ‖mom k m‖ ^ 2 ≤ pgrid npg := by
    have key {d} (hd : d < 3) {j} (hj : j < 2 * ng d + 1) : mo d (kof k d) j ^ 2 ≤ ((ng d + 1 : ℕ) * gstep d) ^ 2 := by
      obtain ⟨c, e⟩ := mo_bounds h hk hd j; have := gstep_pos d; have : (j : ℝ) ≤ 2 * ng d := by exact_mod_cast Nat.lt_succ_iff.1 hj
      --> c : (↑j - ↑(ng d)) * gstep d ≤ mo d (kof k d) j;  e : mo d (kof k d) j ≤ (↑j - ↑(ng d) + 1) * gstep d
      have := j.cast_nonneg (α := ℝ); push_cast; /-> this : 0 ≤ ↑j  ⊢ mo d (kof k d) j ^ 2 ≤ ((↑(ng d) + 1) * gstep d) ^ 2 -/ apply sq_le_sq' <;> nlinarith
    refine le_trans ?_ top; rw [← psq_eq, sum_range_succ, sum_range_succ, sum_range_one]
    --> ⊢ psq k m.1 m.2.1 m.2.2 ≤ (↑(ng 0 + 1) * gstep 0) ^ 2 + (↑(ng 1 + 1) * gstep 1) ^ 2 + (↑(ng 2 + 1) * gstep 2) ^ 2
    exact add_le_add_three (key (by omega) hm.1.1) (key (by omega) hm.1.2.1) (key (by omega) hm.1.2.2)
  have pg (i) : plow ^ 2 ≤ pgrid i := le_mul_of_one_le_right (sq_nonneg _) (one_le_pow₀ r1)
  obtain ⟨i, hi, a, b⟩ : ∃ i < npg, pgrid i ≤ ‖mom k m‖ ^ 2 ∧ ‖mom k m‖ ^ 2 ≤ pgrid (i + 1) := by
    rcases le_or_gt (pgrid (npg - 1)) (‖mom k m‖ ^ 2) with x | x
    --> x : pgrid (npg - 1) ≤ ‖mom k m‖ ^ 2
    · exact ⟨npg - 1, by omega, x, by rwa [Nat.sub_add_cancel n0]⟩
    --> x : ‖mom k m‖ ^ 2 < pgrid (npg - 1)
    · obtain ⟨i, a, b, c⟩ := find_cell pgrid _ (by simpa [pgrid] using lo) x; /-> i : ℕ;  a : i < npg - 1;  b : pgrid i ≤ ‖mom k m‖ ^ 2;  c : ‖mom k m‖ ^ 2 < pgrid (i + 1) -/ exact ⟨i, by omega, b, c.le⟩
  have di := d0.trans_le (disp_mono h (pg i)); have dm := d0.trans_le (disp_mono h lo)
  --> di : 0 < disp (pgrid i);  dm : 0 < disp (‖mom k m‖ ^ 2)
  exact ⟨dm, (H i hi).trans (mul_le_mul (disp_mono h a) (glo_le 3 a b) (pos_of_mul_pos_right (one_pos.trans_le (H i hi)) di.le).le dm.le)⟩

lemma band (h : Facts) {k} (hk : k < nkt) (c : Idx → ℝ) : 0 ≤ ∑ m ∈ Gs, disp (‖mom k m‖ ^ 2) * c m ^ 2
    + ∑ i ∈ range (nx * 2), 2 / vol * (km (i / 2) - delta) * (∑ m ∈ Gs, ff k i m * c m) ^ 2 + ∑ r ∈ range (nocc k), (∑ m ∈ Gs, OF k r m * c m) ^ 2 := by
  simp only [OF_dot h]
  --> ⊢ 0 ≤ … + ∑ x ∈ range (nocc k), (∑ t ∈ range nlow, occ k x t * c (lowi t) + ∑ i ∈ range (nx * 2), occ k x (nlow + i) * ∑ m ∈ Gs, ff k i m * c m) ^ 2
  obtain ⟨x, hx⟩ : ∃ x : ℕ → ℝ, ∀ i, ∑ m ∈ Gs, ff k i m * c m = x i := ⟨_, fun _ => rfl⟩
  simp only [hx]
  --> ⊢ 0 ≤ … + ∑ x_1 ∈ range (nx * 2), 2 / vol * (km (x_1 / 2) - delta) * x x_1 ^ 2 + ∑ x_1 ∈ range (nocc k), (∑ t ∈ range nlow, occ k x_1 t * c (lowi t) + ∑ x_2 ∈ range (nx * 2), occ k x_1 (nlow + x_2) * x x_2) ^ 2
  let Hi := Gs \ (range nlow).image lowi
  have sp (F : Idx → ℝ) : ∑ m ∈ Gs, F m = ∑ m ∈ Hi, F m + ∑ t ∈ range nlow, F (lowi t) := by
    rw [← sum_image (lowi_inj h), sum_sdiff (image_subset_iff.2 fun t => lowi_mem h)]
  have G : ∀ i ∈ range (nx * 2), ∀ j ∈ range (nx * 2), ghigh k (trin j i) = ∑ m ∈ Hi, gs 3 (‖mom k m‖ ^ 2) * ff k i m * ff k j m + if i = j then reg 1 else 0 := fun i hi j hj => by
    --> i : ℕ;  hi : i ∈ range (nx * 2);  j : ℕ;  hj : j ∈ range (nx * 2)
    --> ⊢ ghigh k (trin j i) = ∑ m ∈ Hi, gs 3 (‖mom k m‖ ^ 2) * ff k i m * ff k j m + if i = j then reg 1 else 0
    rw [mem_range] at hi hj
    --> hi : i < nx * 2;  hj : j < nx * 2
    rw [ghigh, (h.f_tri j hj i hi).1, (h.f_tri j hj i hi).2, ghigh0, gall_eq h k two_pos (by omega) (by omega), sp]
    --> ⊢ (∑ m ∈ Hi, wgt 0 (‖mom k m‖ ^ 2) * ff k (min j i) m * ff k (max j i) m + ∑ t ∈ range nlow, wgt 0 (‖mom k (lowi t)‖ ^ 2) * ff k (min j i) (lowi t) * ff k (max j i) (lowi t) - ∑ t ∈ range nlow, lowg k t * lowf k (min j i) t * lowf k (max j i) t + if min j i = max j i then reg 1 else 0) = …
    simp only [lowg, lowp_eq, lowf_eq, wgt, if_true, add_sub_cancel_right]
    --> ⊢ (∑ x ∈ Hi, gs 3 (‖mom k x‖ ^ 2) * ff k (min j i) x * ff k (max j i) x + …) = …
    rcases le_total i j with l | l <;> simp [l, mul_right_comm _ (ff k j _), eq_comm]
  obtain ⟨y, hy, le⟩ := exists_dual (n := nx * 2) (G := fun i j => ghigh k (trin j i)) (d := fun i => ∑ m ∈ Hi, ff k i m * c m) (t := ∑ m ∈ Hi, disp (‖mom k m‖ ^ 2) * c m ^ 2) h.f_cells.2.2.2.1 fun y => by
    --> y : ℕ → ℝ
    --> ⊢ 2 * ∑ e ∈ range (nx * 2), y e * ∑ m ∈ Hi, ff k e m * c m - ∑ e ∈ range (nx * 2), ∑ f ∈ range (nx * 2), y e * ghigh k (trin f e) * y f + reg 1 * ∑ e ∈ range (nx * 2), y e ^ 2 ≤ ∑ m ∈ Hi, disp (‖mom k m‖ ^ 2) * c m ^ 2
    simp +contextual only [G]
    --> ⊢ … - ∑ x ∈ range (nx * 2), ∑ x_1 ∈ range (nx * 2), y x * (∑ m ∈ Hi, gs 3 (‖mom k m‖ ^ 2) * ff k x m * ff k x_1 m + if x = x_1 then reg 1 else 0) * y x_1 + … ≤ …
    simp +contextual only [mul_add, add_mul, sum_add_distrib, quad_sq, mul_ite, ite_mul, mul_zero, zero_mul, sum_ite_eq, if_true]
    --> ⊢ … - (∑ e ∈ Hi, gs 3 (‖mom k e‖ ^ 2) * (∑ i ∈ range (nx * 2), ff k i e * y i) ^ 2 + ∑ x ∈ range (nx * 2), y x * reg 1 * y x) + … ≤ …
    have a : ∑ e ∈ range (nx * 2), y e * reg 1 * y e = reg 1 * ∑ e ∈ range (nx * 2), y e ^ 2 := by rw [mul_sum]; sc! e; /-> e : ℕ;  he : e ∈ range (nx * 2)  ⊢ y e * reg 1 * y e = reg 1 * y e ^ 2 -/ ring
    have b : ∑ e ∈ range (nx * 2), y e * ∑ m ∈ Hi, ff k e m * c m = ∑ m ∈ Hi, (∑ e ∈ range (nx * 2), ff k e m * y e) * c m := by simp only [mul_sum, sum_mul]; rw [sum_comm]; sc! m e; /-> m : Idx;  hm : m ∈ Hi;  e : ℕ;  he : e ∈ range (nx * 2)  ⊢ y e * (ff k e m * c m) = ff k e m * y e * c m -/ ring
    rw [a, b, ← sub_sub, sub_add_cancel, mul_sum, ← sum_sub_distrib]; refine sum_le_sum fun m hm => ?_
    --> m : Idx;  hm : m ∈ Hi
    --> ⊢ 2 * ((∑ e ∈ range (nx * 2), ff k e m * y e) * c m) - gs 3 (‖mom k m‖ ^ 2) * (∑ i ∈ range (nx * 2), ff k i m * y i) ^ 2 ≤ disp (‖mom k m‖ ^ 2) * c m ^ 2
    obtain ⟨p, q⟩ := resolvent h hk (mem_sdiff.1 hm).1 (mem_sdiff.1 hm).2
    --> p : 0 < disp (‖mom k m‖ ^ 2);  q : 1 ≤ disp (‖mom k m‖ ^ 2) * gs 3 (‖mom k m‖ ^ 2)
    generalize ∑ e ∈ range (nx * 2), ff k e m * y e = z
    --> z : ℝ  ⊢ 2 * (z * c m) - gs 3 (‖mom k m‖ ^ 2) * z ^ 2 ≤ disp (‖mom k m‖ ^ 2) * c m ^ 2
    refine le_of_mul_le_mul_left ?_ p; /-> ⊢ disp (‖mom k m‖ ^ 2) * (2 * (z * c m) - gs 3 (‖mom k m‖ ^ 2) * z ^ 2) ≤ disp (‖mom k m‖ ^ 2) * (disp (‖mom k m‖ ^ 2) * c m ^ 2) -/ linarith [sq_nonneg (disp (‖mom k m‖ ^ 2) * c m - z), mul_le_mul_of_nonneg_right q (sq_nonneg z)]
  --> y : ℕ → ℝ
  --> hy : ∀ e < nx * 2, ∑ f ∈ range (nx * 2), ghigh k (trin f e) * y f = ∑ m ∈ Hi, ff k e m * c m
  --> le : ∑ e ∈ range (nx * 2), ∑ f ∈ range (nx * 2), y e * ghigh k (trin f e) * y f ≤ ∑ m ∈ Hi, disp (‖mom k m‖ ^ 2) * c m ^ 2
  let v (i : ℕ) := if i < nlow then c (lowi i) else y (i - nlow)
  have v0 : ∀ i ∈ range nlow, v i = c (lowi i) := fun i hi => if_pos (mem_range.1 hi)
  have v1 (i) : v (nlow + i) = y i := by simp [v]
  have X : ∀ e ∈ range (nx * 2), ∑ i ∈ range nvar, kX k i e * v i = x e := fun e he => by
    --> e : ℕ;  he : e ∈ range (nx * 2)  ⊢ ∑ i ∈ range nvar, kX k i e * v i = x e
    rw [nvar, sum_range_add, ← hx, sp, ← hy e (mem_range.1 he), add_comm]; congr 1 <;> sc! i
    --> i : ℕ;  hi : i ∈ range (nx * 2)  ⊢ kX k (nlow + i) e * v (nlow + i) = ghigh k (trin i e) * y i
    · simp [kX, v1]
    --> i : ℕ;  hi : i ∈ range nlow  ⊢ kX k i e * v i = ff k e (lowi i) * c (lowi i)
    · simp [kX, v0 i hi, mem_range.1 hi, lowf_eq]
  have np := h.f_kfun.1
  --> np : npos ≤ nx
  have P : ∀ r ∈ range (nocc k), ∑ i ∈ range nvar, kP k i r * v i = ∑ t ∈ range nlow, occ k r t * c (lowi t) + ∑ i ∈ range (nx * 2), occ k r (nlow + i) * x i := fun r hr => by
    --> r : ℕ;  hr : r ∈ range (nocc k)
    --> ⊢ ∑ i ∈ range nvar, kP k i r * v i = ∑ t ∈ range nlow, occ k r t * c (lowi t) + ∑ i ∈ range (nx * 2), occ k r (nlow + i) * x i
    simp only [kP, mem_range.1 hr, if_true, add_mul, sum_add_distrib, sum_mul]; congr 1
    --> ⊢ ∑ x ∈ range nvar, (if x < nlow then occ k r x else 0) * v x = ∑ t ∈ range nlow, occ k r t * c (lowi t)
    · rw [nvar, sum_range_add]; simp only [add_lt_iff_neg_left, not_lt_zero, if_false, zero_mul, sum_const_zero, add_zero]; sc! i; /-> i : ℕ;  hi : i ∈ range nlow  ⊢ (if i < nlow then occ k r i else 0) * v i = occ k r i * c (lowi i) -/ simp [v0 i hi, mem_range.1 hi]
    --> ⊢ ∑ x ∈ range nvar, ∑ i ∈ range (nx * 2), occ k r (nlow + i) * kX k x i * v x = …
    · rw [sum_comm]; sc! e; /-> e : ℕ;  he : e ∈ range (nx * 2)  ⊢ ∑ x ∈ range nvar, occ k r (nlow + e) * kX k x e * v x = occ k r (nlow + e) * x e -/ simp only [← X e he, mul_sum, mul_assoc]
  have K : ∑ i ∈ range nvar, ∑ j ∈ range nvar, v i * kentry k i j * v j = ∑ t ∈ range nlow, disp (‖mom k (lowi t)‖ ^ 2) * c (lowi t) ^ 2 + ∑ e ∈ range (nx * 2), ∑ f ∈ range (nx * 2), y e * ghigh k (trin f e) * y f
      + ∑ e ∈ range (npos * 2), kplus * x e ^ 2 + ∑ r ∈ range (nocc k), (∑ t ∈ range nlow, occ k r t * c (lowi t) + ∑ i ∈ range (nx * 2), occ k r (nlow + i) * x i) ^ 2 := by
    have q := quad_sq (range nvar) (range (nocc k)) v (kP k) fun _ => 1; simp only [one_mul] at q
    --> q : ∑ x ∈ range nvar, ∑ x_1 ∈ range nvar, (v x * ∑ x_2 ∈ range (nocc k), kP k x x_2 * kP k x_1 x_2) * v x_1 = ∑ x ∈ range (nocc k), (∑ i ∈ range nvar, kP k i x * v i) ^ 2
    simp only [kentry, mul_add, add_mul, sum_add_distrib, mul_sum _ _ kplus, ← mul_assoc kplus, quad_sq, q]
    --> ⊢ ∑ x ∈ range nvar, ∑ x_1 ∈ range nvar, (v x * if x < nlow then if x = x_1 then disp (lowp k x) else 0 else if x_1 < nlow then 0 else ghigh k (trin (x - nlow) (x_1 - nlow))) * v x_1 + ∑ e ∈ range (npos * 2), kplus * (∑ i ∈ range nvar, kX k i e * v i) ^ 2 + ∑ x ∈ range (nocc k), (∑ i ∈ range nvar, kP k i x * v i) ^ 2 = …
    congr 1; swap; /-> ⊢ ∑ x ∈ range (nocc k), (∑ i ∈ range nvar, kP k i x * v i) ^ 2 = ∑ r ∈ range (nocc k), (∑ t ∈ range nlow, occ k r t * c (lowi t) + ∑ i ∈ range (nx * 2), occ k r (nlow + i) * x i) ^ 2 -/ · sc! r; /-> r : ℕ;  hr : r ∈ range (nocc k)  ⊢ (∑ i ∈ range nvar, kP k i r * v i) ^ 2 = … -/ rw [P r hr]
    congr 1; swap; /-> ⊢ ∑ e ∈ range (npos * 2), kplus * (∑ i ∈ range nvar, kX k i e * v i) ^ 2 = ∑ e ∈ range (npos * 2), kplus * x e ^ 2 -/ · sc! e; /-> e : ℕ;  he : e ∈ range (npos * 2)  ⊢ kplus * (∑ i ∈ range nvar, kX k i e * v i) ^ 2 = kplus * x e ^ 2 -/ rw [X e (by simp at he ⊢; /-> he : e < npos * 2  ⊢ e < nx * 2 -/ omega)]
    --> ⊢ ∑ x ∈ range nvar, ∑ x_1 ∈ range nvar, (v x * if x < nlow then if x = x_1 then disp (lowp k x) else 0 else if x_1 < nlow then 0 else ghigh k (trin (x - nlow) (x_1 - nlow))) * v x_1 = ∑ t ∈ range nlow, disp (‖mom k (lowi t)‖ ^ 2) * c (lowi t) ^ 2 + ∑ e ∈ range (nx * 2), ∑ f ∈ range (nx * 2), y e * ghigh k (trin f e) * y f
    simp only [nvar, sum_range_add, add_lt_iff_neg_left, not_lt_zero, if_false, Nat.add_sub_cancel_left, v1]
    --> ⊢ ∑ x ∈ range nlow, (∑ x_1 ∈ range nlow, … + ∑ x_1 ∈ range (nx * 2), (v x * if x < nlow then if x = nlow + x_1 then disp (lowp k x) else 0 else ghigh k (trin (x - nlow) x_1)) * y x_1) + ∑ x ∈ range (nx * 2), (∑ x_1 ∈ range nlow, (y x * if x_1 < nlow then 0 else ghigh k (trin x (x_1 - nlow))) * v x_1 + ∑ x_1 ∈ range (nx * 2), y x * ghigh k (trin x x_1) * y x_1) = …
    simp +contextual only [← mem_range, if_true, mul_zero, zero_mul, sum_const_zero, zero_add]
    --> ⊢ ∑ x ∈ range nlow, (∑ x_1 ∈ range nlow, (v x * if x = x_1 then disp (lowp k x_1) else 0) * v x_1 + ∑ x_1 ∈ range (nx * 2), (v x * if x = nlow + x_1 then disp (lowp k (nlow + x_1)) else 0) * y x_1) + ∑ x ∈ range (nx * 2), … = …
    congr 1; swap; /-> ⊢ ∑ x ∈ range (nx * 2), ∑ x_1 ∈ range (nx * 2), y x * ghigh k (trin x x_1) * y x_1 = ∑ e ∈ range (nx * 2), ∑ f ∈ range (nx * 2), y e * ghigh k (trin f e) * y f -/ · rw [sum_comm]; sc! e f; /-> e : ℕ;  he : e ∈ range (nx * 2);  f : ℕ;  hf : f ∈ range (nx * 2)  ⊢ y f * ghigh k (trin f e) * y e = y e * ghigh k (trin f e) * y f -/ ring
    --> ⊢ ∑ x ∈ range nlow, (∑ x_1 ∈ range nlow, (v x * if x = x_1 then disp (lowp k x_1) else 0) * v x_1 + ∑ x_1 ∈ range (nx * 2), (v x * if x = nlow + x_1 then disp (lowp k (nlow + x_1)) else 0) * y x_1) = ∑ t ∈ range nlow, disp (‖mom k (lowi t)‖ ^ 2) * c (lowi t) ^ 2
    sc! i; have : ∀ j, i ≠ nlow + j := by simp at hi; /-> i : ℕ;  hi : i < nlow -/ omega
    --> i : ℕ;  hi : i ∈ range nlow
    --> ⊢ ∑ x ∈ range nlow, (v i * if i = x then disp (lowp k x) else 0) * v x + ∑ x ∈ range (nx * 2), (v i * if i = nlow + x then disp (lowp k (nlow + x)) else 0) * y x = disp (‖mom k (lowi i)‖ ^ 2) * c (lowi i) ^ 2
    simp [this, mem_range.1 hi, v0 i hi, lowp_eq]; /-> ⊢ c (lowi i) * disp (‖mom k (lowi i)‖ ^ 2) * c (lowi i) = disp (‖mom k (lowi i)‖ ^ 2) * c (lowi i) ^ 2 -/ ring
  have T : ∑ i ∈ range nvar, ∑ j ∈ range nvar, v i * kbig k i j * v j = ∑ i ∈ range nvar, ∑ j ∈ range nvar, v i * kentry k i j * v j := by
    rw [← sub_eq_zero, ← CharZero.eq_neg_self_iff]; simp only [← sum_sub_distrib]; nth_rw 1 [sum_comm]; simp only [← sum_neg_distrib]; sc! i j
    --> i : ℕ;  hi : i ∈ range nvar;  j : ℕ;  hj : j ∈ range nvar
    --> ⊢ v j * kbig k j i * v i - v j * kentry k j i * v i = -(v i * kbig k i j * v j - v i * kentry k i j * v j)
    rw [mem_range] at hi hj
    --> hi : i < nvar;  hj : j < nvar
    have : kentry k j i = kentry k i j := by
      simp only [kentry, mul_comm (kX k j _), mul_comm (kP k j _)]; congr 2; rw [nvar] at hi hj
      --> hi : i < nlow + nx * 2;  hj : j < nlow + nx * 2
      --> ⊢ (if j < nlow then if j = i then disp (lowp k j) else 0 else if i < nlow then 0 else ghigh k (trin (j - nlow) (i - nlow))) = if i < nlow then if i = j then disp (lowp k i) else 0 else if j < nlow then 0 else ghigh k (trin (i - nlow) (j - nlow))
      split_ifs <;> first | rfl | omega | (subst_vars; rfl) | skip
      --> h✝¹ : ¬j < nlow;  h✝ : ¬i < nlow
      --> ⊢ ghigh k (trin (j - nlow) (i - nlow)) = ghigh k (trin (i - nlow) (j - nlow))
      simp only [ghigh, h.f_tri (i - nlow) (by omega) (j - nlow) (by omega), h.f_tri (j - nlow) (by omega) (i - nlow) (by omega), min_comm (j - nlow), max_comm (j - nlow)]
    simp only [kbig, hi, hj, if_true, this]; /-> ⊢ (v j * if i < j then 2 * kentry k i j else if j = i then kentry k i j else 0) * v i - v j * kentry k i j * v i = -((v i * if j < i then 2 * kentry k i j else if i = j then kentry k i j else 0) * v j - v i * kentry k i j * v j) -/ split_ifs <;> first | omega | ring1
  have B := h.f_bands k hk fun i => if i < nvar then v i else x (npos * 2 + (i - nvar))
  --> B : 0 ≤ ∑ i ∈ range (nvar + (nx - npos) * 2), ∑ j ∈ range (nvar + (nx - npos) * 2), (if i < nvar then v i else x (npos * 2 + (i - nvar))) * (fun i j => kbig k i j) i j * if j < nvar then v j else x (npos * 2 + (j - nvar))
  have b1 : ∀ i ∈ range nvar, ∀ j, kbig k i (nvar + j) = 0 := fun i hi j => by rw [mem_range] at hi; /-> i : ℕ;  hi : i < nvar;  j : ℕ  ⊢ kbig k i (nvar + j) = 0 -/ rw [kbig, if_pos hi, if_neg (by omega), if_neg (by omega)]
  have b2 (i) : ∀ j ∈ range nvar, x (npos * 2 + i) * kbig k (nvar + i) j * v j = -2 * kminus * x (npos * 2 + i) * (kX k j (npos * 2 + i) * v j) := fun j hj => by simp [kbig, mem_range.1 hj]; /-> i j : ℕ;  hj : j ∈ range nvar  ⊢ x (npos * 2 + i) * (2 * kminus * kX k j (npos * 2 + i)) * v j = 2 * kminus * x (npos * 2 + i) * (kX k j (npos * 2 + i) * v j) -/ ring
  have b3 (i j) : kbig k (nvar + i) (nvar + j) = if i = j then kminus else 0 := by simp [kbig]
  have b4 : ∀ i ∈ range ((nx - npos) * 2), ∑ j ∈ range nvar, kX k j (npos * 2 + i) * v j = x (npos * 2 + i) := fun i hi => X _ (by simp at hi ⊢; /-> i : ℕ;  hi : i < (nx - npos) * 2  ⊢ npos * 2 + i < nx * 2 -/ omega)
  simp only [sum_range_add, add_lt_iff_neg_left, not_lt_zero, if_false, Nat.add_sub_cancel_left] at B
  simp +contextual only [← mem_range, if_true, b1, b3, mul_ite, ite_mul, mul_zero, zero_mul, sum_const_zero, add_zero, sum_ite_eq] at B
  simp +contextual only [b2, ← mul_sum, b4, T, K] at B
  --> B : 0 ≤ ∑ t ∈ range nlow, disp (‖mom k (lowi t)‖ ^ 2) * c (lowi t) ^ 2 + ∑ e ∈ range (nx * 2), ∑ f ∈ range (nx * 2), y e * ghigh k (trin f e) * y f + kplus * ∑ i ∈ range (npos * 2), x i ^ 2 + ∑ r ∈ range (nocc k), (∑ t ∈ range nlow, occ k r t * c (lowi t) + ∑ i ∈ range (nx * 2), occ k r (nlow + i) * x i) ^ 2 + ∑ x_1 ∈ range ((nx - npos) * 2), (-2 * kminus * x (npos * 2 + x_1) * x (npos * 2 + x_1) + …)
  have W : ∑ i ∈ range (nx * 2), 2 / vol * (km (i / 2) - delta) * x i ^ 2 = ∑ e ∈ range (npos * 2), kplus * x e ^ 2 +
      ∑ i ∈ range ((nx - npos) * 2), (-2 * kminus * x (npos * 2 + i) * x (npos * 2 + i) + x (npos * 2 + i) * kminus * x (npos * 2 + i)) := by
    rw [show nx * 2 = npos * 2 + (nx - npos) * 2 by omega, sum_range_add]; congr 1 <;> sc! i
    --> i : ℕ;  hi : i ∈ range (npos * 2)  ⊢ 2 / vol * (km (i / 2) - delta) * x i ^ 2 = kplus * x i ^ 2
    · rw [km, if_pos (by simp at hi; omega), kplus]
    --> i : ℕ;  hi : i ∈ range ((nx - npos) * 2)
    --> ⊢ 2 / vol * (km ((npos * 2 + i) / 2) - delta) * x (npos * 2 + i) ^ 2 = … + …
    · rw [km, if_neg (by omega), kminus]; /-> ⊢ 2 / vol * (-1 - delta) * x (npos * 2 + i) ^ 2 = -2 * (2 / vol * (1 + delta)) * x (npos * 2 + i) * x (npos * 2 + i) + x (npos * 2 + i) * (2 / vol * (1 + delta)) * x (npos * 2 + i) -/ ring
  rw [sp, W, ← mul_sum _ _ kplus]; /-> ⊢ 0 ≤ ∑ m ∈ Hi, disp (‖mom k m‖ ^ 2) * c m ^ 2 + ∑ t ∈ range nlow, disp (‖mom k (lowi t)‖ ^ 2) * c (lowi t) ^ 2 + (kplus * ∑ i ∈ range (npos * 2), x i ^ 2 + ∑ i ∈ range ((nx - npos) * 2), (-2 * kminus * x (npos * 2 + i) * x (npos * 2 + i) + x (npos * 2 + i) * kminus * x (npos * 2 + i))) + … -/ linarith

end Be
end

/-! The one-body inequality for a function that fits in a supercell. -/
noncomputable section
namespace Be
open MeasureTheory Finset Real Numerics ComplexConjugate

def cis (t : ℝ) : ℂ := Complex.exp (t * Complex.I)
@[simp] lemma norm_cis (t) : ‖cis t‖ = 1 := Complex.norm_exp_ofReal_mul_I t
@[simp] lemma cis_zero : cis 0 = 1 := by simp [cis]
lemma cis_add (s t) : cis (s + t) = cis s * cis t := by simp [cis, add_mul, Complex.exp_add]
lemma conj_cis (t) : conj (cis t) = cis (-t) := by simp [cis, ← Complex.exp_conj]
lemma cis_int (n : ℤ) : cis (n * (2 * π)) = 1 := by simp [cis, mul_assoc (n : ℂ)]
@[fun_prop] lemma cis_cont : Continuous cis := by unfold cis; fun_prop
def FT (g : Space → ℂ) (p : Space) : ℂ := ∫ x, cis (-inner ℝ p x) * g x
lemma FT_int {g : Space → ℂ} (h : Integrable g) (p : Space) : Integrable fun x => cis (-inner ℝ p x) * g x := h.bdd_mul (c := 1) (by fun_prop) (by simp)
lemma FT_intR {g : Space → ℝ} (h : Integrable g) (p : Space) : Integrable fun x => cis (-inner ℝ p x) * (g x : ℂ) := FT_int h.ofReal p
lemma inner3 (p x : Space) : inner ℝ p x = p 0 * x 0 + p 1 * x 1 + p 2 * x 2 := by simp [PiLp.inner_apply, Fin.sum_univ_three, mul_comm]
def half (d : ℕ) : ℝ := nk d * edge d
lemma half_pos' (h : Facts) (d : Fin 3) : 0 < half d := mul_pos (Nat.cast_pos.2 (nk_pos h d.2)) (edge_pos d)
def gridp (n : Fin 3 → ℤ) : Space := .toLp 2 fun d => (n d + 1 / 2) * (π / half d)
def Vbox : ℝ := 8 * nkt * vol
lemma nkt_pos (h : Facts) : 0 < nkt := mul_pos (mul_pos (nk_pos h (by omega)) (nk_pos h (by omega))) (nk_pos h (by omega))
lemma Vbox_pos (h : Facts) : 0 < Vbox := by have := nkt_pos h; have := vol_pos; unfold Vbox; /-> this✝ : 0 < nkt;  this : 0 < vol  ⊢ 0 < 8 * ↑nkt * vol -/ positivity

lemma parseval (h : Facts) {g : Space → ℂ} (m : Measurable g) {C} (b : ∀ x, ‖g x‖ ≤ C) (a : Fin 3 → ℝ) (s : ∀ x, g x ≠ 0 → ∀ d, a d < x d ∧ x d ≤ a d + 2 * half d) :
    HasSum (fun n => ‖FT g (gridp n)‖ ^ 2) (Vbox * ∫ x, ‖g x‖ ^ 2) := by
  have H := half_pos' h; have V := Vbox_pos h
  --> H : ∀ (d : Fin 3), 0 < half ↑d;  V : 0 < Vbox
  let D (t : Fin 3 → ℝ) : Space := .toLp 2 fun d => 2 * half d * t d
  let a' (d : Fin 3) := a d / (2 * half d)
  let P (t : UnitAddTorus (Fin 3)) := D (UnitAddTorus.measurableEquivPiIoc a' t).1
  have mP : Measurable P := (by fun_prop : Continuous D).measurable.comp (measurable_subtype_coe.comp (MeasurableEquiv.measurable _))
  let μ : Measure (UnitAddTorus (Fin 3)) := .pi fun _ => AddCircle.haarAddCircle
  have key {K : Type} [RCLike K] (F : Space → K) (mF : Measurable F) (z : ∀ x, g x = 0 → F x = 0) : ∫ x, F x = Vbox • ∫ t, F (P t) ∂μ := by
    have e : ∫ t, F (P t) ∂μ = _ := UnitAddTorus.integral_preimage (fun t => F (P t)) a'
    --> e : ∫ (t : UnitAddTorus (Fin 3)), F (P t) ∂μ = ∫ (x : Fin 3 → ℝ) in {x | ∀ (i : Fin 3), x i ∈ Set.Ioc (a' i) (a' i + 1)}, F (P fun i => ↑(x i))
    rw [e, setIntegral_congr_fun (g := fun t => F (D t)) (MeasurableSet.univ_pi' fun _ => measurableSet_Ioc) fun t ht =>
      congrArg (fun x => F (D x.1)) ((UnitAddTorus.measurableEquivPiIoc a').apply_symm_apply ⟨t, ht⟩), setIntegral_eq_integral_of_forall_compl_eq_zero fun t ht => z _ (by
        --> t : Fin 3 → ℝ;  ht : t ∉ {f | ∀ (i : Fin 3), f i ∈ Set.Ioc (a' i) (a' i + 1)}  ⊢ g (D t) = 0
        by_contra n; refine ht fun d => ?_
        --> n : ¬g (D t) = 0;  d : Fin 3  ⊢ t d ∈ Set.Ioc (a' d) (a' d + 1)
        have := s _ n d; have p := mul_pos two_pos (H d); simp only [D, a', Set.mem_Ioc] at this ⊢
        --> this : a d < 2 * half ↑d * t d ∧ 2 * half ↑d * t d ≤ a d + 2 * half ↑d;  p : 0 < 2 * half ↑d
        --> ⊢ a d / (2 * half ↑d) < t d ∧ t d ≤ a d / (2 * half ↑d) + 1
        rw [div_lt_iff₀ p, ← sub_le_iff_le_add, le_div_iff₀ p]; /-> ⊢ a d < t d * (2 * half ↑d) ∧ (t d - 1) * (2 * half ↑d) ≤ a d -/ constructor <;> linarith),
      ← (PiLp.volume_preserving_toLp (Fin 3)).integral_comp (MeasurableEquiv.toLp 2 _).measurableEmbedding]
    --> ⊢ ∫ (x : Fin 3 → ℝ), F (WithLp.toLp 2 x) ∂volume = Vbox • ∫ (x : Fin 3 → ℝ), F (D x) ∂volume
    have dt : (Matrix.diagonal fun d : Fin 3 => 2 * half d).det = Vbox := by simp [Fin.prod_univ_three, Vbox, half, nkt, vol, edge]; /-> ⊢ 2 * (↑(nk 0) * sa) * (2 * (↑(nk 1) * sb)) * (2 * (↑(nk 2) * sc)) = 8 * (↑(nk 0) * ↑(nk 1) * ↑(nk 2)) * (sa * sb * sc) -/ ring
    conv_lhs => rw [← smul_map_diagonal_volume_pi (dt ▸ V.ne')]
    --> ⊢ ∫ (x : Fin 3 → ℝ), F (WithLp.toLp 2 x) ∂ENNReal.ofReal |(Matrix.diagonal fun d => 2 * half ↑d).det| • Measure.map (⇑(Matrix.toLin' (Matrix.diagonal fun d => 2 * half ↑d))) volume = …
    rw [integral_smul_measure, dt, abs_of_pos V, ENNReal.toReal_ofReal V.le, integral_map (LinearMap.continuous_of_finiteDimensional _).aemeasurable (by fun_prop : Measurable fun x : Fin 3 → ℝ => F (.toLp 2 x)).aestronglyMeasurable]
    --> ⊢ Vbox • ∫ (x : Fin 3 → ℝ), F (WithLp.toLp 2 (… x)) = …
    congr 2; ext t; congr 2; ext d; /-> t : Fin 3 → ℝ;  d : Fin 3  ⊢ (Matrix.toLin' (Matrix.diagonal fun d => 2 * half ↑d)) t d = 2 * half ↑d * t d -/ simp [Matrix.mulVec_diagonal]
  have L : MemLp (fun t => cis (-inner ℝ (gridp 0) (P t)) * g (P t)) 2 μ := .of_bound (Measurable.aestronglyMeasurable (by fun_prop)) C (.of_forall fun t => by simpa using b _)
  have : HasSum (fun n => ‖∫ t, UnitAddTorus.mFourier (-n) t • L.toLp _ t ∂μ‖ ^ 2) (∫ t, ‖L.toLp _ t‖ ^ 2 ∂μ) := UnitAddTorus.hasSum_sq_mFourierCoeff (L.toLp _)
  --> this : HasSum (fun n => ‖∫ (t : UnitAddTorus (Fin 3)), (UnitAddTorus.mFourier (-n)) t • ↑↑(MemLp.toLp (fun t => cis (-inner ℝ (gridp 0) (P t)) * g (P t)) L) t ∂μ‖ ^ 2) (∫ (t : UnitAddTorus (Fin 3)), ‖↑↑(MemLp.toLp (fun t => cis (-inner ℝ (gridp 0) (P t)) * g (P t)) L) t‖ ^ 2 ∂μ)
  have := this.mul_left (Vbox ^ 2)
  --> this : HasSum (fun i => Vbox ^ 2 * ‖∫ (t : UnitAddTorus (Fin 3)), (UnitAddTorus.mFourier (-i)) t • … ∂μ‖ ^ 2) (Vbox ^ 2 * ∫ (t : UnitAddTorus (Fin 3)), … ∂μ)
  have e1 : Vbox * ∫ x, ‖g x‖ ^ 2 = Vbox ^ 2 * ∫ t, ‖L.toLp _ t‖ ^ 2 ∂μ := by
    rw [key (fun x => ‖g x‖ ^ 2) (by fun_prop) (by simp), smul_eq_mul, ← mul_assoc, ← sq]; congr 1
    --> ⊢ ∫ (t : UnitAddTorus (Fin 3)), ‖g (P t)‖ ^ 2 ∂μ = …
    refine integral_congr_ae ?_; filter_upwards [L.coeFn_toLp] with t e; /-> t : UnitAddTorus (Fin 3);  e : ↑↑(MemLp.toLp (fun t => cis (-inner ℝ (gridp 0) (P t)) * g (P t)) L) t = cis (-inner ℝ (gridp 0) (P t)) * g (P t)  ⊢ ‖g (P t)‖ ^ 2 = ‖↑↑(MemLp.toLp (fun t => cis (-inner ℝ (gridp 0) (P t)) * g (P t)) L) t‖ ^ 2 -/ simp [e]
  --> e1 : Vbox * ∫ (x : Space), ‖g x‖ ^ 2 = Vbox ^ 2 * ∫ (t : UnitAddTorus (Fin 3)), ‖↑↑(MemLp.toLp (fun t => cis (-inner ℝ (gridp 0) (P t)) * g (P t)) L) t‖ ^ 2 ∂μ
  rw [e1]; refine this.congr_fun fun n => ?_
  --> n : Fin 3 → ℤ
  --> ⊢ ‖FT g (gridp n)‖ ^ 2 = Vbox ^ 2 * ‖∫ (t : UnitAddTorus (Fin 3)), (UnitAddTorus.mFourier (-n)) t • ↑↑(MemLp.toLp (fun t => cis (-inner ℝ (gridp 0) (P t)) * g (P t)) L) t ∂μ‖ ^ 2
  rw [FT, key (fun x => cis (-inner ℝ (gridp n) x) * g x) (by fun_prop) (by simp +contextual), norm_smul, mul_pow, norm_eq_abs, sq_abs]; congr 3
  --> ⊢ ∫ (t : UnitAddTorus (Fin 3)), cis (-inner ℝ (gridp n) (P t)) * g (P t) ∂μ = …
  refine integral_congr_ae ?_; filter_upwards [L.coeFn_toLp] with t e
  --> t : UnitAddTorus (Fin 3)
  --> e : ↑↑(MemLp.toLp (fun t => cis (-inner ℝ (gridp 0) (P t)) * g (P t)) L) t = cis (-inner ℝ (gridp 0) (P t)) * g (P t)
  --> ⊢ cis (-inner ℝ (gridp n) (P t)) * g (P t) = (UnitAddTorus.mFourier (-n)) t • ↑↑(MemLp.toLp (fun t => cis (-inner ℝ (gridp 0) (P t)) * g (P t)) L) t
  obtain ⟨y, rfl⟩ := (UnitAddTorus.measurableEquivPiIoc a').symm.surjective t
  --> y : { x // ∀ (i : Fin 3), x i ∈ Set.Ioc (a' i) (a' i + 1) }
  --> e : … ((UnitAddTorus.measurableEquivPiIoc a').symm y) = cis (-inner ℝ (gridp 0) (P ((UnitAddTorus.measurableEquivPiIoc a').symm y))) * g (P ((UnitAddTorus.measurableEquivPiIoc a').symm y))
  --> ⊢ cis (-inner ℝ (gridp n) (P ((UnitAddTorus.measurableEquivPiIoc a').symm y))) * g (P ((UnitAddTorus.measurableEquivPiIoc a').symm y)) = (UnitAddTorus.mFourier (-n)) ((UnitAddTorus.measurableEquivPiIoc a').symm y) • … ((UnitAddTorus.measurableEquivPiIoc a').symm y)
  rw [e, smul_eq_mul, ← mul_assoc]; congr 1; simp only [P, MeasurableEquiv.apply_symm_apply]
  --> ⊢ cis (-inner ℝ (gridp n) (D ↑y)) = … * cis (-inner ℝ (gridp 0) (D ↑y))
  have i (n) : inner ℝ (gridp n) (D y.1) = ∑ d, 2 * π * (n d + 1 / 2) * y.1 d := by
    rw [PiLp.inner_apply]; sc! d; have := H d; simp [gridp, D]; /-> d : Fin 3;  hd : d ∈ univ;  this : 0 < half ↑d  ⊢ 2 * half ↑d * ↑y d * ((↑(n d) + 2⁻¹) * (π / half ↑d)) = 2 * π * (↑(n d) + 2⁻¹) * ↑y d -/ field_simp
  rw [i, i, UnitAddTorus.coe_symm_measurableEquivPiIoc_apply]
  --> ⊢ cis (-∑ d, 2 * π * (↑(n d) + 1 / 2) * ↑y d) = ((UnitAddTorus.mFourier (-n)) fun i => ↑(↑y i)) * cis (-∑ d, 2 * π * (↑(0 d) + 1 / 2) * ↑y d)
  simp only [UnitAddTorus.mFourier, ContinuousMap.coe_mk, fourier_coe_apply, Fin.prod_univ_three, Fin.sum_univ_three, cis, ← Complex.exp_add]
  --> ⊢ Complex.exp (↑(-(2 * π * (↑(n 0) + 1 / 2) * ↑y 0 + 2 * π * (↑(n 1) + 1 / 2) * ↑y 1 + 2 * π * (↑(n 2) + 1 / 2) * ↑y 2)) * Complex.I) = Complex.exp (2 * ↑π * Complex.I * ↑((-n) 0) * ↑(↑y 0) / ↑1 + 2 * ↑π * Complex.I * ↑((-n) 1) * ↑(↑y 1) / ↑1 + 2 * ↑π * Complex.I * ↑((-n) 2) * ↑(↑y 2) / ↑1 + ↑(-(2 * π * (↑(0 0) + 1 / 2) * ↑y 0 + 2 * π * (↑(0 1) + 1 / 2) * ↑y 1 + 2 * π * (↑(0 2) + 1 / 2) * ↑y 2)) * Complex.I)
  congr 1; simp; /-> ⊢ (-(2 * ↑π * (↑(n 2) + 2⁻¹) * ↑(↑y 2)) + (-(2 * ↑π * (↑(n 1) + 2⁻¹) * ↑(↑y 1)) + -(2 * ↑π * (↑(n 0) + 2⁻¹) * ↑(↑y 0)))) * Complex.I = -(2 * ↑π * Complex.I * ↑(n 0) * ↑(↑y 0)) + -(2 * ↑π * Complex.I * ↑(n 1) * ↑(↑y 1)) + -(2 * ↑π * Complex.I * ↑(n 2) * ↑(↑y 2)) + (-(2 * ↑π * 2⁻¹ * ↑(↑y 2)) + (-(2 * ↑π * 2⁻¹ * ↑(↑y 1)) + -(2 * ↑π * 2⁻¹ * ↑(↑y 0)))) * Complex.I -/ ring

def sg (s : Bool) : ℤ := if s then 1 else -1
def enc (n : ℕ) (s : Bool) (k : ℕ) (J : ℤ) : ℤ := if s then k + J * n else -(k + J * n) - 1
lemma enc_inj {n s s' k k' J J'} (a : k < n) (b : k' < n) (p : (J + J') % 2 = 0) (e : enc n s k J = enc n s' k' J') : s = s' ∧ k = k' ∧ J = J' := by
  have z {q : ℤ} (l : -n < q * n) (u : q * n < n) : q = 0 := by rcases lt_trichotomy q 0 with h | h | h <;> nlinarith
  zify at a b; have := k.cast_nonneg (α := ℤ); have := k'.cast_nonneg (α := ℤ)
  --> a : ↑k < ↑n;  b : ↑k' < ↑n;  this✝ : 0 ≤ ↑k;  this : 0 ≤ ↑k'
  cases s <;> cases s' <;> simp only [enc, if_true, Bool.false_eq_true, if_false] at e
  --> e : -(↑k + J * ↑n) - 1 = -(↑k' + J' * ↑n) - 1  ⊢ false = false ∧ k = k' ∧ J = J'
  any_goals obtain rfl := sub_eq_zero.1 (z (q := J - J') (by linarith) (by linarith)); exact ⟨rfl, by omega, rfl⟩
  --> e : -(↑k + J * ↑n) - 1 = ↑k' + J' * ↑n  ⊢ false = true ∧ k = k' ∧ J = J'
  all_goals have := z (q := J + J' + 1) (by linarith) (by linarith); omega
lemma enc_surj {n : ℕ} (hn : 0 < n) (x p : ℤ) : ∃ s k J, k < n ∧ (J + p) % 2 = 0 ∧ enc n s k J = x := by
  have a := Int.emod_nonneg x (b := n) (by omega); have b := Int.emod_lt_of_pos x (b := n) (by omega); have c := Int.emod_add_mul_ediv x n
  --> a : 0 ≤ x % ↑n;  b : x % ↑n < ↑n;  c : x % ↑n + ↑n * (x / ↑n) = x
  by_cases e : (x / n + p) % 2 = 0
  --> e : (x / ↑n + p) % 2 = 0
  · exact ⟨true, (x % n).toNat, x / n, by omega, e, by simp [enc, a]; /-> ⊢ x % ↑n + x / ↑n * ↑n = x -/ linarith⟩
  --> e : ¬(x / ↑n + p) % 2 = 0
  · exact ⟨false, (n - 1 - x % n).toNat, -(x / n) - 1, by omega, by omega, by simp only [enc, Bool.false_eq_true, if_false]; rw [Int.toNat_of_nonneg (by omega)]; /-> ⊢ -(↑n - 1 - x % ↑n + (-(x / ↑n) - 1) * ↑n) - 1 = x -/ linarith⟩
abbrev Kpt := (Fin 3 → Bool) × ℕ
def Ks : Finset Kpt := univ ×ˢ range nkt
def gint (m : Idx) : Fin 3 → ℤ := ![2 * (m.1 - ng 0), m.2.1 - ng 1, 2 * (m.2.2 - ng 2)]
def mode (k : Kpt) (J : Fin 3 → ℤ) (d : Fin 3) : ℤ := enc (nk d) (k.1 d) (kof k.2 d) (J d)
def PP (k : Kpt) (m : Idx) : Space := gridp (mode k (gint m))
lemma PP_eq (h : Facts) (k m d) : PP k m d = sg (k.1 d) * mom k.2 m d := by
  have := nk_pos h d.2; have := edge_pos d
  --> this✝ : 0 < nk ↑d;  this : 0 < edge ↑d
  simp only [PP, gridp, mode, enc, sg, half]; generalize k.1 d = s
  --> s : Bool
  --> ⊢ (↑(if s = true then ↑(kof k.2 ↑d) + gint m d * ↑(nk ↑d) else -(↑(kof k.2 ↑d) + gint m d * ↑(nk ↑d)) - 1) + 1 / 2) * (π / (↑(nk ↑d) * edge ↑d)) = ↑(if s = true then 1 else -1) * (mom k.2 m).ofLp d
  fin_cases d <;> cases s <;> simp [gint, mom, mo, gstep] at * <;> field_simp <;> ring
lemma PP_split (h : Facts) (k m d) : PP k m d = gridp (mode k 0) d + sg (k.1 d) * gint m d * (π / edge d) := by
  have := nk_pos h d.2; have := edge_pos d
  --> this✝ : 0 < nk ↑d;  this : 0 < edge ↑d
  simp only [PP, gridp, mode, enc, sg, half]; /-> ⊢ (↑(if k.1 d = true then ↑(kof k.2 ↑d) + gint m d * ↑(nk ↑d) else -(↑(kof k.2 ↑d) + gint m d * ↑(nk ↑d)) - 1) + 1 / 2) * (π / (↑(nk ↑d) * edge ↑d)) = (↑(if k.1 d = true then ↑(kof k.2 ↑d) + 0 d * ↑(nk ↑d) else -(↑(kof k.2 ↑d) + 0 d * ↑(nk ↑d)) - 1) + 1 / 2) * (π / (↑(nk ↑d) * edge ↑d)) + ↑(if k.1 d = true then 1 else -1) * ↑(gint m d) * (π / edge ↑d) -/ cases k.1 d <;> simp <;> field_simp <;> ring
lemma sg_sq (s) : (sg s : ℝ) ^ 2 = 1 := by cases s <;> simp [sg]
lemma PP_norm (h : Facts) (k m) : ‖PP k m‖ ^ 2 = ‖mom k.2 m‖ ^ 2 := by simp only [nsq, PP_eq h, mul_pow, sg_sq, one_mul]
lemma kpt_ext {k k' : Kpt} (e : ∀ d : Fin 3, k.1 d = k'.1 d ∧ kof k.2 d = kof k'.2 d) : k = k' := by
  refine Prod.ext (funext fun d => (e d).1) ?_
  --> ⊢ k.2 = k'.2
  have a := (e 0).2; have b := (e 1).2; have c := (e 2).2; simp [kof] at a b c
  --> a : k.2 / nk 2 / nk 1 = k'.2 / nk 2 / nk 1;  b : k.2 / nk 2 % nk 1 = k'.2 / nk 2 % nk 1
  --> c : k.2 % nk 2 = k'.2 % nk 2
  exact Nat.ext_div_mod (Nat.ext_div_mod a b) c
lemma Ks_lt (h : Facts) {k} (hk : k ∈ Ks) (d : Fin 3) : kof k.2 d < nk d := kof_lt h (mem_range.1 (mem_product.1 hk).2) d.2
lemma mode_inj (h : Facts) : Set.InjOn (fun z : Kpt × Idx => mode z.1 (gint z.2)) (Ks ×ˢ Gs : Finset _) := by
  rintro ⟨k, m⟩ a ⟨k', m'⟩ b e
  --> k : Kpt;  m : Idx;  a : (k, m) ∈ ↑(Ks ×ˢ Gs);  k' : Kpt;  m' : Idx;  b : (k', m') ∈ ↑(Ks ×ˢ Gs)
  --> e : (fun z => mode z.1 (gint z.2)) (k, m) = (fun z => mode z.1 (gint z.2)) (k', m')
  --> ⊢ (k, m) = (k', m')
  simp only [mem_coe, mem_product, Gs, mem_filter] at a b
  --> a : k ∈ Ks ∧ m ∈ Gbox ∧ (m.1 + m.2.1 + ng 0 + ng 1) % 2 = 0
  --> b : k' ∈ Ks ∧ m' ∈ Gbox ∧ (m'.1 + m'.2.1 + ng 0 + ng 1) % 2 = 0
  have H (d) (p) := enc_inj (J := gint m d) (J' := gint m' d) (Ks_lt h a.1 d) (Ks_lt h b.1 d) p (congrFun e d)
  --> H : ∀ (d : Fin 3), (gint m d + gint m' d) % 2 = 0 → (k, m).1.1 d = (k', m').1.1 d ∧ kof k.2 ↑d = kof k'.2 ↑d ∧ gint m d = gint m' d
  obtain ⟨a0, b0, c0⟩ := H 0 (by simp [gint]); obtain ⟨a2, b2, c2⟩ := H 2 (by simp [gint]); simp [gint] at c0 c2
  --> a0 : (k, m).1.1 0 = (k', m').1.1 0;  b0 : kof k.2 ↑0 = kof k'.2 ↑0
  --> a2 : (k, m).1.1 2 = (k', m').1.1 2;  b2 : kof k.2 ↑2 = kof k'.2 ↑2;  c0 : m.1 = m'.1
  --> c2 : m.2.2 = m'.2.2
  obtain ⟨a1, b1, c1⟩ := H 1 (by simp [gint]; omega); simp [gint] at c1
  --> a1 : (k, m).1.1 1 = (k', m').1.1 1;  b1 : kof k.2 ↑1 = kof k'.2 ↑1;  c1 : m.2.1 = m'.2.1
  exact Prod.ext (kpt_ext fun d => by fin_cases d; exacts [⟨a0, b0⟩, ⟨a1, b1⟩, ⟨a2, b2⟩]) (Prod.ext c0 (Prod.ext c1 c2))
lemma mode_surj (h : Facts) {n} (hn : ‖gridp n‖ < plow) : n ∈ (Ks ×ˢ Gs).image fun z : Kpt × Idx => mode z.1 (gint z.2) := by
  have H (d : Fin 3) (p : ℤ) : ∃ s k J, k < nk d ∧ (J + p) % 2 = 0 ∧ enc (nk d) s k J = n d ∧ -((if (d : ℕ) = 1 then 1 else 2) * ng d : ℤ) < J + 1 ∧ J < (if (d : ℕ) = 1 then 1 else 2) * ng d := by
    obtain ⟨s, k, J, a, b, c⟩ := enc_surj (nk_pos h d.2) (n d) p
    --> s : Bool;  k : ℕ;  J : ℤ;  a : k < nk ↑d;  b : (J + p) % 2 = 0;  c : enc (nk ↑d) s k J = n d
    refine ⟨s, k, J, a, b, c, ?_⟩
    --> ⊢ -((if ↑d = 1 then 1 else 2) * ↑(ng ↑d)) < J + 1 ∧ J < (if ↑d = 1 then 1 else 2) * ↑(ng ↑d)
    obtain ⟨p, l, u⟩ := h.f_low.1 d d.2; have := edge_pos d; have hp := half_pos' h d
    --> b : (J + p✝) % 2 = 0;  p : 0 < nk ↑d;  l : nb ↑d ≤ ng ↑d;  u : plow ≤ ↑(nb ↑d) * gstep ↑d
    --> this : 0 < edge ↑d;  hp : 0 < half ↑d
    have x := ((coord_le _ d).trans_lt hn).trans_le (u.trans (mul_le_mul_of_nonneg_right (Nat.cast_le.2 l) (gstep_pos d).le))
    --> x : |(gridp n).ofLp d| < ↑(ng ↑d) * gstep ↑d
    rw [show ng d * gstep d = ((if (d : ℕ) = 1 then 1 else 2) * ng d : ℤ) * nk d * (π / half d) by unfold gstep half; push_cast; field_simp] at x
    --> x : |(gridp n).ofLp d| < ↑((if ↑d = 1 then 1 else 2) * ↑(ng ↑d)) * ↑(nk ↑d) * (π / half ↑d)
    generalize ((if (d : ℕ) = 1 then 1 else 2) * ng d : ℤ) = G at x ⊢
    --> G : ℤ;  x : |(gridp n).ofLp d| < ↑G * ↑(nk ↑d) * (π / half ↑d)  ⊢ -G < J + 1 ∧ J < G
    have q : 0 < π / half d := by positivity
    simp only [gridp, abs_mul, abs_of_pos q, mul_lt_mul_iff_left₀ q, abs_lt, ← c, enc] at x
    --> x : -(↑G * ↑(nk ↑d)) < ↑(if s = true then ↑k + J * ↑(nk ↑d) else -(↑k + J * ↑(nk ↑d)) - 1) + 1 / 2 ∧ ↑(if s = true then ↑k + J * ↑(nk ↑d) else -(↑k + J * ↑(nk ↑d)) - 1) + 1 / 2 < ↑G * ↑(nk ↑d)
    have a : (k + 1 : ℝ) ≤ nk d := by exact_mod_cast a
    have := k.cast_nonneg (α := ℝ)
    --> this : 0 ≤ ↑k
    rify; /-> ⊢ -↑G < ↑J + 1 ∧ ↑J < ↑G -/ cases s <;> simp at x <;> constructor <;> nlinarith
  obtain ⟨s0, k0, J0, a0, b0, c0, d0⟩ := H 0 0; obtain ⟨s1, k1, J1, a1, b1, c1, d1⟩ := H 1 (J0 / 2); obtain ⟨s2, k2, J2, a2, b2, c2, d2⟩ := H 2 0
  --> s0 : Bool;  k0 : ℕ;  J0 : ℤ;  a0 : k0 < nk ↑0;  b0 : (J0 + 0) % 2 = 0
  --> c0 : enc (nk ↑0) s0 k0 J0 = n 0
  --> d0 : -((if ↑0 = 1 then 1 else 2) * ↑(ng ↑0)) < J0 + 1 ∧ J0 < (if ↑0 = 1 then 1 else 2) * ↑(ng ↑0)
  --> s1 : Bool;  k1 : ℕ;  J1 : ℤ;  a1 : k1 < nk ↑1;  b1 : (J1 + J0 / 2) % 2 = 0
  --> c1 : enc (nk ↑1) s1 k1 J1 = n 1
  --> d1 : -((if ↑1 = 1 then 1 else 2) * ↑(ng ↑1)) < J1 + 1 ∧ J1 < (if ↑1 = 1 then 1 else 2) * ↑(ng ↑1)
  --> s2 : Bool;  k2 : ℕ;  J2 : ℤ;  a2 : k2 < nk ↑2;  b2 : (J2 + 0) % 2 = 0
  --> c2 : enc (nk ↑2) s2 k2 J2 = n 2
  --> d2 : -((if ↑2 = 1 then 1 else 2) * ↑(ng ↑2)) < J2 + 1 ∧ J2 < (if ↑2 = 1 then 1 else 2) * ↑(ng ↑2)
  simp at a0 a1 a2 d0 d1 d2 c0 c1 c2
  --> a0 : k0 < nk 0;  c0 : enc (nk 0) s0 k0 J0 = n 0;  a1 : k1 < nk 1;  a2 : k2 < nk 2
  --> d0 : -(2 * ↑(ng 0)) ≤ J0 ∧ J0 < 2 * ↑(ng 0);  d1 : -↑(ng 1) ≤ J1 ∧ J1 < ↑(ng 1)
  --> d2 : -(2 * ↑(ng 2)) ≤ J2 ∧ J2 < 2 * ↑(ng 2);  c1 : enc (nk 1) s1 k1 J1 = n 1
  --> c2 : enc (nk 2) s2 k2 J2 = n 2
  have dm {a b n : ℕ} (h : b < n) : (a * n + b) / n = a ∧ (a * n + b) % n = b := (Nat.div_mod_unique (by omega)).2 ⟨by ring, h⟩
  refine mem_image.2 ⟨((![s0, s1, s2], (k0 * nk 1 + k1) * nk 2 + k2), (J0 / 2 + ng 0).toNat, (J1 + ng 1).toNat, (J2 / 2 + ng 2).toNat), ?_, ?_⟩
  --> ⊢ ((![s0, s1, s2], (k0 * nk 1 + k1) * nk 2 + k2), (J0 / 2 + ↑(ng 0)).toNat, (J1 + ↑(ng 1)).toNat, (J2 / 2 + ↑(ng 2)).toNat) ∈ Ks ×ˢ Gs
  · simp only [Ks, Gs, Gbox, mem_product, mem_filter, mem_range, mem_univ, true_and, nkt]
    --> ⊢ (k0 * nk 1 + k1) * nk 2 + k2 < nk 0 * nk 1 * nk 2 ∧ ((J0 / 2 + ↑(ng 0)).toNat < 2 * ng 0 + 1 ∧ (J1 + ↑(ng 1)).toNat < 2 * ng 1 + 1 ∧ (J2 / 2 + ↑(ng 2)).toNat < 2 * ng 2 + 1) ∧ ((J0 / 2 + ↑(ng 0)).toNat + (J1 + ↑(ng 1)).toNat + ng 0 + ng 1) % 2 = 0
    have : k0 * nk 1 + k1 < nk 0 * nk 1 := by nlinarith
    exact ⟨by nlinarith, by omega⟩
  --> ⊢ mode ((![s0, s1, s2], (k0 * nk 1 + k1) * nk 2 + k2), (J0 / 2 + ↑(ng 0)).toNat, (J1 + ↑(ng 1)).toNat, (J2 / 2 + ↑(ng 2)).toNat).1 (gint ((![s0, s1, s2], (k0 * nk 1 + k1) * nk 2 + k2), (J0 / 2 + ↑(ng 0)).toNat, (J1 + ↑(ng 1)).toNat, (J2 / 2 + ↑(ng 2)).toNat).2) = n
  · ext d; /-> d : Fin 3  ⊢ mode … … d = n d -/ fin_cases d <;> simp only [mode, kof, dm a2, dm a1] <;> simp [gint, ← c0, ← c1, ← c2] <;> congr 1 <;> omega

lemma modes_le (h : Facts) {F : Space → ℝ} {v} (s : HasSum (fun n => F (gridp n)) v) (p : ∀ q, plow ≤ ‖q‖ → 0 ≤ F q) : ∑ k ∈ Ks, ∑ m ∈ Gs, F (PP k m) ≤ v := by
  have := sum_le_hasSum _ (fun n hn => p _ (not_lt.1 fun l => hn (mode_surj h l))) s
  --> this : ∑ i ∈ image (fun z => mode z.1 (gint z.2)) (Ks ×ˢ Gs), F (gridp i) ≤ v
  rwa [sum_image (mode_inj h), sum_product] at this

def Fits (c : Fin 3 → ℝ) (u : Space → ℝ) : Prop := ∀ x, u x ≠ 0 → ∀ d : Fin 3, |x d - c d| ≤ ramp d
structure Test (u : Space → ℝ) : Prop where
  diff : ContDiff ℝ 1 u
  supp : HasCompactSupport u
lemma Test.bm {u} (t : Test u) : BM u := ⟨t.diff.continuous.measurable, t.supp.exists_bound_of_continuous t.diff.continuous⟩
lemma Test.int {u} (t : Test u) : Integrable u := t.diff.continuous.integrable_of_hasCompactSupport t.supp
lemma Test.sq {u} (t : Test u) : Integrable fun x => u x ^ 2 := by simpa [_root_.sq] using t.bm.mul_int t.int
lemma Test.dsq {u} (t : Test u) (v) : Integrable fun x => fderiv ℝ u x v ^ 2 :=
  (((t.diff.continuous_fderiv one_ne_zero).clm_apply (continuous_const (y := v))).fun_pow 2).integrable_of_hasCompactSupport ((t.supp.fderiv_apply ℝ v).mono fun x => by simp)
lemma Test.grad {u} (t : Test u) : Integrable (grad2 u) := integrable_finsetSum _ fun _ _ => t.dsq _

lemma kinetic_modes (h : Facts) {c u} (t : Test u) (f : Fits c u) :
    ∑ k ∈ Ks, ∑ m ∈ Gs, disp (‖PP k m‖ ^ 2) * ‖FT (u ·) (PP k m)‖ ^ 2 ≤ Vbox * ((1 - eta) / 2 * (∫ x, grad2 u x) - mu * ∫ x, u x ^ 2) := by
  have P {g : Space → ℝ} (cg : Continuous g) (s : ∀ x, g x ≠ 0 → x ∈ tsupport u) : HasSum (fun n => ‖FT (g ·) (gridp n)‖ ^ 2) (Vbox * ∫ x, g x ^ 2) := by
    obtain ⟨C, b⟩ := (t.supp.mono' (f' := g) s).exists_bound_of_continuous cg
    --> C : ℝ;  b : ∀ (x : Space), ‖g x‖ ≤ C
    simpa using parseval h (g := (g ·)) (by fun_prop) (C := C) (by simpa using b) (fun d => c d - half d) fun x n d => by
      --> x : Space;  n : ↑(g x) ≠ 0;  d : Fin 3
      --> ⊢ c d - half ↑d < x.ofLp d ∧ x.ofLp d ≤ c d - half ↑d + 2 * half ↑d
      have : |x d - c d| ≤ half d - Rc := closure_minimal (t := {x : Space | |x d - c d| ≤ ramp d}) (fun x hx => f x hx d) (isClosed_le (by fun_prop) continuous_const) (s x (by simpa using n))
      have := abs_le.1 this; have := Rc_pos h; /-> this✝ : -(half ↑d - Rc) ≤ x.ofLp d - c d ∧ x.ofLp d - c d ≤ half ↑d - Rc;  this : 0 < Rc -/ constructor <;> linarith
  have cd (v) := (t.diff.continuous_fderiv one_ne_zero).clm_apply (continuous_const (y := v))
  --> cd : ∀ (v : Space), Continuous fun x => (fderiv ℝ u x) v
  have D (p v : Space) : FT (fun x => fderiv ℝ u x v) p = (inner ℝ p v : ℝ) * Complex.I * FT (u ·) p := by
    have a (x) := ((Complex.ofRealCLM.hasFDerivAt.comp x (innerSL ℝ p).hasFDerivAt.neg).mul_const Complex.I).cexp
    --> a : ∀ (x : Space), HasFDerivAt (fun x => Complex.exp ((⇑Complex.ofRealCLM ∘ (-⇑((innerSL ℝ) p))) x * Complex.I)) (Complex.exp ((⇑Complex.ofRealCLM ∘ (-⇑((innerSL ℝ) p))) x * Complex.I) • Complex.I • Complex.ofRealCLM ∘SL (-(innerSL ℝ) p)) x
    have b (x) := Complex.ofRealCLM.hasFDerivAt.comp x (t.diff.differentiable one_ne_zero x).hasFDerivAt
    --> b : ∀ (x : Space), HasFDerivAt (⇑Complex.ofRealCLM ∘ u) (Complex.ofRealCLM ∘SL fderiv ℝ u x) x
    have i := FT_intR t.int p
    --> i : Integrable (fun x => cis (-inner ℝ p x) * ↑(u x)) volume
    have := integral_bilinear_hasLineDerivAt_right_eq_neg_left_of_integrable (μ := volume) (B := ContinuousLinearMap.mul ℝ ℂ) (v := v) (f := fun x => cis (-inner ℝ p x))
      (f' := fun x => -((inner ℝ p v : ℝ) * Complex.I) * cis (-inner ℝ p x)) (g := fun x => (u x : ℂ)) (g' := fun x => (fderiv ℝ u x v : ℂ))
      (by simp only [ContinuousLinearMap.mul_apply', mul_assoc]; exact i.const_mul _) (FT_int ((cd v).integrable_of_hasCompactSupport (t.supp.fderiv_apply ℝ v)).ofReal p) i
      (fun x _ => ((a x).hasLineDerivAt v).congr_deriv (by simp [cis]; ring)) (fun x _ => (b x).hasLineDerivAt v)
    --> this : ∫ (x : Space), ((ContinuousLinearMap.mul ℝ ℂ) (cis (-inner ℝ p x))) ↑((fderiv ℝ u x) v) = -∫ (x : Space), ((ContinuousLinearMap.mul ℝ ℂ) (-(↑(inner ℝ p v) * Complex.I) * cis (-inner ℝ p x))) ↑(u x)
    simpa [FT, mul_assoc, integral_neg, integral_const_mul] using this
  have S := ((hasSum_sum (s := univ) fun (d : Fin 3) _ => P (cd (EuclideanSpace.single d 1)) fun x n => support_fderiv_subset ℝ fun e => n (by simp [e])).mul_left ((1 - eta) / 2)).sub
    ((P t.diff.continuous fun x n => subset_tsupport _ n).mul_left mu)
  --> S : HasSum (fun b => (1 - eta) / 2 * ∑ i, ‖FT (fun x => ↑((fderiv ℝ u x) (EuclideanSpace.single i 1))) (gridp b)‖ ^ 2 - mu * ‖FT (fun x => ↑(u x)) (gridp b)‖ ^ 2) (((1 - eta) / 2 * ∑ i, Vbox * ∫ (x : Space), (fderiv ℝ u x) (EuclideanSpace.single i 1) ^ 2) - mu * (Vbox * ∫ (x : Space), u x ^ 2))
  refine (modes_le h (F := fun p => disp (‖p‖ ^ 2) * ‖FT (u ·) p‖ ^ 2) (S.congr_fun fun n => ?_) fun q hq => mul_nonneg
    (h.f_resolvent.2.2.2.1.le.trans (disp_mono h (pow_le_pow_left₀ h.f_resolvent.1.le hq 2))) (sq_nonneg _)).trans_eq ?_
  --> n : Fin 3 → ℤ
  --> ⊢ disp (‖gridp n‖ ^ 2) * ‖FT (fun x => ↑(u x)) (gridp n)‖ ^ 2 = (1 - eta) / 2 * ∑ i, ‖FT (fun x => ↑((fderiv ℝ u x) (EuclideanSpace.single i 1))) (gridp n)‖ ^ 2 - mu * ‖FT (fun x => ↑(u x)) (gridp n)‖ ^ 2
  · simp [D, inner3, Fin.sum_univ_three, mul_pow, disp, nsq]; /-> ⊢ ((1 - eta) / 2 * ((gridp n).ofLp 0 ^ 2 + (gridp n).ofLp 1 ^ 2 + (gridp n).ofLp 2 ^ 2) - mu) * … = (1 - eta) / 2 * ((gridp n).ofLp 0 ^ 2 * … + (gridp n).ofLp 1 ^ 2 * ‖FT (fun x => ↑(u x)) (gridp n)‖ ^ 2 + (gridp n).ofLp 2 ^ 2 * ‖FT (fun x => ↑(u x)) (gridp n)‖ ^ 2) - mu * ‖FT (fun x => ↑(u x)) (gridp n)‖ ^ 2 -/ ring
  --> ⊢ ((1 - eta) / 2 * ∑ i, Vbox * ∫ (x : Space), (fderiv ℝ u x) (EuclideanSpace.single i 1) ^ 2) - mu * (Vbox * ∫ (x : Space), u x ^ 2) = …
  · simp only [grad2]; rw [integral_finsetSum _ fun _ _ => t.dsq _, ← mul_sum]; /-> ⊢ (1 - eta) / 2 * (Vbox * ∑ i, …) - … = Vbox * (((1 - eta) / 2 * ∑ i, ∫ (a : Space), (fderiv ℝ u a) (EuclideanSpace.single i 1) ^ 2) - mu * ∫ (x : Space), u x ^ 2) -/ ring

def kfun (i : ℕ) := orb (kang i) (kc (ksh i))
lemma kfun_facts (h : Facts) {i} (hi : i < nx) : (∀ p, ‖FT (kfun i ·) p - (-Complex.I) ^ lof (kang i) * fhat i p‖ ≤ ktail i) ∧
    ∫ x, kfun i x ^ 2 ≤ ∑ e ∈ range ne, ∑ f ∈ range ne, kc (ksh i) e * kc (ksh i) f * gm (2 * lof (kang i) + 2) (al e + al f) := by
  obtain ⟨hp, hl, hn, hz⟩ := h.f_kfun.2 i hi
  --> hp : kang i < 25;  hl : kl (ksh i) = lof (kang i);  hn : kn (ksh i) ≤ ne
  --> hz : ∀ e < ne, e < kn (ksh i) ∨ kc (ksh i) e = 0
  have R := Rc_pos h
  --> R : 0 < Rc
  let F (x : Space) := Y (kang i) x * radf (kc (ksh i)) ‖x‖
  have hF (x) : F x = ∑ e ∈ range ne, kc (ksh i) e * (Y (kang i) x * exp (-al e * ‖x‖ ^ 2)) := by simp only [F, radf, mul_sum, mul_left_comm]
  have ie {e} (he : e ∈ range ne) := (Ygauss_int (al_pos h (mem_range.1 he)) (kang i)).const_mul (kc (ksh i) e)
  --> ie : ∀ {e : ℕ}, e ∈ range ne → Integrable (fun x => kc (ksh i) e * (Y (kang i) x * rexp (-al e * ‖x‖ ^ 2))) volume
  have iF : Integrable F := by rw [funext hF]; /-> ⊢ Integrable (fun x => ∑ e ∈ range ne, kc (ksh i) e * (Y (kang i) x * rexp (-al e * ‖x‖ ^ 2))) volume -/ exact integrable_finsetSum _ fun e => ie
  constructor
  --> ⊢ ∀ (p : Space), ‖FT (fun x => ↑(kfun i x)) p - (-Complex.I) ^ lof (kang i) * ↑(fhat i p)‖ ≤ ktail i
  · intro p
    --> p : Space
    have e : (-Complex.I) ^ lof (kang i) * fhat i p = FT (F ·) p := by
      rw [fhat, rhat, sum_subset (range_mono hn) fun e he n => by simp [kh, (hz e (mem_range.1 he)).resolve_left (by simpa using n)]]
      --> ⊢ (-Complex.I) ^ lof (kang i) * ↑(Y (kang i) p * ∑ x ∈ range ne, kh (ksh i) x * rexp (-(1 / (4 * al x)) * ‖p‖ ^ 2)) = FT (fun x => ↑(F x)) p
      simp only [FT, hF, mul_sum, Complex.ofReal_sum]; rw [integral_finsetSum _ fun e he => FT_intR (ie he) p]; sc! e
      --> e : ℕ;  he : e ∈ range ne
      --> ⊢ (-Complex.I) ^ lof (kang i) * ↑(Y (kang i) p * (kh (ksh i) e * rexp (-(1 / (4 * al e)) * ‖p‖ ^ 2))) = ∫ (a : Space), cis (-inner ℝ p a) * ↑(kc (ksh i) e * (Y (kang i) a * rexp (-al e * ‖a‖ ^ 2)))
      have := congrArg ((kc (ksh i) e : ℂ) * ·) (hecke (al_pos h (mem_range.1 he)) hp (-Complex.I) p)
      --> this : ↑(kc (ksh i) e) * ∫ (x : Space), ↑(Y (kang i) x) * Complex.exp (-↑(al e) * ↑(‖x‖ ^ 2) + -Complex.I * ↑(inner ℝ p x)) = ↑(kc (ksh i) e) * (↑(g3 (al e)) * Complex.exp ((-Complex.I) ^ 2 * ↑(‖p‖ ^ 2) / (4 * ↑(al e))) * (-Complex.I / (2 * ↑(al e))) ^ lof (kang i) * ↑(Y (kang i) p))
      simp only [← integral_const_mul] at this
      --> this : ∫ (a : Space), ↑(kc (ksh i) e) * (↑(Y (kang i) a) * Complex.exp (-↑(al e) * ↑(‖a‖ ^ 2) + -Complex.I * ↑(inner ℝ p a))) = …
      refine Eq.trans ?_ (this.symm.trans ?_)
      --> ⊢ … = ↑(kc (ksh i) e) * (↑(g3 (al e)) * Complex.exp ((-Complex.I) ^ 2 * ↑(‖p‖ ^ 2) / (4 * ↑(al e))) * (-Complex.I / (2 * ↑(al e))) ^ lof (kang i) * ↑(Y (kang i) p))
      · rw [kh, hl, div_pow (-Complex.I)]; push_cast; rw [neg_sq, Complex.I_sq]; /-> ⊢ (-Complex.I) ^ lof (kang i) * (↑(Y (kang i) p) * (↑(kc (ksh i) e) * (↑(g3 (al e)) / (2 * ↑(al e)) ^ lof (kang i)) * Complex.exp (-(1 / (4 * ↑(al e))) * ↑‖p‖ ^ 2))) = ↑(kc (ksh i) e) * (↑(g3 (al e)) * Complex.exp (-1 * ↑‖p‖ ^ 2 / (4 * ↑(al e))) * ((-Complex.I) ^ lof (kang i) / (2 * ↑(al e)) ^ lof (kang i)) * ↑(Y (kang i) p)) -/ ring_nf
      --> ⊢ ∫ (a : Space), ↑(kc (ksh i) e) * (↑(Y (kang i) a) * Complex.exp (-↑(al e) * ↑(‖a‖ ^ 2) + -Complex.I * ↑(inner ℝ p a))) = …
      · congr 1; ext x; rw [Complex.exp_add, cis]; push_cast; /-> x : Space  ⊢ ↑(kc (ksh i) e) * (↑(Y (kang i) x) * (Complex.exp (-↑(al e) * ↑‖x‖ ^ 2) * Complex.exp (-Complex.I * ↑(inner ℝ p x)))) = Complex.exp (-↑(inner ℝ p x) * Complex.I) * (↑(kc (ksh i) e) * (↑(Y (kang i) x) * Complex.exp (-↑(al e) * ↑‖x‖ ^ 2))) -/ ring_nf
    rw [e, FT, FT, ← integral_sub (FT_intR (g := kfun i) (cut_int (f := F) (by fun_prop) Rc) p) (FT_intR iF p)]
    --> ⊢ ‖∫ (a : Space), cis (-inner ℝ p a) * ↑(kfun i a) - cis (-inner ℝ p a) * ↑(F a)‖ ≤ ktail i
    have G := (gauss0 (by positivity : 0 < 1 / Rc ^ 2)).mul ((∑ t ∈ range (yn (kang i)), |yc (kang i) t|) * ∑ e ∈ range ne, |kc (ksh i) e| * (Rc ^ lof (kang i) * exp (1 - al e * Rc ^ 2)))
    --> G : HI (fun x => ((∑ t ∈ range (yn (kang i)), |yc (kang i) t|) * ∑ e ∈ range ne, |kc (ksh i) e| * (Rc ^ lof (kang i) * rexp (1 - al e * Rc ^ 2))) * rexp (-(1 / Rc ^ 2) * ‖x‖ ^ 2)) (((∑ t ∈ range (yn (kang i)), |yc (kang i) t|) * ∑ e ∈ range ne, |kc (ksh i) e| * (Rc ^ lof (kang i) * rexp (1 - al e * Rc ^ 2))) * g3 (1 / Rc ^ 2))
    refine (norm_integral_le_of_norm_le G.1 (.of_forall fun x => ?_)).trans_eq G.2
    --> x : Space
    --> ⊢ ‖cis (-inner ℝ p x) * ↑(kfun i x) - cis (-inner ℝ p x) * ↑(F x)‖ ≤ ((∑ t ∈ range (yn (kang i)), |yc (kang i) t|) * ∑ e ∈ range ne, |kc (ksh i) e| * (Rc ^ lof (kang i) * rexp (1 - al e * Rc ^ 2))) * rexp (-(1 / Rc ^ 2) * ‖x‖ ^ 2)
    rw [kfun, orb]; split_ifs with c; /-> c : ‖x‖ < Rc  ⊢ ‖cis (-inner ℝ p x) * ↑(Y (kang i) x * radf (kc (ksh i)) ‖x‖) - cis (-inner ℝ p x) * ↑(F x)‖ ≤ … -/ · rw [sub_self, norm_zero]; /-> ⊢ 0 ≤ ((∑ t ∈ range (yn (kang i)), |yc (kang i) t|) * ∑ e ∈ range ne, |kc (ksh i) e| * (Rc ^ lof (kang i) * rexp (1 - al e * Rc ^ 2))) * rexp (-(1 / Rc ^ 2) * ‖x‖ ^ 2) -/ positivity
    --> c : ¬‖x‖ < Rc  ⊢ ‖cis (-inner ℝ p x) * ↑0 - cis (-inner ℝ p x) * ↑(F x)‖ ≤ …
    rw [not_lt] at c
    --> c : Rc ≤ ‖x‖
    have y : |Y (kang i) x| ≤ (∑ t ∈ range (yn (kang i)), |yc (kang i) t|) * ‖x‖ ^ lof (kang i) := by
      rw [sum_mul]; refine (abs_sum_le_sum_abs _ _).trans (sum_le_sum fun t ht => ?_)
      --> t : ℕ;  ht : t ∈ range (yn (kang i))
      --> ⊢ |yc (kang i) t * mono (ye (kang i) t 0) (ye (kang i) t 1) (ye (kang i) t 2) x| ≤ |yc (kang i) t| * ‖x‖ ^ lof (kang i)
      simp only [← ye_deg _ hp t (mem_range.1 ht), mono, abs_mul, abs_pow, pow_add]; /-> ⊢ |yc (kang i) t| * (|x.ofLp 0| ^ ye (kang i) t 0 * |x.ofLp 1| ^ ye (kang i) t 1 * |x.ofLp 2| ^ ye (kang i) t 2) ≤ |yc (kang i) t| * (‖x‖ ^ ye (kang i) t 0 * ‖x‖ ^ ye (kang i) t 1 * ‖x‖ ^ ye (kang i) t 2) -/ gcongr <;> exact coord_le _ _
    have r : ‖x‖ ^ lof (kang i) * |radf (kc (ksh i)) ‖x‖| ≤ (∑ e ∈ range ne, |kc (ksh i) e| * (Rc ^ lof (kang i) * exp (1 - al e * Rc ^ 2))) * exp (-(1 / Rc ^ 2) * ‖x‖ ^ 2) := by
      refine (mul_le_mul_of_nonneg_left (abs_sum_le_sum_abs _ _) (by positivity)).trans ?_
      --> ⊢ ‖x‖ ^ lof (kang i) * ∑ i_1 ∈ range ne, |kc (ksh i) i_1 * rexp (-al i_1 * ‖x‖ ^ 2)| ≤ …
      rw [mul_sum, sum_mul]; refine sum_le_sum fun e he => ?_
      --> e : ℕ;  he : e ∈ range ne
      --> ⊢ ‖x‖ ^ lof (kang i) * |kc (ksh i) e * rexp (-al e * ‖x‖ ^ 2)| ≤ … * rexp (-(1 / Rc ^ 2) * ‖x‖ ^ 2)
      obtain ⟨s, s1, es⟩ : ∃ s, 1 ≤ s ∧ ‖x‖ = Rc * s := ⟨‖x‖ / Rc, (one_le_div R).2 c, by field_simp⟩
      have a := (h.f_orb.1 e (mem_range.1 he)).2
      --> a : 3 ≤ al e * Rc ^ 2
      have b : s ^ lof (kang i) ≤ exp ((4 : ℕ) * (s - 1)) := (pow_le_pow_right₀ s1 (Nat.lt_succ_iff.1 (lof_lt _))).trans (by rw [exp_nat_mul]; gcongr; /-> ⊢ s ≤ rexp (s - 1) -/ linarith [add_one_le_exp (s - 1)])
      have : s ^ lof (kang i) * exp (-al e * (Rc * s) ^ 2) ≤ exp (1 - al e * Rc ^ 2) * exp (-(1 / Rc ^ 2) * (Rc * s) ^ 2) := by
        refine (mul_le_mul_of_nonneg_right b (exp_pos _).le).trans ?_
        --> ⊢ rexp (↑4 * (s - 1)) * rexp (-al e * (Rc * s) ^ 2) ≤ …
        rw [← exp_add, ← exp_add, exp_le_exp, show -(1 / Rc ^ 2) * (Rc * s) ^ 2 = -s ^ 2 by field_simp]; push_cast
        --> ⊢ 4 * (s - 1) + -al e * (Rc * s) ^ 2 ≤ 1 - al e * Rc ^ 2 + -s ^ 2
        nlinarith [sq_nonneg (s - 1), mul_nonneg (sub_nonneg.2 a) (by nlinarith : 0 ≤ s ^ 2 - 1)]
      rw [es, abs_mul, abs_exp, mul_pow Rc s (lof _)]; /-> ⊢ Rc ^ lof (kang i) * s ^ lof (kang i) * (|kc (ksh i) e| * rexp (-al e * (Rc * s) ^ 2)) ≤ … * rexp (-(1 / Rc ^ 2) * (Rc * s) ^ 2) -/ linear_combination mul_le_mul_of_nonneg_left this (by positivity : 0 ≤ |kc (ksh i) e| * Rc ^ lof (kang i))
    rw [← mul_sub, norm_mul, norm_cis, one_mul, mul_assoc]
    --> ⊢ ‖↑0 - ↑(F x)‖ ≤ … * ((∑ e ∈ range ne, …) * rexp (-(1 / Rc ^ 2) * ‖x‖ ^ 2))
    refine le_trans ?_ (mul_le_mul_of_nonneg_left r (by positivity))
    --> ⊢ ‖↑0 - ↑(F x)‖ ≤ (∑ t ∈ range (yn (kang i)), |yc (kang i) t|) * (‖x‖ ^ lof (kang i) * |radf (kc (ksh i)) ‖x‖|)
    simpa [F, ← mul_assoc] using mul_le_mul_of_nonneg_right y (abs_nonneg (radf (kc (ksh i)) ‖x‖))
  --> ⊢ ∫ (x : Space), kfun i x ^ 2 ≤ ∑ e ∈ range ne, ∑ f ∈ range ne, kc (ksh i) e * kc (ksh i) f * gm (2 * lof (kang i) + 2) (al e + al f)
  · have G := HI.sum (range ne) fun e he => HI.sum (range ne) fun f hf => (YY_gauss hp hp (add_pos (al_pos h (mem_range.1 he)) (al_pos h (mem_range.1 hf)))).mul (kc (ksh i) e * kc (ksh i) f)
    --> G : HI (fun x => ∑ i_1 ∈ range ne, ∑ i_2 ∈ range ne, kc (ksh i) i_1 * kc (ksh i) i_2 * (Y (kang i) x * Y (kang i) x * rexp (-(al i_1 + al i_2) * ‖x‖ ^ 2))) (∑ i_1 ∈ range ne, ∑ i_2 ∈ range ne, kc (ksh i) i_1 * kc (ksh i) i_2 * if kang i = kang i then gm (2 * lof (kang i) + 2) (al i_1 + al i_2) else 0)
    simp only [if_true] at G
    --> G : HI … (∑ x ∈ range ne, ∑ x_1 ∈ range ne, kc (ksh i) x * kc (ksh i) x_1 * gm (2 * lof (kang i) + 2) (al x + al x_1))
    have G := G.congr (g := fun x => F x ^ 2) (fun x => by rw [sq (F x), hF, sum_mul_sum]; sc! e f; simp only [neg_add, add_mul, exp_add]; ring) rfl
    --> G : HI (fun x => F x ^ 2) …
    refine (integral_mono_of_nonneg (.of_forall fun _ => sq_nonneg _) G.1 (.of_forall fun x => ?_)).trans_eq G.2
    --> x : Space  ⊢ kfun i x ^ 2 ≤ (fun x => F x ^ 2) x
    simp only [kfun, orb]; split_ifs; /-> h✝ : ‖x‖ < Rc  ⊢ (Y (kang i) x * radf (kc (ksh i)) ‖x‖) ^ 2 ≤ F x ^ 2 -/ · rfl
    --> h✝ : ¬‖x‖ < Rc  ⊢ 0 ^ 2 ≤ F x ^ 2
    simp [sq_nonneg]

def kerr (i : ℕ) : ℝ := ∑ e ∈ range ne, ∑ f ∈ range ne, kc (ksh i) e * kc (ksh i) f * gm (2 * lof (kang i) + 2) (al e + al f)
  - (∑ k ∈ Ks, ∑ m ∈ Gs, ((1 - kappa) * fhat i (PP k m) ^ 2 - ktail i ^ 2 / kappa)) / Vbox
def InCell (c : Fin 3 → ℝ) (R : Space) : Prop := ∀ d : Fin 3, c d - half d ≤ R d ∧ R d < c d + half d
lemma overlap_modes (h : Facts) {c u} (t : Test u) (f : Fits c u) {R} (hR : InCell c R) {i} (hi : i < nx) :
    (km i - delta) * (‖∑ k ∈ Ks, ∑ m ∈ Gs, fhat i (PP k m) * cis (inner ℝ (PP k m) R) * FT (u ·) (PP k m)‖ ^ 2 / Vbox ^ 2)
      ≤ km i * (∫ x, kfun i (x - R) * u x) ^ 2 + (1 + 1 / delta) * (kerr i * ∫ x, u x ^ 2) := by
  obtain ⟨d0, k0, -, r0, -⟩ := h.f_vacuum; obtain ⟨F1, F2⟩ := kfun_facts h hi; have V := Vbox_pos h
  --> d0 : 0 < delta;  k0 : 0 < kappa;  r0 : ∀ d < 3, 0 < ramp d
  --> F1 : ∀ (p : Space), ‖FT (fun x => ↑(kfun i x)) p - (-Complex.I) ^ lof (kang i) * ↑(fhat i p)‖ ≤ ktail i
  --> F2 : ∫ (x : Space), kfun i x ^ 2 ≤ ∑ e ∈ range ne, ∑ f ∈ range ne, kc (ksh i) e * kc (ksh i) f * gm (2 * lof (kang i) + 2) (al e + al f)
  --> V : 0 < Vbox
  have bφ : BM fun x => kfun i (x - R) := (orb_BM _ _).comp (by fun_prop)
  have iφ : Integrable fun x => kfun i (x - R) := (cut_int (f := fun x => Y (kang i) x * radf (kc (ksh i)) ‖x‖) (by fun_prop) Rc).comp_sub_right R
  obtain ⟨X, hX⟩ : ∃ X : ℂ, Vbox * X = Complex.I ^ lof (kang i) * ∑ k ∈ Ks, ∑ m ∈ Gs, fhat i (PP k m) * cis (inner ℝ (PP k m) R) * FT (u ·) (PP k m) := ⟨_, mul_div_cancel₀ _ (by exact_mod_cast V.ne')⟩
  set y := ∫ x, kfun i (x - R) * u x with hy; set N := ∫ x, u x ^ 2 with hN
  --> ⊢ … ≤ km i * y ^ 2 + (1 + 1 / delta) * (kerr i * N)
  have key (z : ℂ) : 2 * (z * (y - X)).re ≤ kerr i + ‖z‖ ^ 2 * N := by
    obtain ⟨m1, C1, b1⟩ := bφ; obtain ⟨m2, C2, b2⟩ := t.bm
    --> m1 : Measurable fun x => kfun i (x - R);  C1 : ℝ
    --> b1 : ∀ (x : Space), |(fun x => kfun i (x - R)) x| ≤ C1;  m2 : Measurable u;  C2 : ℝ
    --> b2 : ∀ (x : Space), |u x| ≤ C2
    have P := modes_le h (F := fun p => ‖FT (fun x => kfun i (x - R) - z * u x) p‖ ^ 2) (parseval h (by fun_prop) (C := C1 + ‖z‖ * C2)
      (fun x => (norm_sub_le _ _).trans (by simp; gcongr; exacts [b1 x, b2 x])) (fun d => if R d - Rc < c d - ramp d then R d - Rc else max (c d + ramp d) (R d + Rc) - 2 * half d) fun x n d => by
        --> x : Space;  n : ↑(kfun i (x - R)) - z * ↑(u x) ≠ 0;  d : Fin 3
        --> ⊢ (if R.ofLp d - Rc < c d - ramp ↑d then R.ofLp d - Rc else max (c d + ramp ↑d) (R.ofLp d + Rc) - 2 * half ↑d) < x.ofLp d ∧ x.ofLp d ≤ (if R.ofLp d - Rc < c d - ramp ↑d then R.ofLp d - Rc else max (c d + ramp ↑d) (R.ofLp d + Rc) - 2 * half ↑d) + 2 * half ↑d
        have a : |x d - R d| < Rc ∨ |x d - c d| ≤ ramp d := by
          by_cases e : u x = 0; swap; /-> e : ¬u x = 0 -/ · exact .inr (f x e d)
          --> e : u x = 0
          exact .inl ((coord_le (x - R) d).trans_lt (by by_contra k; /-> k : ¬‖x - R‖ < Rc  ⊢ False -/ simp [e, kfun, orb, k] at n))
        have := hR d; have := r0 d d.2; have := Rc_pos h; have : ramp d = half d - Rc := rfl
        rw [abs_lt, abs_le] at a; rw [max_def]; split_ifs <;> rcases a with a | a <;> constructor <;> linarith) fun _ _ => sq_nonneg _
    --> P : ∑ k ∈ Ks, ∑ m ∈ Gs, ‖FT (fun x => ↑(kfun i (x - R)) - z * ↑(u x)) (PP k m)‖ ^ 2 ≤ Vbox * ∫ (x : Space), ‖↑(kfun i (x - R)) - z * ↑(u x)‖ ^ 2
    have I : ∫ x, ‖kfun i (x - R) - z * u x‖ ^ 2 = (∫ x, kfun i x ^ 2) - 2 * z.re * y + ‖z‖ ^ 2 * N :=
      ((((HI.of (BM.mul_int ⟨m1, C1, b1⟩ iφ)).sub ((HI.of (BM.mul_int ⟨m1, C1, b1⟩ t.int)).mul (2 * z.re))).add ((HI.of t.sq).mul (‖z‖ ^ 2))).congr
        (fun x => by simp only [Complex.sq_norm, Complex.normSq_apply]; simp; ring) (by rw [← integral_sub_right_eq_self _ R]; simp only [sq, hy, hN])).2
    have L (p : Space) : (1 - kappa) * fhat i p ^ 2 - ktail i ^ 2 / kappa - 2 * (z * (Complex.I ^ lof (kang i) * (fhat i p * cis (inner ℝ p R) * FT (u ·) p))).re ≤ ‖FT (fun x => kfun i (x - R) - z * u x) p‖ ^ 2 := by
      have e : cis (inner ℝ p R) * FT (fun x => kfun i (x - R) - z * u x) p = FT (kfun i ·) p - cis (inner ℝ p R) * (z * FT (u ·) p) := by
        simp only [FT, mul_sub]; rw [integral_sub (FT_intR iφ p) (FT_int (g := fun x => z * u x) (t.int.ofReal.const_mul z) p), mul_sub]; congr 1
        --> ⊢ cis (inner ℝ p R) * ∫ (a : Space), cis (-inner ℝ p a) * ↑(kfun i (a - R)) = ∫ (x : Space), cis (-inner ℝ p x) * ↑(kfun i x)
        · rw [← integral_const_mul]; conv_rhs => rw [← integral_sub_right_eq_self _ R]
          --> ⊢ ∫ (a : Space), cis (inner ℝ p R) * (cis (-inner ℝ p a) * ↑(kfun i (a - R))) = ∫ (x : Space), cis (-inner ℝ p (x - R)) * ↑(kfun i (x - R)) ∂volume
          simp only [← mul_assoc, ← cis_add, inner_sub_right, neg_sub, ← sub_eq_add_neg]
        --> ⊢ cis (inner ℝ p R) * ∫ (a : Space), cis (-inner ℝ p a) * (z * ↑(u a)) = cis (inner ℝ p R) * (z * ∫ (x : Space), cis (-inner ℝ p x) * ↑(u x))
        · simp only [mul_left_comm _ z, integral_const_mul]
      have a : ‖Complex.I ^ lof (kang i) * (FT (kfun i ·) p - (-Complex.I) ^ lof (kang i) * fhat i p)‖ ≤ ktail i := by simpa using F1 p
      rw [mul_sub, ← mul_assoc, ← mul_pow, show Complex.I * -Complex.I = 1 by simp, one_pow, one_mul] at a
      --> a : ‖Complex.I ^ lof (kang i) * FT (fun x => ↑(kfun i x)) p - ↑(fhat i p)‖ ≤ ktail i
      have a := pow_le_pow_left₀ (abs_nonneg _) ((Complex.abs_re_le_norm _).trans a) 2
      --> a : |(Complex.I ^ lof (kang i) * FT (fun x => ↑(kfun i x)) p - ↑(fhat i p)).re| ^ 2 ≤ ktail i ^ 2
      have b := pow_le_pow_left₀ (abs_nonneg _) (Complex.abs_re_le_norm (Complex.I ^ lof (kang i) * (cis (inner ℝ p R) * FT (fun x => kfun i (x - R) - z * u x) p))) 2
      --> b : |(Complex.I ^ lof (kang i) * (cis (inner ℝ p R) * FT (fun x => ↑(kfun i (x - R)) - z * ↑(u x)) p)).re| ^ 2 ≤ ‖Complex.I ^ lof (kang i) * (cis (inner ℝ p R) * FT (fun x => ↑(kfun i (x - R)) - z * ↑(u x)) p)‖ ^ 2
      simp only [norm_mul, norm_pow, Complex.norm_I, norm_cis, one_pow, one_mul] at b
      --> b : |(Complex.I ^ lof (kang i) * (cis (inner ℝ p R) * FT (fun x => ↑(kfun i (x - R)) - z * ↑(u x)) p)).re| ^ 2 ≤ ‖FT (fun x => ↑(kfun i (x - R)) - z * ↑(u x)) p‖ ^ 2
      rw [e, mul_sub] at b; refine le_trans ?_ b
      --> b : |(Complex.I ^ lof (kang i) * FT (fun x => ↑(kfun i x)) p - Complex.I ^ lof (kang i) * (cis (inner ℝ p R) * (z * FT (fun x => ↑(u x)) p))).re| ^ 2 ≤ …
      --> ⊢ … ≤ |(Complex.I ^ lof (kang i) * FT (fun x => ↑(kfun i x)) p - Complex.I ^ lof (kang i) * (cis (inner ℝ p R) * (z * FT (fun x => ↑(u x)) p))).re| ^ 2
      rw [show z * (Complex.I ^ lof (kang i) * (fhat i p * cis (inner ℝ p R) * FT (u ·) p)) = fhat i p * (Complex.I ^ lof (kang i) * (cis (inner ℝ p R) * (z * FT (u ·) p))) by ring, Complex.re_ofReal_mul]
      --> ⊢ … - 2 * (fhat i p * (Complex.I ^ lof (kang i) * …).re) ≤ |(Complex.I ^ lof (kang i) * FT (fun x => ↑(kfun i x)) p - Complex.I ^ lof (kang i) * (cis (inner ℝ p R) * (z * FT (fun x => ↑(u x)) p))).re| ^ 2
      simp only [sq_abs, Complex.sub_re, Complex.ofReal_re] at a ⊢
      --> a : ((Complex.I ^ lof (kang i) * FT (fun x => ↑(kfun i x)) p).re - fhat i p) ^ 2 ≤ ktail i ^ 2
      --> ⊢ … ≤ ((Complex.I ^ lof (kang i) * FT (fun x => ↑(kfun i x)) p).re - (Complex.I ^ lof (kang i) * …).re) ^ 2
      generalize (Complex.I ^ lof (kang i) * FT (kfun i ·) p).re = A at a ⊢; generalize (Complex.I ^ lof (kang i) * _).re = B
      --> A : ℝ;  a : (A - fhat i p) ^ 2 ≤ ktail i ^ 2;  B : ℝ
      --> ⊢ (1 - kappa) * fhat i p ^ 2 - ktail i ^ 2 / kappa - 2 * (fhat i p * B) ≤ (A - B) ^ 2
      have : -kappa * fhat i p ^ 2 - 2 * fhat i p * (A - fhat i p) ≤ ktail i ^ 2 / kappa := by rw [le_div_iff₀ k0]; /-> ⊢ (-kappa * fhat i p ^ 2 - 2 * fhat i p * (A - fhat i p)) * kappa ≤ ktail i ^ 2 -/ linarith [sq_nonneg (kappa * fhat i p + (A - fhat i p))]
      linarith [sq_nonneg (A - B - fhat i p)]
    have := (sum_le_sum fun k _ => sum_le_sum fun m _ => L (PP k m)).trans P
    --> this : ∑ i_1 ∈ Ks, ∑ i_2 ∈ Gs, ((1 - kappa) * fhat i (PP i_1 i_2) ^ 2 - ktail i ^ 2 / kappa - 2 * (z * (Complex.I ^ lof (kang i) * (↑(fhat i (PP i_1 i_2)) * cis (inner ℝ (PP i_1 i_2) R) * FT (fun x => ↑(u x)) (PP i_1 i_2)))).re) ≤ Vbox * ∫ (x : Space), ‖↑(kfun i (x - R)) - z * ↑(u x)‖ ^ 2
    rw [I] at this; simp only [sum_sub_distrib, ← mul_sum _ _ (2 : ℝ), ← Complex.re_sum, ← mul_sum _ _ z, ← mul_sum _ _ (Complex.I ^ _), ← hX] at this
    --> this : ∑ x ∈ Ks, ∑ x_1 ∈ Gs, (1 - kappa) * fhat i (PP x x_1) ^ 2 - ∑ x ∈ Ks, ∑ x ∈ Gs, ktail i ^ 2 / kappa - 2 * (z * (↑Vbox * X)).re ≤ Vbox * ((∫ (x : Space), kfun i x ^ 2) - 2 * z.re * y + ‖z‖ ^ 2 * N)
    rw [kerr, sub_add_eq_add_sub, le_sub_comm, div_le_iff₀ V]; simp at this ⊢
    --> this : … ≤ … + 2 * (z.re * (Vbox * X.re) - z.im * (Vbox * X.im)) + ↑(#Ks) * (↑(#Gs) * (ktail i ^ 2 / kappa))
    --> ⊢ ∑ x ∈ Ks, ∑ x_1 ∈ Gs, (1 - kappa) * fhat i (PP x x_1) ^ 2 ≤ (∑ e ∈ range ne, ∑ f ∈ range ne, kc (ksh i) e * kc (ksh i) f * gm (2 * lof (kang i) + 2) (al e + al f) + ‖z‖ ^ 2 * N - 2 * (z.re * (y - X.re) + z.im * X.im)) * Vbox + ↑(#Ks) * (↑(#Gs) * (ktail i ^ 2 / kappa))
    linarith [mul_le_mul_of_nonneg_left F2 V.le]
  have N0 : 0 ≤ N := integral_nonneg fun _ => sq_nonneg _
  have E : ‖y - X‖ ^ 2 ≤ kerr i * N := by
    obtain ⟨w, w1, w2⟩ := Complex.exists_norm_eq_mul_self (y - X)
    --> w : ℂ;  w1 : ‖w‖ = 1;  w2 : ↑‖↑y - X‖ = w * (↑y - X)
    have := discrim_le_zero (a := N) (b := -2 * ‖y - X‖) (c := kerr i) fun s => by
      --> s : ℝ  ⊢ 0 ≤ N * (s * s) + -2 * ‖↑y - X‖ * s + kerr i
      have := key (s * w); rw [mul_assoc, ← w2] at this; simp [w1] at this; /-> this : 2 * (s * ‖↑y - X‖) ≤ kerr i + s ^ 2 * N -/ linarith
    --> this : discrim N (-2 * ‖↑y - X‖) (kerr i) ≤ 0
    rw [discrim] at this; /-> this : (-2 * ‖↑y - X‖) ^ 2 - 4 * N * kerr i ≤ 0 -/ linarith
  have nX := congrArg (‖·‖) hX; simp only [norm_mul, norm_pow, Complex.norm_I, one_pow, one_mul, Complex.norm_real, norm_eq_abs] at nX
  --> nX : |Vbox| * ‖X‖ = ‖∑ k ∈ Ks, ∑ m ∈ Gs, ↑(fhat i (PP k m)) * cis (inner ℝ (PP k m) R) * FT (fun x => ↑(u x)) (PP k m)‖
  rw [← nX, mul_pow, sq_abs, mul_div_cancel_left₀ _ (by positivity), ← sq_abs y]
  --> ⊢ (km i - delta) * ‖X‖ ^ 2 ≤ km i * |y| ^ 2 + (1 + 1 / delta) * (kerr i * N)
  have E := (pow_le_pow_left₀ (abs_nonneg _) (abs_norm_sub_norm_le (y : ℂ) X) 2).trans E; rw [sq_abs, Complex.norm_real, norm_eq_abs] at E
  --> E : (|y| - ‖X‖) ^ 2 ≤ kerr i * N
  refine le_trans ?_ (add_le_add le_rfl (mul_le_mul_of_nonneg_left E (by positivity)))
  --> ⊢ (km i - delta) * ‖X‖ ^ 2 ≤ km i * |y| ^ 2 + (1 + 1 / delta) * (|y| - ‖X‖) ^ 2
  refine le_of_mul_le_mul_left ?_ d0; rw [mul_add, ← mul_assoc delta (1 + _), mul_add delta 1, mul_one_div_cancel d0.ne', km]
  --> ⊢ delta * (((if i < npos then 1 else -1) - delta) * ‖X‖ ^ 2) ≤ delta * ((if i < npos then 1 else -1) * |y| ^ 2) + (delta * 1 + 1) * (|y| - ‖X‖) ^ 2
  split_ifs <;> linarith [sq_nonneg (delta * ‖X‖ + (|y| - ‖X‖)), sq_nonneg (delta * ‖X‖ - (|y| - ‖X‖)), mul_nonneg d0.le (sq_nonneg (|y| - ‖X‖))]

lemma exists_supercell (h : Facts) (c : Fin 3 → ℝ) (s : Fin 2) : ∃ A : Finset Cell, (∀ v, v ∈ A ↔ InCell c (site (v, s))) ∧
    ∀ k ∈ Ks, ∀ k' ∈ Ks, ∑ v ∈ A, cis (inner ℝ (gridp (mode k 0) - gridp (mode k' 0)) (site (v, s))) = if k = k' then (8 * nkt : ℝ) else 0 := by
  have one (d : Fin 3) (o : ℝ) : ∃ T : Finset ℤ, (∀ j, j ∈ T ↔ c d - half d ≤ (j + o) * edge d ∧ (j + o) * edge d < c d + half d) ∧ ∀ k ∈ Ks, ∀ k' ∈ Ks,
      ∑ j ∈ T, cis ((gridp (mode k 0) d - gridp (mode k' 0) d) * ((j + o) * edge d)) = if mode k 0 d = mode k' 0 d then 2 * (nk d : ℂ) else 0 := by
    have e := edge_pos d; have n := nk_pos h d.2
    --> e : 0 < edge ↑d;  n : 0 < nk ↑d
    obtain ⟨m, hm⟩ : ∃ m : ℤ, ∀ j : ℤ, m ≤ j ↔ c d - half d ≤ (j + o) * edge d := ⟨⌈(c d - half d) / edge d - o⌉, fun j => by rw [Int.ceil_le, sub_le_iff_le_add, div_le_iff₀ e]⟩
    refine ⟨Ico m (m + 2 * nk d), fun j => ?_, fun k hk k' hk' => ?_⟩
    --> j : ℤ
    --> ⊢ j ∈ Ico m (m + 2 * ↑(nk ↑d)) ↔ c d - half ↑d ≤ (↑j + o) * edge ↑d ∧ (↑j + o) * edge ↑d < c d + half ↑d
    · rw [mem_Ico, hm, ← sub_lt_iff_lt_add, ← not_le, hm, not_le]; push_cast; unfold half; /-> ⊢ c d - ↑(nk ↑d) * edge ↑d ≤ (↑j + o) * edge ↑d ∧ (↑j - 2 * ↑(nk ↑d) + o) * edge ↑d < c d - ↑(nk ↑d) * edge ↑d ↔ c d - ↑(nk ↑d) * edge ↑d ≤ (↑j + o) * edge ↑d ∧ (↑j + o) * edge ↑d < c d + ↑(nk ↑d) * edge ↑d -/ refine and_congr_right fun _ => ⟨fun _ => ?_, fun _ => ?_⟩ <;> linarith
    --> k : Kpt;  hk : k ∈ Ks;  k' : Kpt;  hk' : k' ∈ Ks  ⊢ ∑ j ∈ Ico m (m + 2 * ↑(nk ↑d)), … = …
    have b {k} (hk : k ∈ Ks) : -(nk d : ℤ) ≤ mode k 0 d ∧ mode k 0 d < nk d := by have := Ks_lt h hk d; simp [mode, enc]; /-> this : kof k.2 ↑d < nk ↑d  ⊢ (-↑(nk ↑d) ≤ if k.1 d = true then ↑(kof k.2 ↑d) else -↑(kof k.2 ↑d) - 1) ∧ (if k.1 d = true then ↑(kof k.2 ↑d) else -↑(kof k.2 ↑d) - 1) < ↑(nk ↑d) -/ split_ifs <;> omega
    have b1 := b hk; have b2 := b hk'
    --> b1 : -↑(nk ↑d) ≤ mode k 0 d ∧ mode k 0 d < ↑(nk ↑d)
    --> b2 : -↑(nk ↑d) ≤ mode k' 0 d ∧ mode k' 0 d < ↑(nk ↑d)
    simp only [gridp]; split_ifs with q; /-> q : mode k 0 d = mode k' 0 d  ⊢ ∑ j ∈ Ico m (m + 2 * ↑(nk ↑d)), cis (((↑(mode k 0 d) + 1 / 2) * (π / half ↑d) - (↑(mode k' 0 d) + 1 / 2) * (π / half ↑d)) * ((↑j + o) * edge ↑d)) = 2 * ↑(nk ↑d) -/ · simp [q]; /-> ⊢ ↑(2 * ↑(nk ↑d)).toNat = 2 * ↑(nk ↑d) -/ norm_cast
    --> q : ¬mode k 0 d = mode k' 0 d
    --> ⊢ ∑ j ∈ Ico m (m + 2 * ↑(nk ↑d)), cis (((↑(mode k 0 d) + 1 / 2) * (π / half ↑d) - (↑(mode k' 0 d) + 1 / 2) * (π / half ↑d)) * ((↑j + o) * edge ↑d)) = 0
    have pr := Complex.isPrimitiveRoot_exp (2 * nk d) (by omega)
    --> pr : IsPrimitiveRoot (Complex.exp (2 * ↑π * Complex.I / ↑(2 * nk ↑d))) (2 * nk ↑d)
    obtain ⟨q, hq⟩ : ∃ q, mode k 0 d = mode k' 0 d + q := ⟨_, (add_sub_cancel _ _).symm⟩
    have ne1 := mt (pr.zpow_eq_one_iff_dvd q).1 fun dv => by have := Int.eq_zero_of_abs_lt_dvd dv (by rw [abs_lt]; omega); /-> dv : ↑(2 * nk ↑d) ∣ q;  this : q = 0  ⊢ False -/ omega
    --> ne1 : ¬Complex.exp (2 * ↑π * Complex.I / ↑(2 * nk ↑d)) ^ q = 1
    have z := geom_sum_eq ne1 (2 * nk d)
    --> z : ∑ i ∈ range (2 * nk ↑d), (Complex.exp (2 * ↑π * Complex.I / ↑(2 * nk ↑d)) ^ q) ^ i = ((Complex.exp (2 * ↑π * Complex.I / ↑(2 * nk ↑d)) ^ q) ^ (2 * nk ↑d) - 1) / (Complex.exp (2 * ↑π * Complex.I / ↑(2 * nk ↑d)) ^ q - 1)
    rw [← zpow_natCast, ← zpow_mul, mul_comm q, zpow_mul, zpow_natCast, pr.pow_eq_one, one_zpow, sub_self, zero_div] at z
    --> z : ∑ i ∈ range (2 * nk ↑d), (Complex.exp (2 * ↑π * Complex.I / ↑(2 * nk ↑d)) ^ q) ^ i = 0
    rw [Int.Ico_eq_finset_map, sum_map, ← mul_zero (cis (q * (π / half d) * ((m + o) * edge d))), ← z, mul_sum]
    --> ⊢ ∑ x ∈ range (m + 2 * ↑(nk ↑d) - m).toNat, cis (… * ((↑((Nat.castEmbedding.trans (addLeftEmbedding m)) x) + o) * edge ↑d)) = ∑ i ∈ range (2 * nk ↑d), cis (↑q * (π / half ↑d) * ((↑m + o) * edge ↑d)) * (Complex.exp (2 * ↑π * Complex.I / ↑(2 * nk ↑d)) ^ q) ^ i
    refine sum_congr (by congr 1; omega) fun j _ => ?_
    --> j : ℕ;  x✝ : j ∈ range (2 * nk ↑d)  ⊢ cis (… * ((↑(… j) + o) * edge ↑d)) = … * … ^ j
    rw [← Complex.exp_int_mul, ← Complex.exp_nat_mul, cis, cis, ← Complex.exp_add, hq]; congr 1
    --> ⊢ ↑(((↑(mode k' 0 d + q) + 1 / 2) * (π / half ↑d) - …) * …) * Complex.I = ↑… * Complex.I + ↑j * (↑q * (2 * ↑π * Complex.I / ↑(2 * nk ↑d)))
    have : (edge d : ℂ) ≠ 0 := by exact_mod_cast e.ne'
    simp [half]; field_simp; /-> ⊢ ((↑(mode k' 0 d) + ↑q) * 2 + 1 - (↑(mode k' 0 d) * 2 + 1)) * (↑m + ↑j + ↑o) / ↑(nk ↑d) = ↑q * 2 * (↑m + ↑o + ↑j) / ↑(nk ↑d) -/ ring
  choose T hT sT using one
  --> T : Fin 3 → ℝ → Finset ℤ
  --> hT : ∀ (d : Fin 3) (o : ℝ) (j : ℤ), j ∈ T d o ↔ c d - half ↑d ≤ (↑j + o) * edge ↑d ∧ (↑j + o) * edge ↑d < c d + half ↑d
  --> sT : ∀ (d : Fin 3) (o : ℝ), ∀ k ∈ Ks, ∀ k' ∈ Ks, ∑ j ∈ T d o, cis (((gridp (mode k 0)).ofLp d - (gridp (mode k' 0)).ofLp d) * ((↑j + o) * edge ↑d)) = if mode k 0 d = mode k' 0 d then 2 * ↑(nk ↑d) else 0
  have inj : Function.Injective fun z : (_ : ℤ × ℤ) × ℤ => (z.2, z.1.2, z.1.1) := by rintro ⟨⟨_, _⟩, _⟩ ⟨⟨_, _⟩, _⟩; /-> snd✝³ fst✝¹ snd✝² snd✝¹ fst✝ snd✝ : ℤ  ⊢ (fun z => (z.snd, z.fst.2, z.fst.1)) ⟨(fst✝¹, snd✝²), snd✝³⟩ = (fun z => (z.snd, z.fst.2, z.fst.1)) ⟨(fst✝, snd✝), snd✝¹⟩ → ⟨(fst✝¹, snd✝²), snd✝³⟩ = ⟨(fst✝, snd✝), snd✝¹⟩ -/ simp +contextual
  --> inj : Function.Injective fun z => (z.snd, z.fst.2, z.fst.1)
  refine ⟨((T 2 ((s : ℕ) / 2) ×ˢ T 1 (2 / 3 * (s : ℕ))).sigma fun z => T 0 (z.2 / 2)).image fun z => (z.2, z.1.2, z.1.1), fun ⟨i, j, k⟩ => ?_, fun k hk k' hk' => ?_⟩
  --> x✝ : Cell;  i j k : ℤ
  --> ⊢ (i, j, k) ∈ image (fun z => (z.snd, z.fst.2, z.fst.1)) ((T 2 (↑↑s / 2) ×ˢ T 1 (2 / 3 * ↑↑s)).sigma fun z => T 0 (↑z.2 / 2)) ↔ InCell c (site ((i, j, k), s))
  · refine (inj.mem_finset_image (a := ⟨(k, j), i⟩)).trans ?_
    --> ⊢ (⟨(k, j), i⟩ ∈ … fun z => T 0 (↑z.2 / 2)) ↔ InCell c (site ((i, j, k), s))
    simp [hT, InCell, Fin.forall_fin_succ, site, edge]; tauto
  --> k : Kpt;  hk : k ∈ Ks;  k' : Kpt;  hk' : k' ∈ Ks
  --> ⊢ ∑ v ∈ image (fun z => (z.snd, z.fst.2, z.fst.1)) ((T 2 (↑↑s / 2) ×ˢ T 1 (2 / 3 * ↑↑s)).sigma fun z => T 0 (↑z.2 / 2)), … = ↑(if k = k' then 8 * ↑nkt else 0)
  have s0 := fun o => sT 0 o k hk k' hk'; have s1 := fun o => sT 1 o k hk k' hk'; have s2 := fun o => sT 2 o k hk k' hk'
  --> s0 : ∀ (o : ℝ), ∑ j ∈ T 0 o, cis (((gridp (mode k 0)).ofLp 0 - (gridp (mode k' 0)).ofLp 0) * ((↑j + o) * edge ↑0)) = if mode k 0 0 = mode k' 0 0 then 2 * ↑(nk ↑0) else 0
  --> s1 : ∀ (o : ℝ), ∑ j ∈ T 1 o, cis (((gridp (mode k 0)).ofLp 1 - (gridp (mode k' 0)).ofLp 1) * ((↑j + o) * edge ↑1)) = if mode k 0 1 = mode k' 0 1 then 2 * ↑(nk ↑1) else 0
  --> s2 : ∀ (o : ℝ), ∑ j ∈ T 2 o, cis (((gridp (mode k 0)).ofLp 2 - (gridp (mode k' 0)).ofLp 2) * ((↑j + o) * edge ↑2)) = if mode k 0 2 = mode k' 0 2 then 2 * ↑(nk ↑2) else 0
  simp [edge] at s0 s1 s2
  --> s0 : ∀ (o : ℝ), ∑ x ∈ T 0 o, cis (… * ((↑x + o) * sa)) = if mode k 0 0 = mode k' 0 0 then 2 * ↑(nk 0) else 0
  --> s1 : ∀ (o : ℝ), ∑ x ∈ T 1 o, cis (… * ((↑x + o) * sb)) = if mode k 0 1 = mode k' 0 1 then 2 * ↑(nk 1) else 0
  --> s2 : ∀ (o : ℝ), ∑ x ∈ T 2 o, cis (… * ((↑x + o) * sc)) = if mode k 0 2 = mode k' 0 2 then 2 * ↑(nk 2) else 0
  rw [sum_image inj.injOn, sum_sigma, sum_product]; simp [inner3, site, cis_add, ← sum_mul, ← mul_sum, s0, s1, s2, -ite_mul, -mul_ite]
  --> ⊢ (((if mode k 0 0 = mode k' 0 0 then 2 * ↑(nk 0) else 0) * if mode k 0 1 = mode k' 0 1 then 2 * ↑(nk 1) else 0) * if mode k 0 2 = mode k' 0 2 then 2 * ↑(nk 2) else 0) = ↑(if k = k' then 8 * ↑nkt else 0)
  by_cases e : k = k'; /-> e : k = k' -/ · simp [e, nkt]; /-> ⊢ 2 * ↑(nk 0) * (2 * ↑(nk 1)) * (2 * ↑(nk 2)) = 8 * (↑(nk 0) * ↑(nk 1) * ↑(nk 2)) -/ ring
  --> e : ¬k = k'
  rw [if_neg e]; split_ifs with a b c <;> try (simp; done)
  --> hT : ∀ (d : Fin 3) (o : ℝ) (j : ℤ), j ∈ T d o ↔ c✝ d - half ↑d ≤ (↑j + o) * edge ↑d ∧ (↑j + o) * edge ↑d < c✝ d + half ↑d
  --> a : mode k 0 0 = mode k' 0 0;  b : mode k 0 1 = mode k' 0 1;  c : mode k 0 2 = mode k' 0 2
  --> ⊢ 2 * ↑(nk 0) * (2 * ↑(nk 1)) * (2 * ↑(nk 2)) = ↑0
  exact (e (kpt_ext fun d => (enc_inj (J := 0) (J' := 0) (Ks_lt h hk d) (Ks_lt h hk' d) rfl (by fin_cases d; exacts [a, b, c])).imp_right And.left)).elim

def bloch (k : Kpt) (r : ℕ) (x : Space) : ℂ := ∑ m ∈ Gs, OF k.2 r m * cis (sg (k.1 1) * angle m) * cis (-inner ℝ (PP k m) x)
@[fun_prop] lemma bloch_cont (k r) : Continuous (bloch k r) := by unfold bloch; /-> ⊢ Continuous fun x => ∑ m ∈ Gs, ↑(OF k.2 r m) * cis (↑(sg (k.1 1)) * angle m) * cis (-inner ℝ (PP k m) x) -/ fun_prop
lemma norm_sum_sq {ι} (s : Finset ι) (a : ι → ℂ) (t : ι → ℝ) : ((‖∑ i ∈ s, a i * cis (t i)‖ ^ 2 : ℝ) : ℂ) = ∑ i ∈ s, ∑ j ∈ s, a i * conj (a j) * cis (t i - t j) := by
  rw [Complex.ofReal_pow, ← Complex.mul_conj', map_sum, sum_mul_sum]; sc! i j; rw [map_mul, conj_cis, sub_eq_add_neg, cis_add]; /-> i : ι;  hi : i ∈ s;  j : ι;  hj : j ∈ s  ⊢ a i * cis (t i) * ((starRingEnd ℂ) (a j) * cis (-t j)) = a i * (starRingEnd ℂ) (a j) * (cis (t i) * cis (-t j)) -/ ring
lemma sum_Ks (F : ℕ → ℝ) : ∑ k ∈ Ks, F k.2 = 8 * ∑ k ∈ range nkt, F k := by simp [Ks, sum_product]

def brick (v : Cell) (x : Space) : ℝ := ∏ d : Fin 3, (Set.Ico (site (v, 0) d) (site (v, 0) d + edge d)).indicator 1 (x d)
lemma bloch_density (h : Facts) (v : Cell) : HI (fun x => brick v x * ((∑ k ∈ Ks, ∑ r ∈ range (nocc k.2), ‖bloch k r x‖ ^ 2) / Vbox)) Ebands := by
  let w (d : Fin 3) : ℝ → ℝ := (Set.Ico (site (v, 0) d) (site (v, 0) d + edge d)).indicator 1
  have iw (d) : Integrable (w d) := (integrableOn_const (by simp)).integrable_indicator measurableSet_Ico
  have ib : Integrable (brick v) := by unfold brick; simp only [Fin.prod_univ_three]; /-> ⊢ Integrable (fun x => (Set.Ico ((site (v, 0)).ofLp 0) ((site (v, 0)).ofLp 0 + edge ↑0)).indicator 1 (x.ofLp 0) * (Set.Ico ((site (v, 0)).ofLp 1) ((site (v, 0)).ofLp 1 + edge ↑1)).indicator 1 (x.ofLp 1) * (Set.Ico ((site (v, 0)).ofLp 2) ((site (v, 0)).ofLp 2 + edge ↑2)).indicator 1 (x.ofLp 2)) volume -/ exact ((HI.of (iw 0)).three (.of (iw 1)) (.of (iw 2))).1
  have one (d : Fin 3) (n : ℤ) (ev : n % 2 = 0) : ∫ x, w d x * cis (n * (π / edge d) * x) = if n = 0 then (edge d : ℂ) else 0 := by
    have e := edge_pos d
    --> e : 0 < edge ↑d
    trans ∫ x in site (v, 0) d..site (v, 0) d + edge d, cis (n * (π / edge d) * x)
    --> ⊢ … = ∫ (x : ℝ) in (site (v, 0)).ofLp d..(site (v, 0)).ofLp d + edge ↑d, cis (↑n * (π / edge ↑d) * x)
    · rw [intervalIntegral.integral_of_le (by linarith), ← integral_Ico_eq_integral_Ioc, ← integral_indicator measurableSet_Ico]; congr 1; ext x; simp only [w, Set.indicator]; /-> x : ℝ  ⊢ ↑(if x ∈ Set.Ico ((site (v, 0)).ofLp d) ((site (v, 0)).ofLp d + edge ↑d) then 1 x else 0) * cis (↑n * (π / edge ↑d) * x) = if x ∈ Set.Ico ((site (v, 0)).ofLp d) ((site (v, 0)).ofLp d + edge ↑d) then cis (↑n * (π / edge ↑d) * x) else 0 -/ split_ifs <;> simp
    --> ⊢ ∫ (x : ℝ) in (site (v, 0)).ofLp d..(site (v, 0)).ofLp d + edge ↑d, cis (↑n * (π / edge ↑d) * x) = if n = 0 then ↑(edge ↑d) else 0
    split_ifs with z; /-> z : n = 0  ⊢ ∫ (x : ℝ) in (site (v, 0)).ofLp d..(site (v, 0)).ofLp d + edge ↑d, cis (↑n * (π / edge ↑d) * x) = ↑(edge ↑d) -/ · simp [z]
    --> z : ¬n = 0
    --> ⊢ ∫ (x : ℝ) in (site (v, 0)).ofLp d..(site (v, 0)).ofLp d + edge ↑d, cis (↑n * (π / edge ↑d) * x) = 0
    have c (x : ℝ) : cis (n * (π / edge d) * x) = Complex.exp (((n * (π / edge d) : ℝ) * Complex.I) * x) := by rw [cis, Complex.ofReal_mul, mul_right_comm]
    simp only [c]; rw [integral_exp_mul_complex (by simp [z, e.ne']), ← c, ← c, mul_add, cis_add]
    --> ⊢ (cis (↑n * (π / edge ↑d) * (site (v, 0)).ofLp d) * cis (↑n * (π / edge ↑d) * edge ↑d) - cis (↑n * (π / edge ↑d) * (site (v, 0)).ofLp d)) / (↑(↑n * (π / edge ↑d)) * Complex.I) = 0
    obtain ⟨m, rfl⟩ := Int.dvd_of_emod_eq_zero ev
    --> m : ℤ;  ev : 2 * m % 2 = 0;  z : ¬2 * m = 0
    --> c : ∀ (x : ℝ), cis (↑(2 * m) * (π / edge ↑d) * x) = Complex.exp (↑(↑(2 * m) * (π / edge ↑d)) * Complex.I * ↑x)
    --> ⊢ (cis (↑(2 * m) * (π / edge ↑d) * (site (v, 0)).ofLp d) * cis (↑(2 * m) * (π / edge ↑d) * edge ↑d) - cis (↑(2 * m) * (π / edge ↑d) * (site (v, 0)).ofLp d)) / (↑(↑(2 * m) * (π / edge ↑d)) * Complex.I) = 0
    rw [show ((2 * m : ℤ) : ℝ) * (π / edge d) * edge d = m * (2 * π) by push_cast; field_simp, cis_int]; /-> ⊢ (… * 1 - …) / … = 0 -/ simp
  have B (k r) : HI (fun x => brick v x * ‖bloch k r x‖ ^ 2) (vol * ∑ m ∈ Gs, OF k.2 r m * OF k.2 r m) := by
    have ic (m m') : Integrable fun x => (brick v x : ℂ) * cis (-inner ℝ (PP k m) x - -inner ℝ (PP k m') x) := ib.ofReal.mul_bdd (c := 1) (by fun_prop) (by simp)
    refine ⟨ib.mul_bdd (c := (∑ m ∈ Gs, |OF k.2 r m|) ^ 2) (by fun_prop) (.of_forall fun x => by rw [norm_pow, norm_norm]; gcongr; exact (norm_sum_le _ _).trans (by simp)), Complex.ofReal_injective ?_⟩
    --> ⊢ ↑(∫ (x : Space), (fun x => brick v x * ‖bloch k r x‖ ^ 2) x) = ↑(vol * ∑ m ∈ Gs, OF k.2 r m * OF k.2 r m)
    simp only [← integral_complex_ofReal, Complex.ofReal_mul, bloch, norm_sum_sq, mul_sum, Complex.ofReal_sum, mul_left_comm (brick v _ : ℂ)]
    --> ⊢ ∫ (x : Space), ∑ x_1 ∈ Gs, ∑ x_2 ∈ Gs, ↑(OF k.2 r x_1) * cis (↑(sg (k.1 1)) * angle x_1) * (starRingEnd ℂ) (↑(OF k.2 r x_2) * cis (↑(sg (k.1 1)) * angle x_2)) * (↑(brick v x) * cis (-inner ℝ (PP k x_1) x - -inner ℝ (PP k x_2) x)) = ∑ x ∈ Gs, ↑vol * (↑(OF k.2 r x) * ↑(OF k.2 r x))
    rw [integral_finsetSum _ fun m _ => integrable_finsetSum _ fun m' _ => (ic m m').const_mul _]; sc! m
    --> m : Idx;  hm : m ∈ Gs
    --> ⊢ ∫ (a : Space), ∑ i ∈ Gs, ↑(OF k.2 r m) * cis (↑(sg (k.1 1)) * angle m) * (starRingEnd ℂ) (↑(OF k.2 r i) * cis (↑(sg (k.1 1)) * angle i)) * (↑(brick v a) * cis (-inner ℝ (PP k m) a - -inner ℝ (PP k i) a)) = ↑vol * (↑(OF k.2 r m) * ↑(OF k.2 r m))
    rw [integral_finsetSum _ fun m' _ => (ic m m').const_mul _]; simp only [integral_const_mul]
    --> ⊢ ∑ x ∈ Gs, … * (starRingEnd ℂ) (↑(OF k.2 r x) * cis (↑(sg (k.1 1)) * angle x)) * ∫ (a : Space), ↑(brick v a) * cis (-inner ℝ (PP k m) a - -inner ℝ (PP k x) a) = …
    have O : ∀ m' ∈ Gs, ∫ x, (brick v x : ℂ) * cis (-inner ℝ (PP k m) x - -inner ℝ (PP k m') x) = if m = m' then (vol : ℂ) else 0 := fun m' hm' => by
      --> m' : Idx;  hm' : m' ∈ Gs
      --> ⊢ ∫ (x : Space), ↑(brick v x) * cis (-inner ℝ (PP k m) x - -inner ℝ (PP k m') x) = if m = m' then ↑vol else 0
      let n (d : Fin 3) := sg (k.1 d) * (gint m' d - gint m d)
      let g (d : Fin 3) (x : ℝ) : ℂ := w d x * cis (n d * (π / edge d) * x)
      refine Eq.trans ?_ ((int3 (g 0) (g 1) (g 2)).trans ?_)
      --> ⊢ … = ∫ (x : Space), g 0 (x.ofLp 0) * g 1 (x.ofLp 1) * g 2 (x.ofLp 2)
      · congr 1; ext x
        --> x : Space
        --> ⊢ ↑(brick v x) * cis (-inner ℝ (PP k m) x - -inner ℝ (PP k m') x) = g 0 (x.ofLp 0) * g 1 (x.ofLp 1) * g 2 (x.ofLp 2)
        rw [show -inner ℝ (PP k m) x - -inner ℝ (PP k m') x = ∑ d : Fin 3, n d * (π / edge d) * x d by simp only [inner3, PP_split h, Fin.sum_univ_three, n]; push_cast; ring]
        --> ⊢ ↑(brick v x) * cis (∑ d, ↑(n d) * (π / edge ↑d) * x.ofLp d) = g 0 (x.ofLp 0) * g 1 (x.ofLp 1) * g 2 (x.ofLp 2)
        simp only [brick, Fin.prod_univ_three, Fin.sum_univ_three, cis_add, g, w, Complex.ofReal_mul]; ring
      --> ⊢ ((∫ (x : ℝ), g 0 x) * ∫ (x : ℝ), g 1 x) * ∫ (x : ℝ), g 2 x = if m = m' then ↑vol else 0
      have nz (d) : n d = 0 ↔ gint m' d = gint m d := by simp only [n, sg]; /-> ⊢ (if k.1 d = true then 1 else -1) * (gint m' d - gint m d) = 0 ↔ gint m' d = gint m d -/ split_ifs <;> omega
      have ev (d) (p : (gint m' d - gint m d) % 2 = 0) : n d % 2 = 0 := by simp only [n, sg]; /-> ⊢ (if k.1 d = true then 1 else -1) * (gint m' d - gint m d) % 2 = 0 -/ split_ifs <;> omega
      simp only [g]; rw [one 0 _ (ev 0 (by simp [gint])), one 2 _ (ev 2 (by simp [gint]))]
      --> ⊢ (((if n 0 = 0 then ↑(edge ↑0) else 0) * ∫ (x : ℝ), ↑(w 1 x) * cis (↑(n 1) * (π / edge ↑1) * x)) * if n 2 = 0 then ↑(edge ↑2) else 0) = if m = m' then ↑vol else 0
      by_cases a : m.1 = m'.1; swap; /-> a : ¬m.1 = m'.1 -/ · simp [nz, gint, Prod.ext_iff, a, Ne.symm a]
      --> a : m.1 = m'.1
      rw [one 1 _ (ev 1 (by have := (mem_filter.1 hm).2; have := (mem_filter.1 hm').2; simp [gint]; /-> this✝ : (m.1 + m.2.1 + ng 0 + ng 1) % 2 = 0;  this : (m'.1 + m'.2.1 + ng 0 + ng 1) % 2 = 0  ⊢ 2 ∣ ↑m'.2.1 - ↑m.2.1 -/ omega))]
      --> ⊢ (((if n 0 = 0 then ↑(edge ↑0) else 0) * if n 1 = 0 then ↑(edge ↑1) else 0) * if n 2 = 0 then ↑(edge ↑2) else 0) = if m = m' then ↑vol else 0
      by_cases b : m.2.1 = m'.2.1 <;> by_cases c : m.2.2 = m'.2.2 <;> simp [nz, gint, Prod.ext_iff, a, b, c, eq_comm (a := m'.2.1), eq_comm (a := m'.2.2), vol, edge]
    simp +contextual only [O, mul_ite, mul_zero, sum_ite_eq, hm, if_true, Complex.mul_conj']; simp; norm_cast; /-> ⊢ |OF k.2 r m| ^ 2 * vol = vol * (OF k.2 r m * OF k.2 r m) -/ simp [sq, mul_comm]
  have := nkt_pos h; have := vol_pos
  --> this✝ : 0 < nkt;  this : 0 < vol
  refine ((HI.sum Ks fun k _ => HI.sum (range (nocc k.2)) fun r _ => B k r).mul Vbox⁻¹).congr (fun x => by simp only [← mul_sum]; ring) ?_
  --> ⊢ Ebands = Vbox⁻¹ * ∑ i ∈ Ks, ∑ i_1 ∈ range (nocc i.2), vol * ∑ m ∈ Gs, OF i.2 i_1 m * OF i.2 i_1 m
  simp only [← mul_sum, OF_norm h]; rw [sum_Ks kcost, Ebands, Vbox]; /-> ⊢ (∑ k ∈ range nkt, kcost k) / ↑nkt = (8 * ↑nkt * vol)⁻¹ * (vol * (8 * ∑ k ∈ range nkt, kcost k)) -/ field_simp

def flipSign (i : ℕ) (k : Kpt) : ℝ := ∏ d : Fin 3, (sg (k.1 d) : ℝ) ^ ye (kang i) 0 d
lemma flipSign_abs (i k) : |flipSign i k| = 1 := by simp only [flipSign, abs_prod, abs_pow]; /-> ⊢ ∏ x, |↑(sg (k.1 x))| ^ ye (kang i) 0 ↑x = 1 -/ exact prod_eq_one fun d _ => by unfold sg; /-> d : Fin 3;  x✝ : d ∈ univ  ⊢ |↑(if k.1 d = true then 1 else -1)| ^ ye (kang i) 0 ↑d = 1 -/ split_ifs <;> simp
lemma fhat_flip (h : Facts) {i} (hi : i < nx) (k m) : fhat i (PP k m) = flipSign i k * fhat i (mom k.2 m) := by
  rw [fhat, fhat, PP_norm h, ← mul_assoc]; congr 1; simp only [Y, mul_sum]; sc! t
  --> t : ℕ;  ht : t ∈ range (yn (kang i))
  --> ⊢ yc (kang i) t * mono (ye (kang i) t 0) (ye (kang i) t 1) (ye (kang i) t 2) (PP k m) = flipSign i k * (yc (kang i) t * mono (ye (kang i) t 0) (ye (kang i) t 1) (ye (kang i) t 2) (mom k.2 m))
  have p : ∀ p < 25, ∀ t < yn p, ∀ d < 3, ye p t d % 2 = ye p 0 d % 2 := by decide +kernel
  have q (s d) (hd : d < 3) : (sg s : ℝ) ^ ye (kang i) t d = (sg s : ℝ) ^ ye (kang i) 0 d := by
    rw [pow_eq_pow_mod _ (sg_sq s), p _ (h.f_kfun.2 i hi).1 t (mem_range.1 ht) d hd, ← pow_eq_pow_mod _ (sg_sq s)]
  simp [mono, PP_eq h, mul_pow, q, flipSign, Fin.prod_univ_three]; ring
def sepform (R : Space) (u : Space → ℝ) : ℝ := ∑ i ∈ range nx, km i * (∫ x, kfun i (x - R) * u x) ^ 2
lemma torus (h : Facts) (c : Fin 3 → ℝ) : ∃ A : Finset Site, (∀ a, a ∈ A ↔ InCell c (site a)) ∧ ∀ u, Test u → Fits c u →
    (mu - Etrunc) * ∫ x, u x ^ 2 ≤ (1 - eta) / 2 * (∫ x, grad2 u x) + ∑ a ∈ A, sepform (site a) u + (∑ k ∈ Ks, ∑ r ∈ range (nocc k.2), ‖∫ x, bloch k r x * u x‖ ^ 2) / Vbox := by
  choose A hA oA using exists_supercell h c
  --> A : Fin 2 → Finset Cell;  hA : ∀ (s : Fin 2) (v : Cell), v ∈ A s ↔ InCell c (site (v, s))
  --> oA : ∀ (s : Fin 2), ∀ k ∈ Ks, ∀ k' ∈ Ks, ∑ v ∈ A s, cis (inner ℝ (gridp (mode k 0) - gridp (mode k' 0)) (site (v, s))) = ↑(if k = k' then 8 * ↑nkt else 0)
  have inj : Function.Injective fun z : (_ : Fin 2) × Cell => (z.2, z.1) := by rintro ⟨_, _⟩ ⟨_, _⟩; /-> fst✝¹ : Fin 2;  snd✝¹ : Cell;  fst✝ : Fin 2;  snd✝ : Cell  ⊢ (fun z => (z.snd, z.fst)) ⟨fst✝¹, snd✝¹⟩ = (fun z => (z.snd, z.fst)) ⟨fst✝, snd✝⟩ → ⟨fst✝¹, snd✝¹⟩ = ⟨fst✝, snd✝⟩ -/ simp +contextual
  --> inj : Function.Injective fun z => (z.snd, z.fst)
  refine ⟨(univ.sigma A).image fun z => (z.2, z.1), fun a => (inj.mem_finset_image (a := ⟨a.2, a.1⟩)).trans (by simp [hA]), fun u t f => ?_⟩
  --> u : Space → ℝ;  t : Test u;  f : Fits c u
  --> ⊢ … ≤ … + ∑ a ∈ image (fun z => (z.snd, z.fst)) (univ.sigma A), sepform (site a) u + …
  have V := Vbox_pos h; have n0 := nkt_pos h; have v0 := vol_pos
  --> V : 0 < Vbox;  n0 : 0 < nkt;  v0 : 0 < vol
  let C (k : Kpt) (m : Idx) := cis (sg (k.1 1) * angle m) * FT (u ·) (PP k m)
  let X (k : Kpt) (i : ℕ) := ∑ m ∈ Gs, ff k.2 i m * C k m
  have B : 0 ≤ ∑ k ∈ Ks, (∑ m ∈ Gs, disp (‖PP k m‖ ^ 2) * ‖FT (u ·) (PP k m)‖ ^ 2 + ∑ i ∈ range (nx * 2), 2 / vol * (km (i / 2) - delta) * ‖X k i‖ ^ 2 + ∑ r ∈ range (nocc k.2), ‖∫ x, bloch k r x * u x‖ ^ 2) := sum_nonneg fun k hk => by
    --> k : Kpt;  hk : k ∈ Ks
    --> ⊢ 0 ≤ ∑ m ∈ Gs, disp (‖PP k m‖ ^ 2) * ‖FT (fun x => ↑(u x)) (PP k m)‖ ^ 2 + ∑ i ∈ range (nx * 2), 2 / vol * (km (i / 2) - delta) * ‖X k i‖ ^ 2 + …
    have hk := mem_range.1 (mem_product.1 hk).2
    --> hk : k.2 < nkt
    have a (r) : ∫ x, bloch k r x * u x = ∑ m ∈ Gs, OF k.2 r m * C k m := by
      simp only [bloch, sum_mul, mul_assoc]; rw [integral_finsetSum _ fun m _ => ((FT_intR t.int _).const_mul _).const_mul _]; simp only [integral_const_mul]; /-> ⊢ ∑ x ∈ Gs, ↑(OF k.2 r x) * (cis (↑(sg (k.1 1)) * angle x) * ∫ (a : Space), cis (-inner ℝ (PP k x) a) * ↑(u a)) = ∑ m ∈ Gs, ↑(OF k.2 r m) * C k m -/ rfl
    have b (m) : ‖FT (u ·) (PP k m)‖ = ‖C k m‖ := by simp [C]
    have n (z : ℂ) : ‖z‖ ^ 2 = z.re ^ 2 + z.im ^ 2 := by rw [Complex.sq_norm, Complex.normSq_apply]; /-> ⊢ z.re * z.re + z.im * z.im = z.re ^ 2 + z.im ^ 2 -/ ring
    simp only [a, b, PP_norm h, X, n, Complex.re_sum, Complex.im_sum, Complex.re_ofReal_mul, Complex.im_ofReal_mul, mul_add, sum_add_distrib]
    linarith [band h hk fun m => (C k m).re, band h hk fun m => (C k m).im]
  have card (s) : ((A s).card : ℝ) = 8 * nkt := by
    have k0 : ((fun _ => true, 0) : Kpt) ∈ Ks := by simp [Ks, n0]
    --> k0 : (fun x => true, 0) ∈ Ks
    exact Complex.ofReal_injective (by simpa using oA s _ k0 _ k0)
  have D {i} (hi : i < nx) : ∑ s, ∑ v ∈ A s, ‖∑ k ∈ Ks, ∑ m ∈ Gs, fhat i (PP k m) * cis (inner ℝ (PP k m) (site (v, s))) * FT (u ·) (PP k m)‖ ^ 2 = 16 * nkt * ∑ k ∈ Ks, (‖X k (i * 2)‖ ^ 2 + ‖X k (i * 2 + 1)‖ ^ 2) := by
    let e := flipSign i
    have he : ∀ k m, fhat i (PP k m) = e k * fhat i (mom k.2 m) := fhat_flip h hi
    let Z (s : Fin 2) (k : Kpt) : ℂ := e k * (X k (i * 2) + ((2 * (s : ℕ) - 1) * sg (k.1 1) : ℝ) * Complex.I * X k (i * 2 + 1))
    have hZ (s v k) : ∑ m ∈ Gs, fhat i (PP k m) * cis (inner ℝ (PP k m) (site (v, s))) * FT (u ·) (PP k m) = Z s k * cis (inner ℝ (gridp (mode k 0)) (site (v, s))) := by
      simp only [Z, X, mul_sum, ← sum_add_distrib, sum_mul]; sc! m
      --> m : Idx;  hm : m ∈ Gs
      --> ⊢ … = ↑(e k) * (↑(ff k.2 (i * 2) m) * C k m + ↑((2 * ↑↑s - 1) * ↑(sg (k.1 1))) * Complex.I * (↑(ff k.2 (i * 2 + 1) m) * C k m)) * …
      obtain ⟨q, hq⟩ : (2 : ℤ) ∣ sg (k.1 0) * (m.1 - ng 0) + sg (k.1 1) * (m.2.1 - ng 1) := by have := (mem_filter.1 hm).2; unfold sg; /-> this : (m.1 + m.2.1 + ng 0 + ng 1) % 2 = 0  ⊢ 2 ∣ (if k.1 0 = true then 1 else -1) * (↑m.1 - ↑(ng 0)) + (if k.1 1 = true then 1 else -1) * (↑m.2.1 - ↑(ng 1)) -/ split_ifs <;> omega
      have hq : (sg (k.1 0) * (m.1 - ng 0) + sg (k.1 1) * (m.2.1 - ng 1) : ℝ) = 2 * q := by exact_mod_cast hq
      have : inner ℝ (PP k m) (site (v, s)) = inner ℝ (gridp (mode k 0)) (site (v, s)) + sg (k.1 1) * angle m + (2 * (s : ℕ) - 1) * sg (k.1 1) * angle m
          + (sg (k.1 0) * (m.1 - ng 0) * v.1 + q * v.2.1 + (m.2.2 - ng 2) * (sg (k.1 2) * v.2.2 + (s : ℕ) * ((sg (k.1 2) - sg (k.1 1)) / 2)) : ℤ) * (2 * π) := by
        have w : (((sg (k.1 2) - sg (k.1 1)) / 2 : ℤ) : ℝ) = (sg (k.1 2) - sg (k.1 1)) / 2 := by unfold sg; /-> ⊢ ↑(((if k.1 2 = true then 1 else -1) - if k.1 1 = true then 1 else -1) / 2) = (↑(if k.1 2 = true then 1 else -1) - ↑(if k.1 1 = true then 1 else -1)) / 2 -/ split_ifs <;> norm_num
        have := sa_pos; have := sb_pos; have := sc_pos
        --> this✝¹ : 0 < sa;  this✝ : 0 < sb;  this : 0 < sc
        have hq : (q : ℝ) = (sg (k.1 0) * (m.1 - ng 0) + sg (k.1 1) * (m.2.1 - ng 1)) / 2 := by linarith
        simp [inner3, PP_split h, site, gint, edge, angle, w, hq]; field_simp; ring
      have tr : cis ((2 * (s : ℕ) - 1) * sg (k.1 1) * angle m) = cos (angle m) + ((2 * (s : ℕ) - 1) * sg (k.1 1) : ℝ) * Complex.I * sin (angle m) := by
        rw [cis, Complex.exp_mul_I, sg]; /-> ⊢ Complex.cos ↑((2 * ↑↑s - 1) * ↑(if k.1 1 = true then 1 else -1) * angle m) + Complex.sin ↑((2 * ↑↑s - 1) * ↑(if k.1 1 = true then 1 else -1) * angle m) * Complex.I = ↑(cos (angle m)) + ↑((2 * ↑↑s - 1) * ↑(if k.1 1 = true then 1 else -1)) * Complex.I * ↑(sin (angle m)) -/ fin_cases s <;> split_ifs <;> norm_num <;> ring
      rw [this, cis_add, cis_int, cis_add, cis_add, tr, he]
      --> ⊢ ↑(e k * fhat i (mom k.2 m)) * (… * cis (↑(sg (k.1 1)) * angle m) * (↑(cos (angle m)) + ↑((2 * ↑↑s - 1) * ↑(sg (k.1 1))) * Complex.I * ↑(sin (angle m))) * 1) * FT (fun x => ↑(u x)) (PP k m) = ↑(e k) * (↑(ff k.2 (i * 2) m) * C k m + ↑((2 * ↑↑s - 1) * ↑(sg (k.1 1))) * Complex.I * (↑(ff k.2 (i * 2 + 1) m) * C k m)) * cis (inner ℝ (gridp (mode k 0)) (site (v, s)))
      simp only [ff, C, show (i * 2 + 1) / 2 = i by omega, show i * 2 / 2 = i by omega, show i * 2 % 2 = 0 by omega, show (i * 2 + 1) % 2 ≠ 0 by omega, if_true, if_false, Complex.ofReal_mul]; ring
    have dft (s) : ∑ v ∈ A s, ‖∑ k ∈ Ks, Z s k * cis (inner ℝ (gridp (mode k 0)) (site (v, s)))‖ ^ 2 = ∑ k ∈ Ks, ‖Z s k‖ ^ 2 * (8 * nkt) := Complex.ofReal_injective <| by
      --> s : Fin 2
      --> ⊢ ↑(∑ v ∈ A s, ‖∑ k ∈ Ks, Z s k * cis (inner ℝ (gridp (mode k 0)) (site (v, s)))‖ ^ 2) = ↑(∑ k ∈ Ks, ‖Z s k‖ ^ 2 * (8 * ↑nkt))
      simp only [Complex.ofReal_sum, norm_sum_sq]; rw [sum_in2]; sc! k
      --> k : Kpt;  hk : k ∈ Ks
      --> ⊢ ∑ c ∈ Ks, ∑ a ∈ A s, Z s k * (starRingEnd ℂ) (Z s c) * cis (inner ℝ (gridp (mode k 0)) (site (a, s)) - inner ℝ (gridp (mode c 0)) (site (a, s))) = ↑(‖Z s k‖ ^ 2 * (8 * ↑nkt))
      simp +contextual only [← mul_sum, ← inner_sub_left, oA s k hk, apply_ite Complex.ofReal, Complex.ofReal_zero, mul_ite, mul_zero, sum_ite_eq, hk, if_true, Complex.mul_conj']; /-> ⊢ ↑‖Z s k‖ ^ 2 * ↑(8 * ↑nkt) = ↑(‖Z s k‖ ^ 2 * (8 * ↑nkt)) -/ simp
    simp only [hZ, dft]; rw [sum_comm, mul_sum]; sc! k
    --> k : Kpt;  hk : k ∈ Ks
    --> ⊢ ∑ x, ‖Z x k‖ ^ 2 * (8 * ↑nkt) = 16 * ↑nkt * (‖X k (i * 2)‖ ^ 2 + ‖X k (i * 2 + 1)‖ ^ 2)
    have e1 : ‖(e k : ℂ)‖ = 1 := by simpa using flipSign_abs i k
    simp only [Fin.sum_univ_two, Z, norm_mul (e k : ℂ), e1, one_mul, Complex.sq_norm, Complex.normSq_apply, sg]; split_ifs <;> norm_num <;> ring
  have O := sum_le_sum fun i (hi : i ∈ range nx) => sum_le_sum fun s (_ : s ∈ univ) => sum_le_sum fun v hv => overlap_modes h t f ((hA s v).1 hv) (mem_range.1 hi)
  --> O : ∑ i ∈ range nx, ∑ i_1, ∑ i_2 ∈ A i_1, (km i - delta) * (‖∑ k ∈ Ks, ∑ m ∈ Gs, ↑(fhat i (PP k m)) * cis (inner ℝ (PP k m) (site (i_2, i_1))) * FT (fun x => ↑(u x)) (PP k m)‖ ^ 2 / Vbox ^ 2) ≤ ∑ i ∈ range nx, ∑ i_1, ∑ i_2 ∈ A i_1, (km i * (∫ (x : Space), kfun i (x - site (i_2, i_1)) * u x) ^ 2 + (1 + 1 / delta) * (kerr i * ∫ (x : Space), u x ^ 2))
  have L : ∑ i ∈ range nx, ∑ s, ∑ v ∈ A s, (km i - delta) * (‖∑ k ∈ Ks, ∑ m ∈ Gs, fhat i (PP k m) * cis (inner ℝ (PP k m) (site (v, s))) * FT (u ·) (PP k m)‖ ^ 2 / Vbox ^ 2)
      = (∑ k ∈ Ks, ∑ i ∈ range (nx * 2), 2 / vol * (km (i / 2) - delta) * ‖X k i‖ ^ 2) / Vbox := by
    simp only [sum_range_mul]; rw [sum_comm (s := Ks), sum_div]; sc! i
    --> i : ℕ;  hi : i ∈ range nx
    --> ⊢ … = (∑ x ∈ Ks, ∑ b ∈ range 2, 2 / vol * (km ((i * 2 + b) / 2) - delta) * ‖X x (i * 2 + b)‖ ^ 2) / Vbox
    simp only [← mul_sum, ← sum_div]; rw [D (mem_range.1 hi)]; simp only [mul_sum, sum_div Ks]; sc! k
    --> k : Kpt;  hk : k ∈ Ks
    --> ⊢ (km i - delta) * (16 * ↑nkt * (‖X k (i * 2)‖ ^ 2 + ‖X k (i * 2 + 1)‖ ^ 2) / Vbox ^ 2) = (∑ b ∈ range 2, … * ‖X k (i * 2 + b)‖ ^ 2) / Vbox
    simp only [sum_range_succ, sum_range_zero, add_zero, show (i * 2 + 1) / 2 = i by omega, show i * 2 / 2 = i by omega, Vbox]; field_simp; /-> ⊢ (km i - delta) * 16 * … = 8 * (vol * 0 + (km i - delta) * ‖X k (i * 2)‖ ^ 2 * 2 + (km i - delta) * ‖X k (i * 2 + 1)‖ ^ 2 * 2) -/ ring
  have E : ∑ i ∈ range nx, kerr i ≤ defect := by
    have a : ∑ i ∈ range nx, ∑ k ∈ Ks, ∑ m ∈ Gs, fhat i (PP k m) ^ 2 = Vbox * (ktrace / vol) := by
      rw [show Vbox * (ktrace / vol) = 8 * ∑ k ∈ range nkt, ∑ i ∈ range (nx * 2), gall k 1 i i by rw [Vbox, ktrace]; field_simp, ← sum_Ks, sum_comm]; sc! k
      --> k : Kpt;  hk : k ∈ Ks
      --> ⊢ ∑ x ∈ range nx, ∑ m ∈ Gs, fhat x (PP k m) ^ 2 = ∑ i ∈ range (nx * 2), gall k.2 1 i i
      rw [sum_range_mul]; sc! i; rw [mem_range] at hi
      --> i : ℕ;  hi : i < nx
      --> ⊢ ∑ m ∈ Gs, fhat i (PP k m) ^ 2 = ∑ b ∈ range 2, gall k.2 1 (i * 2 + b) (i * 2 + b)
      rw [sum_range_succ, sum_range_one, gall_eq h _ one_lt_two (by omega) (by omega), gall_eq h _ one_lt_two (by omega) (by omega), ← sum_add_distrib]; sc! m
      --> m : Idx;  hm : m ∈ Gs
      --> ⊢ fhat i (PP k m) ^ 2 = wgt 1 (‖mom k.2 m‖ ^ 2) * ff k.2 (i * 2 + 0) m * ff k.2 (i * 2 + 0) m + wgt 1 (‖mom k.2 m‖ ^ 2) * ff k.2 (i * 2 + 1) m * ff k.2 (i * 2 + 1) m
      have : fhat i (PP k m) ^ 2 = fhat i (mom k.2 m) ^ 2 := by rw [fhat_flip h hi, mul_pow, ← sq_abs, flipSign_abs, one_pow, one_mul]
      simp only [this, wgt, ff, add_zero, show (i * 2 + 1) / 2 = i by omega, show i * 2 / 2 = i by omega, show i * 2 % 2 = 0 by omega, show (i * 2 + 1) % 2 ≠ 0 by omega, if_true, if_false, one_ne_zero]
      --> ⊢ fhat i (mom k.2 m) ^ 2 = 1 * (fhat i (mom k.2 m) * cos (angle m)) * (fhat i (mom k.2 m) * cos (angle m)) + 1 * (fhat i (mom k.2 m) * sin (angle m)) * (fhat i (mom k.2 m) * sin (angle m))
      linear_combination -fhat i (mom k.2 m) ^ 2 * sin_sq_add_cos_sq (angle m)
    have g : (Gs.card : ℝ) ≤ (2 * ng 0 + 1) * (2 * ng 1 + 1) * (2 * ng 2 + 1) := by exact_mod_cast (card_filter_le _ _).trans (by simp [Gbox, mul_assoc])
    have k0 := h.f_vacuum.2.1
    --> k0 : 0 < kappa
    refine le_trans (le_of_eq ?_) (add_le_add (le_refl (knorm - (1 - kappa) * ktrace / vol)) (div_le_div_of_nonneg_right (mul_le_mul_of_nonneg_left g (by positivity)) (by positivity)))
    --> ⊢ ∑ i ∈ range nx, kerr i = knorm - (1 - kappa) * ktrace / vol + (∑ i ∈ range nx, ktail i ^ 2) * ↑(#Gs) / (kappa * vol)
    simp only [kerr, sum_sub_distrib, ← sum_div, ← mul_sum _ _ (1 - kappa), a, sum_const, nsmul_eq_mul, ← knorm.eq_1]
    --> ⊢ knorm - ((1 - kappa) * (Vbox * (ktrace / vol)) - (∑ i ∈ range nx, ↑(#Ks) * (↑(#Gs) * ktail i ^ 2)) / kappa) / Vbox = …
    simp only [← mul_sum, ← sum_div]; simp [Ks, Vbox]; field_simp; /-> ⊢ knorm * kappa * vol - (kappa * (1 - kappa) * ktrace - ↑(#Gs) * ∑ x ∈ range nx, ktail x ^ 2) = kappa * (knorm * vol - (1 - kappa) * ktrace) + ↑(#Gs) * ∑ x ∈ range nx, ktail x ^ 2 -/ ring
  rw [L] at O; simp only [sum_add_distrib, sum_const, nsmul_eq_mul, card, card_univ, Fintype.card_fin] at O B
  --> O : (∑ k ∈ Ks, ∑ i ∈ range (nx * 2), 2 / vol * (km (i / 2) - delta) * ‖X k i‖ ^ 2) / Vbox ≤ ∑ x ∈ range nx, ∑ x_1, ∑ x_2 ∈ A x_1, km x * (∫ (x_3 : Space), kfun x (x_3 - site (x_2, x_1)) * u x_3) ^ 2 + ∑ x ∈ range nx, ↑2 * (8 * ↑nkt * ((1 + 1 / delta) * (kerr x * ∫ (x : Space), u x ^ 2)))
  --> B : 0 ≤ ∑ x ∈ Ks, ∑ m ∈ Gs, disp (‖PP x m‖ ^ 2) * ‖FT (fun x => ↑(u x)) (PP x m)‖ ^ 2 + ∑ x ∈ Ks, ∑ i ∈ range (nx * 2), 2 / vol * (km (i / 2) - delta) * ‖X x i‖ ^ 2 + ∑ x ∈ Ks, ∑ r ∈ range (nocc x.2), ‖∫ (x_1 : Space), bloch x r x_1 * ↑(u x_1)‖ ^ 2
  rw [sum_comm (s := range nx)] at O; simp only [sum_comm (s := range nx) (t := A _)] at O; simp only [← mul_sum, ← sum_mul] at O
  --> O : … ≤ ∑ x, ∑ y ∈ A x, ∑ x_1 ∈ range nx, km x_1 * (∫ (x_2 : Space), kfun x_1 (x_2 - site (y, x)) * u x_2) ^ 2 + ↑2 * (8 * ↑nkt * ((1 + 1 / delta) * ((∑ i ∈ range nx, kerr i) * ∫ (x : Space), u x ^ 2)))
  rw [sum_image inj.injOn, sum_sigma]; simp only [sepform, Function.Embedding.coeFn_mk, Etrunc]
  --> ⊢ (mu - (1 + 1 / delta) * (16 * ↑nkt) * defect) * ∫ (x : Space), u x ^ 2 ≤ … + ∑ x, ∑ s ∈ A x, ∑ x_1 ∈ range nx, km x_1 * (∫ (x_2 : Space), kfun x_1 (x_2 - site (s, x)) * u x_2) ^ 2 + …
  have K := (div_le_iff₀' V).2 (kinetic_modes h t f); have B := div_nonneg B V.le; rw [add_div, add_div] at B
  --> K : (∑ k ∈ Ks, ∑ m ∈ Gs, disp (‖PP k m‖ ^ 2) * ‖FT (fun x => ↑(u x)) (PP k m)‖ ^ 2) / Vbox ≤ ((1 - eta) / 2 * ∫ (x : Space), grad2 u x) - mu * ∫ (x : Space), u x ^ 2
  --> B : 0 ≤ (∑ x ∈ Ks, …) / Vbox + (∑ x ∈ Ks, …) / Vbox + (∑ x ∈ Ks, …) / Vbox
  have d0 := h.f_vacuum.1
  --> d0 : 0 < delta
  have E := mul_le_mul_of_nonneg_left E (by positivity : 0 ≤ 16 * nkt * (1 + 1 / delta) * ∫ x, u x ^ 2)
  --> E : (16 * ↑nkt * (1 + 1 / delta) * ∫ (x : Space), u x ^ 2) * ∑ i ∈ range nx, kerr i ≤ (16 * ↑nkt * (1 + 1 / delta) * ∫ (x : Space), u x ^ 2) * defect
  push_cast at O; /-> O : (∑ k ∈ Ks, ∑ i ∈ range (nx * 2), 2 / vol * (km (i / 2) - delta) * ‖X k i‖ ^ 2) / Vbox ≤ ∑ x, ∑ y ∈ A x, ∑ x_1 ∈ range nx, km x_1 * (∫ (x_2 : Space), kfun x_1 (x_2 - site (y, x)) * u x_2) ^ 2 + 2 * (8 * ↑nkt * ((1 + 1 / delta) * ((∑ i ∈ range nx, kerr i) * ∫ (x : Space), u x ^ 2))) -/ linarith

end Be
end

/-! Cutting space into supercells, and the one-body inequality for a finite block. -/
noncomputable section
namespace Be
open MeasureTheory Finset Real Numerics

lemma exists_step : ∃ s s' : ℝ → ℝ, Continuous s' ∧ (∀ t, HasDerivAt s (s' t) t) ∧ (∀ t, |s' t| ≤ 1.6) ∧ (∀ t ≤ 0, s t = 0 ∧ s' t = 0) ∧ ∀ t, 1 ≤ t → s t = π / 2 ∧ s' t = 0 := by
  let g (t : ℝ) := 101 / 200 * π * max 0 (1 - (2 * t - 1) ^ 100)
  have c : Continuous g := by fun_prop
  have ev : Even 100 := by decide
  have z {t : ℝ} (h : t ≤ 0 ∨ 1 ≤ t) : g t = 0 := by
    simp only [g]; rw [max_eq_left, mul_zero]; rw [sub_nonpos, ← ev.pow_abs]; /-> ⊢ 1 ≤ |2 * t - 1| ^ 100 -/ exact one_le_pow₀ (le_abs.2 (h.symm.imp (fun _ => by linarith) fun _ => by linarith))
  refine ⟨fun t => ∫ x in (0 : ℝ)..t, g x, g, c, fun t => (c.integral_hasStrictDerivAt 0 t).hasDerivAt, fun t => ?_, fun t h => ⟨?_, z (.inl h)⟩, fun t h => ⟨?_, z (.inr h)⟩⟩
  --> t : ℝ  ⊢ |g t| ≤ 1.6
  · rw [abs_of_nonneg (by positivity)]
    --> ⊢ g t ≤ 1.6
    exact (mul_le_of_le_one_right (by positivity) (max_le zero_le_one (sub_le_self _ (ev.pow_nonneg _)))).trans (by linarith [pi_lt_d2])
  --> t : ℝ;  h : t ≤ 0  ⊢ (fun t => ∫ (x : ℝ) in 0..t, g x) t = 0
  · exact (intervalIntegral.integral_congr fun x hx => z (.inl (Set.uIcc_of_ge h ▸ hx).2)).trans (by simp)
  --> t : ℝ;  h : 1 ≤ t  ⊢ (fun t => ∫ (x : ℝ) in 0..t, g x) t = π / 2
  · dsimp only
    --> ⊢ ∫ (x : ℝ) in 0..t, g x = π / 2
    rw [← intervalIntegral.integral_add_adjacent_intervals (c.intervalIntegrable 0 1) (c.intervalIntegrable 1 t), intervalIntegral.integral_congr (a := 1) fun x hx => z (.inr (Set.uIcc_of_le h ▸ hx).1),
      intervalIntegral.integral_congr (a := 0) (g := fun t => 101 / 200 * π * (1 - (2 * t - 1) ^ 100)) fun x hx => by
        --> x : ℝ;  hx : x ∈ Set.uIcc 0 1  ⊢ g x = (fun t => 101 / 200 * π * (1 - (2 * t - 1) ^ 100)) x
        rw [Set.uIcc_of_le zero_le_one] at hx; simp only [g]; rw [max_eq_right]; rw [sub_nonneg, ← ev.pow_abs]; /-> hx : x ∈ Set.Icc 0 1  ⊢ |2 * x - 1| ^ 100 ≤ 1 -/ exact pow_le_one₀ (abs_nonneg _) (abs_le.2 ⟨by linarith [hx.1], by linarith [hx.2]⟩),
      intervalIntegral.integral_const_mul, intervalIntegral.integral_comp_mul_sub (fun x => 1 - x ^ 100) two_ne_zero, intervalIntegral.integral_sub (by simp) (by simp)]
    --> ⊢ 101 / 200 * π * 2⁻¹ • ((∫ (x : ℝ) in 2 * 0 - 1..2 * 1 - 1, 1) - ∫ (x : ℝ) in 2 * 0 - 1..2 * 1 - 1, x ^ 100) + ∫ (x : ℝ) in 1..t, 0 = π / 2
    norm_num; /-> ⊢ 101 / 200 * π * (100 / 101) = π / 2 -/ ring

/-- A partition of the line into `M` pieces, of which those that meet `[-B, B]` have half-width `w`. -/
structure Cuts (w B : ℝ) (M : ℕ) (t : ℕ → ℝ → ℝ) : Prop where
  diff : ∀ m, ContDiff ℝ 1 (t m)
  first : ∀ x, t 0 x = π / 2
  last : ∀ x, t M x = 0
  ord : ∀ m k, m < k → ∀ x, t m x = π / 2 ∨ t k x = 0
  one : ∀ x, ∑ m ∈ range M, (sin (t m x) * cos (t (m + 1) x)) ^ 2 = 1
  ims : ∀ x a b, ∑ m ∈ range M, (sin (t m x) * cos (t (m + 1) x) * a + deriv (fun x => sin (t m x) * cos (t (m + 1) x)) x * b) ^ 2 ≤ a ^ 2 + (1.6 / w) ^ 2 * b ^ 2
  small : ∀ m x, |x| ≤ B → sin (t m x) * cos (t (m + 1) x) ≠ 0 → ∃ c, ∀ y, sin (t m y) * cos (t (m + 1) y) ≠ 0 → |y - c| ≤ w

lemma exists_cuts {w : ℝ} (hw : 0 < w) (B : ℝ) : ∃ M t, Cuts w B M t := by
  obtain ⟨s, s', c, d, b, s0, s1⟩ := exists_step
  --> s s' : ℝ → ℝ;  c : Continuous s';  d : ∀ (t : ℝ), HasDerivAt s (s' t) t;  b : ∀ (t : ℝ), |s' t| ≤ 1.6
  --> s0 : ∀ t ≤ 0, s t = 0 ∧ s' t = 0;  s1 : ∀ (t : ℝ), 1 ≤ t → s t = π / 2 ∧ s' t = 0
  obtain ⟨M, hM⟩ := exists_nat_ge (2 * B / w + 2)
  --> M : ℕ;  hM : 2 * B / w + 2 ≤ ↑M
  let z (x : ℝ) := (x + B) / w + 2
  let t (m : ℕ) (x : ℝ) := if m = 0 then π / 2 else if m ≤ M then s (z x - m) else 0
  let t' (m : ℕ) (x : ℝ) := if m = 0 then 0 else if m ≤ M then s' (z x - m) / w else 0
  have D (m x) : HasDerivAt (t m) (t' m x) x := by
    simp only [t, t']; split_ifs; /-> h✝ : m = 0  ⊢ HasDerivAt (fun x => π / 2) 0 x -/ · exact hasDerivAt_const _ _
    --> h✝¹ : ¬m = 0;  h✝ : m ≤ M  ⊢ HasDerivAt (fun x => s (z x - ↑m)) (s' (z x - ↑m) / w) x
    · exact ((d _).comp x (((((hasDerivAt_id' x).add_const B).div_const w).add_const 2).sub_const (m : ℝ))).congr_deriv (mul_one_div _ _)
    --> h✝¹ : ¬m = 0;  h✝ : ¬m ≤ M  ⊢ HasDerivAt (fun x => 0) 0 x
    · exact hasDerivAt_const _ _
  have up {m x} (h : m = 0 ∨ m ≤ M ∧ (m + 1 : ℝ) ≤ z x) : t m x = π / 2 ∧ t' m x = 0 := by
    by_cases e : m = 0; /-> e : m = 0 -/ · simp [t, t', e]
    --> e : ¬m = 0
    obtain ⟨a, b⟩ := h.resolve_left e; /-> a : m ≤ M;  b : ↑m + 1 ≤ z x -/ simp [t, t', e, a, s1 (z x - m) (by linarith)]
  have lo {m x} (e : m ≠ 0) (h : m ≤ M → z x ≤ m) : t m x = 0 ∧ t' m x = 0 := by
    by_cases a : m ≤ M; /-> a : m ≤ M -/ · simp [t, t', e, a, s0 (z x - m) (by linarith [h a])]
    --> a : ¬m ≤ M
    simp [t, t', e, a]
  have ord {m k} (h : m < k) (x) : (t m x = π / 2 ∧ t' m x = 0) ∨ t k x = 0 ∧ t' k x = 0 := by
    have : (m + 1 : ℝ) ≤ k := by exact_mod_cast h
    by_cases a : k ≤ M → z x ≤ k; /-> a : k ≤ M → z x ≤ ↑k -/ · exact .inr (lo (by omega) a)
    --> a : ¬(k ≤ M → z x ≤ ↑k)
    rw [Classical.not_imp, not_le] at a; /-> a : k ≤ M ∧ ↑k < z x -/ exact .inl (up (.inr ⟨by omega, by linarith⟩))
  have sum (x a b K) : ∑ m ∈ range K, (sin (t m x) * cos (t (m + 1) x) * a + deriv (fun x => sin (t m x) * cos (t (m + 1) x)) x * b) ^ 2
      + (sin (t K x) * a + cos (t K x) * t' K x * b) ^ 2 = a ^ 2 + (∑ m ∈ range (K + 1), t' m x ^ 2) * b ^ 2 := by
    induction K with
    --> ⊢ ∑ m ∈ range 0, … + (sin (t 0 x) * a + cos (t 0 x) * t' 0 x * b) ^ 2 = a ^ 2 + (∑ m ∈ range (0 + 1), t' m x ^ 2) * b ^ 2
    | zero => simp [t, t']
    | succ K ih =>
      --> ih : ∑ m ∈ range K, (sin (t m x) * cos (t (m + 1) x) * a + deriv (fun x => sin (t m x) * cos (t (m + 1) x)) x * b) ^ 2 + (sin (t K x) * a + cos (t K x) * t' K x * b) ^ 2 = a ^ 2 + (∑ m ∈ range (K + 1), t' m x ^ 2) * b ^ 2
      --> ⊢ ∑ m ∈ range (K + 1), … + (sin (t (K + 1) x) * a + cos (t (K + 1) x) * t' (K + 1) x * b) ^ 2 = a ^ 2 + (∑ m ∈ range (K + 1 + 1), t' m x ^ 2) * b ^ 2
      rw [sum_range_succ, sum_range_succ _ (K + 1), ((D K x).sin.fun_mul (D (K + 1) x).cos).deriv, eq_sub_of_add_eq ih]
      --> ⊢ a ^ 2 + (∑ m ∈ range (K + 1), t' m x ^ 2) * b ^ 2 - (sin (t K x) * a + cos (t K x) * t' K x * b) ^ 2 + (sin (t K x) * cos (t (K + 1) x) * a + (cos (t K x) * t' K x * cos (t (K + 1) x) + sin (t K x) * (-sin (t (K + 1) x) * t' (K + 1) x)) * b) ^ 2 + … = a ^ 2 + (∑ x_1 ∈ range (K + 1), t' x_1 x ^ 2 + t' (K + 1) x ^ 2) * b ^ 2
      rcases ord K.lt_succ_self x with ⟨e, f⟩ | ⟨e, f⟩ <;> simp only [e, f, sin_pi_div_two, cos_pi_div_two, sin_zero, cos_zero]
      --> e : t K x = π / 2;  f : t' K x = 0
      --> ⊢ … - (1 * a + 0 * 0 * b) ^ 2 + (1 * cos (t (K + 1) x) * a + (0 * 0 * cos (t (K + 1) x) + 1 * (-sin (t (K + 1) x) * t' (K + 1) x)) * b) ^ 2 + … = a ^ 2 + (∑ m ∈ range (K + 1), t' m x ^ 2 + t' (K + 1) x ^ 2) * b ^ 2
      · linear_combination (a ^ 2 + t' (K + 1) x ^ 2 * b ^ 2) * sin_sq_add_cos_sq (t (K + 1) x)
      --> e : t K.succ x = 0;  f : t' K.succ x = 0
      --> ⊢ … + (sin (t K x) * 1 * a + (cos (t K x) * t' K x * 1 + sin (t K x) * (-0 * 0)) * b) ^ 2 + (0 * a + 1 * 0 * b) ^ 2 = a ^ 2 + (∑ m ∈ range (K + 1), t' m x ^ 2 + 0 ^ 2) * b ^ 2
      · ring
  have la (x) := lo (m := M + 1) (x := x) (by omega) (by omega)
  --> la : ∀ (x : ℝ), t (M + 1) x = 0 ∧ t' (M + 1) x = 0
  refine ⟨M + 1, t, fun m => contDiff_one_iff_deriv.2 ⟨fun x => (D m x).differentiableAt, ?_⟩, fun x => if_pos rfl, fun x => (la x).1, fun m k h x => (ord h x).imp And.left And.left,
    fun x => by simpa [la x] using sum x 1 0 (M + 1), fun x p q => ?_, fun m x hx n => ?_⟩
  --> m : ℕ  ⊢ Continuous (deriv (t m))
  · rw [funext fun x => (D m x).deriv]; simp only [t']; /-> ⊢ Continuous fun x => if m = 0 then 0 else if m ≤ M then s' (z x - ↑m) / w else 0 -/ split_ifs <;> fun_prop
  --> x p q : ℝ
  --> ⊢ ∑ m ∈ range (M + 1), (sin (t m x) * cos (t (m + 1) x) * p + deriv (fun x => sin (t m x) * cos (t (m + 1) x)) x * q) ^ 2 ≤ p ^ 2 + (1.6 / w) ^ 2 * q ^ 2
  · refine (le_add_of_nonneg_right (sq_nonneg _)).trans ((sum x p q (M + 1)).trans_le ?_); gcongr
    --> ⊢ ∑ m ∈ range (M + 1 + 1), t' m x ^ 2 ≤ (1.6 / w) ^ 2
    by_cases e : ∃ m ∈ range (M + 1 + 1), t' m x ≠ 0
    --> e : ∃ m ∈ range (M + 1 + 1), t' m x ≠ 0
    · obtain ⟨m, hm, e⟩ := e
      --> m : ℕ;  hm : m ∈ range (M + 1 + 1);  e : t' m x ≠ 0
      rw [sum_eq_single_of_mem m hm fun k _ n => by rcases n.lt_or_gt with l | l <;> rcases ord l x with o | o <;> first | exact (e o.2).elim | simp [o.2]]
      --> ⊢ t' m x ^ 2 ≤ (1.6 / w) ^ 2
      simp only [t'] at e ⊢; split_ifs at e ⊢ <;> try exact (e rfl).elim
      --> h✝¹ : ¬m = 0;  h✝ : m ≤ M;  e : s' (z x - ↑m) / w ≠ 0  ⊢ (s' (z x - ↑m) / w) ^ 2 ≤ (1.6 / w) ^ 2
      rw [div_pow, div_pow, ← sq_abs]; gcongr; /-> ⊢ |s' (z x - ↑m)| ≤ 1.6 -/ exact b _
    --> e : ¬∃ m ∈ range (M + 1 + 1), t' m x ≠ 0
    · rw [sum_eq_zero fun m hm => by by_contra k; exact e ⟨m, hm, by simpa using k⟩]; /-> ⊢ 0 ≤ (1.6 / w) ^ 2 -/ positivity
  --> m : ℕ;  x : ℝ;  hx : |x| ≤ B;  n : sin (t m x) * cos (t (m + 1) x) ≠ 0
  --> ⊢ ∃ c, ∀ (y : ℝ), sin (t m y) * cos (t (m + 1) y) ≠ 0 → |y - c| ≤ w
  · have key (y) (n : sin (t m y) * cos (t (m + 1) y) ≠ 0) : (m ≠ 0 → m ≤ M ∧ m < z y) ∧ (m + 1 ≤ M → z y < m + 2) := by
      refine ⟨fun e => ?_, fun e => ?_⟩ <;> by_contra! k <;> apply n
      --> e : m ≠ 0;  k : m ≤ M → z y ≤ ↑m  ⊢ sin (t m y) * cos (t (m + 1) y) = 0
      · simp [(lo e k).1]
      --> e : m + 1 ≤ M;  k : ↑m + 2 ≤ z y  ⊢ sin (t m y) * cos (t (m + 1) y) = 0
      · simp [(up (m := m + 1) (x := y) (.inr ⟨e, by push_cast; linarith⟩)).1]
    obtain ⟨x0, x1⟩ := abs_le.1 hx
    --> x0 : -B ≤ x;  x1 : x ≤ B
    have z0 : 2 ≤ z x := le_add_of_nonneg_left (div_nonneg (by linarith) hw.le)
    have z1 : z x ≤ M := le_trans (by simp only [z]; gcongr; linarith) hM
    have m0 : m ≠ 0 := by rintro rfl; have := (key x n).2 (by rify; linarith); simp at this; /-> n : sin (t 0 x) * cos (t (0 + 1) x) ≠ 0;  key : ∀ (y : ℝ), sin (t 0 y) * cos (t (0 + 1) y) ≠ 0 → (0 ≠ 0 → 0 ≤ M ∧ ↑0 < z y) ∧ (0 + 1 ≤ M → z y < ↑0 + 2);  this : z x < 2  ⊢ False -/ linarith
    have m1 : m < M := by rify; /-> ⊢ ↑m < ↑M -/ linarith [((key x n).1 m0).2]
    refine ⟨(m - 1) * w - B, fun y k => ?_⟩
    --> y : ℝ;  k : sin (t m y) * cos (t (m + 1) y) ≠ 0  ⊢ |y - ((↑m - 1) * w - B)| ≤ w
    have a := ((key y k).1 m0).2; have b := (key y k).2 m1
    --> a : ↑m < z y;  b : z y < ↑m + 2
    have : y = (z y - 2) * w - B := by simp only [z]; field_simp; /-> ⊢ y = y + B + w * 2 - w * 2 - B -/ ring
    rw [abs_le]; /-> ⊢ -w ≤ y - ((↑m - 1) * w - B) ∧ y - ((↑m - 1) * w - B) ≤ w -/ constructor <;> nlinarith

lemma Test.mul {χ u : Space → ℝ} (t : Test u) (c : ContDiff ℝ 1 χ) : Test fun x => χ x * u x := ⟨c.mul t.diff, t.supp.mul_left⟩
def slab (t : ℕ → ℝ → ℝ) (d : Fin 3) (m : ℕ) (x : Space) : ℝ := sin (t m (x d)) * cos (t (m + 1) (x d))
lemma slab_diff {w B M t} (c : Cuts w B M t) (d m) : ContDiff ℝ 1 (slab t d m) := by have := c.diff m; have := c.diff (m + 1); unfold slab; /-> this✝ : ContDiff ℝ 1 (t m);  this : ContDiff ℝ 1 (t (m + 1))  ⊢ ContDiff ℝ 1 fun x => sin (t m (x.ofLp d)) * cos (t (m + 1) (x.ofLp d)) -/ fun_prop
lemma slab_bm {w B M t} (c : Cuts w B M t) (d m) : BM (slab t d m) :=
  ⟨(slab_diff c d m).continuous.measurable, 1, fun x => by rw [slab, abs_mul]; /-> ⊢ |sin (t m (x.ofLp d))| * |cos (t (m + 1) (x.ofLp d))| ≤ 1 -/ exact mul_le_one₀ (abs_sin_le_one _) (abs_nonneg _) (abs_cos_le_one _)⟩

/-- A partition of space, which is fine in the directions `D`. -/
structure Parts (B : ℝ) (D : Finset (Fin 3)) {ι : Type} (s : Finset ι) (χ : ι → Space → ℝ) : Prop where
  diff : ∀ i, ContDiff ℝ 1 (χ i)
  bm : ∀ i, BM (χ i)
  one : ∀ x, ∑ i ∈ s, χ i x ^ 2 = 1
  ims : ∀ u, ContDiff ℝ 1 u → ∀ x, ∑ i ∈ s, grad2 (fun x => χ i x * u x) x ≤ grad2 u x + (∑ d ∈ D, (1.6 / ramp d) ^ 2) * u x ^ 2
  small : ∀ i x, ‖x‖ ≤ B → χ i x ≠ 0 → ∀ d ∈ D, ∃ c, ∀ y, χ i y ≠ 0 → |y d - c| ≤ ramp d
  ok : ∀ n R b, Ok n R b s χ

lemma exists_parts (h : Facts) (B D) : ∃ (ι : Type) (s : Finset ι) (χ : ι → Space → ℝ), Parts B D s χ := by
  induction D using Finset.induction_on with
  --> ⊢ ∃ ι s χ, Parts B ∅ s χ
  | empty => exact ⟨Unit, univ, fun _ _ => 1, fun _ => contDiff_const, fun _ => .const 1, by simp, by simp, by simp, fun n R b ψ st => by simpa using atom_bound h st R b⟩
  | insert d D hd ih =>
    --> d : Fin 3;  hd : d ∉ D;  ih : ∃ ι s χ, Parts B D s χ  ⊢ ∃ ι s χ, Parts B (insert d D) s χ
    obtain ⟨ι, s, χ, p⟩ := ih; obtain ⟨M, t, c⟩ := exists_cuts (h.f_vacuum.2.2.2.1 d d.2) B
    --> ι : Type;  s : Finset ι;  χ : ι → Space → ℝ;  p : Parts B D s χ;  M : ℕ;  t : ℕ → ℝ → ℝ
    --> c : Cuts (ramp ↑d) B M t
    refine ⟨ι × ℕ, s ×ˢ range M, fun i x => χ i.1 x * slab t d i.2 x, fun i => (p.diff _).mul (slab_diff c _ _), fun i => (p.bm _).mul (slab_bm c _ _),
      fun x => by simp only [sum_product, mul_pow (χ _ _), ← mul_sum, slab, c.one, mul_one, p.one], fun u hu x => ?_, fun i x hx n e he => ?_,
      fun n R b => (p.ok n R b).cuts p.bm (Vloc_cont h R b) (t := fun m x => t m (x d)) (fun m => (c.diff m).continuous.comp (by fun_prop)) (fun _ => c.first _) (fun _ => c.last _) fun m k l _ => c.ord m k l _⟩
    --> u : Space → ℝ;  hu : ContDiff ℝ 1 u;  x : Space
    --> ⊢ ∑ i ∈ s ×ˢ range M, grad2 (fun x => χ i.1 x * slab t d i.2 x * u x) x ≤ grad2 u x + (∑ d ∈ insert d D, (1.6 / ramp ↑d) ^ 2) * u x ^ 2
    · have key {v : Space → ℝ} (hv : ContDiff ℝ 1 v) : ∑ m ∈ range M, grad2 (fun x => slab t d m x * v x) x ≤ grad2 v x + (1.6 / ramp d) ^ 2 * v x ^ 2 := by
        have e (m) (y : Space) : fderiv ℝ (fun x => slab t d m x * v x) x y = slab t d m x * fderiv ℝ v x y + deriv (fun x => sin (t m x) * cos (t (m + 1) x)) (x d) * (y d * v x) := by
          have a := (((c.diff m).sin.mul (c.diff (m + 1)).cos).differentiable one_ne_zero (x d)).hasDerivAt.comp_hasFDerivAt x (EuclideanSpace.proj d : Space →L[ℝ] ℝ).hasFDerivAt
          --> a : HasFDerivAt ((fun x => sin (t m x) * cos (t (m + 1) x)) ∘ ⇑(EuclideanSpace.proj d)) (deriv (fun x => sin (t m x) * cos (t (m + 1) x)) (x.ofLp d) • EuclideanSpace.proj d) x
          have b : HasFDerivAt (fun x => slab t d m x * v x) _ x := a.fun_mul (hv.differentiable one_ne_zero x).hasFDerivAt
          --> b : HasFDerivAt (fun x => slab t d m x * v x) (((fun x => sin (t m x) * cos (t (m + 1) x)) ∘ ⇑(EuclideanSpace.proj d)) x • fderiv ℝ v x + v x • deriv (fun x => sin (t m x) * cos (t (m + 1) x)) (x.ofLp d) • EuclideanSpace.proj d) x
          rw [b.fderiv]; simp [slab]; /-> ⊢ v x * (… * y.ofLp d) = deriv (fun x => sin (t m x) * cos (t (m + 1) x)) (x.ofLp d) * (y.ofLp d * v x) -/ ring
        simp only [grad2, e]; rw [sum_comm]; refine (sum_le_sum fun k _ => c.ims _ _ _).trans_eq ?_
        --> ⊢ ∑ i, ((fderiv ℝ v x) (EuclideanSpace.single i 1) ^ 2 + (1.6 / ramp ↑d) ^ 2 * ((EuclideanSpace.single i 1).ofLp d * v x) ^ 2) = ∑ k, (fderiv ℝ v x) (EuclideanSpace.single k 1) ^ 2 + (1.6 / ramp ↑d) ^ 2 * v x ^ 2
        simp [sum_add_distrib]
      simp only [sum_product, mul_comm (χ _ _) (slab _ _ _ _), mul_assoc]
      --> ⊢ ∑ x_1 ∈ s, ∑ x_2 ∈ range M, grad2 (fun x => slab t d x_2 x * (χ x_1 x * u x)) x ≤ …
      refine (sum_le_sum fun i _ => key ((p.diff i).mul hu)).trans ?_
      --> ⊢ ∑ i ∈ s, (grad2 (fun x => χ i x * u x) x + (1.6 / ramp ↑d) ^ 2 * (χ i x * u x) ^ 2) ≤ …
      simp only [sum_add_distrib, mul_pow, ← mul_sum, ← sum_mul, p.one, sum_insert hd]; /-> ⊢ ∑ x_1 ∈ s, grad2 (fun x => χ x_1 x * u x) x + (1.6 / ramp ↑d) ^ 2 * (1 * u x ^ 2) ≤ grad2 u x + ((1.6 / ramp ↑d) ^ 2 + ∑ d ∈ D, (1.6 / ramp ↑d) ^ 2) * u x ^ 2 -/ linarith [p.ims u hu x]
    --> i : ι × ℕ;  x : Space;  hx : ‖x‖ ≤ B;  n : χ i.1 x * slab t d i.2 x ≠ 0;  e : Fin 3
    --> he : e ∈ insert d D  ⊢ ∃ c, ∀ (y : Space), χ i.1 y * slab t d i.2 y ≠ 0 → |y.ofLp e - c| ≤ ramp ↑e
    · rcases mem_insert.1 he with rfl | he
      --> hd : e ∉ D;  c : Cuts (ramp ↑e) B M t;  n : χ i.1 x * slab t e i.2 x ≠ 0;  he : e ∈ insert e D
      --> ⊢ ∃ c, ∀ (y : Space), χ i.1 y * slab t e i.2 y ≠ 0 → |y.ofLp e - c| ≤ ramp ↑e
      · exact (c.small i.2 (x e) ((coord_le _ _).trans hx) (right_ne_zero_of_mul n)).imp fun _ H y k => H _ (right_ne_zero_of_mul k)
      --> he : e ∈ D
      · exact (p.small i.1 x hx (left_ne_zero_of_mul n) e he).imp fun _ H y k => H _ (left_ne_zero_of_mul k)

lemma Test.pot {u} (t : Test u) (R : Space) : Integrable fun x => Va ‖x - R‖ * u x ^ 2 := by
  have cu := t.diff.continuous
  --> cu : Continuous u
  obtain ⟨L, hL⟩ := t.supp.isBounded.subset_ball R
  --> L : ℝ;  hL : tsupport u ⊆ Metric.ball R L
  refine (((cut_int (f := fun x => gs 8 (‖x‖ ^ 2) * u (x + R) ^ 2) (by fun_prop) L).sub' ((BM.cut (f := fun x => Zn * cerf (t0 + sig) ‖x‖ * u (x + R) ^ 2) (by fun_prop) L).mul_int (inv_norm_int L))).comp_sub_right R).congr (.of_forall fun x => ?_)
  --> x : Space
  --> ⊢ (fun t => (if ‖t - R‖ < L then gs 8 (‖t - R‖ ^ 2) * u (t - R + R) ^ 2 else 0) - (if ‖t - R‖ < L then ↑Zn * cerf (t0 + sig) ‖t - R‖ * u (t - R + R) ^ 2 else 0) * if ‖t - R‖ < L then 1 / ‖t - R‖ else 0) x = (fun x => Va ‖x - R‖ * u x ^ 2) x
  simp only [sub_add_cancel]; split_ifs with a; /-> a : ‖x - R‖ < L  ⊢ gs 8 (‖x - R‖ ^ 2) * u x ^ 2 - ↑Zn * cerf (t0 + sig) ‖x - R‖ * u x ^ 2 * (1 / ‖x - R‖) = Va ‖x - R‖ * u x ^ 2 -/ · rw [Va]; /-> ⊢ … = (gs 8 (‖x - R‖ ^ 2) - ↑Zn * (cerf (t0 + sig) ‖x - R‖ / ‖x - R‖)) * u x ^ 2 -/ ring
  --> a : ¬‖x - R‖ < L  ⊢ 0 - 0 * 0 = Va ‖x - R‖ * u x ^ 2
  simp [image_eq_zero_of_notMem_tsupport fun k => a (mem_ball_iff_norm.1 (hL k))]
def eden (S : Finset Site) (u : Space → ℝ) (x : Space) : ℝ := 1 / 2 * grad2 u x + ∑ a ∈ S, Va ‖x - site a‖ * u x ^ 2
lemma Test.eden {u} (t : Test u) (S) : HI (eden S u) (∫ x, eden S u x) := .of ((t.grad.const_mul _).add (integrable_finsetSum _ fun _ _ => t.pot _))

lemma reduce (h : Facts) (S : Finset Site) {χ u : Space → ℝ} (t : Test fun x => χ x * u x) :
    (1 - eta) / 2 * (∫ x, grad2 (fun x => χ x * u x) x) - total 3 * (∫ x, (χ x * u x) ^ 2) + ∑ a ∈ S, sepform (site a) (fun x => χ x * u x)
      ≤ (∫ x, eden S (fun x => χ x * u x) x) + ∑ a ∈ S, qloc (site a) χ u := by
  obtain ⟨v, hv⟩ : ∃ v : Space → ℝ, ∀ x, χ x * u x = v x := ⟨_, fun _ => rfl⟩
  simp only [hv] at t ⊢
  --> t : Test fun x => v x
  --> ⊢ ((((1 - eta) / 2 * ∫ (x : Space), grad2 (fun x => v x) x) - total 3 * ∫ (x : Space), v x ^ 2) + ∑ x ∈ S, sepform (site x) fun x => v x) ≤ (∫ (x : Space), eden S (fun x => v x) x) + ∑ a ∈ S, qloc (site a) χ u
  have one (R : Space) : ∃ E, HI (fun x => stepf stiff ‖x - R‖ * grad2 v x + well ‖x - R‖ * v x ^ 2) E ∧ sepform R v ≤ E + qloc R χ u := by
    obtain ⟨E, a, b⟩ := radial h (u := fun x => v (x + R)) (t.diff.comp (by fun_prop))
    --> E : ℝ;  a : HI (fun x => stepf stiff ‖x‖ * grad2 (fun x => v (x + R)) x + well ‖x‖ * v (x + R) ^ 2) E
    --> b : ∑ i ∈ range nx, km i * (∫ (x : Space), orb (kang i) (kc (ksh i)) x * v (x + R)) ^ 2 ≤ E + ∑ p ∈ range 25, ∑ e ∈ range ne, ∑ i ∈ range ne, pmo (fun x => v (x + R)) p e * mloc (lof p) e i * pmo (fun x => v (x + R)) p i
    refine ⟨E, (a.shift R).congr (fun x => by simp [grad2, fderiv_comp_add_right]) rfl, le_trans (le_of_eq ?_) (b.trans_eq (congrArg _ ?_))⟩
    --> ⊢ sepform R v = ∑ i ∈ range nx, km i * (∫ (x : Space), orb (kang i) (kc (ksh i)) x * v (x + R)) ^ 2
    · sc! i; rw [← integral_add_right_eq_self _ R]; /-> i : ℕ;  hi : i ∈ range nx  ⊢ km i * (∫ (x : Space), kfun i (x + R - R) * v (x + R) ∂volume) ^ 2 = … -/ simp [kfun]
    --> ⊢ ∑ p ∈ range 25, ∑ e ∈ range ne, ∑ i ∈ range ne, pmo (fun x => v (x + R)) p e * mloc (lof p) e i * pmo (fun x => v (x + R)) p i = qloc R χ u
    · have e (p e) : pmo (fun x => v (x + R)) p e = ∫ x, (prim p e).1 (x - R) * χ x * u x := by
        rw [pmo, ← integral_sub_right_eq_self _ R]; /-> ⊢ ∫ (x : Space), if ‖x - R‖ < Rc then Y p (x - R) * rexp (-al e * ‖x - R‖ ^ 2) * v (x - R + R) else 0 ∂volume = … -/ simp [prim, mul_assoc, hv]
      sc! p i j; rw [e, e]; /-> p : ℕ;  hp : p ∈ range 25;  i : ℕ;  hi : i ∈ range ne;  j : ℕ;  hj : j ∈ range ne  ⊢ (∫ (x : Space), ↑(prim p i) (x - R) * χ x * u x) * mloc (lof p) i j * ∫ (x : Space), ↑(prim p j) (x - R) * χ x * u x = mloc (lof p) i j * ((∫ (x : Space), ↑(prim p i) (x - R) * χ x * u x) * ∫ (x : Space), ↑(prim p j) (x - R) * χ x * u x) -/ ring
  choose E a b using one
  --> E : Space → ℝ
  --> a : ∀ (R : Space), HI (fun x => stepf stiff ‖x - R‖ * grad2 v x + well ‖x - R‖ * v x ^ 2) (E R)
  --> b : ∀ (R : Space), sepform R v ≤ E R + qloc R χ u
  have e0 := h.f_cells.1
  --> e0 : 0 ≤ eta
  have := ((((HI.of t.grad).mul ((1 - eta) / 2)).sub ((HI.of t.sq).mul (total 3))).add (HI.sum S fun c _ => a (site c))).le_ae (t.eden S) (by
    --> ⊢ ∀ᵐ (x : Space), (1 - eta) / 2 * grad2 (fun x => v x) x - total 3 * v x ^ 2 + ∑ i ∈ S, (stepf stiff ‖x - site i‖ * grad2 v x + well ‖x - site i‖ * v x ^ 2) ≤ eden S (fun x => v x) x
    filter_upwards [ae_all_iff.2 fun c : Site => (volume : Measure Space).ae_ne (site c)] with x hx
    --> x : Space;  hx : ∀ (i : Site), x ≠ site i
    have w (c) := well_le h (norm_sub_pos_iff.2 (hx c))
    --> w : ∀ (c : Site), stepf stiff ‖x - site c‖ ≤ eta / 2 * env 2 ‖x - site c‖ ∧ well ‖x - site c‖ ≤ Va ‖x - site c‖ + env 3 ‖x - site c‖
    have k := sum_le_sum fun c (_ : c ∈ S) => (w c).1; have p := sum_le_sum fun c (_ : c ∈ S) => (w c).2
    --> k : ∑ i ∈ S, stepf stiff ‖x - site i‖ ≤ ∑ i ∈ S, eta / 2 * env 2 ‖x - site i‖
    --> p : ∑ i ∈ S, well ‖x - site i‖ ≤ ∑ i ∈ S, (Va ‖x - site i‖ + env 3 ‖x - site i‖)
    rw [← mul_sum] at k; rw [sum_add_distrib] at p
    --> k : ∑ i ∈ S, stepf stiff ‖x - site i‖ ≤ eta / 2 * ∑ i ∈ S, env 2 ‖x - site i‖
    --> p : ∑ i ∈ S, well ‖x - site i‖ ≤ ∑ x_1 ∈ S, Va ‖x - site x_1‖ + ∑ x_1 ∈ S, env 3 ‖x - site x_1‖
    have k := k.trans (mul_le_mul_of_nonneg_left ((env_sum h (by omega) x S).trans (h.f_partition 2 (by omega))) (by positivity))
    --> k : ∑ i ∈ S, stepf stiff ‖x - site i‖ ≤ eta / 2 * 1
    have p := p.trans (add_le_add le_rfl (env_sum h (by omega) x S))
    --> p : ∑ i ∈ S, well ‖x - site i‖ ≤ ∑ x_1 ∈ S, Va ‖x - site x_1‖ + total 3
    simp only [eden, sum_add_distrib, ← sum_mul]
    --> ⊢ … + ((∑ i ∈ S, stepf stiff ‖x - site i‖) * grad2 v x + (∑ i ∈ S, well ‖x - site i‖) * v x ^ 2) ≤ 1 / 2 * grad2 (fun x => v x) x + (∑ i ∈ S, Va ‖x - site i‖) * v x ^ 2
    linarith [mul_le_mul_of_nonneg_right k (grad2_nonneg v x), mul_le_mul_of_nonneg_right p (sq_nonneg (v x))])
  --> this : (((1 - eta) / 2 * ∫ (x : Space), grad2 (fun x => v x) x) - total 3 * ∫ (x : Space), v x ^ 2) + ∑ i ∈ S, E (site i) ≤ ∫ (x : Space), eden S (fun x => v x) x
  have s := sum_le_sum fun c (_ : c ∈ S) => b (site c); rw [sum_add_distrib] at s; /-> s : ∑ i ∈ S, sepform (site i) v ≤ ∑ x ∈ S, E (site x) + ∑ x ∈ S, qloc (site x) χ u -/ linarith

def reachAll : ℝ := Rc + ∑ d : Fin 3, 2 * half d + (sa + sb + sc)
def kmass : ℝ := ∑ i ∈ range nx, ∫ x, kfun i x ^ 2
lemma norm_le_sum (x : Space) : ‖x‖ ≤ ∑ d, |x d| := le_of_sq_le_sq (by
  --> ⊢ ‖x‖ ^ 2 ≤ (∑ d, |x.ofLp d|) ^ 2
  rw [EuclideanSpace.norm_sq_eq]; exact sum_sq_le_sq_sum_of_nonneg fun _ _ => abs_nonneg _) (by positivity)

lemma one_body (h : Facts) (S : Finset Site) (T : Finset Cell) (hT : ∀ a ∈ S, ∀ b, ‖site b - site a‖ ≤ reachAll → b.1 ∈ T) :
    ∃ (ι : Type) (s : Finset ι) (χ : ι → Space → ℝ) (P : (Space → ℝ) → ℝ) (c : ℝ), (∀ i, BM (χ i)) ∧ (∀ n R b, Ok n R b s χ) ∧ PB P c ∧ c ≤ T.card * Ebands + (T ×ˢ univ \ S).card * kmass ∧
      ∀ u, Test u → (mu - Etrunc - total 3 - Eims) * ∫ x, u x ^ 2 ≤ (∫ x, eden S u x) + ∑ a ∈ S, ∑ i ∈ s, qloc (site a) (χ i) u + P u := by
  classical
  obtain ⟨ι, s, χ, p⟩ := exists_parts h (Rc + ∑ a ∈ S, ‖site a‖) univ
  --> ι : Type;  s : Finset ι;  χ : ι → Space → ℝ;  p : Parts (Rc + ∑ a ∈ S, ‖site a‖) univ s χ
  have V := Vbox_pos h; have R0 := Rc_pos h
  --> V : 0 < Vbox;  R0 : 0 < Rc
  let G : Finset Site := T ×ˢ univ \ S
  let ρ (x : Space) := (∑ k ∈ Ks, ∑ r ∈ range (nocc k.2), ‖bloch k r x‖ ^ 2) / Vbox
  let D (x : Space) := ∑ v ∈ T, brick v x * ρ x + ∑ a ∈ G, ∑ i ∈ range nx, kfun i (x - site a) ^ 2
  have b0 (v x) : 0 ≤ brick v x * ρ x := mul_nonneg (prod_nonneg fun _ _ => Set.indicator_nonneg (fun _ _ => zero_le_one) _) (by positivity)
  have D0 (x) : 0 ≤ D x := add_nonneg (sum_nonneg fun _ _ => b0 _ _) (by positivity)
  have ik (i) : Integrable fun x => kfun i x ^ 2 := by simpa only [sq] using (orb_BM _ _).mul_int (f := kfun i) (g := kfun i) (cut_int (f := fun x => Y (kang i) x * radf (kc (ksh i)) ‖x‖) (by fun_prop) Rc)
  have iD : HI D (T.card * Ebands + G.card * kmass) := ((HI.sum T fun v _ => bloch_density h v).add (HI.sum G fun a _ => HI.sum (range nx) fun i _ => (HI.of (ik i)).shift (site a))).congr (fun _ => rfl) (by simp [kmass])
  have piece (i) : ∃ P c, PB P c ∧ c ≤ ∫ x, χ i x ^ 2 * D x ∧ ∀ u, Test u →
      (mu - Etrunc - total 3) * ∫ x, (χ i x * u x) ^ 2 ≤ (∫ x, eden S (fun x => χ i x * u x) x) + ∑ a ∈ S, qloc (site a) (χ i) u + P u := by
    by_cases near : ∃ x, χ i x ≠ 0 ∧ ∃ a ∈ S, ‖x - site a‖ < Rc; swap
    --> near : ¬∃ x, χ i x ≠ 0 ∧ ∃ a ∈ S, ‖x - site a‖ < Rc
    · have far {x a} (k : χ i x ≠ 0) (ha : a ∈ S) : ¬‖x - site a‖ < Rc := fun l => near ⟨x, k, a, ha, l⟩
      refine ⟨_, _, .zero, integral_nonneg fun x => mul_nonneg (sq_nonneg _) (D0 x), fun u t => ?_⟩
      --> u : Space → ℝ;  t : Test u
      --> ⊢ (mu - Etrunc - total 3) * ∫ (x : Space), (χ i x * u x) ^ 2 ≤ (∫ (x : Space), eden S (fun x => χ i x * u x) x) + ∑ a ∈ S, qloc (site a) (χ i) u + 0
      rw [sum_eq_zero fun a ha => by
        --> a : Site;  ha : a ∈ S  ⊢ qloc (site a) (χ i) u = 0
        have z (p e x) : (prim p e).1 (x - site a) * χ i x = 0 := by by_cases k : χ i x = 0; /-> k : χ i x = 0 -/ exacts [by simp [k], by simp [prim, far k ha]]
        simp [qloc, z], add_zero, add_zero]
      --> ⊢ (mu - Etrunc - total 3) * ∫ (x : Space), (χ i x * u x) ^ 2 ≤ ∫ (x : Space), eden S (fun x => χ i x * u x) x
      refine ((HI.of (t.mul (p.diff i)).sq).mul _).le ((t.mul (p.diff i)).eden S) fun x => le_add_of_nonneg_of_le (mul_nonneg one_half_pos.le (grad2_nonneg _ _)) ?_
      --> x : Space
      --> ⊢ (mu - Etrunc - total 3) * (χ i x * u x) ^ 2 ≤ ∑ a ∈ S, Va ‖x - site a‖ * (fun x => χ i x * u x) x ^ 2
      by_cases k : χ i x = 0; · simp [k]
      --> k : ¬χ i x = 0
      rw [← sum_mul]; refine mul_le_mul_of_nonneg_right (h.f_vacuum.2.2.2.2.trans (le_trans ?_ (sum_le_sum fun a ha => Va_far h (not_lt.1 (far k ha))))) (sq_nonneg _)
      --> ⊢ -eps 3 * Cg ≤ ∑ i ∈ S, -eps 3 * rexp (-gam * ‖x - site i‖ ^ 2)
      rw [← mul_sum]; /-> ⊢ -eps 3 * Cg ≤ -eps 3 * ∑ i ∈ S, rexp (-gam * ‖x - site i‖ ^ 2) -/ exact mul_le_mul_of_nonpos_left (gauss_sum h x S) (neg_nonpos.2 (eps_pos h (by omega)).le)
    --> near : ∃ x, χ i x ≠ 0 ∧ ∃ a ∈ S, ‖x - site a‖ < Rc
    obtain ⟨x0, n0, a0, ha0, l0⟩ := near
    --> x0 : Space;  n0 : χ i x0 ≠ 0;  a0 : Site;  ha0 : a0 ∈ S;  l0 : ‖x0 - site a0‖ < Rc
    choose c hc using fun d => p.small i x0 (by linarith [norm_sub_norm_le x0 (site a0), single_le_sum (fun a _ => norm_nonneg (site a)) ha0]) n0 d (mem_univ d)
    --> c : (d : Fin 3) → (fun x => ℝ) d
    --> hc : ∀ (d : Fin 3) (y : Space), χ i y ≠ 0 → |y.ofLp d - c d| ≤ ramp ↑d
    obtain ⟨A, hA, tor⟩ := torus h c
    --> A : Finset Site;  hA : ∀ (a : Site), a ∈ A ↔ InCell c (site a)
    --> tor : ∀ (u : Space → ℝ), Test u → Fits c u → (mu - Etrunc) * ∫ (x : Space), u x ^ 2 ≤ ((1 - eta) / 2 * ∫ (x : Space), grad2 u x) + ∑ a ∈ A, sepform (site a) u + (∑ k ∈ Ks, ∑ r ∈ range (nocc k.2), ‖∫ (x : Space), bloch k r x * ↑(u x)‖ ^ 2) / Vbox
    have cl {y : Space} (k : ∀ d : Fin 3, |y d - c d| ≤ half d) : ‖y - site a0‖ ≤ Rc + ∑ d : Fin 3, 2 * half d := by
      have : ‖y - x0‖ ≤ ∑ d : Fin 3, 2 * half d := (norm_le_sum _).trans (sum_le_sum fun d _ => by
        --> d : Fin 3;  x✝ : d ∈ univ  ⊢ |(y - x0).ofLp d| ≤ 2 * half ↑d
        have a := abs_le.1 (k d); have b := abs_le.1 (show _ ≤ half d - Rc from hc d x0 n0); rw [PiLp.sub_apply, abs_le]; /-> a : -half ↑d ≤ y.ofLp d - c d ∧ y.ofLp d - c d ≤ half ↑d;  b : -(half ↑d - Rc) ≤ x0.ofLp d - c d ∧ x0.ofLp d - c d ≤ half ↑d - Rc  ⊢ -(2 * half ↑d) ≤ y.ofLp d - x0.ofLp d ∧ y.ofLp d - x0.ofLp d ≤ 2 * half ↑d -/ constructor <;> linarith)
      linarith [norm_sub_le_norm_sub_add_norm_sub y x0 (site a0)]
    have cl' {y} (k : χ i y ≠ 0) := cl fun d => (hc d y k).trans (sub_le_self _ R0.le)
    --> cl' : ∀ {y : Space}, χ i y ≠ 0 → ‖y - site a0‖ ≤ Rc + ∑ d, 2 * half ↑d
    have cs : HasCompactSupport (χ i) := .of_support_subset_isCompact (isCompact_closedBall (site a0) _) fun y k => mem_closedBall_iff_norm.2 (cl' k)
    have pb {F : Space → ℝ} (cF : Continuous F) : BM (fun x => F x * χ i x) ∧ Integrable fun x => (F x * χ i x) ^ 2 := by
      have a := cF.fun_mul (p.diff i).continuous; have b : BM fun x => F x * χ i x := ⟨a.measurable, cs.mul_left.exists_bound_of_continuous a⟩
      --> a : Continuous fun i_1 => F i_1 * χ i i_1
      exact ⟨b, by simpa only [sq] using b.mul_int (a.integrable_of_hasCompactSupport cs.mul_left)⟩
    let F (k : Kpt) (r : ℕ) (z : Bool) (x : Space) := (√Vbox)⁻¹ * if z then (bloch k r x).re else (bloch k r x).im
    have pF (k r z) := pb (F := F k r z) (by cases z <;> simp only [F, if_true, Bool.false_eq_true, if_false] <;> fun_prop)
    --> pF : ∀ (k : Kpt) (r : ℕ) (z : Bool), (BM fun x => F k r z x * χ i x) ∧ Integrable (fun x => (F k r z x * χ i x) ^ 2) volume
    have pK (a j) : BM (fun x => kfun j (x - site a) * χ i x) ∧ Integrable fun x => (kfun j (x - site a) * χ i x) ^ 2 :=
      ⟨((orb_BM _ _).comp (by fun_prop)).mul (p.bm i), ((p.bm i).sq.mul_int ((ik j).comp_sub_right (site a))).congr (.of_forall fun x => by ring)⟩
    have nz (z : ℂ) : ((√Vbox)⁻¹ * z.re) ^ 2 + ((√Vbox)⁻¹ * z.im) ^ 2 = ‖z‖ ^ 2 / Vbox := by rw [Complex.sq_norm, Complex.normSq_apply, mul_pow, mul_pow, inv_pow, sq_sqrt V.le]; /-> ⊢ Vbox⁻¹ * z.re ^ 2 + Vbox⁻¹ * z.im ^ 2 = (z.re * z.re + z.im * z.im) / Vbox -/ ring
    refine ⟨_, _, (PB.sum Ks fun k _ => PB.sum (range (nocc k.2)) fun r _ => PB.sum univ fun z _ => .one (pF k r z).1 (pF k r z).2).add
      (PB.sum G fun a _ => PB.sum (range nx) fun j _ => .one (pK a j).1 (pK a j).2), ?_, fun u t => ?_⟩
    --> ⊢ (∑ i_1 ∈ Ks, ∑ i_2 ∈ range (nocc i_1.2), ∑ i_3, ∫ (x : Space), (F i_1 i_2 i_3 x * χ i x) ^ 2) + ∑ i_1 ∈ G, ∑ i_2 ∈ range nx, ∫ (x : Space), (kfun i_2 (x - site i_1) * χ i x) ^ 2 ≤ ∫ (x : Space), χ i x ^ 2 * D x
    · refine ((HI.sum Ks fun k _ => HI.sum (range (nocc k.2)) fun r _ => HI.sum univ fun z _ => .of (pF k r z).2).add (HI.sum G fun a _ => HI.sum (range nx) fun j _ => .of (pK a j).2)).le
        (.of ((p.bm i).sq.mul_int iD.1)) fun x => ?_
      --> x : Space
      --> ⊢ ∑ i_1 ∈ Ks, ∑ i_2 ∈ range (nocc i_1.2), ∑ i_3, (F i_1 i_2 i_3 x * χ i x) ^ 2 + ∑ i_1 ∈ G, ∑ i_2 ∈ range nx, … ≤ χ i x ^ 2 * D x
      by_cases k : χ i x = 0; · simp [k]
      --> k : ¬χ i x = 0
      simp only [mul_pow _ (χ i x), ← sum_mul, ← add_mul]; rw [mul_comm]; refine mul_le_mul_of_nonneg_left (add_le_add ?_ le_rfl) (sq_nonneg _)
      --> ⊢ ∑ i ∈ Ks, ∑ i_1 ∈ range (nocc i.2), ∑ i_2, F i i_1 i_2 x ^ 2 ≤ ∑ v ∈ T, brick v x * ρ x
      obtain ⟨v, hv⟩ := exists_brick x
      --> v : Cell;  hv : Brick (x - site (v, 0))
      have vT : v ∈ T := hT a0 ha0 (v, 0) (by
        --> ⊢ ‖site (v, 0) - site a0‖ ≤ reachAll
        have := norm_le_sum (x - site (v, 0)); rw [Fin.sum_univ_three, abs_of_nonneg hv.1.1, abs_of_nonneg hv.2.1.1, abs_of_nonneg hv.2.2.1, norm_sub_rev] at this
        --> this : ‖site (v, 0) - x‖ ≤ (x - site (v, 0)).ofLp 0 + (x - site (v, 0)).ofLp 1 + (x - site (v, 0)).ofLp 2
        rw [reachAll]; /-> ⊢ ‖site (v, 0) - site a0‖ ≤ Rc + ∑ d, 2 * half ↑d + (sa + sb + sc) -/ linarith [cl' k, norm_sub_le_norm_sub_add_norm_sub (site (v, 0)) x (site a0), hv.1.2, hv.2.1.2, hv.2.2.2])
      refine le_trans (le_of_eq ?_) (single_le_sum (fun v _ => b0 v x) vT)
      --> ⊢ ∑ i ∈ Ks, ∑ i_1 ∈ range (nocc i.2), ∑ i_2, F i i_1 i_2 x ^ 2 = brick v x * ρ x
      simp only [Brick, PiLp.sub_apply, sub_nonneg, sub_lt_iff_lt_add'] at hv
      --> hv : ((site (v, 0)).ofLp 0 ≤ x.ofLp 0 ∧ x.ofLp 0 < (site (v, 0)).ofLp 0 + sa) ∧ ((site (v, 0)).ofLp 1 ≤ x.ofLp 1 ∧ x.ofLp 1 < (site (v, 0)).ofLp 1 + sb) ∧ (site (v, 0)).ofLp 2 ≤ x.ofLp 2 ∧ x.ofLp 2 < (site (v, 0)).ofLp 2 + sc
      rw [show brick v x = 1 by simp [brick, Fin.prod_univ_three, Set.indicator, edge, hv], one_mul]; simp only [ρ, sum_div]; sc! k r; /-> k : Kpt;  hk : k ∈ Ks;  r : ℕ;  hr : r ∈ range (nocc k.2)  ⊢ ∑ i, F k r i x ^ 2 = ‖bloch k r x‖ ^ 2 / Vbox -/ simp [F, nz]
    --> u : Space → ℝ;  t : Test u
    --> ⊢ … ≤ … + (∑ i_1 ∈ Ks, ∑ i_2 ∈ range (nocc i_1.2), ∑ i_3, (∫ (x : Space), F i_1 i_2 i_3 x * χ i x * u x) ^ 2 + ∑ i_1 ∈ G, ∑ i_2 ∈ range nx, (∫ (x : Space), kfun i_2 (x - site i_1) * χ i x * u x) ^ 2)
    have t := t.mul (p.diff i); have fit : Fits c fun x => χ i x * u x := fun x k d => hc d x (left_ne_zero_of_mul k)
    --> t : Test fun x => χ i x * u x
    have e1 : ∑ k ∈ Ks, ∑ r ∈ range (nocc k.2), ∑ z, (∫ x, F k r z x * χ i x * u x) ^ 2 = (∑ k ∈ Ks, ∑ r ∈ range (nocc k.2), ‖∫ x, bloch k r x * (χ i x * u x : ℝ)‖ ^ 2) / Vbox := by
      simp only [sum_div]; sc! k r
      --> k : Kpt;  hk : k ∈ Ks;  r : ℕ;  hr : r ∈ range (nocc k.2)
      --> ⊢ ∑ z, (∫ (x : Space), F k r z x * χ i x * u x) ^ 2 = ‖∫ (x : Space), bloch k r x * ↑(χ i x * u x)‖ ^ 2 / Vbox
      have I : Integrable fun x => bloch k r x * (χ i x * u x : ℝ) := ((bloch_cont k r).fun_mul (Complex.continuous_ofReal.comp t.diff.continuous)).integrable_of_hasCompactSupport (t.supp.mono fun x => by simp +contextual)
      have a := integral_re I; have b := integral_im I; simp only [RCLike.re_to_complex, RCLike.im_to_complex, Complex.re_mul_ofReal, Complex.im_mul_ofReal] at a b
      --> a : ∫ (x : Space), (bloch k r x).re * (χ i x * u x) = (∫ (x : Space), bloch k r x * ↑(χ i x * u x)).re
      --> b : ∫ (x : Space), (bloch k r x).im * (χ i x * u x) = (∫ (x : Space), bloch k r x * ↑(χ i x * u x)).im
      rw [← nz, ← a, ← b]; /-> ⊢ … = ((√Vbox)⁻¹ * ∫ (x : Space), (bloch k r x).re * (χ i x * u x)) ^ 2 + ((√Vbox)⁻¹ * ∫ (x : Space), (bloch k r x).im * (χ i x * u x)) ^ 2 -/ simp [F, mul_assoc, integral_const_mul]
    have e2 : ∑ a ∈ A, sepform (site a) (fun x => χ i x * u x) ≤ ∑ a ∈ S, sepform (site a) (fun x => χ i x * u x) + ∑ a ∈ G, ∑ j ∈ range nx, (∫ x, kfun j (x - site a) * χ i x * u x) ^ 2 := by
      rw [← sum_inter_add_sum_sdiff A S]; refine add_le_add (sum_subset inter_subset_right fun a ha n => ?_).le ((sum_le_sum fun a _ => sum_le_sum fun j _ => ?_).trans
        (sum_le_sum_of_subset_of_nonneg (sdiff_subset_sdiff (fun a ha => mem_product.2 ⟨hT a0 ha0 a ?_, mem_univ _⟩) le_rfl) fun _ _ _ => by positivity))
      --> a : Site;  ha : a ∈ S;  n : a ∉ A ∩ S  ⊢ (sepform (site a) fun x => χ i x * u x) = 0
      · have z (j x) : kfun j (x - site a) * (χ i x * u x) = 0 := by
          by_contra k; refine n (mem_inter.2 ⟨(hA a).2 fun d => ?_, ha⟩)
          --> k : ¬kfun j (x - site a) * (χ i x * u x) = 0;  d : Fin 3
          --> ⊢ c d - half ↑d ≤ (site a).ofLp d ∧ (site a).ofLp d < c d + half ↑d
          have a := abs_lt.1 ((coord_le (x - site a) d).trans_lt (not_not.1 fun l => left_ne_zero_of_mul k (if_neg l))); have b := abs_le.1 (show _ ≤ half d - Rc from fit x (right_ne_zero_of_mul k) d)
          --> ha : a✝ ∈ S;  n : a✝ ∉ A ∩ S;  k : ¬kfun j (x - site a✝) * (χ i x * u x) = 0
          --> a : -Rc < (x - site a✝).ofLp d ∧ (x - site a✝).ofLp d < Rc
          --> b : -(half ↑d - Rc) ≤ x.ofLp d - c d ∧ x.ofLp d - c d ≤ half ↑d - Rc
          --> ⊢ c d - half ↑d ≤ (site a✝).ofLp d ∧ (site a✝).ofLp d < c d + half ↑d
          rw [PiLp.sub_apply] at a; /-> a : -Rc < x.ofLp d - (site a✝).ofLp d ∧ x.ofLp d - (site a✝).ofLp d < Rc -/ constructor <;> linarith
        simp [sepform, z]
      --> a : Site;  x✝¹ : a ∈ A \ S;  j : ℕ;  x✝ : j ∈ range nx
      --> ⊢ km j * (∫ (x : Space), kfun j (x - site a) * (fun x => χ i x * u x) x) ^ 2 ≤ …
      · simp only [mul_assoc]; /-> ⊢ km j * (∫ (x : Space), kfun j (x - site a) * (χ i x * u x)) ^ 2 ≤ (∫ (x : Space), kfun j (x - site a) * (χ i x * u x)) ^ 2 -/ exact mul_le_of_le_one_left (sq_nonneg _) (by unfold km; /-> ⊢ (if j < npos then 1 else -1) ≤ 1 -/ split_ifs <;> norm_num)
      --> a : Site;  ha : a ∈ A  ⊢ ‖site a - site a0‖ ≤ reachAll
      · exact (cl fun d => by have := (hA a).1 ha d; rw [abs_le]; constructor <;> linarith).trans (le_add_of_nonneg_right (by linarith [sa_pos, sb_pos, sc_pos]))
    linarith [tor _ t fit, reduce h S t]
  choose P c pb le H using piece
  --> P : ι → (Space → ℝ) → ℝ;  c : ι → ℝ;  pb : ∀ (i : ι), PB (P i) (c i)
  --> le : ∀ (i : ι), c i ≤ ∫ (x : Space), χ i x ^ 2 * D x
  --> H : ∀ (i : ι) (u : Space → ℝ), Test u → (mu - Etrunc - total 3) * ∫ (x : Space), (χ i x * u x) ^ 2 ≤ (∫ (x : Space), eden S (fun x => χ i x * u x) x) + ∑ a ∈ S, qloc (site a) (χ i) u + P i u
  refine ⟨ι, s, χ, _, _, p.bm, p.ok, PB.sum s fun i _ => pb i, (sum_le_sum fun i _ => le i).trans ((HI.sum s fun i _ => .of ((p.bm i).sq.mul_int iD.1)).le iD fun x => by rw [← sum_mul, p.one, one_mul]), fun u t => ?_⟩
  --> u : Space → ℝ;  t : Test u  ⊢ … ≤ … + ∑ i ∈ s, P i u
  have a := sum_le_sum fun i (_ : i ∈ s) => H i u t
  --> a : ∑ i ∈ s, (mu - Etrunc - total 3) * ∫ (x : Space), (χ i x * u x) ^ 2 ≤ ∑ i ∈ s, ((∫ (x : Space), eden S (fun x => χ i x * u x) x) + ∑ a ∈ S, qloc (site a) (χ i) u + P i u)
  have b := (HI.sum s fun i _ => .of (t.mul (p.diff i)).sq).2; simp only [mul_pow (χ _ _), ← sum_mul, p.one, one_mul] at b
  --> b : ∫ (x : Space), u x ^ 2 = ∑ x ∈ s, ∫ (x_1 : Space), χ x x_1 ^ 2 * u x_1 ^ 2
  have e := (HI.sum s fun i _ => (t.mul (p.diff i)).eden S).le ((t.eden S).add ((HI.of t.sq).mul Eims)) fun x => by
    --> x : Space  ⊢ ∑ i ∈ s, eden S (fun x => χ i x * u x) x ≤ eden S u x + Eims * u x ^ 2
    simp only [eden, sum_add_distrib, ← sum_mul, mul_pow, ← mul_sum, p.one, Eims, sum_range]; /-> ⊢ 1 / 2 * ∑ i ∈ s, grad2 (fun x => χ i x * u x) x + (∑ i ∈ S, Va ‖x - site i‖) * (1 * u x ^ 2) ≤ 1 / 2 * grad2 u x + (∑ i ∈ S, Va ‖x - site i‖) * u x ^ 2 + (∑ i, (1.6 / ramp ↑i) ^ 2) / 2 * u x ^ 2 -/ linarith [p.ims u t.diff x]
  --> e : ∑ i ∈ s, ∫ (x : Space), eden S (fun x => χ i x * u x) x ≤ (∫ (x : Space), eden S u x) + Eims * ∫ (x : Space), u x ^ 2
  simp only [sum_add_distrib, ← mul_sum, mul_pow (χ _ _), ← b] at a; rw [sum_comm]; /-> a : (mu - Etrunc - total 3) * ∫ (x : Space), u x ^ 2 ≤ (∑ x ∈ s, ∫ (x_1 : Space), eden S (fun x_2 => χ x x_2 * u x_2) x_1) + ∑ x ∈ s, ∑ a ∈ S, qloc (site a) (χ x) u + ∑ x ∈ s, P x u  ⊢ … ≤ (∫ (x : Space), eden S u x) + ∑ y ∈ s, ∑ x ∈ S, qloc (site x) (χ y) u + ∑ i ∈ s, P i u -/ linarith

end Be
end

/-! The bound for the block, and its limit. -/
noncomputable section
namespace Be
open MeasureTheory Finset Real Numerics

lemma singular {n} (i : Fin (n + 1)) {p : (Fin n → Space) → Space} (cp : Continuous p) :
    (∀ᵐ x : Fin (n + 1) → Space, x i ≠ p (i.removeNth x)) ∧ ∀ F : (Fin (n + 1) → Space) → ℝ, Continuous F → HasCompactSupport F → Integrable fun x => 1 / ‖x i - p (i.removeNth x)‖ * F x := by
  have m : MeasurePreserving (fun x : Fin (n + 1) → Space => (i.removeNth x, x i - p (i.removeNth x))) volume (Measure.prod volume volume) :=
    ((MeasurePreserving.id volume).skew_product (g := fun y z => z - p y) (by fun_prop) (.of_forall fun y => (measurePreserving_sub_right volume (p y)).map_eq)).comp
      (Measure.measurePreserving_swap.comp (volume_preserving_piFinSuccAbove (fun _ => Space) i))
  refine ⟨m.quasiMeasurePreserving.ae (Measure.quasiMeasurePreserving_snd.ae ((volume : Measure Space).ae_ne 0)) |>.mono fun x => sub_ne_zero.1, fun F c s => ?_⟩
  --> F : (Fin (n + 1) → Space) → ℝ;  c : Continuous F;  s : HasCompactSupport F
  obtain ⟨L, hL⟩ := s.isCompact.exists_bound_of_continuousOn (f := fun x : Fin (n + 1) → Space => (i.removeNth x, x i - p (i.removeNth x))) (by unfold Fin.removeNth; /-> ⊢ ContinuousOn (fun x => (fun i_1 => x (i.succAbove i_1), x i - p fun i_1 => x (i.succAbove i_1))) (tsupport F) -/ fun_prop)
  --> L : ℝ;  hL : ∀ x ∈ tsupport F, ‖(i.removeNth x, x i - p (i.removeNth x))‖ ≤ L
  have I := ((integrableOn_const (C := (1 : ℝ)) (μ := volume) (measure_closedBall_lt_top (x := (0 : Fin n → Space)) (r := L)).ne).integrable_indicator measurableSet_closedBall).mul_prod (inv_norm_int (L + 1))
  --> I : Integrable (fun z => (Metric.closedBall 0 L).indicator (fun x => 1) z.1 * if ‖z.2‖ < L + 1 then 1 / ‖z.2‖ else 0) (volume.prod volume)
  refine (BM.mul_int ⟨c.measurable, s.exists_bound_of_continuous c⟩ (m.integrable_comp_of_integrable I)).congr (.of_forall fun x => ?_)
  --> x : Fin (n + 1) → Space
  --> ⊢ (fun x => F x * ((fun z => (Metric.closedBall 0 L).indicator (fun x => 1) z.1 * if ‖z.2‖ < L + 1 then 1 / ‖z.2‖ else 0) ∘ fun x => (i.removeNth x, x i - p (i.removeNth x))) x) x = … x
  by_cases k : F x = 0; /-> k : F x = 0 -/ · simp [k]
  --> k : ¬F x = 0
  obtain ⟨a, b⟩ := norm_prod_le_iff.1 (hL x (subset_tsupport _ k))
  --> a : ‖(i.removeNth x, x i - p (i.removeNth x)).1‖ ≤ L
  --> b : ‖(i.removeNth x, x i - p (i.removeNth x)).2‖ ≤ L
  simp [Set.indicator, a, b.trans_lt (lt_add_one L), mul_comm]
lemma singular2 {n} {i j : Fin (n + 1)} (e : j ≠ i) :
    (∀ᵐ x : Fin (n + 1) → Space, x i ≠ x j) ∧ ∀ F : (Fin (n + 1) → Space) → ℝ, Continuous F → HasCompactSupport F → Integrable fun x => 1 / ‖x i - x j‖ * F x := by
  obtain ⟨k, rfl⟩ := Fin.exists_succAbove_eq e; /-> k : Fin n;  e : i.succAbove k ≠ i  ⊢ (∀ᵐ (x : Fin (n + 1) → Space), x i ≠ x (i.succAbove k)) ∧ ∀ (F : (Fin (n + 1) → Space) → ℝ), Continuous F → HasCompactSupport F → Integrable (fun x => 1 / ‖x i - x (i.succAbove k)‖ * F x) volume -/ exact singular i (continuous_apply k)

def Vsym {N} (S : Finset Site) (x : Fin N → Space) : ℝ :=
  (∑ i, ∑ j, 1 / ‖x i - x j‖) / 2 - Zn * ∑ i, ∑ a ∈ S, 1 / ‖x i - site a‖ + (Zn : ℝ) ^ 2 * (∑ a ∈ S, ∑ c ∈ S, 1 / ‖site a - site c‖) / 2
def kden {N} (F : (Fin N → Space) → ℝ) (i : Fin N) (x : Fin N → Space) : ℝ := ∑ k, fderiv ℝ F x (Pi.single i (EuclideanSpace.single k 1)) ^ 2
lemma kden_eq {N} {F : (Fin N → Space) → ℝ} (d : ContDiff ℝ 1 F) (i x) : kden F i x = grad2 (fun z => F (Function.update x i z)) (x i) := by
  sc! k
  --> k : Fin 3;  hk : k ∈ univ
  --> ⊢ (fderiv ℝ F x) (Pi.single i (EuclideanSpace.single k 1)) ^ 2 = (fderiv ℝ … (x i)) (EuclideanSpace.single k 1) ^ 2
  have : HasFDerivAt (fun z => F (Function.update x i z)) _ (x i) := (d.differentiable one_ne_zero _).hasFDerivAt.comp (x i) (hasFDerivAt_update x (x i))
  --> this : HasFDerivAt (fun z => F (Function.update x i z)) (fderiv ℝ F (Function.update x i (x i)) ∘SL ContinuousLinearMap.pi (Pi.single i (ContinuousLinearMap.id ℝ Space))) (x i)
  rw [this.fderiv, Function.update_eq_self, ContinuousLinearMap.comp_apply]; congr 2; funext j; /-> j : Fin N  ⊢ Pi.single i (EuclideanSpace.single k 1) j = (ContinuousLinearMap.pi (Pi.single i (ContinuousLinearMap.id ℝ Space))) (EuclideanSpace.single k 1) j -/ by_cases e : j = i <;> simp [e]
lemma kden_perm {N} {F : (Fin N → Space) → ℝ} (d : ContDiff ℝ 1 F) (c : ℝ) (e : Equiv.Perm (Fin N)) (i) : ∫ x, kden (fun x => c * F (x ∘ e)) (e i) x = c ^ 2 * ∫ x, kden F i x := by
  rw [← int_perm e (kden F i), ← integral_const_mul]; congr 1; ext x
  --> x : Fin N → Space  ⊢ kden (fun x => c * F (x ∘ ⇑e)) (e i) x = c ^ 2 * kden F i (x ∘ ⇑e)
  rw [kden_eq d, kden_eq (by simp only [Function.comp_def]; fun_prop)]; simp only [Function.update_comp_equiv, Equiv.symm_apply_apply, grad2, mul_sum]; sc! k
  --> k : Fin 3;  hk : k ∈ univ
  --> ⊢ (fderiv ℝ (fun z => c * F (Function.update (x ∘ ⇑e) i z)) (x (e i))) (EuclideanSpace.single k 1) ^ 2 = c ^ 2 * (fderiv ℝ (fun z => F (Function.update (x ∘ ⇑e) i z)) ((x ∘ ⇑e) i)) (EuclideanSpace.single k 1) ^ 2
  rw [fderiv_const_mul (a := fun z => F (Function.update (x ∘ e) i z)) ((d.comp (contDiff_update 1 _ i)).differentiable one_ne_zero _)]; /-> ⊢ (c • fderiv ℝ … (x (e i))) (EuclideanSpace.single k 1) ^ 2 = c ^ 2 * (fderiv ℝ (fun z => F (Function.update (x ∘ ⇑e) i z)) ((x ∘ ⇑e) i)) (EuclideanSpace.single k 1) ^ 2 -/ simp [mul_pow]
lemma kden_int {N} {F : (Fin N → Space) → ℝ} (d : ContDiff ℝ 1 F) (s : HasCompactSupport F) (i) : Integrable (kden F i) :=
  integrable_finsetSum _ fun k _ => (((d.continuous_fderiv one_ne_zero).clm_apply (continuous_const (y := (Pi.single i (EuclideanSpace.single k 1) : Fin N → Space)))).fun_pow 2).integrable_of_hasCompactSupport
    ((s.fderiv_apply ℝ (Pi.single i (EuclideanSpace.single k 1))).mono fun x => by simp)

def blockBound (S : Finset Site) (T : Finset Cell) : ℝ := S.card * (Zn * (mu - Etrunc - total 3 - Eims) + Elocal + Eself / 2)
  + (∑ a ∈ S, ∑ c ∈ S, Hpair ‖site a - site c‖) / 2 - 2 * (T.card * Ebands + (T ×ˢ univ \ S).card * kmass)

lemma wave_bound (h : Facts) (S : Finset Site) (T : Finset Cell) (hT : ∀ a ∈ S, ∀ b, ‖site b - site a‖ ≤ reachAll → b.1 ∈ T) {N} (h2 : 2 ≤ N) (hN : N = Zn * S.card)
    {ψ : Wave N} (st : State ψ) (d : ∀ s, ContDiff ℝ 1 (ψ s)) : blockBound S T * EV ψ (fun _ => 1) ≤ (∑ i, ∑ s, ∫ x, kden (ψ s) i x) / 2 + EV ψ (Vsym S) := by
  obtain ⟨n, rfl⟩ := Nat.exists_eq_add_of_le' h2
  --> n : ℕ;  h2 : 2 ≤ n + 2;  hN : n + 2 = Zn * #S;  ψ : Wave (n + 2)
  --> d : ∀ (s : Fin (n + 2) → Bool), ContDiff ℝ 1 (ψ s)
  --> ⊢ (blockBound S T * EV ψ fun x => 1) ≤ (∑ i, ∑ s, ∫ (x : Fin (n + 2) → Space), kden (ψ s) i x) / 2 + EV ψ (Vsym S)
  obtain ⟨b, cl⟩ := coulomb_lower h S; obtain ⟨ι, I, χ, P, c, bχ, ok, pb, cle, ob⟩ := one_body h S T hT; obtain ⟨v, hv, vle⟩ := st.pauli pb
  --> b : Site → ℕ → ℕ → ℝ
  --> cl : ∀ (N : ℕ) (x : Fin N → Space), N = Zn * #S → Function.Injective x → (∀ (i : Fin N) (a : Site), x i ≠ site a) → ∑ a ∈ S, Vloc (site a) (b a) x + ∑ i, ∑ a ∈ S, Va ‖x i - site a‖ + (∑ a ∈ S, ∑ c ∈ S, Hpair ‖site a - site c‖ + ↑(#S) * Eself) / 2 ≤ (∑ i, ∑ j, 1 / ‖x i - x j‖) / 2 - ↑Zn * ∑ i, ∑ a ∈ S, 1 / ‖x i - site a‖ + (↑Zn ^ 2 * ∑ a ∈ S, ∑ c ∈ S, 1 / ‖site a - site c‖) / 2
  --> ι : Type;  I : Finset ι;  χ : ι → Space → ℝ;  P : (Space → ℝ) → ℝ;  c : ℝ;  bχ : ∀ (i : ι), BM (χ i)
  --> ok : ∀ (n : ℕ) (R : Space) (b : ℕ → ℕ → ℝ), Ok n R b I χ;  pb : PB P c
  --> cle : c ≤ ↑(#T) * Ebands + ↑(#(T ×ˢ univ \ S)) * kmass
  --> ob : ∀ (u : Space → ℝ), Test u → (mu - Etrunc - total 3 - Eims) * ∫ (x : Space), u x ^ 2 ≤ (∫ (x : Space), eden S u x) + ∑ a ∈ S, ∑ i ∈ I, qloc (site a) (χ i) u + P u
  --> v : ℝ;  hv : HE ψ P v;  vle : (↑n + 2) * v ≤ 2 * c * EV ψ fun x => 1
  have c2 (s) := (st.cont s).fun_pow 2; have s2 (s) : HasCompactSupport fun x => ψ s x ^ 2 := (st.cs s).mono fun x => by simp
  --> c2 : ∀ (s : Fin (n + 2) → Bool), Continuous fun i => ψ s i ^ 2
  have hi {V} (i : ∀ s, Integrable fun x => V x * ψ s x ^ 2) : HI (fun x => V x * ∑ s, ψ s x ^ 2) (EV ψ V) := (HI.sum univ fun s _ => .of (i s)).congr (fun _ => mul_sum _ _ _) rfl
  have iU (i s) : Integrable fun x : Fin (n + 2) → Space => (∑ a ∈ S, Va ‖x i - site a‖) * ψ s x ^ 2 := by
    simp only [sum_mul]; refine integrable_finsetSum _ fun a _ => ?_; have := st.cont s
    --> a : Site;  x✝ : a ∈ S;  this : Continuous (ψ s)
    --> ⊢ Integrable (fun x => Va ‖x i - site a‖ * ψ s x ^ 2) volume
    have cs (V : (Fin (n + 2) → Space) → ℝ) : HasCompactSupport fun x => V x * ψ s x ^ 2 := (st.cs s).mono fun x => by simp +contextual
    have i1 : Integrable fun x : Fin (n + 2) → Space => gs 8 (‖x i - site a‖ ^ 2) * ψ s x ^ 2 := Continuous.integrable_of_hasCompactSupport (by fun_prop) (cs _)
    have i2 := (singular i (continuous_const (y := site a))).2 (fun x => Zn * cerf (t0 + sig) ‖x i - site a‖ * ψ s x ^ 2) (by fun_prop) (cs _)
    --> i2 : Integrable (fun x => 1 / ‖x i - site a‖ * (↑Zn * cerf (t0 + sig) ‖x i - site a‖ * ψ s x ^ 2)) volume
    exact (i1.sub' i2).congr (.of_forall fun x => by simp only [Va]; /-> x : Fin (n + 2) → Space  ⊢ gs 8 (‖x i - site a‖ ^ 2) * ψ s x ^ 2 - 1 / ‖x i - site a‖ * (↑Zn * cerf (t0 + sig) ‖x i - site a‖ * ψ s x ^ 2) = (gs 8 (‖x i - site a‖ ^ 2) - ↑Zn * (cerf (t0 + sig) ‖x i - site a‖ / ‖x i - site a‖)) * ψ s x ^ 2 -/ ring)
  have iV (s) : Integrable fun x => Vsym S x * ψ s x ^ 2 := by
    have a (i j) : Integrable fun x : Fin (n + 2) → Space => 1 / ‖x i - x j‖ * ψ s x ^ 2 := by by_cases e : j = i; /-> e : j = i -/ exacts [by simp [e], (singular2 e).2 _ (c2 s) (s2 s)]
    exact ((((integrable_finsetSum univ fun i _ => integrable_finsetSum univ fun j _ => a i j).div_const 2).sub' ((integrable_finsetSum univ fun i _ => integrable_finsetSum S fun a _ =>
      (singular i (continuous_const (y := site a))).2 _ (c2 s) (s2 s)).const_mul Zn)).fun_add (((c2 s).integrable_of_hasCompactSupport (s2 s)).const_mul ((Zn : ℝ) ^ 2 * (∑ a ∈ S, ∑ c ∈ S, 1 / ‖site a - site c‖) / 2))).congr
      (.of_forall fun x => by simp only [← sum_mul, Vsym]; /-> x : Fin (n + 2) → Space  ⊢ (∑ i, ∑ i_1, 1 / ‖x i - x i_1‖) * ψ s x ^ 2 / 2 - ↑Zn * ((∑ i, ∑ i_1 ∈ S, 1 / ‖x i - site i_1‖) * ψ s x ^ 2) + (↑Zn ^ 2 * ∑ a ∈ S, ∑ c ∈ S, 1 / ‖site a - site c‖) / 2 * ψ s x ^ 2 = ((∑ i, ∑ j, 1 / ‖x i - x j‖) / 2 - ↑Zn * ∑ i, ∑ a ∈ S, 1 / ‖x i - site a‖ + (↑Zn ^ 2 * ∑ a ∈ S, ∑ c ∈ S, 1 / ‖site a - site c‖) / 2) * ψ s x ^ 2 -/ ring)
  have one := st.hi (continuous_const (y := (1 : ℝ)))
  --> one : HI (fun x => 1 * ∑ s, ψ s x ^ 2) (EV ψ fun x => 1)
  have A := (((HI.sum S fun a _ => st.hi (Vloc_cont h (site a) (b a))).add (HI.sum univ fun i _ => hi (iU i))).add
    (one.mul ((∑ a ∈ S, ∑ c ∈ S, Hpair ‖site a - site c‖ + S.card * Eself) / 2))).le_ae (hi iV) (by
    --> ⊢ ∀ᵐ (x : Fin (n + 2) → Space), ∑ i ∈ S, Vloc (site i) (b i) x * ∑ s, ψ s x ^ 2 + ∑ i, (∑ a ∈ S, Va ‖x i - site a‖) * ∑ s, ψ s x ^ 2 + (∑ a ∈ S, ∑ c ∈ S, Hpair ‖site a - site c‖ + ↑(#S) * Eself) / 2 * (1 * ∑ s, ψ s x ^ 2) ≤ Vsym S x * ∑ s, ψ s x ^ 2
    have a (i j : Fin (n + 2)) : ∀ᵐ x : Fin (n + 2) → Space, x i = x j → i = j := by by_cases e : j = i; exacts [by simp [e], (singular2 e).1.mono fun x k l => (k l).elim]
    filter_upwards [ae_all_iff.2 fun i => ae_all_iff.2 (a i), ae_all_iff.2 fun i : Fin (n + 2) => ae_all_iff.2 fun a : Site => (singular i (continuous_const (y := site a))).1] with x p q
    --> x : Fin (n + 2) → Space;  p : ∀ (i i_1 : Fin (n + 2)), x i = x i_1 → i = i_1
    --> q : ∀ (i : Fin (n + 2)) (i_1 : Site), x i ≠ site i_1
    simp only [← sum_mul, one_mul, ← add_mul]; /-> ⊢ (∑ i ∈ S, Vloc (site i) (b i) x + ∑ i, ∑ a ∈ S, Va ‖x i - site a‖ + …) * ∑ s, ψ s x ^ 2 ≤ Vsym S x * ∑ s, ψ s x ^ 2 -/ exact mul_le_mul_of_nonneg_right (cl _ x hN p q) (by positivity))
  --> A : ((∑ i ∈ S, EV ψ (Vloc (site i) (b i)) + ∑ i, EV ψ fun x => ∑ a ∈ S, Va ‖x i - site a‖) + (∑ a ∈ S, ∑ c ∈ S, Hpair ‖site a - site c‖ + ↑(#S) * Eself) / 2 * EV ψ fun x => 1) ≤ EV ψ (Vsym S)
  have eU (i) : EV ψ (fun x => ∑ a ∈ S, Va ‖x i - site a‖) = EV ψ fun x => ∑ a ∈ S, Va ‖x 0 - site a‖ := by rw [← st.swap i 0]; /-> ⊢ (EV ψ fun x => ∑ a ∈ S, Va ‖(x ∘ ⇑(Equiv.swap i 0)) i - site a‖) = EV ψ fun x => ∑ a ∈ S, Va ‖x 0 - site a‖ -/ simp
  have eK (i) : ∑ s, ∫ x, kden (ψ s) i x = ∑ s, ∫ x, kden (ψ s) 0 x := by
    by_cases e : 0 = i; /-> e : 0 = i -/ · rw [e]
    --> e : ¬0 = i
    rw [← sum_perm (Equiv.swap 0 i) fun s => ∫ x, kden (ψ s) 0 x]; sc! s; /-> s : Fin (n + 2) → Bool;  hs : s ∈ univ  ⊢ … = ∫ (x : Fin (n + 2) → Space), kden (ψ (s ∘ ⇑(Equiv.swap 0 i))) 0 x -/ simpa [st.anti 0 i e] using kden_perm (d (s ∘ Equiv.swap 0 i)) (-1) (Equiv.swap 0 i) 0
  have fub {F : (Fin (n + 2) → Space) → ℝ} {v} (i : HI F v) : HI (fun y => ∫ x, F (Fin.cons x y)) v := by
    obtain ⟨e, he, m⟩ := cons_preserving (volume : Measure Space) (n + 1)
    --> e : Space × (Fin (n + 1) → Space) ≃ᵐ (Fin (n + 1 + 1) → Space)
    --> he : ∀ (z : Space × (Fin (n + 1) → Space)), e z = Fin.cons z.1 z.2
    --> m : MeasurePreserving (⇑e) (volume.prod (Measure.pi fun x => volume)) (Measure.pi fun x => volume)
    have j := m.integrable_comp_of_integrable i.1; have k := (m.integral_comp' F).trans i.2; simp only [Function.comp_def, he] at j k
    --> j : Integrable (fun x => F (Fin.cons x.1 x.2)) (volume.prod (Measure.pi fun x => volume))
    --> k : ∫ (x : Space × (Fin (n + 1) → Space)), F (Fin.cons x.1 x.2) ∂volume.prod (Measure.pi fun x => volume) = v
    exact ⟨j.integral_prod_right, (integral_prod_symm _ j).symm.trans k⟩
  have hn : HE ψ (fun u => ∫ x, u x ^ 2) (EV ψ fun _ => 1) := HI.sum univ fun s _ => by simpa only [one_mul] using fub (.of ((c2 s).integrable_of_hasCompactSupport (s2 s)))
  --> hn : HE ψ (fun u => ∫ (x : Space), u x ^ 2) (EV ψ fun x => 1)
  have he : HE ψ (fun u => ∫ x, eden S u x) (1 / 2 * (∑ s, ∫ x, kden (ψ s) 0 x) + EV ψ fun x => ∑ a ∈ S, Va ‖x 0 - site a‖) :=
    (HI.sum univ fun s _ => fub (((HI.of (kden_int (d s) (st.cs s) 0)).mul (1 / 2)).add (.of (iU 0 s)))).congr (fun y => by simp only [kden_eq (d _), Fin.update_cons_zero, Fin.cons_zero, eden, sum_mul])
      (by rw [sum_add_distrib, mul_sum]; /-> ⊢ ((∑ i, 1 / 2 * ∫ (x : Fin (n + 2) → Space), kden (ψ i) 0 x) + EV ψ fun x => ∑ a ∈ S, Va ‖x 0 - site a‖) = (∑ x, 1 / 2 * ∫ (x_1 : Fin (n + 2) → Space), kden (ψ x) 0 x_1) + ∑ x, ∫ (x_1 : Fin (n + 2) → Space), (∑ a ∈ S, Va ‖x_1 0 - site a‖) * ψ x x_1 ^ 2 -/ rfl)
  have B := HI.le (hn.mul (mu - Etrunc - total 3 - Eims)) ((he.add (HE.sum S fun a _ => HE.sum I fun i _ => st.heq (site a) (bχ i))).add hv) fun y => sum_le_sum fun s _ => ob _
    ⟨(d s).comp (contDiff_pi.2 fun i => by cases i using Fin.cases; exacts [contDiff_id, contDiff_const]), st.supp.elim fun ρ H => .of_support_subset_isCompact (isCompact_closedBall 0 ρ) fun x k => by simpa using (H _ _ k 0).le⟩
  --> B : ((mu - Etrunc - total 3 - Eims) * EV ψ fun x => 1) ≤ ((1 / 2 * ∑ s, ∫ (x : Fin (n + 2) → Space), kden (ψ s) 0 x) + EV ψ fun x => ∑ a ∈ S, Va ‖x 0 - site a‖) + ∑ i ∈ S, ∑ i_1 ∈ I, qmean ψ (site i) (χ i_1) + v
  have C := sum_le_sum fun a (_ : a ∈ S) => ok n (site a) (b a) ψ st
  --> C : ∑ i ∈ S, ((Elocal * EV ψ fun x => 1) + (↑n + 2) * ∑ i_1 ∈ I, qmean ψ (site i) (χ i_1)) ≤ ∑ i ∈ S, EV ψ (Vloc (site i) (b i))
  simp only [eU, eK, sum_add_distrib, sum_const, card_univ, Fintype.card_fin, nsmul_eq_mul, ← mul_sum] at A C ⊢
  --> A : ((∑ i ∈ S, EV ψ (Vloc (site i) (b i)) + ↑(n + 2) * EV ψ fun x => ∑ a ∈ S, Va ‖x 0 - site a‖) + …) ≤ EV ψ (Vsym S)
  --> C : ↑(#S) * (Elocal * EV ψ fun x => 1) + (↑n + 2) * ∑ i ∈ S, ∑ i_1 ∈ I, qmean ψ (site i) (χ i_1) ≤ ∑ i ∈ S, EV ψ (Vloc (site i) (b i))
  --> ⊢ (blockBound S T * EV ψ fun x => 1) ≤ (↑(n + 2) * ∑ s, ∫ (x : Fin (n + 2) → Space), kden (ψ s) 0 x) / 2 + EV ψ (Vsym S)
  have N0 := one.nonneg fun _ => by positivity
  --> N0 : 0 ≤ EV ψ fun x => 1
  have hN : (n + 2 : ℝ) = Zn * S.card := by exact_mod_cast hN
  push_cast at A ⊢; rw [blockBound]
  --> A : ((∑ i ∈ S, EV ψ (Vloc (site i) (b i)) + (↑n + 2) * …) + …) ≤ EV ψ (Vsym S)
  --> ⊢ ((↑(#S) * (↑Zn * (mu - Etrunc - total 3 - Eims) + Elocal + Eself / 2) + (∑ a ∈ S, ∑ c ∈ S, Hpair ‖site a - site c‖) / 2 - 2 * (↑(#T) * Ebands + ↑(#(T ×ˢ univ \ S)) * kmass)) * EV ψ fun x => 1) ≤ ((↑n + 2) * …) / 2 + EV ψ (Vsym S)
  linear_combination A + C + mul_le_mul_of_nonneg_left B (by positivity : (0 : ℝ) ≤ n + 2) + vle + 2 * mul_le_mul_of_nonneg_right cle N0 - (mu - Etrunc - total 3 - Eims) * EV ψ (fun _ => 1) * hN

lemma state_bound {N up : ℕ} {ψ : (Fin N → Space) → ℝ} (st : IsState N up ψ) {E : ℝ} {V : (Fin N → Space) → ℝ} (sy : ∀ (e : Equiv.Perm (Fin N)) x, V (x ∘ e) = V x)
    (H : ∀ Ψ : Wave N, State Ψ → (∀ s, ContDiff ℝ 1 (Ψ s)) → E * EV Ψ (fun _ => 1) ≤ (∑ i, ∑ s, ∫ x, kden (Ψ s) i x) / 2 + EV Ψ V) : E ≤ energy V ψ := by
  classical
  obtain ⟨d, cs, anti, one⟩ := st; have d : ContDiff ℝ 1 ψ := d.of_le (by simp)
  --> cs : HasCompactSupport ψ
  --> anti : ∀ (i j : Fin N), i ≠ j → (↑i < up ↔ ↑j < up) → ∀ (x : Fin N → Space), ψ (x ∘ ⇑(Equiv.swap i j)) = -ψ x
  --> one : ∫ (x : Fin N → Space), ψ x ^ 2 = 1
  let lab (i : Fin N) := decide (i.val < up)
  let sgn (e : Equiv.Perm (Fin N)) : ℝ := (e.sign : ℤ)
  have s2 (e) : sgn e ^ 2 = 1 := by rcases Int.units_eq_one_or e.sign with k | k <;> simp [sgn, k]
  have sm (e f) : sgn (e * f) = sgn e * sgn f := by simp [sgn]
  have stab (e : Equiv.Perm (Fin N)) (k : ∀ i, lab (e i) = lab i) (x) : ψ (x ∘ e) = sgn e * ψ x := by
    induction' hn : e.support.card using Nat.strong_induction_on with n ih generalizing e x
    --> n : ℕ
    --> ih : ∀ m < n, ∀ (e : Equiv.Perm (Fin N)), (∀ (i : Fin N), lab (e i) = lab i) → ∀ (x : Fin N → Space), #e.support = m → ψ (x ∘ ⇑e) = sgn e * ψ x
    --> hn : #e.support = n
    by_cases z : e = 1; /-> z : e = 1 -/ · simp [z, sgn]
    --> z : ¬e = 1
    obtain ⟨i, hi⟩ : ∃ i, e i ≠ i := by by_contra! k; /-> k : ∀ (i : Fin N), e i = i  ⊢ False -/ exact z (Equiv.ext k)
    have := ih _ (hn ▸ Equiv.Perm.card_support_swap_mul hi) (Equiv.swap i (e i) * e) (fun j => by rw [← k j, Equiv.Perm.mul_apply, Equiv.swap_apply_def]; split_ifs with a b <;> simp only [*]) (x ∘ Equiv.swap i (e i)) rfl
    --> this : ψ ((x ∘ ⇑(Equiv.swap i (e i))) ∘ ⇑(Equiv.swap i (e i) * e)) = sgn (Equiv.swap i (e i) * e) * ψ (x ∘ ⇑(Equiv.swap i (e i)))
    rw [anti i (e i) hi.symm (by simpa [lab] using (k i).symm), sm] at this
    --> this : ψ ((x ∘ ⇑(Equiv.swap i (e i))) ∘ ⇑(Equiv.swap i (e i) * e)) = sgn (Equiv.swap i (e i)) * sgn e * -ψ x
    simpa [Function.comp_def, sgn, hi.symm] using this
  have pick (s : Fin N → Bool) : ∃ (c : ℝ) (e : Equiv.Perm (Fin N)), (∀ f : Equiv.Perm (Fin N), s ∘ f = lab → c ^ 2 = 1 ∧ ∀ x, c * ψ (x ∘ e) = sgn f * ψ (x ∘ f)) ∧ ((∀ f : Equiv.Perm (Fin N), s ∘ f ≠ lab) → c = 0) := by
    by_cases k : ∃ e : Equiv.Perm (Fin N), s ∘ e = lab; swap; /-> k : ¬∃ e, s ∘ ⇑e = lab -/ · exact ⟨0, 1, fun f l => (k ⟨f, l⟩).elim, fun _ => rfl⟩
    --> k : ∃ e, s ∘ ⇑e = lab
    obtain ⟨e, k⟩ := k
    --> e : Equiv.Perm (Fin N);  k : s ∘ ⇑e = lab
    refine ⟨sgn e, e, fun f l => ⟨s2 e, fun x => ?_⟩, fun l => (l e k).elim⟩
    --> f : Equiv.Perm (Fin N);  l : s ∘ ⇑f = lab;  x : Fin N → Space
    --> ⊢ sgn e * ψ (x ∘ ⇑e) = sgn f * ψ (x ∘ ⇑f)
    obtain ⟨g, rfl⟩ := (Group.mulLeft_bijective e).2 f
    --> g : Equiv.Perm (Fin N);  l : s ∘ ⇑((fun x => e * x) g) = lab
    --> ⊢ sgn e * ψ (x ∘ ⇑e) = sgn ((fun x => e * x) g) * ψ (x ∘ ⇑((fun x => e * x) g))
    rw [sm, show x ∘ (e * g) = (x ∘ e) ∘ g from rfl, stab g fun i => (congrFun k (g i)).symm.trans (congrFun l i)]; /-> ⊢ sgn e * ψ (x ∘ ⇑e) = sgn e * sgn g * (sgn g * ψ (x ∘ ⇑e)) -/ linear_combination -sgn e * ψ (x ∘ e) * s2 g
  choose c e p z using pick
  --> c : (Fin N → Bool) → ℝ;  e : (Fin N → Bool) → Equiv.Perm (Fin N)
  --> p : ∀ (s : Fin N → Bool) (f : Equiv.Perm (Fin N)), s ∘ ⇑f = lab → c s ^ 2 = 1 ∧ ∀ (x : Fin N → Space), c s * ψ (x ∘ ⇑(e s)) = sgn f * ψ (x ∘ ⇑f)
  --> z : ∀ (s : Fin N → Bool), (∀ (f : Equiv.Perm (Fin N)), s ∘ ⇑f ≠ lab) → c s = 0
  have D (s) : ContDiff ℝ 1 fun x : Fin N → Space => c s * ψ (x ∘ e s) := by simp only [Function.comp_def]; /-> ⊢ ContDiff ℝ 1 fun x => c s * ψ fun x_1 => x ((e s) x_1) -/ fun_prop
  have := H (fun s x => c s * ψ (x ∘ e s)) ⟨fun s => (D s).continuous, (cs.isBounded.subset_ball 0).imp fun ρ k s x n i => by
      --> ρ : ℝ;  k : tsupport ψ ⊆ Metric.ball 0 ρ;  s : Fin N → Bool;  x : Fin N → Space
      --> n : c s * ψ (x ∘ ⇑(e s)) ≠ 0;  i : Fin N  ⊢ ‖x i‖ < ρ
      simpa using (norm_le_pi_norm (x ∘ e s) ((e s).symm i)).trans_lt (mem_ball_zero_iff.1 (k (subset_tsupport _ (right_ne_zero_of_mul n)))), fun i j n s x => by
      --> i j : Fin N;  n : i ≠ j;  s : Fin N → Bool;  x : Fin N → Space
      --> ⊢ c (s ∘ ⇑(Equiv.swap i j)) * ψ ((x ∘ ⇑(Equiv.swap i j)) ∘ ⇑(e (s ∘ ⇑(Equiv.swap i j)))) = -(c s * ψ (x ∘ ⇑(e s)))
      by_cases k : ∃ f : Equiv.Perm (Fin N), s ∘ f = lab
      --> k : ∃ f, s ∘ ⇑f = lab
      · obtain ⟨f, k⟩ := k; rw [(p s f k).2, (p _ (Equiv.swap i j * f) (by rw [← k]; ext; simp)).2, sm]; /-> f : Equiv.Perm (Fin N);  k : s ∘ ⇑f = lab  ⊢ sgn (Equiv.swap i j) * sgn f * ψ ((x ∘ ⇑(Equiv.swap i j)) ∘ ⇑(Equiv.swap i j * f)) = -(sgn f * ψ (x ∘ ⇑f)) -/ simp [sgn, n, Function.comp_def]
      --> k : ¬∃ f, s ∘ ⇑f = lab
      · rw [z s fun f l => k ⟨f, l⟩, z _ fun f l => k ⟨Equiv.swap i j * f, l⟩]; simp⟩ D
  --> this : (E * EV (fun s x => c s * ψ (x ∘ ⇑(e s))) fun x => 1) ≤ (∑ i, ∑ s, ∫ (x : Fin N → Space), kden (fun x => c s * ψ (x ∘ ⇑(e s))) i x) / 2 + EV (fun s x => c s * ψ (x ∘ ⇑(e s))) V
  have ev {V : (Fin N → Space) → ℝ} (sy : ∀ (e : Equiv.Perm (Fin N)) x, V (x ∘ e) = V x) : EV (fun s x => c s * ψ (x ∘ e s)) V = (∑ s, c s ^ 2) * ∫ x, V x * ψ x ^ 2 := by
    rw [sum_mul]; sc! s; rw [← int_perm (e s) fun x => V x * ψ x ^ 2, ← integral_const_mul]; congr 1; ext x; rw [sy]; /-> s : Fin N → Bool;  hs : s ∈ univ;  x : Fin N → Space  ⊢ V x * (fun s x => c s * ψ (x ∘ ⇑(e s))) s x ^ 2 = c s ^ 2 * (V x * ψ (x ∘ ⇑(e s)) ^ 2) -/ ring
  have k : ∑ i, ∑ s, ∫ x, kden (fun x => c s * ψ (x ∘ e s)) i x = (∑ s, c s ^ 2) * ∫ x, ∑ i, kden ψ i x := by
    rw [sum_comm, sum_mul, integral_finsetSum _ fun i _ => kden_int d cs i]; sc! s; rw [← Equiv.sum_comp (e s), mul_sum]; /-> s : Fin N → Bool;  hs : s ∈ univ  ⊢ ∑ i, ∫ (x : Fin N → Space), kden (fun x => c s * ψ (x ∘ ⇑(e s))) ((e s) i) x = ∑ i, c s ^ 2 * ∫ (a : Fin N → Space), kden ψ i a -/ simp only [kden_perm d]
  rw [ev sy, ev fun _ _ => rfl, k] at this; simp only [one_mul, one, kden] at this
  --> this : E * ((∑ s, c s ^ 2) * 1) ≤ ((∑ s, c s ^ 2) * ∫ (x : Fin N → Space), ∑ i, ∑ k, (fderiv ℝ ψ x) (Pi.single i (EuclideanSpace.single k 1)) ^ 2) / 2 + (∑ s, c s ^ 2) * ∫ (x : Fin N → Space), V x * ψ x ^ 2
  refine le_of_mul_le_mul_left ?_ (one_pos.trans_le ((p lab 1 rfl).1.ge.trans (single_le_sum (fun s _ => sq_nonneg (c s)) (mem_univ lab))))
  --> ⊢ (∑ x, c x ^ 2) * E ≤ (∑ x, c x ^ 2) * energy V ψ
  rw [energy, kinetic]; /-> ⊢ (∑ x, c x ^ 2) * E ≤ (∑ x, c x ^ 2) * ((1 / 2 * ∫ (x : Fin N → Space), ∑ i, ∑ k, (fderiv ℝ ψ x) (Pi.single i (EuclideanSpace.single k 1)) ^ 2) + ∫ (x : Fin N → Space), V x * ψ x ^ 2) -/ linarith

def cube (a b : ℤ) : Finset Cell := Ico a b ×ˢ Ico a b ×ˢ Ico a b
lemma cube_card {a b : ℤ} (l : a ≤ b) : ((cube a b).card : ℝ) = (b - a) ^ 3 := by
  have : (((b - a).toNat : ℕ) : ℝ) = b - a := by exact_mod_cast Int.toNat_of_nonneg (sub_nonneg.2 l)
  simp only [cube, card_product, Int.card_Ico, Nat.cast_mul, this]; /-> ⊢ (↑b - ↑a) * ((↑b - ↑a) * (↑b - ↑a)) = (↑b - ↑a) ^ 3 -/ ring
lemma coulomb_eq (n N : ℕ) : coulomb (N := N) (crystal n) = Vsym (cube 0 n ×ˢ univ) := by
  let ix (a : (Fin 3 → Fin n) × Fin 2) : Site := (((a.1 0 : ℕ), (a.1 1 : ℕ), (a.1 2 : ℕ)), a.2)
  have e (a) : crystal n a = ((Zn : ℝ), site (ix a)) := by
    have a1 : side = sa := by norm_num [side, sa]
    have a2 : height = sc := by norm_num [height, sc]
    have a3 : sa / √3 = sa * √3 / 3 := by rw [div_eq_div_iff (by positivity) (by positivity), mul_assoc, mul_self_sqrt (by positivity)]
    obtain ⟨v, s⟩ := a
    --> v : Fin 3 → Fin n;  s : Fin 2  ⊢ crystal n (v, s) = (↑Zn, site (ix (v, s)))
    refine Prod.ext (by fin_cases s <;> rfl) ?_
    --> ⊢ (crystal n (v, s)).2 = (↑Zn, site (ix (v, s))).2
    ext d; /-> d : Fin 3  ⊢ (crystal n (v, s)).2.ofLp d = (↑Zn, site (ix (v, s))).2.ofLp d -/ fin_cases s <;> fin_cases d <;> simp [crystal, block, ix, site, Fin.sum_univ_three, a1, a2, a3, sb] <;> ring
  have s (F : Site → ℝ) : ∑ a ∈ cube 0 n ×ˢ univ, F a = ∑ a, F (ix a) := by
    refine (sum_bij (fun a _ => ix a) (by simp [cube, ix]) (fun a _ b _ k => ?_) (fun ⟨⟨i, j, k⟩, s⟩ m => ?_) fun _ _ => rfl).symm
    --> a : (Fin 3 → Fin n) × Fin 2;  x✝¹ : a ∈ univ;  b : (Fin 3 → Fin n) × Fin 2;  x✝ : b ∈ univ
    --> k : ix a = ix b  ⊢ a = b
    · simp [ix, ← Fin.ext_iff] at k; /-> k : (a.1 0 = b.1 0 ∧ a.1 1 = b.1 1 ∧ a.1 2 = b.1 2) ∧ a.2 = b.2 -/ exact Prod.ext (funext fun d => by fin_cases d <;> simp [k]) k.2
    --> x✝ : Site;  i j k : ℤ;  s : Fin 2;  m : ((i, j, k), s) ∈ cube 0 ↑n ×ˢ univ
    --> ⊢ ∃ a, ∃ (_ : a ∈ univ), ix a = ((i, j, k), s)
    · simp [cube] at m; /-> m : (0 ≤ i ∧ i < ↑n) ∧ (0 ≤ j ∧ j < ↑n) ∧ 0 ≤ k ∧ k < ↑n -/ exact ⟨(![⟨i.toNat, by omega⟩, ⟨j.toNat, by omega⟩, ⟨k.toNat, by omega⟩], s), mem_univ _, by simp [ix, m]⟩
  ext x; simp only [coulomb, Vsym, s, e, mul_sum]; congr 2
  --> x : Fin N → Space  ⊢ ∑ i, ∑ j < i, 1 / ‖x i - x j‖ = (∑ i, ∑ j, 1 / ‖x i - x j‖) / 2
  · have t (i : Fin N) : ∑ j ∈ Iio i, 1 / ‖x i - x j‖ = ∑ j, if j < i then 1 / ‖x i - x j‖ else 0 := by rw [← sum_filter]; congr 1; ext; /-> ⊢ a✝ ∈ Iio i ↔ a✝ ∈ {a | a < i} -/ simp
    simp only [t]; rw [eq_div_iff two_ne_zero, mul_two]; nth_rw 1 [sum_comm]; simp only [← sum_add_distrib]; sc! i j
    --> i : Fin N;  hi : i ∈ univ;  j : Fin N;  hj : j ∈ univ
    --> ⊢ ((if i < j then 1 / ‖x j - x i‖ else 0) + if j < i then 1 / ‖x i - x j‖ else 0) = 1 / ‖x i - x j‖
    rcases lt_trichotomy i j with l | l | l; /-> l : i < j -/ · simp [l, l.not_gt, norm_sub_rev]
    --> l : i = j
    · simp [l]
    --> l : j < i
    · simp [l, l.not_gt]
  --> x : Fin N → Space
  --> ⊢ ∑ x_1, ∑ x_2, ↑Zn / ‖x x_1 - site (ix x_2)‖ = ∑ x_1, ∑ i, ↑Zn * (1 / ‖x x_1 - site (ix i)‖)
  · simp only [mul_one_div]
  --> x : Fin N → Space
  --> ⊢ ∑ x, ∑ x_1 ∈ {x}ᶜ, ↑Zn * ↑Zn / ‖site (ix x) - site (ix x_1)‖ = ∑ x, ∑ i, ↑Zn ^ 2 * (1 / ‖site (ix x) - site (ix i)‖)
  · sc! a; rw [← sum_compl_add_sum {a}]; /-> a : (Fin 3 → Fin n) × Fin 2;  ha : a ∈ univ  ⊢ ∑ x ∈ {a}ᶜ, ↑Zn * ↑Zn / ‖site (ix a) - site (ix x)‖ = ∑ i ∈ {a}ᶜ, ↑Zn ^ 2 * (1 / ‖site (ix a) - site (ix i)‖) + ∑ i ∈ {a}, ↑Zn ^ 2 * (1 / ‖site (ix a) - site (ix i)‖) -/ simp [sq, div_eq_mul_inv]

theorem claim (h : Facts) {b : ℝ} (hb : b < Zn * (mu - Etrunc - total 3 - Eims) + Elocal + (Epair + Eself) / 2 - Ebands) : Claim b := by
  have a0 := sa_pos; have b0 := sb_pos; have c0 := sc_pos
  --> a0 : 0 < sa;  b0 : 0 < sb;  c0 : 0 < sc
  obtain ⟨K, hK⟩ := exists_nat_gt (max (reachAll / sa) (max (reachAll / sb) (reachAll / sc)))
  --> K : ℕ;  hK : max (reachAll / sa) (max (reachAll / sb) (reachAll / sc)) < ↑K
  simp only [max_lt_iff, div_lt_iff₀ a0, div_lt_iff₀ b0, div_lt_iff₀ c0] at hK
  --> hK : reachAll < ↑K * sa ∧ reachAll < ↑K * sb ∧ reachAll < ↑K * sc
  obtain ⟨D, hD⟩ : ∃ D : ℕ, D = 2 * K + 2 + mc 0 + mc 1 + mc 2 := ⟨_, rfl⟩
  let C := -|gtail 9 gam 0| * Cg
  let g (t : ℝ) := Zn * (mu - Etrunc - total 3 - Eims) + Elocal + Eself / 2 + (C + (Epair - C) * (1 - 2 * D * t) ^ 3) / 2 - ((1 + 2 * D * t) ^ 3 * Ebands + 2 * ((1 + 2 * D * t) ^ 3 - 1) * kmass)
  have lim := (((by fun_prop : Continuous g).tendsto 0).comp tendsto_one_div_atTop_nhds_zero_nat).eventually_const_lt (u := b) (by simp only [g]; /-> ⊢ b < ↑Zn * (mu - Etrunc - total 3 - Eims) + Elocal + Eself / 2 + (C + (Epair - C) * (1 - 2 * ↑D * 0) ^ 3) / 2 - ((1 + 2 * ↑D * 0) ^ 3 * Ebands + 2 * ((1 + 2 * ↑D * 0) ^ 3 - 1) * kmass) -/ linarith)
  --> lim : ∀ᶠ (a : ℕ) in Filter.atTop, b < (g ∘ fun n => 1 / ↑n) a
  filter_upwards [lim, Filter.eventually_gt_atTop (2 * D)] with n l big ψ st
  --> n : ℕ;  l : b < (g ∘ fun n => 1 / ↑n) n;  big : 2 * D < n;  ψ : (Fin (2 * Z * n ^ 3) → Space) → ℝ
  --> st : IsState (2 * Z * n ^ 3) (Z * n ^ 3) ψ  ⊢ 2 * ↑n ^ 3 * b ≤ energy (coulomb (crystal n)) ψ
  have n0 : 0 < n := by omega
  rw [coulomb_eq]
  --> ⊢ 2 * ↑n ^ 3 * b ≤ energy (Vsym (cube 0 ↑n ×ˢ univ)) ψ
  let S : Finset Site := cube 0 n ×ˢ univ
  have cS : S.card = 2 * n ^ 3 := by simp [S, cube]; /-> ⊢ n * (n * n) * 2 = 2 * n ^ 3 -/ ring
  refine le_trans ?_ (state_bound st (E := blockBound S (cube (-D) (n + D))) (fun e x => ?_) fun Ψ s d => wave_bound h S _ ?_ ?_ (by rw [cS, show Zn = Z from rfl]; ring) s d)
  --> ⊢ 2 * ↑n ^ 3 * b ≤ blockBound S (cube (-↑D) (↑n + ↑D))
  · have sub {a b c d : ℤ} (p : c ≤ a) (q : b ≤ d) : (cube a b ×ˢ univ : Finset Site) ⊆ cube c d ×ˢ univ := by intro z; simp [cube]; /-> z : Cell × Fin 2  ⊢ a ≤ z.1.1 → z.1.1 < b → a ≤ z.1.2.1 → z.1.2.1 < b → a ≤ z.1.2.2 → z.1.2.2 < b → (c ≤ z.1.1 ∧ z.1.1 < d) ∧ (c ≤ z.1.2.1 ∧ z.1.2.1 < d) ∧ c ≤ z.1.2.2 ∧ z.1.2.2 < d -/ omega
    have cd {a b c d : ℤ} (p : c ≤ a) (q : b ≤ d) (r : a ≤ b) : (((cube c d ×ˢ univ : Finset Site) \ cube a b ×ˢ univ).card : ℝ) = 2 * ((d - c) ^ 3 - (b - a) ^ 3) := by
      rw [cast_card_sdiff (sub p q)]; simp [cube_card r, cube_card (p.trans (r.trans q))]; /-> ⊢ (↑d - ↑c) ^ 3 * 2 - (↑b - ↑a) ^ 3 * 2 = 2 * ((↑d - ↑c) ^ 3 - (↑b - ↑a) ^ 3) -/ ring
    have P := add_le_add (card_nsmul_le_sum (S \ cube D (n - D) ×ˢ univ) _ C fun a _ => Hpair_tail h (site a) S fun _ _ => sq_nonneg _)
      (card_nsmul_le_sum (cube D (n - D) ×ˢ univ) _ Epair fun a ha => Hpair_sum h a S fun c hc => by simp [cube, cand, S] at ha hc ⊢; /-> a : Cell × Fin 2;  c : Site;  ha : (↑D ≤ a.1.1 ∧ a.1.1 < ↑n - ↑D) ∧ (↑D ≤ a.1.2.1 ∧ a.1.2.1 < ↑n - ↑D) ∧ ↑D ≤ a.1.2.2 ∧ a.1.2.2 < ↑n - ↑D;  hc : (-↑(mc 0) ≤ c.1.1 ∧ c.1.1 ≤ ↑(mc 0)) ∧ (-↑(mc 1) ≤ c.1.2.1 ∧ c.1.2.1 ≤ ↑(mc 1)) ∧ -↑(mc 2) ≤ c.1.2.2 ∧ c.1.2.2 ≤ ↑(mc 2)  ⊢ (0 ≤ c.1.1 + a.1.1 ∧ c.1.1 + a.1.1 < ↑n) ∧ (0 ≤ c.1.2.1 + a.1.2.1 ∧ c.1.2.1 + a.1.2.1 < ↑n) ∧ 0 ≤ c.1.2.2 + a.1.2.2 ∧ c.1.2.2 + a.1.2.2 < ↑n -/ omega)
    --> P : #(S \ cube (↑D) (↑n - ↑D) ×ˢ univ) • C + #(cube (↑D) (↑n - ↑D) ×ˢ univ) • Epair ≤ ∑ a ∈ S \ cube (↑D) (↑n - ↑D) ×ˢ univ, ∑ b ∈ S, Hpair ‖site a - site b‖ + ∑ a ∈ cube (↑D) (↑n - ↑D) ×ˢ univ, ∑ b ∈ S, Hpair ‖site a - site b‖
    rw [sum_sdiff (sub (by omega) (by omega)), nsmul_eq_mul, nsmul_eq_mul, cd (by omega) (by omega) (by omega), card_product, Nat.cast_mul, cube_card (by omega)] at P
    --> P : 2 * ((↑↑n - ↑0) ^ 3 - (↑(↑n - ↑D) - ↑↑D) ^ 3) * C + (↑(↑n - ↑D) - ↑↑D) ^ 3 * ↑(#univ) * Epair ≤ ∑ x ∈ cube 0 ↑n ×ˢ univ, ∑ b ∈ S, Hpair ‖site x - site b‖
    rw [blockBound, cS, cd (by omega) (by omega) (by omega), cube_card (by omega)]
    --> ⊢ 2 * ↑n ^ 3 * b ≤ ↑(2 * n ^ 3) * (↑Zn * (mu - Etrunc - total 3 - Eims) + Elocal + Eself / 2) + (∑ a ∈ S, ∑ c ∈ S, Hpair ‖site a - site c‖) / 2 - 2 * ((↑(↑n + ↑D) - ↑(-↑D)) ^ 3 * Ebands + 2 * ((↑(↑n + ↑D) - ↑(-↑D)) ^ 3 - (↑↑n - ↑0) ^ 3) * kmass)
    refine le_trans ((mul_le_mul_of_nonneg_left l.le (by positivity)).trans_eq ?_) (sub_le_sub_right (add_le_add le_rfl (div_le_div_of_nonneg_right P zero_le_two)) _)
    --> ⊢ 2 * ↑n ^ 3 * (g ∘ fun n => 1 / ↑n) n = … + (2 * ((↑↑n - ↑0) ^ 3 - (↑(↑n - ↑D) - ↑↑D) ^ 3) * C + (↑(↑n - ↑D) - ↑↑D) ^ 3 * ↑(#univ) * Epair) / 2 - …
    simp only [g, Function.comp, card_univ, Fintype.card_fin]; push_cast; field_simp; /-> ⊢ ↑n ^ 3 * (2 * (… + Elocal) + Eself) + (↑n ^ 3 * C + (Epair - C) * (↑n - 2 * ↑D) ^ 3) - 2 * ((↑n + 2 * ↑D) ^ 3 * Ebands + 2 * ((↑n + 2 * ↑D) ^ 3 - ↑n ^ 3) * kmass) = ↑n ^ 3 * (2 * (↑Zn * (mu - Etrunc - total 3 - Eims) + Elocal) + Eself) + (C * ((↑n - 0) ^ 3 - (↑n - ↑D - ↑D) ^ 3) + Epair * (↑n - ↑D - ↑D) ^ 3) - 2 * (Ebands * (↑n + ↑D - -↑D) ^ 3 + 2 * kmass * ((↑n + ↑D - -↑D) ^ 3 - (↑n - 0) ^ 3)) -/ ring
  --> e : Equiv.Perm (Fin (2 * Z * n ^ 3));  x : Fin (2 * Z * n ^ 3) → Space
  --> ⊢ Vsym (cube 0 ↑n ×ˢ univ) (x ∘ ⇑e) = Vsym (cube 0 ↑n ×ˢ univ) x
  · simp only [Vsym, Function.comp]; rw [Equiv.sum_comp e fun i => ∑ a ∈ _, 1 / ‖x i - site a‖, ← Equiv.sum_comp e fun i => ∑ j, 1 / ‖x i - x j‖]; congr 3; sc! i; /-> i : Fin (2 * Z * n ^ 3);  hi : i ∈ univ  ⊢ ∑ x_1, 1 / ‖x (e i) - x (e x_1)‖ = ∑ j, 1 / ‖x (e i) - x j‖ -/ exact Equiv.sum_comp e fun j => 1 / ‖x (e i) - x j‖
  --> Ψ : Wave (2 * Z * n ^ 3);  s : State Ψ;  d : ∀ (s : Fin (2 * Z * n ^ 3) → Bool), ContDiff ℝ 1 (Ψ s)
  --> ⊢ ∀ a ∈ S, ∀ (b : Site), ‖site b - site a‖ ≤ reachAll → b.1 ∈ cube (-↑D) (↑n + ↑D)
  · rintro ⟨⟨i, j, k⟩, s⟩ ha ⟨⟨I, J, L⟩, u⟩ H
    --> s : Fin 2;  i j k : ℤ;  ha : ((i, j, k), s) ∈ S;  u : Fin 2;  I J L : ℤ
    --> H : ‖site ((I, J, L), u) - site ((i, j, k), s)‖ ≤ reachAll  ⊢ ((I, J, L), u).1 ∈ cube (-↑D) (↑n + ↑D)
    have c (i) := abs_le.1 ((coord_le _ i).trans H); have x0 := c 0; have x1 := c 1; have x2 := c 2; clear c H
    --> x0 : -reachAll ≤ (site ((I, J, L), u) - site ((i, j, k), s)).ofLp 0 ∧ (site ((I, J, L), u) - site ((i, j, k), s)).ofLp 0 ≤ reachAll
    --> x1 : -reachAll ≤ (site ((I, J, L), u) - site ((i, j, k), s)).ofLp 1 ∧ (site ((I, J, L), u) - site ((i, j, k), s)).ofLp 1 ≤ reachAll
    --> x2 : -reachAll ≤ (site ((I, J, L), u) - site ((i, j, k), s)).ofLp 2 ∧ (site ((I, J, L), u) - site ((i, j, k), s)).ofLp 2 ≤ reachAll
    simp [site] at x0 x1 x2
    --> x0 : (↑i + ↑j / 2) * sa ≤ (↑I + ↑J / 2) * sa + reachAll ∧ (↑I + ↑J / 2) * sa ≤ reachAll + (↑i + ↑j / 2) * sa
    --> x1 : (↑j + 2 / 3 * ↑↑s) * sb ≤ (↑J + 2 / 3 * ↑↑u) * sb + reachAll ∧ (↑J + 2 / 3 * ↑↑u) * sb ≤ reachAll + (↑j + 2 / 3 * ↑↑s) * sb
    --> x2 : (↑k + ↑↑s / 2) * sc ≤ (↑L + ↑↑u / 2) * sc + reachAll ∧ (↑L + ↑↑u / 2) * sc ≤ reachAll + (↑k + ↑↑s / 2) * sc
    have bd (s : Fin 2) : (0 : ℝ) ≤ (s : ℕ) ∧ ((s : ℕ) : ℝ) ≤ 1 := ⟨by positivity, by exact_mod_cast s.is_le⟩
    obtain ⟨s0, s1⟩ := bd s; obtain ⟨u0, u1⟩ := bd u
    --> s0 : 0 ≤ ↑↑s;  s1 : ↑↑s ≤ 1;  u0 : 0 ≤ ↑↑u;  u1 : ↑↑u ≤ 1
    have p : J < j + K + 1 ∧ j < J + K + 1 := by rify; /-> ⊢ ↑J < ↑j + ↑K + 1 ∧ ↑j < ↑J + ↑K + 1 -/ constructor <;> refine lt_of_mul_lt_mul_right ?_ b0.le <;> linarith [mul_le_mul_of_nonneg_right s1 b0.le, mul_le_mul_of_nonneg_right u1 b0.le, mul_nonneg s0 b0.le, mul_nonneg u0 b0.le]
    have q : L < k + K + 1 ∧ k < L + K + 1 := by rify; /-> ⊢ ↑L < ↑k + ↑K + 1 ∧ ↑k < ↑L + ↑K + 1 -/ constructor <;> refine lt_of_mul_lt_mul_right ?_ c0.le <;> linarith [mul_le_mul_of_nonneg_right s1 c0.le, mul_le_mul_of_nonneg_right u1 c0.le, mul_nonneg s0 c0.le, mul_nonneg u0 c0.le]
    have r : 2 * I + J < 2 * i + j + 2 * K ∧ 2 * i + j < 2 * I + J + 2 * K := by rify; /-> ⊢ 2 * ↑I + ↑J < 2 * ↑i + ↑j + 2 * ↑K ∧ 2 * ↑i + ↑j < 2 * ↑I + ↑J + 2 * ↑K -/ constructor <;> refine lt_of_mul_lt_mul_right ?_ a0.le <;> linarith
    simp [S, cube] at ha ⊢; /-> ha : (0 ≤ i ∧ i < ↑n) ∧ (0 ≤ j ∧ j < ↑n) ∧ 0 ≤ k ∧ k < ↑n  ⊢ (-↑D ≤ I ∧ I < ↑n + ↑D) ∧ (-↑D ≤ J ∧ J < ↑n + ↑D) ∧ -↑D ≤ L ∧ L < ↑n + ↑D -/ omega
  --> Ψ : Wave (2 * Z * n ^ 3);  s : State Ψ;  d : ∀ (s : Fin (2 * Z * n ^ 3) → Bool), ContDiff ℝ 1 (Ψ s)
  --> ⊢ 2 ≤ 2 * Z * n ^ 3
  · exact le_mul_of_le_of_one_le (by decide) (Nat.one_le_pow _ _ n0)

end Be
end

theorem main : Facts → Claim (-15.25992) :=
  fun h => Be.claim h (by exact h.f_total)
```
